# Vacuum energy of φ⁴ field theory in two dimensions: bounds proved in Lean

## Problem

A real field φ lives on a torus of n² by n² lattice sites with spacing 1/n, so of area n². Let ⟨·⟩ be the mean in the free field of mass 1, the Gaussian measure with density proportional to

exp(−(1/2) Σ over x of [ (φ(x+(1,0)) − φ(x))² + (φ(x+(0,1)) − φ(x))² + φ(x)²/n² ]).

With C = ⟨φ(0)²⟩, the Wick-ordered interaction is V = (1/n²) Σ over x of [ φ(x)⁴ − 6 C φ(x)² + 3 C² ]. The number is the limit of −log ⟨exp(−(9/20) V)⟩ / n² as n goes to infinity. It is the vacuum energy density of the continuum theory with interaction (9/20) :φ⁴:.

## Result

The exact value is between -0.008538215262395715 and -0.008538215230997597. The gap is 3.7e-9 of its size. This result is probabilistic: some of the numerical facts use random numbers, and the proof shows that the chance of a false bound passing is at most 10⁻⁹.

## The claim in Lean 4

```lean
import Mathlib

namespace Problem

noncomputable section

abbrev Site (n : ℕ) := ZMod (n * n) × ZMod (n * n)

variable (n : ℕ) [NeZero n]

def weight (φ : Site n → ℝ) : ℝ :=
  Real.exp (-(1 / 2) * ∑ x : Site n,
    ((φ (x + (1, 0)) - φ x) ^ 2 + (φ (x + (0, 1)) - φ x) ^ 2 + φ x ^ 2 / (n : ℝ) ^ 2))

/-- The mean of `f` in the free field. -/
def mean (f : (Site n → ℝ) → ℝ) : ℝ := (∫ φ, f φ * weight n φ) / ∫ φ, weight n φ

def variance : ℝ := mean n fun φ => φ 0 ^ 2

def interaction (φ : Site n → ℝ) : ℝ :=
  (∑ x : Site n, (φ x ^ 4 - 6 * variance n * φ x ^ 2 + 3 * variance n ^ 2)) / (n : ℝ) ^ 2

def energyDensity : ℝ :=
  -Real.log (mean n fun φ => Real.exp (-(9 / 20) * interaction n φ)) / (n : ℝ) ^ 2

end

end Problem

noncomputable def value : ℝ :=
  Filter.limsup (fun n : ℕ => Problem.energyDensity (n + 1)) Filter.atTop

def Lower (b : ℝ) : Prop := b ≤ value

def Upper (b : ℝ) : Prop := value ≤ b
```

## Numerical facts for the lower bound

The proof assumes some finite numerical facts, as the proposition `Facts`, with their definitions in the namespace `Numerics`. They were checked in ball arithmetic by a generated program, which isn't shown.

Some assertions are random. `Passes d` says that those hold for a draw `d` of independent uniform numbers, whose law is `Chance.law`. Of them, `Facts` says only that they hold with probability above 10⁻⁹.

## Proof for the lower bound

Comments that start with `-->` or `/->` are Lean's own output: what is new in the first goal and its hypotheses before the next tactic, apart from very long entries. In them, … is a subterm that hasn't changed since that goal or hypothesis was last shown.

```lean
/-! Only to compile faster: instance search skips the blanket instances that the proof does not use, and gets some shortcuts. -/
open Lean Meta in
def pruneInstances (keep : String) (env : Environment) : Environment :=
  let keep := NameSet.ofList ((keep.splitOn " ").map String.toName)
  instanceExtension.modifyState env fun s => { s with discrTree := s.discrTree.mapArrays (·.filter fun e => e.globalName?.all fun n =>
    !e.keys.toList.tail.all (· matches .star | .other) || keep.contains n || (e.keys[0]! matches .const (.str `Lean.Grind _) _ | .const `CoeFun _ | .const `CoeTC _ | .const `CoeSort _ | .const `CoeTail _ | .const `Trans _) ||
      (env.getModuleIdxFor? n).all fun i => ! [`Algebra, `Analysis, `CategoryTheory, `Data, `FieldTheory, `Geometry, `GroupTheory, `LinearAlgebra, `MeasureTheory,
        `NumberTheory, `Order, `Probability, `RingTheory, `Topology].any fun m => (`Mathlib ++ m).isPrefixOf env.header.modules[i.toNat]!.module) }

-- Left out here: 33 repetitive declarations (natMulMono, nnrealMulMono, ennrealMulMono, …, Fx).
section
namespace Phi
theorem fx : Facts → Fx := fun ⟨state, num, lyap, lyapW, tilt, znorm, zdef, smooth, rates, fit, tame, apart, modes, sparse, hk, far, top, count, last, energy, cond, one, crude1, crude2, shape, stage, zeta, moment, sketch, temple, final, p, _⟩ => by
  --> ⊢ Fx
  obtain ⟨d, k⟩ := MeasureTheory.nonempty_of_measureReal_ne_zero (ne_of_gt (lt_trans (by norm_num) p))
  --> d : Chance.Draw;  k : d ∈ {d | Passes d}
  obtain ⟨-, dom, apart0, step, start⟩ := (if_pos rfl).mp (k.1 0 (Nat.succ_pos _))
  --> apart0 : Numerics.apart 0 ≤ Numerics.near 0
  --> step : ∀ j < Numerics.lJ, Numerics.ls (j + 1) ≤ Numerics.ls j ∧ ∀ i < Numerics.lG j + 1, 0 ≤ Numerics.lr j (Numerics.cz 1 (j + 1) i (Numerics.lG j)) (Numerics.cz 0 j i (Numerics.lG j))
  --> start : ∀ i < Numerics.lG Numerics.lJ + 1, Numerics.cz 0 Numerics.lJ i (Numerics.lG Numerics.lJ) + Numerics.mg 2 Numerics.lJ + (Numerics.lX * (Numerics.lX / ↑(Numerics.lG Numerics.lJ))) ^ 2 + 2e-6 ≤ 9 / 20 * Numerics.H4 (Numerics.lX * ↑i / ↑(Numerics.lG Numerics.lJ))
  exact ⟨state, num, lyap, lyapW, tilt, znorm, zdef, smooth, rates, fit, tame, apart, modes, sparse, hk, far, top, count, last, energy, cond, one, crude1, crude2, shape, stage, zeta, moment, sketch, temple, final, dom, apart0, step, start, p⟩

-- Left out here: 55 repetitive declarations (en, ex, em, …, total).
end Phi
noncomputable section
namespace Phi
open Finset

/-- A positive semidefinite symmetric bilinear form. -/
structure PSD (V : Type*) [AddCommGroup V] [Module ℝ V] where
  ip : V →ₗ[ℝ] V →ₗ[ℝ] ℝ
  symm : ∀ x y, ip x y = ip y x
  nonneg : ∀ x, 0 ≤ ip x x

variable {V W α : Type*} [AddCommGroup V] [Module ℝ V] [AddCommGroup W] [Module ℝ W]

lemma PSD.cs2 (B : PSD V) (x y : V) : B.ip x y ^ 2 ≤ B.ip x x * B.ip y y := by
  have := discrim_le_zero (a := B.ip x x) (b := 2 * B.ip x y) (c := B.ip y y) fun t => by
    --> t : ℝ  ⊢ 0 ≤ (B.ip x) x * (t * t) + 2 * (B.ip x) y * t + (B.ip y) y
    have := B.nonneg (t • x + y)
    --> this : 0 ≤ (B.ip (t • x + y)) (t • x + y)
    simp [B.symm y x] at this
    --> this : 0 ≤ t * (t * (B.ip x) x + (B.ip x) y) + (t * (B.ip x) y + (B.ip y) y)
    linarith
  --> this : discrim ((B.ip x) x) (2 * (B.ip x) y) ((B.ip y) y) ≤ 0
  unfold discrim at this
  --> this : (2 * (B.ip x) y) ^ 2 - 4 * (B.ip x) x * (B.ip y) y ≤ 0
  linarith

lemma PSD.cs' (B : PSD V) (x y : V) : |B.ip x y| ≤ √(B.ip x x) * √(B.ip y y) := by
  rw [← Real.sqrt_mul (B.nonneg x)]
  --> ⊢ |(B.ip x) y| ≤ √((B.ip x) x * (B.ip y) y)
  exact Real.abs_le_sqrt (B.cs2 x y)

def PSD.nm (B : PSD V) : Seminorm ℝ V := .of (fun x => √(B.ip x x))
  (fun x y => Real.sqrt_le_iff.2 ⟨by positivity, by
    --> ⊢ (B.ip (x + y)) (x + y) ≤ (√((B.ip x) x) + √((B.ip y) y)) ^ 2
    have := (le_abs_self _).trans (B.cs' x y)
    --> this : (B.ip x) y ≤ √((B.ip x) x) * √((B.ip y) y)
    simp [add_sq, B.nonneg, B.symm y x]
    --> ⊢ (B.ip x) x + (B.ip x) y + ((B.ip x) y + (B.ip y) y) ≤ (B.ip x) x + 2 * √((B.ip x) x) * √((B.ip y) y) + (B.ip y) y
    linarith⟩)
  (fun a x => by simp [← mul_assoc, B.nonneg, Real.sqrt_mul_self_eq_abs])

lemma PSD.nm_eq (B : PSD V) (x : V) : B.nm x = √(B.ip x x) := rfl
lemma PSD.nm_sq (B : PSD V) (x : V) : B.nm x ^ 2 = B.ip x x := Real.sq_sqrt (B.nonneg x)
lemma PSD.cs (B : PSD V) (x y : V) : |B.ip x y| ≤ B.nm x * B.nm y := B.cs' x y
lemma PSD.le (B : PSD V) (x y : V) : B.ip x y ≤ B.nm x * B.nm y := (le_abs_self _).trans (B.cs x y)

def PSD.comap (B : PSD V) (f : W →ₗ[ℝ] V) : PSD W :=
  ⟨B.ip.compl₁₂ f f, fun _ _ => B.symm _ _, fun _ => B.nonneg _⟩
@[simp] lemma PSD.comap_ip (B : PSD V) (f : W →ₗ[ℝ] V) (x y) : (B.comap f).ip x y = B.ip (f x) (f y) := rfl

def PSD.sum (s : Finset α) (B : α → PSD V) : PSD V :=
  ⟨∑ i ∈ s, (B i).ip, fun x y => by simp [(B _).symm x y], fun x => by simp [sum_nonneg, PSD.nonneg]⟩
@[simp] lemma PSD.sum_ip (s : Finset α) (B : α → PSD V) (x y) :
    (PSD.sum s B).ip x y = ∑ i ∈ s, (B i).ip x y := by simp [PSD.sum]

def PSD.pi (B : PSD V) (s : Finset α) : PSD (α → V) := .sum s fun i => B.comap (LinearMap.proj i)
@[simp] lemma PSD.pi_ip (B : PSD V) (s : Finset α) (x y) : (B.pi s).ip x y = ∑ i ∈ s, B.ip (x i) (y i) := by
  simp [PSD.pi]
lemma PSD.pi_nm (B : PSD V) (s : Finset α) (x) : (B.pi s).nm x = √(∑ i ∈ s, B.nm (x i) ^ 2) := by
  simp only [nm_sq, (B.pi s).nm_eq, pi_ip]

def PSD.real : PSD ℝ := ⟨LinearMap.mul ℝ ℝ, mul_comm, mul_self_nonneg⟩
@[simp] lemma PSD.real_ip (x y) : PSD.real.ip x y = x * y := rfl
@[simp] lemma PSD.real_nm (x) : PSD.real.nm x = |x| := Real.sqrt_mul_self_eq_abs x

section
variable (p : Seminorm ℝ V) {x y : V} {a b : ℝ}
lemma sn_sum (s : Finset α) (f : α → V) : p (∑ i ∈ s, f i) ≤ ∑ i ∈ s, p (f i) :=
  le_sum_of_subadditive p (map_zero p).le (map_add_le_add p) s f
lemma sn_smul (a : ℝ) (x : V) : p (a • x) = |a| * p x := map_smul_eq_mul p a x
lemma sn_smul' (h : 0 ≤ a) (x : V) : p (a • x) = a * p x := by rw [sn_smul, abs_of_nonneg h]
variable {p}
lemma sn_add (h : p x ≤ a) (k : p y ≤ b) : p (x + y) ≤ a + b := (map_add_le_add p x y).trans (add_le_add h k)
lemma sn_sub (h : p x ≤ a) (k : p y ≤ b) : p (x - y) ≤ a + b := (map_sub_le_add p x y).trans (add_le_add h k)
end

lemma le_of_sq_le_mul {a b : ℝ} (hb : 0 ≤ b) (h : a ^ 2 ≤ b * a) : a ≤ b := by
  by_contra! k
  nlinarith

lemma le_of_sq {a b : ℝ} (hb : 0 ≤ b) (h : a ^ 2 ≤ b ^ 2) : a ≤ b := (abs_le_of_sq_le_sq' h hb).2

lemma abs_add_le' {a b x y : ℝ} (h : |x| ≤ a) (k : |y| ≤ b) : |x + y| ≤ a + b := by
  linarith [abs_add_le x y]
lemma abs_sub_le' {a b x y : ℝ} (h : |x| ≤ a) (k : |y| ≤ b) : |x - y| ≤ a + b := by
  linarith [abs_sub x y]
lemma abs_mul_le' {a b x y : ℝ} (h : |x| ≤ a) (k : |y| ≤ b) : |x * y| ≤ a * b := by
  rw [abs_mul]
  exact mul_le_mul h k (abs_nonneg _) ((abs_nonneg _).trans h)
lemma abs_sum_le' {s : Finset α} {f g : α → ℝ} (h : ∀ i ∈ s, |f i| ≤ g i) : |∑ i ∈ s, f i| ≤ ∑ i ∈ s, g i :=
  (abs_sum_le_sum_abs _ _).trans (sum_le_sum h)

/-- Go under a sum, a product or an integral on both sides. -/
macro "under" x:ident : tactic => `(tactic| first
  | refine Finset.sum_congr rfl fun $x _ => ?_
  | refine Finset.sum_le_sum fun $x _ => ?_
  | refine Finset.prod_congr rfl fun $x _ => ?_
  | refine congrArg (MeasureTheory.integral _) (funext fun $x => ?_))
macro "pos" : term => `(by positivity)
macro "lin" : term => `(by linarith)
macro "fp" : term => `(by fun_prop)

end Phi
end
end

section -- F.Gauss

/-! Standard Gaussian measures. -/
set_option maxHeartbeats 400000
set_option autoImplicit false
noncomputable section
namespace Phi
open Finset MeasureTheory ProbabilityTheory Real

abbrev G1 : Measure ℝ := gaussianReal 0 1
abbrev GM (ι : Type) [Fintype ι] : Measure (ι → ℝ) := Measure.pi fun _ => G1

variable {ι E F G : Type} [Fintype ι] [NormedAddCommGroup E] [NormedAddCommGroup F] [NormedAddCommGroup G]

/-- Continuous, of polynomial growth. -/
@[fun_prop] structure PG (f : E → F) : Prop where
  cont : Continuous f
  le : ∃ k : ℕ, ∀ x, ‖f x‖ ≤ (2 + ‖x‖) ^ k

attribute [fun_prop] PG.cont

lemma PG.of {f : E → F} (hf : Continuous f) (C : ℝ) (k : ℕ) (h : ∀ x, ‖f x‖ ≤ C * (2 + ‖x‖) ^ k) : PG f := by
  obtain ⟨n, hn⟩ := pow_unbounded_of_one_lt C one_lt_two
  --> n : ℕ;  hn : C < 2 ^ n
  refine ⟨hf, n + k, fun x => ?_⟩
  --> x : E  ⊢ ‖f x‖ ≤ (2 + ‖x‖) ^ (n + k)
  grw [h, hn, pow_add]; gcongr; /-> ⊢ 2 ≤ 2 + ‖x‖ -/ simp

lemma PG.one_le (x : E) (k : ℕ) : 1 ≤ (2 + ‖x‖) ^ k := one_le_pow₀ (by linarith [norm_nonneg x])

lemma PG.lin' {f : E → F} (hf : Continuous f) (h : ∀ x, ‖f x‖ ≤ ‖x‖) : PG f := ⟨hf, 1, fun x => by linarith [h x]⟩
@[fun_prop] lemma PG.id : PG fun x : E => x := .lin' fp (by simp)
@[fun_prop] lemma PG.const (c : F) : PG fun _ : E => c := .of fp ‖c‖ 0 (by simp)
@[fun_prop] lemma PG.apply (i : ι) : PG fun x : ι → E => x i := .lin' fp (norm_le_pi_norm · i)
@[fun_prop] lemma PG.comp {f : F → G} {g : E → F} (hf : PG f) (hg : PG g) : PG fun x => f (g x) := by
  obtain ⟨_, k, hk⟩ := hf
  --> cont✝ : Continuous f;  k : ℕ;  hk : ∀ (x : F), ‖f x‖ ≤ (2 + ‖x‖) ^ k
  obtain ⟨_, l, hl⟩ := hg
  --> cont✝ : Continuous g;  l : ℕ;  hl : ∀ (x : E), ‖g x‖ ≤ (2 + ‖x‖) ^ l
  refine .of fp (3 ^ k) (l * k) fun x => ?_
  --> x : E  ⊢ ‖f (g x)‖ ≤ 3 ^ k * (2 + ‖x‖) ^ (l * k)
  grw [hk, pow_mul, ← mul_pow]; gcongr; /-> ⊢ 2 + ‖g x‖ ≤ 3 * (2 + ‖x‖) ^ l -/ linarith [hl x, PG.one_le x l]
@[fun_prop] lemma PG.add {f g : E → F} (hf : PG f) (hg : PG g) : PG fun x => f x + g x := by
  obtain ⟨_, k, hk⟩ := hf
  --> cont✝ : Continuous f;  k : ℕ;  hk : ∀ (x : E), ‖f x‖ ≤ (2 + ‖x‖) ^ k
  obtain ⟨_, l, hl⟩ := hg
  --> cont✝ : Continuous g;  l : ℕ;  hl : ∀ (x : E), ‖g x‖ ≤ (2 + ‖x‖) ^ l
  refine .of fp 2 (l + k) fun x => ?_
  --> x : E  ⊢ ‖f x + g x‖ ≤ 2 * (2 + ‖x‖) ^ (l + k)
  grw [norm_add_le, hk, hl, pow_add]; /-> ⊢ (2 + ‖x‖) ^ k + (2 + ‖x‖) ^ l ≤ 2 * ((2 + ‖x‖) ^ l * (2 + ‖x‖) ^ k) -/ nlinarith [PG.one_le x k, PG.one_le x l]
@[fun_prop] lemma PG.mul {R : Type} [NormedRing R] {f g : E → R} (hf : PG f) (hg : PG g) : PG fun x => f x * g x := by
  obtain ⟨_, k, hk⟩ := hf
  --> cont✝ : Continuous f;  k : ℕ;  hk : ∀ (x : E), ‖f x‖ ≤ (2 + ‖x‖) ^ k
  obtain ⟨_, l, hl⟩ := hg
  --> cont✝ : Continuous g;  l : ℕ;  hl : ∀ (x : E), ‖g x‖ ≤ (2 + ‖x‖) ^ l
  exact ⟨fp, k + l, fun x => by grw [norm_mul_le, hk, hl, pow_add]⟩
lemma PG.mono {f : E → F} {g : E → ℝ} (h : ∀ x, ‖f x‖ ≤ g x) (hf : Continuous f) (hg : PG g) : PG f :=
  ⟨hf, hg.2.imp fun _ hk x => ((h x).trans (le_abs_self _)).trans (hk x)⟩
@[fun_prop] lemma PG.norm {f : E → F} (hf : PG f) : PG fun x => ‖f x‖ := ⟨fp, by simpa using hf.2⟩
@[fun_prop] lemma PG.abs {f : E → ℝ} (hf : PG f) : PG fun x => |f x| := hf.norm
@[fun_prop] lemma PG.neg {f : E → F} (hf : PG f) : PG fun x => -f x := ⟨fp, by simpa using hf.2⟩
@[fun_prop] lemma PG.ofReal {f : E → ℝ} (hf : PG f) : PG fun x => (f x : ℂ) := ⟨fp, by simpa using hf.2⟩
@[fun_prop] lemma PG.cos {f : E → ℝ} (hf : PG f) : PG fun x => cos (f x) := .mono (fun _ => abs_cos_le_one _) fp fp
@[fun_prop] lemma PG.sub {f g : E → F} (hf : PG f) (hg : PG g) : PG fun x => f x - g x := by
  simp only [sub_eq_add_neg]; /-> ⊢ PG fun x => f x + -g x -/ fun_prop
@[fun_prop] lemma PG.div {f : E → ℝ} (hf : PG f) (c) : PG fun x => f x / c := hf.mul (.const c⁻¹)
@[fun_prop] lemma PG.pow {R : Type} [NormedRing R] {f : E → R} (hf : PG f) (k : ℕ) : PG fun x => f x ^ k := by
  induction k with
  --> ⊢ PG fun x => f x ^ 0
  | zero => simp; /-> ⊢ PG fun x => 1 -/ fun_prop
  --> ih : PG fun x => f x ^ k  ⊢ PG fun x => f x ^ (k + 1)
  | succ k ih => simpa only [pow_succ] using ih.mul hf
@[fun_prop] lemma PG.sum {α : Type} {f : α → E → F} (s : Finset α) (hf : ∀ i, PG (f i)) : PG fun x => ∑ i ∈ s, f i x := by
  simpa only [sum_fn] using sum_induction (s := s) f PG (fun _ _ => .add) (.const 0) fun i _ => hf i
@[fun_prop] lemma PG.prod {α : Type} {f : α → E → ℝ} (s : Finset α) (hf : ∀ i, PG (f i)) : PG fun x => ∏ i ∈ s, f i x := by
  simpa only [prod_fn] using prod_induction (s := s) f PG (fun _ _ => .mul) (.const 1) fun i _ => hf i

class Moments [MeasurableSpace E] (μ : Measure E) : Prop where
  out (k : ℕ) : MemLp id k μ
instance momentsG1 : Moments G1 := ⟨fun _ => memLp_id_gaussianReal' _ (by simp)⟩
instance momentsPi [MeasurableSpace E] (μ : Measure E) [IsProbabilityMeasure μ] [Moments μ] :
    Moments (Measure.pi fun _ : ι => μ) :=
  ⟨fun k => memLp_pi_iff.2 fun i => (Moments.out k).comp_measurePreserving (measurePreserving_eval (fun _ => μ) i)⟩

lemma PG.int [MeasurableSpace E] [BorelSpace E] [SecondCountableTopology E] {μ : Measure E} [IsFiniteMeasure μ]
    [Moments μ] {f : E → F} (hf : PG f) : Integrable f μ := by
  obtain ⟨h, k, hk⟩ := hf
  --> h : Continuous f;  k : ℕ;  hk : ∀ (x : E), ‖f x‖ ≤ (2 + ‖x‖) ^ k
  have : MemLp (fun x => 2 + ‖x‖) k μ := (memLp_const (2 : ℝ)).add (Moments.out (μ := μ) k).norm
  refine this.integrable_norm_pow'.mono' h.aestronglyMeasurable (.of_forall fun x => (hk x).trans ?_)
  --> x : E  ⊢ (2 + ‖x‖) ^ k ≤ ‖2 + ‖x‖‖ ^ k
  gcongr; /-> ⊢ 2 + ‖x‖ ≤ ‖2 + ‖x‖‖ -/ exact le_abs_self _

macro "intg" : term => `(PG.int (by fun_prop))

section
variable [MeasurableSpace E] [BorelSpace E] [SecondCountableTopology E] {μ : Measure E} [IsFiniteMeasure μ]
  [Moments μ] {f g : E → ℝ}
lemma int_add (hf : PG f) (hg : PG g) : ∫ x, f x + g x ∂μ = ∫ x, f x ∂μ + ∫ x, g x ∂μ := integral_add hf.int hg.int
lemma int_sub (hf : PG f) (hg : PG g) : ∫ x, f x - g x ∂μ = ∫ x, f x ∂μ - ∫ x, g x ∂μ := integral_sub hf.int hg.int
lemma int_sum {α : Type} {f : α → E → ℝ} (s : Finset α) (hf : ∀ i, PG (f i)) :
    ∫ x, ∑ i ∈ s, f i x ∂μ = ∑ i ∈ s, ∫ x, f i x ∂μ := integral_finsetSum _ fun i _ => (hf i).int
lemma int_mono (hf : PG f) (hg : PG g) (h : ∀ x, f x ≤ g x) : ∫ x, f x ∂μ ≤ ∫ x, g x ∂μ := integral_mono hf.int hg.int h
lemma int_abs_le (h : ∀ x, |f x| ≤ g x) (hg : PG g) : |∫ x, f x ∂μ| ≤ ∫ x, g x ∂μ :=
  norm_integral_le_of_norm_le (f := f) hg.int (.of_forall h)
end

macro "int_lin" l:(Lean.Parser.Tactic.location)? : tactic =>
  `(tactic| simp (disch := fun_prop) only [int_add, int_sub, int_sum, integral_const_mul, integral_mul_const,
    integral_div, integral_neg, integral_const, probReal_univ, one_smul] $[$l]?)

lemma pdf_eq (x) : gaussianPDFReal 0 1 x = (√(2 * π))⁻¹ * exp (-x ^ 2 / 2) := by simp [gaussianPDFReal]

lemma stein [NormedSpace ℝ F] {f f' : ℝ → F} (h : ∀ x, HasDerivAt f (f' x) x) (hf : PG f) (hf' : PG f')
    (hx : PG fun x => x • f x) : ∫ x, x • f x ∂G1 = ∫ x, f' x ∂G1 := by
  have k {f : ℝ → F} (hf : Integrable f G1) : Integrable fun x => gaussianPDFReal 0 1 x • f x := by
    rw [G1, gaussianReal_of_var_ne_zero _ one_ne_zero, integrable_withDensity_iff_integrable_smul' fp
      (.of_forall fun _ => gaussianPDF_lt_top)] at hf
    --> hf : Integrable (fun x => (gaussianPDF 0 1 x).toReal • f x) ℙ
    simpa using hf
  rw [eq_comm, ← sub_eq_zero, ← integral_sub hf'.int hx.int, integral_gaussianReal_eq_integral_smul one_ne_zero]
  --> ⊢ ∫ (x : ℝ), gaussianPDFReal 0 1 x • (f' x - x • f x) = 0
  refine integral_eq_zero_of_hasDerivAt_of_integrable (fun x => ?_) (k (hf'.sub hx).int) (k hf.int)
  --> x : ℝ
  --> ⊢ HasDerivAt (fun x => gaussianPDFReal 0 1 x • f x) (gaussianPDFReal 0 1 x • (f' x - x • f x)) x
  simp only [pdf_eq]
  --> ⊢ HasDerivAt (fun x => ((√(2 * π))⁻¹ * rexp (-x ^ 2 / 2)) • f x) (((√(2 * π))⁻¹ * rexp (-x ^ 2 / 2)) • (f' x - x • f x)) x
  refine ((((hasDerivAt_pow 2 x).neg.div_const 2).exp.const_mul _).smul (h x)).congr_deriv ?_
  --> ⊢ ((√(2 * π))⁻¹ * rexp ((-fun x => x ^ 2) x / 2)) • f' x + ((√(2 * π))⁻¹ * (rexp ((-fun x => x ^ 2) x / 2) * (-(↑2 * x ^ (2 - 1)) / 2))) • f x = ((√(2 * π))⁻¹ * rexp (-x ^ 2 / 2)) • (f' x - x • f x)
  simp; /-> ⊢ ((√π)⁻¹ * (√2)⁻¹ * rexp (-x ^ 2 / 2)) • f' x + ((√π)⁻¹ * (√2)⁻¹ * (rexp (-x ^ 2 / 2) * (-(2 * x) / 2))) • f x = ((√π)⁻¹ * (√2)⁻¹ * rexp (-x ^ 2 / 2)) • (f' x - x • f x) -/ module

lemma gauss_cexp {b : ℝ} (hb : 0 < b) (c d : ℂ) {f : ℝ → ℂ} (h : ∀ w, f w = (1 - b) / 2 * w ^ 2 + c * w + d) :
    ∫ w, (f w).exp ∂G1 = (d + c ^ 2 / (2 * b)).exp / √b := by
  have := integral_cexp_quadratic (b := -(b / 2)) (by simpa) c d
  --> this : ∫ (x : ℝ), Complex.exp (-(↑b / 2) * ↑x ^ 2 + c * ↑x + d) = (↑π / - -(↑b / 2)) ^ (1 / 2) * Complex.exp (d - c ^ 2 / (4 * -(↑b / 2)))
  rw [show (π / - -(b / 2) : ℂ) ^ (1 / 2 : ℂ) = √(2 * π / b) by
    rw [sqrt_eq_rpow, Complex.ofReal_cpow pos]; push_cast; field_simp, sqrt_div pos] at this
  --> this : … = ↑(√(2 * π) / √b) * …
  simp only [integral_gaussianReal_eq_integral_smul one_ne_zero, pdf_eq, mul_smul, integral_smul, h]
  --> ⊢ (√(2 * π))⁻¹ • ∫ (a : ℝ), rexp (-a ^ 2 / 2) • Complex.exp ((1 - ↑b) / 2 * ↑a ^ 2 + c * ↑a + d) = …
  rw [inv_smul_eq_iff₀ pos]
  --> ⊢ … = √(2 * π) • (Complex.exp (d + c ^ 2 / (2 * ↑b)) / ↑√b)
  convert this using 1
  --> ⊢ … = ∫ (x : ℝ), Complex.exp (-(↑b / 2) * ↑x ^ 2 + c * ↑x + d)
  · under x; simp [← Complex.exp_add]; /-> x : ℝ  ⊢ Complex.exp (-↑x ^ 2 / 2 + ((1 - ↑b) / 2 * ↑x ^ 2 + c * ↑x + d)) = Complex.exp (-(↑b / 2 * ↑x ^ 2) + c * ↑x + d) -/ ring_nf
  --> ⊢ … = ↑(√(2 * π) / √b) * Complex.exp (d - c ^ 2 / (4 * -(↑b / 2)))
  · simp; /-> ⊢ ↑√2 * ↑√π * … = ↑√2 * ↑√π / ↑√b * Complex.exp (d - c ^ 2 / -(4 * (↑b / 2))) -/ ring_nf

lemma gauss_exp {b : ℝ} (hb : 0 < b) (c d : ℝ) {f : ℝ → ℝ} (h : ∀ w, f w = (1 - b) / 2 * w ^ 2 + c * w + d) :
    ∫ w, exp (f w) ∂G1 = exp (d + c ^ 2 / (2 * b)) / √b := by
  apply Complex.ofReal_injective
  --> ⊢ ↑(∫ (w : ℝ), rexp (f w) ∂G1) = ↑(rexp (d + c ^ 2 / (2 * b)) / √b)
  simpa [← integral_complex_ofReal] using gauss_cexp hb c d (f := fun w => f w) (by simp [h])

lemma gauss_int {b : ℝ} (hb : b < 1 / 2) : Integrable (fun w => exp (b * w ^ 2)) G1 := by
  have : 0 < 1 - 2 * b := lin
  exact .of_integral_ne_zero (by rw [gauss_exp this 0 0 fun _ => by ring]; /-> ⊢ rexp (0 + 0 ^ 2 / (2 * (1 - 2 * b))) / √(1 - 2 * b) ≠ 0 -/ positivity)

@[simp] lemma gauss_sq : ∫ x, x ^ 2 ∂G1 = 1 := by
  simpa [sq] using stein hasDerivAt_id' fp fp (PG.id.mul .id)

@[simp] lemma gauss_eval (i : ι) : ∫ x, x i ∂GM ι = 0 := by simp [integral_eval]

lemma gauss_cov [DecidableEq ι] (i j : ι) : ∫ x, x i * x j ∂GM ι = if i = j then 1 else 0 := by
  have := integral_fintype_prod_eq_prod (μ := fun _ => G1) fun k (x : ℝ) => (if i = k then x else 1) * if j = k then x else 1
  --> this : (∫ (x : ι → ℝ), ∏ i_1, (if i = i_1 then x i_1 else 1) * if j = i_1 then x i_1 else 1 ∂Measure.pi fun x => G1) = ∏ i_1, ∫ (x : ℝ), (if i = i_1 then x else 1) * if j = i_1 then x else 1 ∂G1
  simp only [prod_mul_distrib, Fintype.prod_ite_eq] at this
  --> this : (∫ (x : ι → ℝ), x i * x j ∂Measure.pi fun x => G1) = …
  rw [this]
  --> ⊢ ∏ i_1, ∫ (x : ℝ), (if i = i_1 then x else 1) * if j = i_1 then x else 1 ∂G1 = if i = j then 1 else 0
  split_ifs with h
  --> h : i = j  ⊢ ∏ i_1, ∫ (x : ℝ), (if i = i_1 then x else 1) * if j = i_1 then x else 1 ∂G1 = 1
  · exact prod_eq_one fun k _ => by subst h; /-> k : ι;  x✝ : k ∈ univ;  this : (∫ (x : ι → ℝ), x i * x i ∂Measure.pi fun x => G1) = ∏ i_1, ∫ (x : ℝ), (if i = i_1 then x else 1) * if i = i_1 then x else 1 ∂G1  ⊢ ∫ (x : ℝ), (if i = k then x else 1) * if i = k then x else 1 ∂G1 = 1 -/ split_ifs <;> simp [← sq]
  --> h : ¬i = j  ⊢ ∏ i_1, ∫ (x : ℝ), (if i = i_1 then x else 1) * if j = i_1 then x else 1 ∂G1 = 0
  · exact prod_eq_zero (mem_univ j) (by simp [h])

lemma gauss_dot (v : ι → ℝ) : ∫ x, ∑ i, v i * x i ∂GM ι = 0 := by int_lin; /-> ⊢ ∑ x, v x * ∫ (a : ι → ℝ), a x ∂GM ι = 0 -/ simp

lemma gauss_dot_sq (v : ι → ℝ) : ∫ x, (∑ i, v i * x i) ^ 2 ∂GM ι = ∑ i, v i ^ 2 := by
  classical
  simp only [sq, sum_mul_sum, fun i j a b => mul_mul_mul_comm (v i) a (v j) b]
  --> ⊢ ∫ (x : ι → ℝ), ∑ x_1, ∑ x_2, v x_1 * v x_2 * (x x_1 * x x_2) ∂GM ι = ∑ x, v x * v x
  int_lin; /-> ⊢ ∑ x, ∑ x_1, v x * v x_1 * ∫ (a : ι → ℝ), a x * a x_1 ∂GM ι = ∑ x, v x * v x -/ simp [gauss_cov]

instance negG1 : G1.IsNegInvariant := ⟨by simp [Measure.neg_def, gaussianReal_map_neg]⟩

lemma gauss_add_law {a b c : ℝ} (h : a ^ 2 + b ^ 2 = c ^ 2) :
    (G1.prod G1).map (fun p => a * p.1 + b * p.2) = G1.map (c * ·) := calc
  _ = G1.map (a * ·) ∗ G1.map (b * ·) := by rw [Measure.conv, Measure.map_prod_map _ _ fp fp, Measure.map_map fp fp]; /-> ⊢ … = Measure.map ((fun x => x.1 + x.2) ∘ Prod.map (fun x => a * x) fun x => b * x) (G1.prod G1) -/ rfl
  _ = _ := by
    simp [gaussianReal_map_const_mul, gaussianReal_conv_gaussianReal]
    --> ⊢ gaussianReal 0 (NNReal.mk (a ^ 2) ⋯ + NNReal.mk (b ^ 2) ⋯) = gaussianReal 0 (NNReal.mk (c ^ 2) ⋯)
    congr 1; /-> ⊢ NNReal.mk (a ^ 2) ⋯ + NNReal.mk (b ^ 2) ⋯ = NNReal.mk (c ^ 2) ⋯ -/ exact NNReal.eq h

lemma int_bdd {α : Type} [MeasurableSpace α] {μ : Measure α} [IsFiniteMeasure μ] {f : α → ℝ} {B} (hf : Measurable f)
    (h : ∀ x, |f x| ≤ B) : Integrable f μ := .of_bound hf.aestronglyMeasurable B (.of_forall h)

lemma gauss_add {a b c : ℝ} (h : a ^ 2 + b ^ 2 = c ^ 2) {f : ℝ → ℝ} {B} (hf : Measurable f) (hB : ∀ x, |f x| ≤ B) :
    ∫ x, f (c * x) ∂G1 = ∫ x, ∫ y, f (a * x + b * y) ∂G1 ∂G1 := by
  rw [← integral_map fp hf.aestronglyMeasurable, ← gauss_add_law h, integral_map fp hf.aestronglyMeasurable, integral_prod]
  --> ⊢ Integrable (fun x => f (a * x.1 + b * x.2)) (G1.prod G1)
  exact int_bdd fp fun _ => hB _

lemma gauss_add_pi {a b c : ι → ℝ} (h : ∀ i, a i ^ 2 + b i ^ 2 = c i ^ 2) {f : (ι → ℝ) → ℝ} {B} (hf : Measurable f)
    (hB : ∀ x, |f x| ≤ B) :
    ∫ x, f (fun i => c i * x i) ∂GM ι = ∫ x, ∫ y, f (fun i => a i * x i + b i * y i) ∂GM ι ∂GM ι := by
  rw [← integral_map (Measurable.aemeasurable fp) hf.aestronglyMeasurable, Measure.pi_map_pi fp]
  --> ⊢ (∫ (y : ι → ℝ), f y ∂Measure.pi fun i => Measure.map (HMul.hMul (c i)) G1) = …
  simp only [← gauss_add_law (h _)]
  --> ⊢ (∫ (y : ι → ℝ), f y ∂Measure.pi fun i => Measure.map (fun p => a i * p.1 + b i * p.2) (G1.prod G1)) = …
  rw [← Measure.pi_map_pi fp, integral_map (Measurable.aemeasurable fp) hf.aestronglyMeasurable, integral_integral,
    ← (measurePreserving_arrowProdEquivProdArrow ℝ ℝ ι _ _).integral_comp']
  --> ⊢ (∫ (x : ι → ℝ × ℝ), f fun i => a i * (x i).1 + b i * (x i).2 ∂Measure.pi fun i => G1.prod G1) = ∫ (x : ι → ℝ × ℝ), f fun i => a i * ((MeasurableEquiv.arrowProdEquivProdArrow ℝ ℝ ι) x).1 i + b i * ((MeasurableEquiv.arrowProdEquivProdArrow ℝ ℝ ι) x).2 i ∂Measure.pi fun i => G1.prod G1
  · rfl
  --> ⊢ Integrable (Function.uncurry fun x y => f fun i => a i * x i + b i * y i) ((GM ι).prod (GM ι))
  · exact int_bdd fp fun _ => hB _

lemma tilted_eq {α : Type} [MeasurableSpace α] (μ : Measure α) (q f : α → ℝ) :
    ∫ x, f x ∂μ.tilted q = (∫ x, f x * exp (q x) ∂μ) / ∫ x, exp (q x) ∂μ := by
  rw [integral_tilted, ← integral_div]; under x; simp; /-> x : α  ⊢ (rexp (q x) / ∫ (x : α), rexp (q x) ∂μ) * f x = f x * rexp (q x) / ∫ (x : α), rexp (q x) ∂μ -/ ring

lemma int_of_tilted {α : Type} [MeasurableSpace α] {μ ν : Measure α} [IsProbabilityMeasure μ] {q}
    (h : μ = ν.tilted q) : Integrable (fun x => exp (q x)) ν := by
  by_contra k
  --> k : ¬Integrable (fun x => rexp (q x)) ν  ⊢ False
  exact IsProbabilityMeasure.ne_zero μ (h.trans (tilted_of_not_integrable k))

lemma pi_tilted {α : Type} [MeasureSpace α] [SigmaFinite (volume : Measure α)] {μ : Measure α}
    [IsProbabilityMeasure μ] {q} (h : μ = volume.tilted q) :
    Measure.pi (fun _ : ι => μ) = volume.tilted fun x => ∑ i, q (x i) := by
  refine Measure.pi_eq fun s hs => ?_
  --> s : ι → Set α;  hs : ∀ (i : ι), MeasurableSet (s i)
  --> ⊢ (ℙ.tilted fun x => ∑ i, q (x i)) (Set.univ.pi s) = ∏ i, μ (s i)
  simp only [h, tilted_apply_eq_ofReal_integral, integral_div, exp_sum, volume_pi, Measure.restrict_pi_pi,
    integral_fintype_prod_eq_prod fun _ x => exp (q x)]
  --> ⊢ ENNReal.ofReal ((∏ i, ∫ (x : α) in s i, rexp (q x)) / ∏ i, ∫ (x : α), rexp (q x)) = ∏ x, ENNReal.ofReal ((∫ (x : α) in s x, rexp (q x)) / ∫ (x : α), rexp (q x))
  rw [← prod_div_distrib]
  --> ⊢ ENNReal.ofReal (∏ x, (∫ (x : α) in s x, rexp (q x)) / ∫ (x : α), rexp (q x)) = …
  exact ENNReal.ofReal_prod_of_nonneg fun _ _ => pos

lemma GM_tilted : GM ι = volume.tilted fun x => ∑ i, -x i ^ 2 / 2 := by
  refine pi_tilted (q := fun x => -x ^ 2 / 2) ?_
  --> ⊢ G1 = ℙ.tilted fun x => -x ^ 2 / 2
  have := integral_gaussianPDFReal_eq_one 0 one_ne_zero
  --> this : ∫ (x : ℝ), gaussianPDFReal 0 1 x = 1
  simp only [pdf_eq, integral_const_mul] at this
  --> this : (√(2 * π))⁻¹ * ∫ (a : ℝ), rexp (-a ^ 2 / 2) = 1
  rw [G1, gaussianReal_of_var_ne_zero _ one_ne_zero, Measure.tilted, ← (inv_mul_eq_one₀ pos).1 this]
  --> ⊢ ℙ.withDensity (gaussianPDF 0 1) = ℙ.withDensity fun x => ENNReal.ofReal (rexp (-x ^ 2 / 2) / √(2 * π))
  simp only [gaussianPDF_def, pdf_eq, inv_mul_eq_div]

/-- Diagonalising a Gaussian weight. -/
lemma gauss_diag [NormedSpace ℝ E] [FiniteDimensional ℝ E] [MeasurableSpace E] [BorelSpace E] (μ : Measure E)
    [μ.IsAddHaarMeasure] (L : (ι → ℝ) → E) (hL : IsLinearMap ℝ L) (hd : Fintype.card ι = Module.finrank ℝ E) {q : E → ℝ}
    (h : ∀ x, q (L x) = -(∑ i, x i ^ 2) / 2) (f : E → ℝ) : ∫ x, f x ∂μ.tilted q = ∫ x, f (L x) ∂GM ι := by
  have inj : Function.Injective hL.mk' := (injective_iff_map_eq_zero _).2 fun x (hx : L x = 0) => by
    --> x : ι → ℝ;  hx : L x = 0  ⊢ x = 0
    have := h x
    --> this : q (L x) = (-∑ i, x i ^ 2) / 2
    rw [hx, ← hL.map_zero, h, eq_comm] at this
    --> this : (-∑ i, x i ^ 2) / 2 = (-∑ i, 0 i ^ 2) / 2
    simpa [sum_eq_zero_iff_of_nonneg, sq_nonneg, funext_iff] using this
  let e := (hL.mk'.linearEquivOfInjective inj (by simpa)).toContinuousLinearEquiv
  have hc := Measure.addHaarScalarFactor_pos_of_isAddHaarMeasure μ (volume.map e)
  --> hc : 0 < μ.addHaarScalarFactor (Measure.map ⇑e ℙ)
  have k (f : E → ℝ) : ∫ x, f x ∂volume.map e = ∫ x, f (L x) := integral_map_equiv e.toHomeomorph.toMeasurableEquiv f
  rw [GM_tilted, tilted_eq, tilted_eq, Measure.isAddLeftInvariant_eq_smul μ (volume.map e)]
  --> ⊢ (∫ (x : E), f x * rexp (q x) ∂μ.addHaarScalarFactor (Measure.map ⇑e ℙ) • Measure.map ⇑e ℙ) / ∫ (x : E), rexp (q x) ∂μ.addHaarScalarFactor (Measure.map ⇑e ℙ) • Measure.map ⇑e ℙ = (∫ (x : ι → ℝ), f (L x) * rexp (∑ i, -x i ^ 2 / 2) ∂ℙ) / ∫ (x : ι → ℝ), rexp (∑ i, -x i ^ 2 / 2) ∂ℙ
  simp only [integral_smul_nnreal_measure, k, h, NNReal.smul_def, smul_eq_mul, ← sum_div, sum_neg_distrib]
  --> ⊢ (↑(μ.addHaarScalarFactor (Measure.map ⇑e ℙ)) * ∫ (x : ι → ℝ), f (L x) * rexp ((-∑ i, x i ^ 2) / 2)) / (↑(μ.addHaarScalarFactor (Measure.map ⇑e ℙ)) * ∫ (x : ι → ℝ), rexp ((-∑ i, x i ^ 2) / 2)) = (∫ (x : ι → ℝ), f (L x) * rexp ((-∑ x_1, x x_1 ^ 2) / 2) ∂ℙ) / ∫ (x : ι → ℝ), rexp ((-∑ x_1, x x_1 ^ 2) / 2) ∂ℙ
  exact mul_div_mul_left _ _ pos

end Phi
end
end

section -- F.Holder

/-! Hölder's inequality for a weakly correlated Gaussian field. -/
set_option maxHeartbeats 400000
set_option autoImplicit false
noncomputable section
namespace Phi
open Finset MeasureTheory ProbabilityTheory Real Filter Topology

variable {ι κ : Type} [Fintype ι] [Fintype κ] {f : ℝ → ℝ} {B σ θ : ℝ}

lemma gauss_dot_law {v : κ → ℝ} (h : ∑ k, v k ^ 2 = σ ^ 2) :
    (GM κ).map (fun x => ∑ k, v k * x k) = G1.map (σ * ·) := by
  refine Measure.ext_of_charFun (funext fun t => ?_)
  --> t : ℝ
  --> ⊢ charFun (Measure.map (fun x => ∑ k, v k * x k) (GM κ)) t = charFun (Measure.map (fun x => σ * x) G1) t
  have k (c : ℝ) := gauss_cexp one_pos (t * c * .I) 0 (f := fun w => t * (c * w) * .I) fun _ => by simp; /-> c : ℝ  ⊢ ↑t * (↑c * ↑x✝) * Complex.I = ↑t * ↑c * Complex.I * ↑x✝ -/ ring
  --> k : ∀ (c : ℝ), ∫ (w : ℝ), Complex.exp (↑t * (↑c * ↑w) * Complex.I) ∂G1 = Complex.exp (0 + (↑t * ↑c * Complex.I) ^ 2 / (2 * ↑1)) / ↑√1
  rw [charFun_apply_real, charFun_apply_real, integral_map (Measurable.aemeasurable fp) fp, integral_map fp fp]
  --> ⊢ ∫ (x : κ → ℝ), Complex.exp (↑t * ↑(∑ k, v k * x k) * Complex.I) ∂GM κ = ∫ (x : ℝ), Complex.exp (↑t * ↑(σ * x) * Complex.I) ∂G1
  push_cast
  --> ⊢ ∫ (x : κ → ℝ), Complex.exp ((↑t * ∑ x_1, ↑(v x_1) * ↑(x x_1)) * Complex.I) ∂GM κ = ∫ (x : ℝ), Complex.exp (↑t * (↑σ * ↑x) * Complex.I) ∂G1
  simp only [mul_sum, sum_mul, Complex.exp_sum]
  --> ⊢ ∫ (x : κ → ℝ), ∏ x_1, Complex.exp (↑t * (↑(v x_1) * ↑(x x_1)) * Complex.I) ∂GM κ = …
  rw [integral_fintype_prod_eq_prod fun i (w : ℝ) => Complex.exp (t * (v i * w) * .I)]
  --> ⊢ ∏ i, ∫ (x : ℝ), Complex.exp (↑t * (↑(v i) * ↑x) * Complex.I) ∂G1 = …
  simp [k, ← Complex.exp_sum, mul_pow, ← sum_div, ← mul_sum, ← Complex.ofReal_pow, ← h]

def heat (σ : ℝ) (f : ℝ → ℝ) (x : ℝ) : ℝ := ∫ w, f (x + σ * w) ∂G1

lemma heat_cont (hf : Continuous f) (h : ∀ x, |f x| ≤ B) : Continuous (heat σ f) :=
  continuous_of_dominated (fun _ => fp) (fun _ => .of_forall fun _ => h _) (integrable_const B) (.of_forall fp)

lemma heat_dot {v : κ → ℝ} (h : ∑ k, v k ^ 2 = σ ^ 2) (hf : Continuous f) (y) :
    ∫ x, f (y + ∑ k, v k * x k) ∂GM κ = heat σ f y := by
  rw [← integral_map (f := fun x => f (y + x)) (Measurable.aemeasurable fp) fp, gauss_dot_law h, integral_map fp fp, heat]

/-- Continuous, between two positive constants. -/
structure Btw2 (B : ℝ) (f : ℝ → ℝ) : Prop where
  one : 1 ≤ B
  cont : Continuous f
  ge : ∀ x, B⁻¹ ≤ f x
  le : ∀ x, f x ≤ B

namespace Btw2
variable (h : Btw2 B f)
include h
lemma gt (x) : 0 < f x := (inv_pos.2 (one_pos.trans_le h.one)).trans_le (h.ge x)
lemma abs (x) : |f x| ≤ B := (abs_of_pos (h.gt x)).trans_le (h.le x)
lemma inv (x) : |(f x)⁻¹| ≤ B := by
  rw [abs_inv, abs_of_pos (h.gt x)]; /-> ⊢ (f x)⁻¹ ≤ B -/ exact inv_le_of_inv_le₀ (one_pos.trans_le h.one) (h.ge x)
lemma log_le (x) : |log (f x)| ≤ B :=
  abs_le'.2 ⟨(log_le_self (h.gt x).le).trans (h.le x), by grw [← log_inv, ← log_abs, log_le_self pos, h.inv]⟩
lemma pg : PG f := .mono h.abs h.cont fp
lemma heat (σ) : Btw2 B (heat σ f) := by
  have := h.pg
  --> this : PG f
  exact ⟨h.one, heat_cont h.cont h.abs, fun x => le_trans (by simp) (int_mono fp fp fun _ => h.ge _),
    fun x => (int_mono fp fp fun _ => h.le _).trans (by simp)⟩
end Btw2

def pw (θ : ℝ) (f : ℝ → ℝ) (y : ι → ℝ) : ℝ := exp (θ * ∑ p, log (f (y p)))

lemma Btw2.pw_le (h : Btw2 B f) (y : ι → ℝ) : |pw θ f y| ≤ exp (|θ| * ∑ _ : ι, B) := by
  rw [pw, abs_exp, exp_le_exp]
  --> ⊢ θ * ∑ p, log (f (y p)) ≤ |θ| * ∑ x, B
  exact le_of_abs_le (abs_mul_le' le_rfl (abs_sum_le' fun _ _ => h.log_le _))
lemma Btw2.pw (h : Btw2 B f) (θ) (ι : Type) [Fintype ι] : PG fun y : ι → ℝ => pw θ f y :=
  .mono h.pw_le (by have := h.cont; unfold Phi.pw; fun_prop (disch := simp [(h.gt _).ne'])) fp

def Reg (B : ℝ) (f : ℝ → ℝ) : Prop :=
  Btw2 B f ∧ ∃ g, Continuous g ∧ (∀ x, |g x| ≤ B) ∧ ∀ x y, |f (x + y) - f x - g x * y| ≤ B * y ^ 2

lemma Reg.heat (h : Reg B f) (σ) : Reg B (heat σ f) := by
  obtain ⟨h, g, h1, h2, h3⟩ := h
  --> h : Btw2 B f;  g : ℝ → ℝ;  h1 : Continuous g;  h2 : ∀ (x : ℝ), |g x| ≤ B
  --> h3 : ∀ (x y : ℝ), |f (x + y) - f x - g x * y| ≤ B * y ^ 2
  have := h.pg; have : PG g := .mono h2 h1 fp
  refine ⟨h.heat σ, Phi.heat σ g, heat_cont h1 h2, fun x => (int_abs_le (fun _ => h2 _) fp).trans (by simp), fun x y => ?_⟩
  --> x y : ℝ  ⊢ |Phi.heat σ f (x + y) - Phi.heat σ f x - Phi.heat σ g x * y| ≤ B * y ^ 2
  have k := int_abs_le (μ := G1) (fun w => h3 (x + σ * w) y) fp
  --> k : |∫ (x_1 : ℝ), f (x + σ * x_1 + y) - f (x + σ * x_1) - g (x + σ * x_1) * y ∂G1| ≤ ∫ (x : ℝ), B * y ^ 2 ∂G1
  int_lin at k
  --> k : |∫ (x_1 : ℝ), f (x + σ * x_1 + y) ∂G1 - ∫ (x_1 : ℝ), f (x + σ * x_1) ∂G1 - (∫ (a : ℝ), g (x + σ * a) ∂G1) * y| ≤ B * y ^ 2
  simpa only [Phi.heat, add_right_comm] using k

lemma exp_jet {s z r K : ℝ} (hK : |s| ≤ K) (hs : |s| ≤ r) (hz : |z| ≤ r) (h : |s - z| ≤ r ^ 2) :
    |exp s - 1 - s - z ^ 2 / 2| ≤ (1 + exp K) * r ^ 3 := by
  have h1 : |exp s - (1 + s + s ^ 2 / 2)| ≤ |s| ^ 3 * exp |s| := by
    rw [← norm_eq_abs, ← Complex.norm_real]
    --> ⊢ ‖↑(rexp s - (1 + s + s ^ 2 / 2))‖ ≤ |s| ^ 3 * rexp |s|
    simpa [sum_range_succ] using Complex.norm_exp_sub_sum_le_norm_mul_exp s 3
  have := (abs_nonneg s).trans hs
  --> this : 0 ≤ r
  nth_grw 1 [hs, hK] at h1
  --> h1 : |rexp s - (1 + s + s ^ 2 / 2)| ≤ r ^ 3 * rexp K
  have h2 := abs_mul_le' h (abs_add_le' hs hz)
  --> h2 : |(s - z) * (s + z)| ≤ r ^ 2 * (r + r)
  rw [abs_le] at h1 h2 ⊢
  --> h1 : -(r ^ 3 * rexp K) ≤ rexp s - (1 + s + s ^ 2 / 2) ∧ rexp s - (1 + s + s ^ 2 / 2) ≤ r ^ 3 * rexp K
  --> h2 : -(r ^ 2 * (r + r)) ≤ (s - z) * (s + z) ∧ (s - z) * (s + z) ≤ r ^ 2 * (r + r)
  --> ⊢ -((1 + rexp K) * r ^ 3) ≤ rexp s - 1 - s - z ^ 2 / 2 ∧ rexp s - 1 - s - z ^ 2 / 2 ≤ (1 + rexp K) * r ^ 3
  constructor <;> linarith

lemma Reg.jet (h : Reg B f) (σ x : ℝ) : ∃ v, ∀ y r, |y| ≤ r → |σ| ≤ r → σ ^ 2 ≤ r →
    |log (f (x + y)) - log (Phi.heat σ f x)| ≤ 4 * B ^ 2 * r ∧ |v * y| ≤ 4 * B ^ 2 * r ∧
    |log (f (x + y)) - log (Phi.heat σ f x) - v * y| ≤ (4 * B ^ 2 * r) ^ 2 := by
  obtain ⟨h, g, -, h2, h3⟩ := h
  --> h : Btw2 B f;  g : ℝ → ℝ;  h2 : ∀ (x : ℝ), |g x| ≤ B
  --> h3 : ∀ (x y : ℝ), |f (x + y) - f x - g x * y| ≤ B * y ^ 2
  have hB := h.one; have := h.pg
  --> hB : 1 ≤ B;  this : PG f
  refine ⟨g x * (Phi.heat σ f x)⁻¹, fun y r hy hσ hσ' => ?_⟩
  --> y r : ℝ;  hy : |y| ≤ r;  hσ : |σ| ≤ r;  hσ' : σ ^ 2 ≤ r
  --> ⊢ … ∧ |g x * (Phi.heat σ f x)⁻¹ * y| ≤ 4 * B ^ 2 * r ∧ |… - g x * (Phi.heat σ f x)⁻¹ * y| ≤ (4 * B ^ 2 * r) ^ 2
  have k := int_abs_le (μ := G1) (fun w => h3 x (σ * w)) fp
  --> k : |∫ (x_1 : ℝ), f (x + σ * x_1) - f x - g x * (σ * x_1) ∂G1| ≤ ∫ (x : ℝ), B * (σ * x) ^ 2 ∂G1
  simp only [mul_pow] at k
  --> k : |∫ (x_1 : ℝ), f (x + σ * x_1) - f x - g x * (σ * x_1) ∂G1| ≤ ∫ (x : ℝ), B * (σ ^ 2 * x ^ 2) ∂G1
  int_lin at k
  --> k : |∫ (x_1 : ℝ), f (x + σ * x_1) ∂G1 - f x - g x * ∫ (a : ℝ), σ * a ∂G1| ≤ B * (σ ^ 2 * ∫ (a : ℝ), a ^ 2 ∂G1)
  simp [← heat.eq_1, integral_const_mul σ fun x => x] at k
  --> k : |Phi.heat σ f x - f x| ≤ B * σ ^ 2
  have hr := (abs_nonneg y).trans hy
  --> hr : 0 ≤ r
  have k1 := h3 x y
  --> k1 : |f (x + y) - f x - g x * y| ≤ B * y ^ 2
  grw [← sq_abs, hy] at k1
  --> k1 : |f (x + y) - f x - g x * y| ≤ B * r ^ 2
  have k2 : |f (x + y) - f x| ≤ 2 * B * r := by
    obtain hr1 | hr1 := le_total r 1
    --> hr1 : r ≤ 1
    · grw [← sub_add_cancel (_ - f x), abs_add_le' k1 (abs_mul_le' (h2 x) hy), sq_le hr hr1]; /-> ⊢ B * r + B * r ≤ 2 * B * r -/ linarith
    --> hr1 : 1 ≤ r
    · grw [← hr1, abs_sub_le' (h.abs _) (h.abs _)]; /-> ⊢ B + B ≤ 2 * B * 1 -/ linarith
  have k3 := abs_sub_le' k2 k
  --> k3 : |f (x + y) - f x - (Phi.heat σ f x - f x)| ≤ 2 * B * r + B * σ ^ 2
  grw [hσ', sub_sub_sub_cancel_right] at k3
  --> k3 : |f (x + y) - Phi.heat σ f x| ≤ 2 * B * r + B * r
  grw [← sq_abs, hσ] at k
  --> k : |Phi.heat σ f x - f x| ≤ B * r ^ 2
  have m0 := (h.heat σ).gt x; have m1 := (h.heat σ).inv x; have f0 := h.gt (x + y); have f1 := h.inv (x + y)
  --> m0 : 0 < Phi.heat σ f x;  m1 : |(Phi.heat σ f x)⁻¹| ≤ B;  f0 : 0 < f (x + y)
  --> f1 : |(f (x + y))⁻¹| ≤ B
  generalize Phi.heat σ f x = m at *
  --> m : ℝ;  k : |m - f x| ≤ B * r ^ 2;  k3 : |f (x + y) - m| ≤ 2 * B * r + B * r;  m0 : 0 < m
  --> m1 : |m⁻¹| ≤ B
  --> ⊢ |log (f (x + y)) - log m| ≤ 4 * B ^ 2 * r ∧ |g x * m⁻¹ * y| ≤ 4 * B ^ 2 * r ∧ |log (f (x + y)) - log m - g x * m⁻¹ * y| ≤ (4 * B ^ 2 * r) ^ 2
  generalize f (x + y) = F at *
  --> F : ℝ;  k1 : |F - f x - g x * y| ≤ B * r ^ 2;  k2 : |F - f x| ≤ 2 * B * r;  f0 : 0 < F
  --> f1 : |F⁻¹| ≤ B;  k3 : |F - m| ≤ 2 * B * r + B * r
  --> ⊢ |log F - log m| ≤ 4 * B ^ 2 * r ∧ |g x * m⁻¹ * y| ≤ 4 * B ^ 2 * r ∧ |log F - log m - g x * m⁻¹ * y| ≤ (4 * B ^ 2 * r) ^ 2
  have l1 := log_le_sub_one_of_pos (div_pos f0 m0)
  --> l1 : log (F / m) ≤ F / m - 1
  have l2 := log_le_sub_one_of_pos (div_pos m0 f0)
  --> l2 : log (m / F) ≤ m / F - 1
  rw [log_div pos pos, div_sub_one pos, div_eq_mul_inv] at l1 l2
  --> l1 : log F - log m ≤ (F - m) * m⁻¹;  l2 : log m - log F ≤ (m - F) * F⁻¹
  have a1 := abs_mul_le' k3 m1; have a2 := abs_mul_le' k3 f1; have a3 := abs_mul_le' a1 a2
  --> a1 : |(F - m) * m⁻¹| ≤ (2 * B * r + B * r) * B;  a2 : |(F - m) * F⁻¹| ≤ (2 * B * r + B * r) * B
  --> a3 : |(F - m) * m⁻¹ * ((F - m) * F⁻¹)| ≤ (2 * B * r + B * r) * B * ((2 * B * r + B * r) * B)
  have a4 := abs_mul_le' (abs_mul_le' (h2 x) m1) hy; have a5 := abs_mul_le' (abs_sub_le' k1 k) m1
  --> a4 : |g x * m⁻¹ * y| ≤ B * B * r
  --> a5 : |(F - f x - g x * y - (m - f x)) * m⁻¹| ≤ (B * r ^ 2 + B * r ^ 2) * B
  have : (F - m) * m⁻¹ * ((F - m) * F⁻¹) = (F - m) * m⁻¹ - (F - m) * F⁻¹ := by field_simp
  have : B ^ 2 * r ^ 2 ≤ B ^ 4 * r ^ 2 := by gcongr; /-> ⊢ 2 ≤ 4 -/ simp
  have : 0 ≤ B ^ 2 * r := pos
  have : 0 ≤ B ^ 2 * r ^ 2 := pos
  simp only [abs_le] at a1 a2 a3 a4 a5 ⊢
  --> a1 : -((2 * B * r + B * r) * B) ≤ (F - m) * m⁻¹ ∧ (F - m) * m⁻¹ ≤ (2 * B * r + B * r) * B
  --> a2 : -((2 * B * r + B * r) * B) ≤ (F - m) * F⁻¹ ∧ (F - m) * F⁻¹ ≤ (2 * B * r + B * r) * B
  --> a3 : -((2 * B * r + B * r) * B * ((2 * B * r + B * r) * B)) ≤ (F - m) * m⁻¹ * ((F - m) * F⁻¹) ∧ (F - m) * m⁻¹ * ((F - m) * F⁻¹) ≤ …
  --> a4 : -(B * B * r) ≤ g x * m⁻¹ * y ∧ g x * m⁻¹ * y ≤ B * B * r
  --> a5 : -((B * r ^ 2 + B * r ^ 2) * B) ≤ … ∧ (F - f x - g x * y - (m - f x)) * m⁻¹ ≤ (B * r ^ 2 + B * r ^ 2) * B
  --> ⊢ (-(4 * B ^ 2 * r) ≤ log F - log m ∧ log F - log m ≤ 4 * B ^ 2 * r) ∧ (-(4 * B ^ 2 * r) ≤ g x * m⁻¹ * y ∧ g x * m⁻¹ * y ≤ 4 * B ^ 2 * r) ∧ -(4 * B ^ 2 * r) ^ 2 ≤ log F - log m - g x * m⁻¹ * y ∧ log F - log m - g x * m⁻¹ * y ≤ (4 * B ^ 2 * r) ^ 2
  and_intros <;> linarith

variable {A : ι → κ → ℝ} (hθ : 0 ≤ θ) (hd : ∀ p, ∑ k, A p k ^ 2 = σ ^ 2)
  (hA : ∀ v : ι → ℝ, θ * ∑ k, (∑ p, v p * A p k) ^ 2 ≤ σ ^ 2 * ∑ p, v p ^ 2)
include hθ hd hA

lemma holder_step (B) : ∃ C, ∀ η ∈ Set.Icc (0 : ℝ) 1, ∀ f, Reg B f → ∀ y : ι → ℝ,
    ∫ x, pw θ f (fun p => y p + ∑ k, A p k * (η * x k)) ∂GM κ ≤ exp (C * η ^ 3) * pw θ (heat (η * σ) f) y := by
  let n : ℝ := Fintype.card ι
  let X (x : κ → ℝ) (p) := ∑ k, A p k * x k
  let ρ (x) := |σ| + σ ^ 2 + ∑ p, |X x p|
  let C := (1 + exp (θ * (n * (B + B)))) * (1 + θ * n) ^ 3 + θ * n * (1 + exp (B + B))
  refine ⟨∫ x, C * (4 * B ^ 2 * ρ x) ^ 3 ∂GM κ, fun η ⟨h0, h1⟩ f hf y => ?_⟩
  --> η : ℝ;  x✝ : η ∈ Set.Icc 0 1;  f : ℝ → ℝ;  hf : Reg B f;  y : ι → ℝ;  h0 : 0 ≤ η;  h1 : η ≤ 1
  --> ⊢ … ≤ rexp ((∫ (x : κ → ℝ), C * (4 * B ^ 2 * ρ x) ^ 3 ∂GM κ) * η ^ 3) * pw θ (heat (η * σ) f) y
  choose v hv using fun p => hf.jet (η * σ) (y p)
  --> v : ι → ℝ
  --> hv : ∀ (p : ι) (y_1 r : ℝ), |y_1| ≤ r → |η * σ| ≤ r → (η * σ) ^ 2 ≤ r → |log (f (y p + y_1)) - log (heat (η * σ) f (y p))| ≤ 4 * B ^ 2 * r ∧ |v p * y_1| ≤ 4 * B ^ 2 * r ∧ |log (f (y p + y_1)) - log (heat (η * σ) f (y p)) - v p * y_1| ≤ (4 * B ^ 2 * r) ^ 2
  have h := hf.1; have hm := h.heat (η * σ); have := h.pg; have := h.pw θ ι
  --> h : Btw2 B f;  hm : Btw2 B (heat (η * σ) f);  this✝ : PG f;  this : PG fun y => pw θ f y
  have e (p) : ∫ x, f (y p + η * X x p) ∂GM κ = heat (η * σ) f (y p) := by
    simp only [X, mul_sum, ← mul_assoc]
    --> ⊢ ∫ (x : κ → ℝ), f (y p + ∑ x_1, η * A p x_1 * x x_1) ∂GM κ = heat (η * σ) f (y p)
    exact heat_dot (by simp [mul_pow, ← mul_sum, hd]) h.cont _
  generalize heat (η * σ) f = m at *
  --> m : ℝ → ℝ
  --> hv : ∀ (p : ι) (y_1 r : ℝ), |y_1| ≤ r → |η * σ| ≤ r → (η * σ) ^ 2 ≤ r → |log (f (y p + y_1)) - log (m (y p))| ≤ 4 * B ^ 2 * r ∧ |v p * y_1| ≤ 4 * B ^ 2 * r ∧ |log (f (y p + y_1)) - log (m (y p)) - v p * y_1| ≤ (4 * B ^ 2 * r) ^ 2
  --> hm : Btw2 B m;  e : ∀ (p : ι), ∫ (x : κ → ℝ), f (y p + η * X x p) ∂GM κ = m (y p)  ⊢ … ≤ … * pw θ m y
  simp only [mul_left_comm _ η, ← mul_sum]
  --> ⊢ ∫ (x : κ → ℝ), pw θ f fun p => y p + η * ∑ i, A p i * x i ∂GM κ ≤ …
  have p0 : 0 < pw θ m y := exp_pos _
  calc _ ≤ ∫ x, (1 + θ * ∑ p, (f (y p + η * X x p) / m (y p) - 1 - (v p * (η * X x p)) ^ 2 / 2) +
        (θ * ∑ p, v p * (η * X x p)) ^ 2 / 2 + C * (4 * B ^ 2 * ρ x) ^ 3 * η ^ 3) * pw θ m y ∂GM κ := by
        refine integral_mono_of_nonneg (.of_forall fun _ => exp_nonneg _) intg (.of_forall fun x => ?_)
        --> x : κ → ℝ  ⊢ (fun x => …) x ≤ (fun x => …) x
        have hX : 0 ≤ ∑ p, |X x p| := pos
        have hρ {z : ℝ} (h : z ≤ ρ x) := mul_le_mul_of_nonneg_left h h0
        --> hρ : ∀ {z : ℝ}, z ≤ ρ x → η * z ≤ η * ρ x
        have := abs_nonneg σ; have := sq_nonneg σ
        --> this✝ : 0 ≤ |σ|;  this : 0 ≤ σ ^ 2
        have j (p) := hv p (η * X x p) (η * ρ x)
          (abs_mul_le' (abs_of_nonneg h0).le (by linarith [single_le_sum (fun p _ => abs_nonneg (X x p)) (mem_univ p)]))
          (abs_mul_le' (abs_of_nonneg h0).le lin) (by grw [mul_pow, sq_le h0 h1]; /-> p : ι  ⊢ η * σ ^ 2 ≤ η * ρ x -/ exact hρ lin)
        --> j : ∀ (p : ι), |log (f (y p + η * X x p)) - log (m (y p))| ≤ 4 * B ^ 2 * (η * ρ x) ∧ |v p * (η * X x p)| ≤ 4 * B ^ 2 * (η * ρ x) ∧ |log (f (y p + η * X x p)) - log (m (y p)) - v p * (η * X x p)| ≤ (4 * B ^ 2 * (η * ρ x)) ^ 2
        set r := 4 * B ^ 2 * (η * ρ x) with hr
        have jK (p) := abs_sub_le' (h.log_le (y p + η * X x p)) (hm.log_le (y p))
        --> jK : ∀ (p : ι), |log (f (y p + η * X x p)) - log (m (y p))| ≤ B + B
        have S {g : ι → ℝ} {r} (h : ∀ p, |g p| ≤ r) : |θ * ∑ p, g p| ≤ θ * (n * r) := by
          simpa using abs_mul_le' (abs_of_nonneg hθ).le (abs_sum_le' (s := univ) fun p _ => h p)
        have r0 : 0 ≤ r := pos
        have j1 := le_of_abs_le (exp_jet (r := (1 + θ * n) * r) (S jK) ((S fun p => (j p).1).trans lin)
          ((S fun p => (j p).2.1).trans lin) (by
            --> ⊢ |θ * ∑ p, (log (f (y p + η * X x p)) - log (m (y p))) - θ * ∑ p, v p * (η * X x p)| ≤ ((1 + θ * n) * r) ^ 2
            grw [← mul_sub, ← sum_sub_distrib, S fun p => (j p).2.2, ← sub_nonneg]; ring_nf; /-> ⊢ 0 ≤ θ * n * r ^ 2 + θ ^ 2 * n ^ 2 * r ^ 2 + r ^ 2 -/ positivity))
        --> j1 : rexp (θ * ∑ p, (log (f (y p + η * X x p)) - log (m (y p)))) - 1 - θ * ∑ p, (log (f (y p + η * X x p)) - log (m (y p))) - (θ * ∑ p, v p * (η * X x p)) ^ 2 / 2 ≤ (1 + rexp (θ * (n * (B + B)))) * ((1 + θ * n) * r) ^ 3
        have j2 := neg_le_of_abs_le (S fun p => exp_jet (jK p) (j p).1 (j p).2.1 (j p).2.2)
        --> j2 : -(θ * (n * ((1 + rexp (B + B)) * r ^ 3))) ≤ θ * ∑ p, (rexp (log (f (y p + η * X x p)) - log (m (y p))) - 1 - (log (f (y p + η * X x p)) - log (m (y p))) - (v p * (η * X x p)) ^ 2 / 2)
        simp only [sum_sub_distrib, mul_sub, exp_sub, exp_log (h.gt _), exp_log (hm.gt _)] at j1 j2 ⊢
        --> j1 : rexp (θ * ∑ x_1, log (f (y x_1 + η * X x x_1))) / rexp (θ * ∑ x, log (m (y x))) - 1 - (θ * ∑ x_1, log (f (y x_1 + η * X x x_1)) - θ * ∑ x, log (m (y x))) - … ≤ …
        --> j2 : … ≤ θ * ∑ x_1, f (y x_1 + η * X x x_1) / m (y x_1) - θ * ∑ x, 1 - (θ * ∑ x_1, log (f (y x_1 + η * X x x_1)) - θ * ∑ x, log (m (y x))) - θ * ∑ x_1, (v x_1 * (η * X x x_1)) ^ 2 / 2
        --> ⊢ (pw θ f fun p => y p + η * ∑ i, A p i * x i) ≤ (1 + (θ * ∑ x_1, f (y x_1 + η * X x x_1) / m (y x_1) - θ * ∑ x, 1 - θ * ∑ x_1, (v x_1 * (η * X x x_1)) ^ 2 / 2) + … + C * (4 * B ^ 2 * ρ x) ^ 3 * η ^ 3) * pw θ m y
        rw [← div_le_iff₀ p0]
        --> ⊢ … / pw θ m y ≤ … + C * (4 * B ^ 2 * ρ x) ^ 3 * η ^ 3
        simp only [pw, C]; rw [hr] at j1 j2; /-> j1 : … ≤ (1 + rexp (θ * (n * (B + B)))) * ((1 + θ * n) * (4 * B ^ 2 * (η * ρ x))) ^ 3;  j2 : -(θ * (n * ((1 + rexp (B + B)) * (4 * B ^ 2 * (η * ρ x)) ^ 3))) ≤ …  ⊢ rexp (θ * ∑ x_1, log (f (y x_1 + η * ∑ i, A x_1 i * x i))) / rexp (θ * ∑ p, log (m (y p))) ≤ … + ((1 + rexp (θ * (n * (B + B)))) * (1 + θ * n) ^ 3 + θ * n * (1 + rexp (B + B))) * (4 * B ^ 2 * ρ x) ^ 3 * η ^ 3 -/ linarith only [j1, j2]
    _ ≤ _ := by
        have e2 (x) : ∑ p, v p * (η * X x p) = η * ∑ k, (∑ p, v p * A p k) * x k := by
          simp only [X, mul_sum, sum_mul]; rw [sum_comm]; under k; under p; /-> k : κ;  x✝¹ : k ∈ univ;  p : ι;  x✝ : p ∈ univ  ⊢ v p * (η * (A p k * x k)) = η * (v p * A p k * x k) -/ ring
        rw [integral_mul_const]; gcongr
        --> ⊢ ∫ (a : κ → ℝ), 1 + θ * ∑ p, (f (y p + η * X a p) / m (y p) - 1 - (v p * (η * X a p)) ^ 2 / 2) + (θ * ∑ p, v p * (η * X a p)) ^ 2 / 2 + C * (4 * B ^ 2 * ρ a) ^ 3 * η ^ 3 ∂GM κ ≤ …
        grw [← add_one_le_exp]
        --> ⊢ … ≤ … * η ^ 3 + 1
        simp only [e2, mul_pow]
        --> ⊢ ∫ (a : κ → ℝ), 1 + θ * ∑ x, (f (y x + η * X a x) / m (y x) - 1 - v x ^ 2 * (η ^ 2 * X a x ^ 2) / 2) + θ ^ 2 * (η ^ 2 * (∑ k, (∑ p, v p * A p k) * a k) ^ 2) / 2 + C * (4 ^ 3 * (B ^ 2) ^ 3 * ρ a ^ 3) * η ^ 3 ∂GM κ ≤ (∫ (x : κ → ℝ), C * (4 ^ 3 * (B ^ 2) ^ 3 * ρ x ^ 3) ∂GM κ) * η ^ 3 + 1
        int_lin
        --> ⊢ 1 + θ * ∑ x, ((∫ (a : κ → ℝ), f (y x + η * X a x) ∂GM κ) / m (y x) - 1 - v x ^ 2 * (η ^ 2 * ∫ (a : κ → ℝ), X a x ^ 2 ∂GM κ) / 2) + θ ^ 2 * (η ^ 2 * ∫ (a : κ → ℝ), (∑ k, (∑ p, v p * A p k) * a k) ^ 2 ∂GM κ) / 2 + C * (4 ^ 3 * (B ^ 2) ^ 3 * ∫ (a : κ → ℝ), ρ a ^ 3 ∂GM κ) * η ^ 3 ≤ C * (4 ^ 3 * (B ^ 2) ^ 3 * ∫ (a : κ → ℝ), ρ a ^ 3 ∂GM κ) * η ^ 3 + 1
        simp only [e, div_self (hm.gt _).ne']
        --> ⊢ 1 + θ * ∑ x, (1 - 1 - …) + … + … ≤ …
        simp [X, gauss_dot_sq, hd, ← sum_div, ← sum_mul]
        --> ⊢ 1 + -(θ * ((∑ i, v i ^ 2) * (η ^ 2 * σ ^ 2) / 2)) + θ ^ 2 * (η ^ 2 * ∑ i, (∑ p, v p * A p i) ^ 2) / 2 + … ≤ …
        linarith [mul_le_mul_of_nonneg_left (hA v) (pos : 0 ≤ θ * η ^ 2)]

lemma holder_reg (hf : Reg B f) (y : ι → ℝ) :
    ∫ x, pw θ f (fun p => y p + ∑ k, A p k * x k) ∂GM κ ≤ pw θ (heat σ f) y := by
  obtain ⟨C, h⟩ := holder_step hθ hd hA B
  --> C : ℝ
  --> h : ∀ η ∈ Set.Icc 0 1, ∀ (f : ℝ → ℝ), Reg B f → ∀ (y : ι → ℝ), ∫ (x : κ → ℝ), pw θ f fun p => y p + ∑ k, A p k * (η * x k) ∂GM κ ≤ rexp (C * η ^ 3) * pw θ (heat (η * σ) f) y
  have k (j : ℕ) (η) (hη : η ∈ Set.Icc 0 1) : ∫ x, pw θ f (fun p => y p + ∑ k, A p k * (√j * η * x k)) ∂GM κ ≤
      exp (j * (C * η ^ 3)) * pw θ (heat (√j * η * σ) f) y := by
    induction j generalizing f with
    --> ⊢ ∫ (x : κ → ℝ), pw θ f fun p => y p + ∑ k, A p k * (√↑0 * η * x k) ∂GM κ ≤ rexp (↑0 * (C * η ^ 3)) * pw θ (heat (√↑0 * η * σ) f) y
    | zero => simp [pw, heat]
    | succ j ih =>
      --> ih : ∀ {f : ℝ → ℝ}, Reg B f → ∫ (x : κ → ℝ), pw θ f fun p => y p + ∑ k, A p k * (√↑j * η * x k) ∂GM κ ≤ rexp (↑j * (C * η ^ 3)) * pw θ (heat (√↑j * η * σ) f) y
      --> ⊢ ∫ (x : κ → ℝ), pw θ f fun p => y p + ∑ k, A p k * (√↑(j + 1) * η * x k) ∂GM κ ≤ rexp (↑(j + 1) * (C * η ^ 3)) * pw θ (heat (√↑(j + 1) * η * σ) f) y
      have := hf.1.pw θ ι; have := (hf.heat (η * σ)).1.pw θ ι; have := hf.1.cont
      --> this✝¹ : PG fun y => pw θ f y;  this✝ : PG fun y => pw θ (heat (η * σ) f) y;  this : Continuous f
      have e : (√j * η) ^ 2 + η ^ 2 = (√(j + 1 : ℕ) * η) ^ 2 := by simp only [mul_pow, sq_sqrt (Nat.cast_nonneg _)]; simp; /-> ⊢ ↑j * η ^ 2 + η ^ 2 = (↑j + 1) * η ^ 2 -/ ring
      have e2 : heat (√(j + 1 : ℕ) * η * σ) f = heat (√j * η * σ) (heat (η * σ) f) := by
        ext x; simp only [heat, add_assoc]
        --> x : ℝ
        --> ⊢ ∫ (w : ℝ), f (x + √↑(j + 1) * η * σ * w) ∂G1 = ∫ (w : ℝ), ∫ (w_1 : ℝ), f (x + (√↑j * η * σ * w + η * σ * w_1)) ∂G1 ∂G1
        exact gauss_add (f := fun w => f (x + w)) (by linear_combination σ ^ 2 * e) fp fun _ => hf.1.abs _
      grw [gauss_add_pi (fun _ => e) (f := fun x => pw θ f fun p => y p + ∑ k, A p k * x k) (Continuous.measurable fp)
        fun _ => hf.1.pw_le _, e2, show (j + 1 : ℕ) * (C * η ^ 3) = C * η ^ 3 + j * (C * η ^ 3) by simp; ring, exp_add,
        mul_assoc (exp _), ← ih (hf.heat _), ← integral_const_mul]
      --> ⊢ ∫ (x : κ → ℝ), ∫ (y_1 : κ → ℝ), pw θ f fun p => y p + ∑ k, A p k * (fun i => √↑j * η * x i + η * y_1 i) k ∂GM κ ∂GM κ ≤ ∫ (a : κ → ℝ), rexp (C * η ^ 3) * pw θ (heat (η * σ) f) fun p => y p + ∑ k, A p k * (√↑j * η * a k) ∂GM κ
      refine integral_mono_of_nonneg (.of_forall fun _ => integral_nonneg fun _ => exp_nonneg _)
        ((int_bdd (Continuous.measurable fp) fun _ => (hf.heat _).1.pw_le _).const_mul _) (.of_forall fun x => ?_)
      --> x : κ → ℝ  ⊢ (fun x => …) x ≤ (fun a => …) x
      simp only [mul_add, sum_add_distrib, ← add_assoc]
      --> ⊢ ∫ (y_1 : κ → ℝ), pw θ f fun p => y p + ∑ x_1, A p x_1 * (√↑j * η * x x_1) + ∑ x, A p x * (η * y_1 x) ∂GM κ ≤ rexp (C * η ^ 3) * pw θ (heat (η * σ) f) fun p => y p + ∑ k, A p k * (√↑j * η * x k)
      exact h η hη f hf _
  have t : Tendsto (fun j : ℕ => exp (C * √(j : ℝ)⁻¹) * pw θ (heat σ f) y) atTop (𝓝 (pw θ (heat σ f) y)) := by
    simpa using (tendsto_inv_atTop_nhds_zero_nat.sqrt.const_mul C).rexp.mul_const (pw θ (heat σ f) y)
  refine ge_of_tendsto t ((eventually_ge_atTop 1).mono fun j hj => ?_)
  --> j : ℕ;  hj : 1 ≤ j
  --> ⊢ ∫ (x : κ → ℝ), pw θ f fun p => y p + ∑ k, A p k * x k ∂GM κ ≤ rexp (C * √(↑j)⁻¹) * pw θ (heat σ f) y
  have := k j (√j)⁻¹ ⟨pos, inv_le_one_of_one_le₀ (by simpa)⟩
  --> this : ∫ (x : κ → ℝ), pw θ f fun p => y p + ∑ k, A p k * (√↑j * (√↑j)⁻¹ * x k) ∂GM κ ≤ rexp (↑j * (C * (√↑j)⁻¹ ^ 3)) * pw θ (heat (√↑j * (√↑j)⁻¹ * σ) f) y
  rw [mul_inv_cancel₀ pos, show j * (C * (√j)⁻¹ ^ 3) = C * (√j)⁻¹ by field_simp; simp [mul_comm]] at this
  --> this : ∫ (x : κ → ℝ), pw θ f fun p => y p + ∑ k, A p k * (1 * x k) ∂GM κ ≤ rexp (C * (√↑j)⁻¹) * pw θ (heat (1 * σ) f) y
  simpa using this

theorem holder (h : Btw2 B f) (hf : ContDiff ℝ 2 f) (y : ι → ℝ) :
    ∫ x, pw θ f (fun p => y p + ∑ k, A p k * x k) ∂GM κ ≤ pw θ (heat σ f) y := by
  let g (R : ℕ) (x) := f ((R + 1) * sin (x / (R + 1)))
  have hg (R) : ContDiff ℝ 2 (g R) := fp
  have hb (R) : Btw2 B (g R) := ⟨h.one, (hg R).continuous, fun _ => h.ge _, fun _ => h.le _⟩
  have t (x) : Tendsto (g · x) atTop (𝓝 (f x)) := by
    refine (h.cont.tendsto x).comp ?_
    --> ⊢ Tendsto (fun x_1 => (↑x_1 + 1) * sin (x / (↑x_1 + 1))) atTop (𝓝 x)
    convert ((continuous_sinc.tendsto _).comp (tendsto_one_div_add_atTop_nhds_zero_nat.const_mul x)).const_mul x using 2
    --> x✝ : ℕ  ⊢ (↑x✝ + 1) * sin (x / (↑x✝ + 1)) = x * (sinc ∘ fun x_1 => x * (1 / (↑x_1 + 1))) x✝
    · obtain rfl | hx := eq_or_ne x 0
      --> ⊢ (↑x✝ + 1) * sin (0 / (↑x✝ + 1)) = 0 * (sinc ∘ fun x => 0 * (1 / (↑x + 1))) x✝
      · simp
      --> hx : x ≠ 0
      rw [Function.comp, sinc_of_ne_zero pos]; /-> ⊢ (↑x✝ + 1) * sin (x / (↑x✝ + 1)) = x * (sin (x * (1 / (↑x✝ + 1))) / (x * (1 / (↑x✝ + 1)))) -/ field_simp
    --> ⊢ x = x * sinc (x * 0)
    · simp
  have t2 {g : ℕ → ℝ → ℝ} {f} (h : Btw2 B f) (t : ∀ x, Tendsto (g · x) atTop (𝓝 (f x))) (y : ι → ℝ) :
      Tendsto (fun R => pw θ (g R) y) atTop (𝓝 (pw θ f y)) :=
    ((tendsto_finsetSum _ fun p _ => (t _).log (h.gt _).ne').const_mul _).rexp
  refine le_of_tendsto_of_tendsto' (tendsto_integral_of_dominated_convergence _
    (fun R => by have := (hb R).pw θ ι; exact Continuous.aestronglyMeasurable fp) (integrable_const _)
    (fun R => .of_forall fun _ => (hb R).pw_le _) (.of_forall fun _ => t2 h t _))
    (t2 (g := fun R => heat σ (g R)) (h.heat σ) (fun x => tendsto_integral_of_dominated_convergence _
      (fun R => ((hb R).cont.comp fp).aestronglyMeasurable) (integrable_const B)
      (fun _ => .of_forall fun _ => h.abs _) (.of_forall fun _ => t _)) y) fun R => ?_
  --> R : ℕ  ⊢ ∫ (a : κ → ℝ), pw θ (g R) fun p => y p + ∑ k, A p k * a k ∂GM κ ≤ pw θ (heat σ (g R)) y
  have p : (g R).Periodic (2 * π * (R + 1)) := fun x => by
    --> x : ℝ  ⊢ g R (x + 2 * π * (↑R + 1)) = g R x
    simp only [g]; /-> ⊢ f ((↑R + 1) * sin ((x + 2 * π * (↑R + 1)) / (↑R + 1))) = f ((↑R + 1) * sin (x / (↑R + 1))) -/ rw [add_div, mul_div_cancel_right₀ _ pos, sin_add_two_pi]
  specialize hg R; specialize hb R
  --> hb : Btw2 B (g R);  hg : ContDiff ℝ 2 (g R)
  generalize g R = u at *
  --> u : ℝ → ℝ;  hb : Btw2 B u;  hg : ContDiff ℝ 2 u;  p : Function.Periodic u (2 * π * (↑R + 1))
  --> ⊢ ∫ (a : κ → ℝ), pw θ u fun p => y p + ∑ k, A p k * a k ∂GM κ ≤ pw θ (heat σ u) y
  have d {u : ℝ → ℝ} {c} (p : u.Periodic c) : (deriv u).Periodic c := fun x => by rw [← deriv_comp_add_const, p.funext]
  have b {u : ℝ → ℝ} (p : u.Periodic (2 * π * (R + 1))) (h : Continuous u) : ∀ᶠ B in atTop, ∀ x, |u x| ≤ B := by
    obtain ⟨B, h⟩ := (p.isBounded_of_continuous pos h).exists_norm_le
    --> h✝¹ : Btw2 B✝ f;  t2 : ∀ {g : ℕ → ℝ → ℝ} {f : ℝ → ℝ}, Btw2 B✝ f → …;  hb : Btw2 B✝ u✝
    --> h : ∀ x ∈ Set.range u, ‖x‖ ≤ B
    filter_upwards [eventually_ge_atTop B] with _ k x using (h _ ⟨x, rfl⟩).trans k
  have h1 : ContDiff ℝ 1 (deriv u) := hg.deriv'
  obtain ⟨C, k0, k1, k2⟩ := ((eventually_ge_atTop B).and ((b (d p) h1.continuous).and (b (d (d p)) h1.continuous_deriv_one))).exists
  --> C : ℝ;  k0 : B ≤ C;  k1 : ∀ (x : ℝ), |deriv u x| ≤ C;  k2 : ∀ (x : ℝ), |deriv (deriv u) x| ≤ C
  have := h.one
  --> this : 1 ≤ B
  refine holder_reg hθ hd hA ⟨⟨h.one.trans k0, hb.cont, fun x => by grw [← hb.ge, k0], fun x => (hb.le x).trans k0⟩,
    _, h1.continuous, k1, fun x y => ?_⟩ _
  --> x y : ℝ  ⊢ |u (x + y) - u x - deriv u x * y| ≤ C * y ^ 2
  have := norm_image_sub_le_of_norm_deriv_le_segment_01' (C := C * y ^ 2) (fun t _ =>
    (((hg.differentiable two_ne_zero _).hasDerivAt.comp t ((hasDerivAt_mul_const y).const_add x)).sub
      (hasDerivAt_mul_const (deriv u x * y))).hasDerivWithinAt) fun t ht => by
    --> t : ℝ;  ht : t ∈ Set.Ico 0 1  ⊢ ‖deriv u (x + t * y) * y - deriv u x * y‖ ≤ C * y ^ 2
    grw [← sub_mul, norm_mul, convex_univ.norm_image_sub_le_of_norm_deriv_le
      (fun _ _ => h1.differentiable one_ne_zero _) (fun x _ => k2 x) trivial trivial]
    --> ⊢ C * ‖x + t * y - x‖ * ‖y‖ ≤ C * y ^ 2
    have : 0 ≤ C := lin
    simp [abs_of_nonneg ht.1]; grw [ht.2]; /-> ⊢ C * (1 * |y|) * |y| ≤ C * y ^ 2 -/ simp [mul_assoc, sq]
  --> this : ‖((u ∘ fun x_1 => x + x_1 * y) - fun x_1 => x_1 * (deriv u x * y)) 1 - ((u ∘ fun x_1 => x + x_1 * y) - fun x_1 => x_1 * (deriv u x * y)) 0‖ ≤ C * y ^ 2
  simpa [sub_right_comm] using this

end Phi
end
end

section -- F.Fock

/-! Bargmann–Fock space: polynomials with the Fischer pairing and the Wick product. -/
set_option maxHeartbeats 200000
noncomputable section
namespace Phi
open Finset MvPolynomial NNReal

abbrev P (ι : Type) := MvPolynomial ι ℝ
variable {ι : Type} [Fintype ι] [DecidableEq ι]

def deg (m : ι →₀ ℕ) : ℕ := ∑ i, m i
def fac (m : ι →₀ ℕ) : ℝ := ∏ i, ((m i).factorial : ℝ)
def wt (z : ℝ) (m : ι →₀ ℕ) : ℝ := fac m * z ^ deg m

lemma fac_pos (m : ι →₀ ℕ) : 0 < fac m := by unfold fac; positivity
lemma wt_nonneg (z : ℝ≥0) (m : ι →₀ ℕ) : 0 ≤ wt z m := mul_nonneg (fac_pos m).le pos
@[simp] lemma wt_one : wt 1 = fac (ι := ι) := by ext; /-> x✝ : ι →₀ ℕ  ⊢ wt 1 x✝ = fac x✝ -/ simp [wt]
@[simp] lemma deg_zero : deg (0 : ι →₀ ℕ) = 0 := by simp [deg]
@[simp] lemma fac_zero : fac (0 : ι →₀ ℕ) = 1 := by simp [fac]
@[simp] lemma deg_add (m k : ι →₀ ℕ) : deg (m + k) = deg m + deg k := by simp [deg, sum_add_distrib]
@[simp] lemma deg_single (i : ι) (k) : deg (.single i k) = k := by simp [deg]
@[simp] lemma deg_eq_zero {m : ι →₀ ℕ} : deg m = 0 ↔ m = 0 := by simp [deg, Finsupp.ext_iff]

lemma fac_succ (m : ι →₀ ℕ) (i) : fac (m + .single i 1) = (m i + 1) * fac m := by
  rw [fac, fac, ← Fintype.prod_ite_eq i fun j => (m j + 1 : ℝ), ← prod_mul_distrib]
  --> ⊢ ∏ i_1, ↑((m + fun₀ | i => 1) i_1).factorial = ∏ x, (if i = x then ↑(m x) + 1 else 1) * ↑(m x).factorial
  under j
  --> j : ι;  x✝ : j ∈ univ
  --> ⊢ ↑((m + fun₀ | i => 1) j).factorial = (if i = j then ↑(m j) + 1 else 1) * ↑(m j).factorial
  by_cases h : i = j <;> simp [h, Nat.factorial_succ]

lemma multi_cases (m : ι →₀ ℕ) : m = 0 ∨ ∃ k i, m = k + .single i 1 := by
  refine or_iff_not_imp_left.2 fun h => ?_
  --> h : ¬m = 0  ⊢ ∃ k i, m = k + fun₀ | i => 1
  obtain ⟨i, hi⟩ := Finsupp.ne_iff.1 h
  --> i : ι;  hi : m i ≠ 0 i
  exact ⟨_, i, (Finsupp.sub_add_single_one_cancel hi).symm⟩

@[elab_as_elim] lemma multi_ind {M : (ι →₀ ℕ) → Prop} (m) (zero : M 0)
    (succ : ∀ m i, (∀ k ≤ m, M k) → M (m + .single i 1)) : M m := by
  induction m using WellFoundedLT.induction with | _ m ih => ?_
  --> ih : ∀ y < m, M y
  obtain rfl | ⟨k, i, rfl⟩ := multi_cases m
  --> ih : ∀ y < 0, M y  ⊢ M 0
  · exact zero
  --> k : ι →₀ ℕ;  i : ι;  ih : ∀ y < k + fun₀ | i => 1, M y  ⊢ M (k + fun₀ | i => 1)
  · exact succ _ _ fun l h => ih _ (h.trans_lt (by simp [pos_iff_ne_zero]))

@[elab_as_elim] lemma wick_ind {M : P ι → Prop} (f) (C : ∀ a, M (C a)) (add : ∀ f g, M f → M g → M (f + g))
    (mul_X : ∀ f i, M f → M (pderiv i f) → M (f * X i)) : M f := by
  refine induction_on' f (fun m => ?_) add
  --> m : ι →₀ ℕ  ⊢ ∀ (a : ℝ), M ((monomial m) a)
  induction m using multi_ind with
  --> ⊢ ∀ (a : ℝ), M ((monomial 0) a)
  | zero => exact C
  | succ m i ih =>
    --> i : ι;  ih : ∀ k ≤ m, ∀ (a : ℝ), M ((monomial k) a)
    --> ⊢ ∀ (a : ℝ), M ((monomial (m + fun₀ | i => 1)) a)
    intro a
    --> a : ℝ
    rw [monomial_add_single, pow_one]
    --> ⊢ M ((monomial m) a * X i)
    exact mul_X _ _ (ih _ le_rfl _) (by rw [pderiv_monomial]; /-> ⊢ M ((monomial (m - fun₀ | i => 1)) (a * ↑(m i))) -/ exact ih _ tsub_le_self _)

lemma pderiv_mul_X {R : Type} [CommRing R] (i j : ι) (f : MvPolynomial ι R) :
    pderiv i (f * X j) = pderiv i f * X j + if j = i then f else 0 := by
  rw [pderiv_mul]; /-> ⊢ (pderiv i) f * X j + f * (pderiv i) (X j) = (pderiv i) f * X j + if j = i then f else 0 -/ simp [Pi.single_apply]

lemma pderiv_comm (i j : ι) (f : P ι) : pderiv i (pderiv j f) = pderiv j (pderiv i f) := by
  obtain rfl | h := eq_or_ne i j
  · rfl
  ext m
  simp [coeff_pderiv, h, h.symm, add_right_comm m, mul_right_comm]

section
variable {R R' S : Type} [CommRing R] [Algebra ℝ R] [CommRing R'] [Algebra ℝ R'] [AddCommGroup S] [Module ℝ S]
  (B : R →ₗ[ℝ] R' →ₗ[ℝ] S) (w : (ι →₀ ℕ) → ℝ)

lemma pair_aux {f : MvPolynomial ι R} (g : MvPolynomial ι R') {s} (h : f.support ⊆ s) :
    ∑ m ∈ f.support, w m • B (coeff m f) (coeff m g) = ∑ m ∈ s, w m • B (coeff m f) (coeff m g) :=
  sum_subset h fun m _ hm => by simp [notMem_support_iff.1 hm]

def pair : MvPolynomial ι R →ₗ[ℝ] MvPolynomial ι R' →ₗ[ℝ] S :=
  .mk₂ ℝ (fun f g => ∑ m ∈ f.support, w m • B (coeff m f) (coeff m g))
    (fun f f' g => by
      --> ⊢ ∑ m ∈ (f + f').support, w m • (B (coeff m (f + f'))) (coeff m g) = ∑ m ∈ f.support, w m • (B (coeff m f)) (coeff m g) + ∑ m ∈ f'.support, w m • (B (coeff m f')) (coeff m g)
      rw [pair_aux B w g support_add, pair_aux B w g (subset_union_left (s₂ := f'.support)),
        pair_aux B w g (subset_union_right (s₁ := f.support))]
      --> ⊢ ∑ m ∈ f.support ∪ f'.support, … = ∑ m ∈ f.support ∪ f'.support, w m • (B (coeff m f)) (coeff m g) + ∑ m ∈ f.support ∪ f'.support, w m • (B (coeff m f')) (coeff m g)
      simp [sum_add_distrib])
    (fun a f g => by
      --> ⊢ ∑ m ∈ (a • f).support, w m • (B (coeff m (a • f))) (coeff m g) = a • ∑ m ∈ f.support, w m • (B (coeff m f)) (coeff m g)
      rw [pair_aux B w g support_smul]
      --> ⊢ ∑ m ∈ f.support, … = …
      simp [smul_sum, smul_comm a])
    (by simp [sum_add_distrib]) (fun a => by simp [smul_sum, smul_comm a])

lemma pair_def (f g) : pair B w f g = ∑ m ∈ f.support, w m • B (coeff m f) (coeff m g) := rfl
lemma pair_eq {f} (g) {s} (h : support f ⊆ s) : pair B w f g = ∑ m ∈ s, w m • B (coeff m f) (coeff m g) :=
  pair_aux B w g h

lemma pair_monomial (m a g) : pair B w (monomial m a) g = w m • B a (coeff m g) := by
  simp [pair_eq B w g support_monomial_subset]

lemma pair_C (z a) (g : MvPolynomial ι R') : pair B (wt z) (C a) g = B a (coeff 0 g) := by
  rw [C_apply, pair_monomial]; /-> ⊢ wt z 0 • (B a) (coeff 0 g) = (B a) (coeff 0 g) -/ simp [wt]

lemma pair_X (z f g) (i : ι) : pair B (wt z) (f * X i) g = z • pair B (wt z) f (pderiv i g) := by
  induction f using MvPolynomial.induction_on' with
  --> f' : MvPolynomial ι R;  h : ((pair B (wt z)) (f * X i)) g = z • ((pair B (wt z)) f) ((pderiv i) g)
  --> h' : ((pair B (wt z)) (f' * X i)) g = z • ((pair B (wt z)) f') ((pderiv i) g)
  --> ⊢ ((pair B (wt z)) ((f + f') * X i)) g = z • ((pair B (wt z)) (f + f')) ((pderiv i) g)
  | add f f' h h' => simp [add_mul, h, h']
  | monomial m a =>
    --> m : ι →₀ ℕ;  a : R
    --> ⊢ ((pair B (wt z)) ((monomial m) a * X i)) g = z • ((pair B (wt z)) ((monomial m) a)) ((pderiv i) g)
    rw [← pow_one (X i), ← monomial_add_single, pair_monomial, pair_monomial, coeff_pderiv,
      show ∀ r : R', r * (m i + 1) = (m i + 1 : ℝ) • r by simp [Algebra.smul_def, mul_comm]]
    --> ⊢ wt z (m + fun₀ | i => 1) • (B a) (coeff (m + fun₀ | i => 1) g) = z • wt z m • (B a) ((↑(m i) + 1) • coeff (m + fun₀ | i => 1) g)
    simp only [wt, fac_succ, deg_add, deg_single, map_smul]
    --> ⊢ ((↑(m i) + 1) * fac m * z ^ (deg m + 1)) • (B a) (coeff (m + fun₀ | i => 1) g) = z • (fac m * z ^ deg m) • (↑(m i) + 1) • (B a) (coeff (m + fun₀ | i => 1) g)
    module

lemma pair_symm (B : R →ₗ[ℝ] R →ₗ[ℝ] S) (h : ∀ a b, B a b = B b a) (f g) : pair B w f g = pair B w g f := by
  rw [pair_eq B w g (subset_union_left (s₂ := g.support)), pair_eq B w f (subset_union_right (s₁ := f.support))]
  --> ⊢ ∑ m ∈ f.support ∪ g.support, w m • (B (coeff m f)) (coeff m g) = ∑ m ∈ f.support ∪ g.support, w m • (B (coeff m g)) (coeff m f)
  simp [h]

def PSD.fock (B : PSD R) (w : (ι →₀ ℕ) → ℝ) (h : ∀ m, 0 ≤ w m) : PSD (MvPolynomial ι R) :=
  ⟨pair B.ip w, pair_symm w _ B.symm, fun _ => sum_nonneg fun m _ => mul_nonneg (h m) (B.nonneg _)⟩

lemma pair_cs (p : Seminorm ℝ S) (A : PSD R) (A' : PSD R') {u v} (hu hv) {c : ℝ} (hc : 0 ≤ c)
    (hw : ∀ m, w m ^ 2 ≤ u m * v m) (h : ∀ a b, p (B a b) ≤ c * (A.nm a * A'.nm b)) (f g) :
    p (pair B w f g) ≤ c * ((A.fock u hu).nm f * (A'.fock v hv).nm g) := by
  have h1 := subset_union_left (s₁ := f.support) (s₂ := g.support)
  --> h1 : f.support ⊆ f.support ∪ g.support
  simp only [PSD.nm_eq, PSD.fock, pair_eq _ _ _ h1, pair_eq _ v _ (subset_union_right (s₁ := f.support)),
    smul_eq_mul]
  --> ⊢ p (∑ m ∈ f.support ∪ g.support, w m • (B (coeff m f)) (coeff m g)) ≤ c * (√(∑ x ∈ f.support ∪ g.support, u x * (A.ip (coeff x f)) (coeff x f)) * √(∑ x ∈ f.support ∪ g.support, v x * (A'.ip (coeff x g)) (coeff x g)))
  grw [sn_sum, ← Real.sum_sqrt_mul_sqrt_le _ (fun m => mul_nonneg (hu m) (A.nonneg _))
    (fun m => mul_nonneg (hv m) (A'.nonneg _)), mul_sum]
  --> ⊢ ∑ i ∈ f.support ∪ g.support, p (w i • (B (coeff i f)) (coeff i g)) ≤ ∑ i ∈ f.support ∪ g.support, c * (√(u i * (A.ip (coeff i f)) (coeff i f)) * √(v i * (A'.ip (coeff i g)) (coeff i g)))
  under m
  --> m : ι →₀ ℕ;  x✝ : m ∈ f.support ∪ g.support
  --> ⊢ p (w m • (B (coeff m f)) (coeff m g)) ≤ c * (√(u m * (A.ip (coeff m f)) (coeff m f)) * √(v m * (A'.ip (coeff m g)) (coeff m g)))
  grw [sn_smul, h, Real.abs_le_sqrt (hw m)]
  --> ⊢ √(u m * v m) * (c * (A.nm (coeff m f) * A'.nm (coeff m g))) ≤ …
  simp only [Real.sqrt_mul, hu, hv, PSD.nm_eq]
  --> ⊢ √(u m) * √(v m) * (c * (√((A.ip (coeff m f)) (coeff m f)) * √((A'.ip (coeff m g)) (coeff m g)))) ≤ c * (√(u m) * √((A.ip (coeff m f)) (coeff m f)) * (√(v m) * √((A'.ip (coeff m g)) (coeff m g))))
  linarith
end

/-- The diagonal form with weights `w`. -/
def df (w : (ι →₀ ℕ) → ℝ) : P ι →ₗ[ℝ] P ι →ₗ[ℝ] ℝ := pair PSD.real.ip w
/-- The inner product with weight `z ^ N`. -/
def ip (z : ℝ) : P ι →ₗ[ℝ] P ι →ₗ[ℝ] ℝ := df (wt z)
def fock (z : ℝ≥0) : PSD (P ι) := PSD.real.fock _ (wt_nonneg z)
abbrev nm (z : ℝ≥0) : Seminorm ℝ (P ι) := (fock z).nm

variable (f g h : P ι) (i : ι)
lemma df_def (w) : df w f g = ∑ m ∈ f.support, w m * (coeff m f * coeff m g) := rfl
lemma df_symm (w) : df w f g = df w g f := pair_symm _ _ PSD.real.symm f g
lemma df_mono {u v} (h : ∀ m ∈ f.support, u m ≤ v m) : df u f f ≤ df v f f :=
  sum_le_sum fun m hm => mul_le_mul_of_nonneg_right (h m hm) (mul_self_nonneg _)
lemma df_add (u v : _ → ℝ) : df (fun m => u m + v m) f g = df u f g + df v f g := by
  simp [df_def, add_mul, sum_add_distrib]
lemma df_sub (u v : _ → ℝ) : df (fun m => u m - v m) f g = df u f g - df v f g := by
  simp [df_def, sub_mul]
lemma df_mul (c) (v : _ → ℝ) : df (fun m => c * v m) f g = c * df v f g := by
  simp [df_def, mul_sum, mul_assoc]
@[simp] lemma fock_ip (z) : (fock z).ip f g = ip z f g := rfl
lemma ip_symm (z) : ip z f g = ip z g f := df_symm ..
lemma nm_sq (z) : nm z f ^ 2 = ip z f f := PSD.nm_sq ..
lemma ip_nonneg : 0 ≤ ip 1 f f := (fock 1).nonneg f
lemma ip_cs : |ip 1 f g| ≤ nm 1 f * nm 1 g := (fock 1).cs f g
@[simp] lemma ip_C (z a) : ip z (C a) g = a * coeff 0 g := pair_C ..
@[simp] lemma ip_one (z) : ip z 1 g = coeff 0 g := by simpa using ip_C g z 1
lemma ip_X (z) : ip z (f * X i) g = z * ip z f (pderiv i g) := pair_X ..
lemma ip_X' (z) : ip z f (g * X i) = z * ip z (pderiv i f) g := by rw [ip_symm, ip_X, ip_symm]
@[simp] lemma nm_one (z) : nm z (1 : P ι) = 1 := by simp [PSD.nm_eq]
@[simp] lemma nm_C (z a) : nm z (C a : P ι) = |a| := by simp [C_eq_smul_one, sn_smul]

lemma nm_mono {z z' : ℝ≥0} (h : z ≤ z') : nm z f ≤ nm z' f :=
  Real.sqrt_le_sqrt (df_mono f fun m _ => by have := fac_pos m; unfold wt; /-> this : 0 < fac m  ⊢ fac m * ↑z ^ deg m ≤ fac m * ↑z' ^ deg m -/ gcongr)

lemma wt_sq {z u v : ℝ≥0} (h : z ^ 2 ≤ u * v) (m : ι →₀ ℕ) : wt z m ^ 2 ≤ wt u m * wt v m := calc
  _ = fac m ^ 2 * ((z ^ 2 : ℝ≥0) : ℝ) ^ deg m := by simp [wt]; /-> ⊢ (fac m * ↑z ^ deg m) ^ 2 = fac m ^ 2 * (↑z ^ 2) ^ deg m -/ ring
  _ ≤ fac m ^ 2 * ((u * v : ℝ≥0) : ℝ) ^ deg m := by gcongr
  _ = _ := by simp [wt]; /-> ⊢ fac m ^ 2 * (↑u * ↑v) ^ deg m = fac m * ↑u ^ deg m * (fac m * ↑v ^ deg m) -/ ring

lemma ip_le {z u v : ℝ≥0} (h : z ^ 2 ≤ u * v) : |ip z f g| ≤ nm u f * nm v g := by
  have := pair_cs PSD.real.ip _ PSD.real.nm .real .real (wt_nonneg u) (wt_nonneg v) zero_le_one (wt_sq h)
    (by simp) f g
  --> this : PSD.real.nm (((pair PSD.real.ip (wt ↑z)) f) g) ≤ 1 * ((PSD.real.fock (wt ↑u) ⋯).nm f * (PSD.real.fock (wt ↑v) ⋯).nm g)
  rwa [PSD.real_nm, one_mul] at this

/-- `f (z + y)` -/
def dbl : P ι →ₐ[ℝ] MvPolynomial ι (P ι) := aeval fun i => X i + C (X i)

@[simp] lemma dbl_C (a) : dbl (C a : P ι) = C (C a) := by simp [dbl]
@[simp] lemma dbl_X : dbl (X i) = X i + C (X i) := by simp [dbl]
@[simp] lemma dbl_zero : coeff 0 (dbl f) = f := by
  rw [← constantCoeff_eq]
  --> ⊢ constantCoeff (dbl f) = f
  induction f using induction_on <;> simp [*]
lemma pderiv_dbl : pderiv i (dbl f) = dbl (pderiv i f) := by
  induction f using induction_on <;> simp [*, Pi.single_apply, apply_ite dbl]
lemma pderiv_dbl' (m) : pderiv i (coeff m (dbl f)) = coeff m (dbl (pderiv i f)) := by
  induction f using induction_on generalizing m with
  --> a : ℝ  ⊢ (pderiv i) (coeff m (dbl (C a))) = coeff m (dbl ((pderiv i) (C a)))
  | C a => simp [coeff_C, apply_ite (pderiv i)]
  --> p✝ q✝ : MvPolynomial ι ℝ
  --> a✝¹ : ∀ (m : ι →₀ ℕ), (pderiv i) (coeff m (dbl p✝)) = coeff m (dbl ((pderiv i) p✝))
  --> a✝ : ∀ (m : ι →₀ ℕ), (pderiv i) (coeff m (dbl q✝)) = coeff m (dbl ((pderiv i) q✝))
  --> ⊢ (pderiv i) (coeff m (dbl (p✝ + q✝))) = coeff m (dbl ((pderiv i) (p✝ + q✝)))
  | add => simp [*]
  | mul_X f j ih =>
    --> f : MvPolynomial ι ℝ;  j : ι
    --> ih : ∀ (m : ι →₀ ℕ), (pderiv i) (coeff m (dbl f)) = coeff m (dbl ((pderiv i) f))
    --> ⊢ (pderiv i) (coeff m (dbl (f * X j))) = coeff m (dbl ((pderiv i) (f * X j)))
    simp only [pderiv_mul_X, map_mul, map_add, dbl_X, mul_add, coeff_add, coeff_mul_X', mul_comm _ (C _), coeff_C_mul]
    --> ⊢ (pderiv i) (if j ∈ m.support then coeff (m - fun₀ | j => 1) (dbl f) else 0) + (pderiv i) (X j * coeff m (dbl f)) = (if j ∈ m.support then coeff (m - fun₀ | j => 1) (dbl ((pderiv i) f)) else 0) + X j * coeff m (dbl ((pderiv i) f)) + coeff m (dbl (if j = i then f else 0))
    split_ifs <;> simp [*, add_assoc]

lemma dbl_ip (u v) : pair (ip v) (wt u) (dbl f) (dbl g) = ip (u + v) f g := by
  induction f using induction_on generalizing g with
  --> a : ℝ  ⊢ ((pair (ip v) (wt u)) (dbl (C a))) (dbl g) = ((ip (u + v)) (C a)) g
  | C a => simp [pair_C]
  --> p✝ q✝ : MvPolynomial ι ℝ
  --> a✝¹ : ∀ (g : P ι), ((pair (ip v) (wt u)) (dbl p✝)) (dbl g) = ((ip (u + v)) p✝) g
  --> a✝ : ∀ (g : P ι), ((pair (ip v) (wt u)) (dbl q✝)) (dbl g) = ((ip (u + v)) q✝) g
  --> ⊢ ((pair (ip v) (wt u)) (dbl (p✝ + q✝))) (dbl g) = ((ip (u + v)) (p✝ + q✝)) g
  | add => simp [*]
  | mul_X f i ih =>
    --> f : MvPolynomial ι ℝ;  i : ι
    --> ih : ∀ (g : P ι), ((pair (ip v) (wt u)) (dbl f)) (dbl g) = ((ip (u + v)) f) g
    --> ⊢ ((pair (ip v) (wt u)) (dbl (f * X i))) (dbl g) = ((ip (u + v)) (f * X i)) g
    rw [map_mul, dbl_X, mul_add, map_add, LinearMap.add_apply, pair_X, pderiv_dbl, ip_X, ← ih, add_mul,
      mul_comm _ (C _), C_mul', pair_eq _ _ _ support_smul]
    --> ⊢ u • ((pair (ip v) (wt u)) (dbl f)) (dbl ((pderiv i) g)) + ∑ m ∈ (dbl f).support, wt u m • ((ip v) (coeff m (X i • dbl f))) (coeff m (dbl g)) = u * ((pair (ip v) (wt u)) (dbl f)) (dbl ((pderiv i) g)) + v * ((pair (ip v) (wt u)) (dbl f)) (dbl ((pderiv i) g))
    simp [pair_def, mul_comm (X i), ip_X, pderiv_dbl', mul_sum, mul_left_comm]

lemma dbl_nm (u v) : ((fock v).fock _ (wt_nonneg u)).nm (dbl f) = nm (u + v) f := congr(√$(dbl_ip f f u v))

lemma ip_mul (z) : ip z (f * g) h = pair (LinearMap.id.smulRight (ip z g)) (wt z) f (dbl h) := by
  induction f using induction_on generalizing h with
  --> a : ℝ  ⊢ ((ip z) (C a * g)) h = ((pair (LinearMap.id.smulRight ((ip z) g)) (wt z)) (C a)) (dbl h)
  | C a => simp [pair_C, C_mul']
  --> p✝ q✝ : MvPolynomial ι ℝ
  --> a✝¹ : ∀ (h : P ι), ((ip z) (p✝ * g)) h = ((pair (LinearMap.id.smulRight ((ip z) g)) (wt z)) p✝) (dbl h)
  --> a✝ : ∀ (h : P ι), ((ip z) (q✝ * g)) h = ((pair (LinearMap.id.smulRight ((ip z) g)) (wt z)) q✝) (dbl h)
  --> ⊢ ((ip z) ((p✝ + q✝) * g)) h = ((pair (LinearMap.id.smulRight ((ip z) g)) (wt z)) (p✝ + q✝)) (dbl h)
  | add => simp [*, add_mul]
  --> f : MvPolynomial ι ℝ;  i : ι
  --> ih : ∀ (h : P ι), ((ip z) (f * g)) h = ((pair (LinearMap.id.smulRight ((ip z) g)) (wt z)) f) (dbl h)
  --> ⊢ ((ip z) (f * X i * g)) h = ((pair (LinearMap.id.smulRight ((ip z) g)) (wt z)) (f * X i)) (dbl h)
  | mul_X f i ih => rw [mul_right_comm, ip_X, ih, pair_X, pderiv_dbl]; /-> ⊢ z * (… f) (dbl ((pderiv i) h)) = z • ((pair (LinearMap.id.smulRight ((ip z) g)) (wt z)) f) (dbl ((pderiv i) h)) -/ rfl

/-- Bombieri's inequality. -/
lemma nm_mul {z u v : ℝ≥0} (s t) (hz : s + t = z) (hu : z ^ 2 ≤ u * s) (hv : z ^ 2 ≤ v * t) :
    nm z (f * g) ≤ nm u f * nm v g := by
  have := pair_cs (LinearMap.id.smulRight (ip z g)) _ PSD.real.nm .real (fock t) (wt_nonneg u) (wt_nonneg s)
    (apply_nonneg (nm v) g) (wt_sq hu) (fun a b => by simp; grw [ip_le g b hv]; linarith) f (dbl (f * g))
  --> this : PSD.real.nm (((pair (LinearMap.id.smulRight ((ip ↑z) g)) (wt ↑z)) f) (dbl (f * g))) ≤ (nm v) g * ((PSD.real.fock (wt ↑u) ⋯).nm f * ((fock t).fock (wt ↑s) ⋯).nm (dbl (f * g)))
  rw [dbl_nm, hz, ← ip_mul, ← nm_sq, PSD.real_nm, abs_sq, ← fock] at this
  --> this : (nm z) (f * g) ^ 2 ≤ (nm v) g * ((fock u).nm f * (nm z) (f * g))
  exact le_of_sq_le_mul pos lin

/-- The Wick product. -/
def wick : P ι →ₗ[ℝ] P ι →ₗ[ℝ] P ι := (pair (LinearMap.mul ℝ (P ι)) (wt 1)).compl₁₂ dbl.toLinearMap dbl.toLinearMap
scoped notation:70 f:71 " ⋆ " g:70 => wick f g

lemma wick_def : f ⋆ g = pair (LinearMap.mul ℝ (P ι)) (wt 1) (dbl f) (dbl g) := rfl
lemma wick_comm : f ⋆ g = g ⋆ f := by rw [wick_def, wick_def, pair_symm]; /-> ⊢ ∀ (a b : P ι), ((LinearMap.mul ℝ (P ι)) a) b = ((LinearMap.mul ℝ (P ι)) b) a -/ simp [mul_comm]
@[simp] lemma C_wick (a) : C a ⋆ g = a • g := by rw [wick_def, dbl_C, pair_C]; /-> ⊢ ((LinearMap.mul ℝ (P ι)) (C a)) (coeff 0 (dbl g)) = a • g -/ simp [C_mul']
@[simp] lemma one_wick : 1 ⋆ g = g := by simpa using C_wick g 1
@[simp] lemma wick_one : g ⋆ 1 = g := by rw [wick_comm, one_wick]

lemma X_wick : (f * X i) ⋆ g = (f ⋆ g) * X i + f ⋆ pderiv i g := by
  rw [wick_def, map_mul, dbl_X, mul_add, map_add, LinearMap.add_apply, pair_X, pderiv_dbl,
    mul_comm _ (C _), C_mul', pair_eq _ _ _ support_smul, add_comm, mul_comm]
  --> ⊢ ∑ m ∈ (dbl f).support, wt 1 m • ((LinearMap.mul ℝ (P ι)) (coeff m (X i • dbl f))) (coeff m (dbl g)) + 1 • ((pair (LinearMap.mul ℝ (P ι)) (wt 1)) (dbl f)) (dbl ((pderiv i) g)) = X i * (wick f) g + (wick f) ((pderiv i) g)
  simp [wick_def, pair_def, mul_sum, mul_assoc]

lemma wick_X : f ⋆ (g * X i) = (f ⋆ g) * X i + pderiv i f ⋆ g := by
  rw [wick_comm, X_wick, wick_comm, wick_comm g]

lemma pderiv_wick : pderiv i (f ⋆ g) = pderiv i f ⋆ g + f ⋆ pderiv i g := by
  induction f using induction_on generalizing g with
  --> a : ℝ  ⊢ (pderiv i) ((wick (C a)) g) = (wick ((pderiv i) (C a))) g + (wick (C a)) ((pderiv i) g)
  | C a => simp
  --> p✝ q✝ : MvPolynomial ι ℝ
  --> a✝¹ : ∀ (g : P ι), (pderiv i) ((wick p✝) g) = (wick ((pderiv i) p✝)) g + (wick p✝) ((pderiv i) g)
  --> a✝ : ∀ (g : P ι), (pderiv i) ((wick q✝) g) = (wick ((pderiv i) q✝)) g + (wick q✝) ((pderiv i) g)
  --> ⊢ (pderiv i) ((wick (p✝ + q✝)) g) = (wick ((pderiv i) (p✝ + q✝))) g + (wick (p✝ + q✝)) ((pderiv i) g)
  | add => simp [*]; /-> ⊢ (wick ((pderiv i) p✝)) g + (wick p✝) ((pderiv i) g) + ((wick ((pderiv i) q✝)) g + (wick q✝) ((pderiv i) g)) = (wick ((pderiv i) p✝)) g + (wick ((pderiv i) q✝)) g + ((wick p✝) ((pderiv i) g) + (wick q✝) ((pderiv i) g)) -/ ring
  | mul_X f j ih =>
    --> f : MvPolynomial ι ℝ;  j : ι
    --> ih : ∀ (g : P ι), (pderiv i) ((wick f) g) = (wick ((pderiv i) f)) g + (wick f) ((pderiv i) g)
    --> ⊢ (pderiv i) ((wick (f * X j)) g) = (wick ((pderiv i) (f * X j))) g + (wick (f * X j)) ((pderiv i) g)
    simp only [X_wick, map_add, pderiv_mul_X, ih, LinearMap.add_apply, pderiv_comm i j]
    --> ⊢ (((wick ((pderiv i) f)) g + (wick f) ((pderiv i) g)) * X j + if j = i then (wick f) g else 0) + ((wick ((pderiv i) f)) ((pderiv j) g) + (wick f) ((pderiv j) ((pderiv i) g))) = (wick ((pderiv i) f)) g * X j + (wick ((pderiv i) f)) ((pderiv j) g) + (wick (if j = i then f else 0)) g + ((wick f) ((pderiv i) g) * X j + (wick f) ((pderiv j) ((pderiv i) g)))
    split_ifs <;> (try simp only [map_zero, LinearMap.zero_apply]) <;> ring

lemma ip_wick : ip 1 (f ⋆ g) h = ip 1 g (f ⋆ h) := by
  induction f using wick_ind generalizing g h with
  --> a : ℝ  ⊢ ((ip 1) ((wick (C a)) g)) h = ((ip 1) g) ((wick (C a)) h)
  | C a => simp
  --> a✝¹ : ∀ (g h : P ι), ((ip 1) ((wick f✝) g)) h = ((ip 1) g) ((wick f✝) h)
  --> a✝ : ∀ (g h : P ι), ((ip 1) ((wick g✝) g)) h = ((ip 1) g) ((wick g✝) h)
  --> ⊢ ((ip 1) ((wick (f✝ + g✝)) g)) h = ((ip 1) g) ((wick (f✝ + g✝)) h)
  | add => simp [*]
  | mul_X f i h1 h2 =>
    --> i : ι;  h1 : ∀ (g h : P ι), ((ip 1) ((wick f) g)) h = ((ip 1) g) ((wick f) h)
    --> h2 : ∀ (g h : P ι), ((ip 1) ((wick ((pderiv i) f)) g)) h = ((ip 1) g) ((wick ((pderiv i) f)) h)
    --> ⊢ ((ip 1) ((wick (f * X i)) g)) h = ((ip 1) g) ((wick (f * X i)) h)
    simp only [X_wick, map_add, LinearMap.add_apply, ip_X, ip_X', h1, one_mul, add_comm]

lemma wick_zero : coeff 0 (f ⋆ g) = ip 1 f g := by simpa using (ip_wick f 1 g).symm

lemma nm_wick' {z u v : ℝ≥0} (s t s' t') (hz : s + t = z) (hu : z ^ 2 ≤ u * s) (hv : z ^ 2 ≤ v * t)
    (h1 : 1 ^ 2 ≤ s' * t') : nm z (f ⋆ g) ≤ nm (s' + u) f * nm (t' + v) g := by
  have := pair_cs (LinearMap.mul ℝ (P ι)) _ (nm z) (fock u) (fock v) (wt_nonneg s') (wt_nonneg t')
    zero_le_one (wt_sq h1) (fun a b => by simpa using nm_mul a b s t hz hu hv) (dbl f) (dbl g)
  --> this : (nm z) (((pair (LinearMap.mul ℝ (P ι)) (wt ↑1)) (dbl f)) (dbl g)) ≤ 1 * (((fock u).fock (wt ↑s') ⋯).nm (dbl f) * ((fock v).fock (wt ↑t') ⋯).nm (dbl g))
  rwa [dbl_nm, dbl_nm, one_mul] at this

/-- Hypercontractivity. -/
lemma nm_wick_one {s : ℝ≥0} (hs : 0 < s) : nm 1 (f ⋆ g) ≤ nm (1 + 2 / s) f * nm (1 + 2 * s) g := by
  rw [show 1 + 2 / s = 1 / s + (1 + 1 / s) by ring, show 1 + 2 * s = s + (1 + s) by ring]
  --> ⊢ (nm 1) ((wick f) g) ≤ (nm (1 / s + (1 + 1 / s))) f * (nm (s + (1 + s))) g
  refine nm_wick' f g (s / (1 + s)) (1 / (1 + s)) _ _ ?_ (le_of_eq ?_) (le_of_eq ?_) (le_of_eq ?_) <;> field_simp <;> ring

lemma nm_wick {z z'} (h : 1 + 2 * z ≤ z') : nm z (f ⋆ g) ≤ nm z' f * nm z' g := by
  grw [← nm_mono f h, ← nm_mono g h]
  --> ⊢ (nm z) ((wick f) g) ≤ (nm (1 + 2 * z)) f * (nm (1 + 2 * z)) g
  exact nm_wick' f g (z / 2) (z / 2) 1 1 (by ring) (le_of_eq (by ring)) (le_of_eq (by ring)) (by simp)

/-- Second quantisation of a diagonal operator. -/
def dG (ω : ι → ℝ) (f : P ι) : P ι := ∑ i, ω i • (pderiv i f * X i)
def en (ω : ι → ℝ) (m : ι →₀ ℕ) : ℝ := ∑ i, m i * ω i

lemma coeff_dG (ω m) : coeff m (dG ω f) = en ω m * coeff m f := by
  simp only [dG, en, coeff_sum, sum_mul]
  --> ⊢ ∑ x, coeff m (ω x • ((pderiv x) f * X x)) = ∑ i, ↑(m i) * ω i * coeff m f
  under i
  --> i : ι;  x✝ : i ∈ univ  ⊢ coeff m (ω i • ((pderiv i) f * X i)) = ↑(m i) * ω i * coeff m f
  induction f using MvPolynomial.induction_on' with
  --> f g : MvPolynomial ι ℝ;  h : coeff m (ω i • ((pderiv i) f * X i)) = ↑(m i) * ω i * coeff m f
  --> k : coeff m (ω i • ((pderiv i) g * X i)) = ↑(m i) * ω i * coeff m g
  --> ⊢ coeff m (ω i • ((pderiv i) (f + g) * X i)) = ↑(m i) * ω i * coeff m (f + g)
  | add f g h k => simp only [map_add, add_mul, smul_add, coeff_add, h, k, mul_add]
  | monomial k a =>
    --> k : ι →₀ ℕ;  a : ℝ
    --> ⊢ coeff m (ω i • ((pderiv i) ((monomial k) a) * X i)) = ↑(m i) * ω i * coeff m ((monomial k) a)
    rw [mul_comm _ (X i), X_mul_pderiv_monomial]
    --> ⊢ coeff m (ω i • k i • (monomial k) a) = ↑(m i) * ω i * coeff m ((monomial k) a)
    simp only [coeff_smul, coeff_monomial]
    --> ⊢ (ω i • k i • if k = m then a else 0) = ↑(m i) * ω i * if k = m then a else 0
    split_ifs <;> simp [*]; /-> h✝ : k = m  ⊢ ω i * (↑(m i) * a) = ↑(m i) * ω i * a -/ ring

lemma ip_dG (z ω) : ip z f (dG ω g) = df (fun m => en ω m * wt z m) f g := by
  simp only [ip, df_def, coeff_dG]
  --> ⊢ ∑ x ∈ support f, wt z x * (coeff x f * (en ω x * coeff x g)) = ∑ m ∈ support f, en ω m * wt z m * (coeff m f * coeff m g)
  under m; /-> m : ι →₀ ℕ;  x✝ : m ∈ support f  ⊢ wt z m * (coeff m f * (en ω m * coeff m g)) = en ω m * wt z m * (coeff m f * coeff m g) -/ ring

lemma ip_dG' (z ω) : ip z f (dG ω g) = z * ∑ i, ω i * ip z (pderiv i f) (pderiv i g) := by
  simp [dG, ip_X', mul_sum, mul_left_comm]

@[simp] lemma en_one (m : ι →₀ ℕ) : en 1 m = deg m := by simp [en, deg]

lemma sum_pderiv (z) : z * ∑ i, ip z (pderiv i f) (pderiv i g) = df (fun m => deg m * wt z m) f g := by
  simpa [ip_dG'] using ip_dG f g z 1

/-- A one-particle state. -/
def lf (v : ι → ℝ) : P ι := ∑ i, v i • X i

@[simp] lemma pderiv_lf (v) : pderiv i (lf v) = C (v i) := by
  simp [lf, Pi.single_apply, C_eq_smul_one]

lemma ip_lf (z v) : ip z (f * lf v) g = z * ip z f (∑ i, v i • pderiv i g) := by
  simp [lf, mul_sum, ip_X, mul_left_comm]

lemma lf_wick (v) : (f * lf v) ⋆ g = (f ⋆ g) * lf v + f ⋆ ∑ i, v i • pderiv i g := by
  simp [lf, mul_sum, X_wick, sum_add_distrib]

lemma pderiv_lf_pow (u v : ι → ℝ) (k : ℕ) :
    ∑ i, u i • pderiv i (lf v ^ (k + 1)) = ((k + 1) * u ⬝ᵥ v) • lf v ^ k := by
  simp only [dotProduct, mul_sum, sum_smul]
  --> ⊢ ∑ i, u i • (pderiv i) (lf v ^ (k + 1)) = ∑ i, ((↑k + 1) * (u i * v i)) • lf v ^ k
  under i
  --> i : ι;  x✝ : i ∈ univ  ⊢ u i • (pderiv i) (lf v ^ (k + 1)) = ((↑k + 1) * (u i * v i)) • lf v ^ k
  simp [smul_eq_C_mul]; /-> ⊢ C (u i) * ((↑k + 1) * (lf v ^ k * C (v i))) = (↑k + 1) * (C (u i) * C (v i)) * lf v ^ k -/ ring

lemma ip_lf_pow (z) (u v : ι → ℝ) (k : ℕ) : ip z (lf u ^ k) (lf v ^ k) = k.factorial * (z * u ⬝ᵥ v) ^ k := by
  induction k with
  --> ⊢ ((ip z) (lf u ^ 0)) (lf v ^ 0) = ↑(Nat.factorial 0) * (z * u ⬝ᵥ v) ^ 0
  | zero => simp
  --> ih : ((ip z) (lf u ^ k)) (lf v ^ k) = ↑k.factorial * (z * u ⬝ᵥ v) ^ k
  --> ⊢ ((ip z) (lf u ^ (k + 1))) (lf v ^ (k + 1)) = ↑(k + 1).factorial * (z * u ⬝ᵥ v) ^ (k + 1)
  | succ k ih => rw [pow_succ (lf u), ip_lf, pderiv_lf_pow]; simp [ih, Nat.factorial_succ]; /-> ⊢ z * ((↑k + 1) * u ⬝ᵥ v * (↑k.factorial * (z * u ⬝ᵥ v) ^ k)) = (↑k + 1) * ↑k.factorial * (z * u ⬝ᵥ v) ^ (k + 1) -/ ring

/-- Second quantisation of a change of basis. -/
def Gam (U : ι → ι → ℝ) : P ι →ₐ[ℝ] P ι := aeval fun i => lf (U i)

@[simp] lemma Gam_X (U) : Gam U (X i) = lf (U i) := by simp [Gam]
@[simp] lemma Gam_zero (U) : coeff 0 (Gam U f) = coeff 0 f := by
  rw [← constantCoeff_eq]
  --> ⊢ constantCoeff ((Gam U) f) = constantCoeff f
  induction f using induction_on <;> simp [*, lf]

variable {U : ι → ι → ℝ} (hU : ∀ i j, ∑ k, U i k * U j k = if i = j then 1 else 0)
include hU

lemma Gam_pderiv : Gam U (pderiv i f) = ∑ j, U i j • pderiv j (Gam U f) := by
  induction f using induction_on with
  --> a : ℝ  ⊢ (Gam U) ((pderiv i) (C a)) = ∑ j, U i j • (pderiv j) ((Gam U) (C a))
  | C a => simp
  --> p✝ q✝ : MvPolynomial ι ℝ;  a✝¹ : (Gam U) ((pderiv i) p✝) = ∑ j, U i j • (pderiv j) ((Gam U) p✝)
  --> a✝ : (Gam U) ((pderiv i) q✝) = ∑ j, U i j • (pderiv j) ((Gam U) q✝)
  --> ⊢ (Gam U) ((pderiv i) (p✝ + q✝)) = ∑ j, U i j • (pderiv j) ((Gam U) (p✝ + q✝))
  | add => simp [*, sum_add_distrib]
  | mul_X f j ih =>
    --> f : MvPolynomial ι ℝ;  j : ι;  ih : (Gam U) ((pderiv i) f) = ∑ j, U i j • (pderiv j) ((Gam U) f)
    --> ⊢ (Gam U) ((pderiv i) (f * X j)) = ∑ j_1, U i j_1 • (pderiv j_1) ((Gam U) (f * X j))
    rw [pderiv_mul_X]
    --> ⊢ (Gam U) ((pderiv i) f * X j + if j = i then f else 0) = ∑ j_1, U i j_1 • (pderiv j_1) ((Gam U) (f * X j))
    simp only [map_add, map_mul, ih, Gam_X, pderiv_mul, pderiv_lf, smul_add, sum_add_distrib, sum_mul,
      mul_comm _ (C _), C_mul', smul_smul, ← sum_smul, hU]
    --> ⊢ ∑ i_1, U i i_1 • (pderiv i_1) ((Gam U) f) * lf (U j) + (Gam U) (if j = i then f else 0) = ∑ x, U i x • ((pderiv x) ((Gam U) f) * lf (U j)) + (if i = j then 1 else 0) • (Gam U) f
    simp [apply_ite (Gam U), eq_comm]

lemma Gam_ip (z) : ip z (Gam U f) (Gam U g) = ip z f g := by
  induction f using induction_on generalizing g with
  --> a : ℝ  ⊢ ((ip z) ((Gam U) (C a))) ((Gam U) g) = ((ip z) (C a)) g
  | C a => simp
  --> p✝ q✝ : MvPolynomial ι ℝ;  a✝¹ : ∀ (g : P ι), ((ip z) ((Gam U) p✝)) ((Gam U) g) = ((ip z) p✝) g
  --> a✝ : ∀ (g : P ι), ((ip z) ((Gam U) q✝)) ((Gam U) g) = ((ip z) q✝) g
  --> ⊢ ((ip z) ((Gam U) (p✝ + q✝))) ((Gam U) g) = ((ip z) (p✝ + q✝)) g
  | add => simp [*]
  --> f : MvPolynomial ι ℝ;  j : ι;  ih : ∀ (g : P ι), ((ip z) ((Gam U) f)) ((Gam U) g) = ((ip z) f) g
  --> ⊢ ((ip z) ((Gam U) (f * X j))) ((Gam U) g) = ((ip z) (f * X j)) g
  | mul_X f j ih => rw [map_mul, Gam_X, ip_lf, ← Gam_pderiv _ _ hU, ih, ip_X]

lemma Gam_nm (z) : nm z (Gam U f) = nm z f := congr(√$(Gam_ip f f hU z))

lemma Gam_wick : Gam U (f ⋆ g) = Gam U f ⋆ Gam U g := by
  induction f using induction_on generalizing g with
  --> a : ℝ  ⊢ (Gam U) ((wick (C a)) g) = (wick ((Gam U) (C a))) ((Gam U) g)
  | C a => simp
  --> p✝ q✝ : MvPolynomial ι ℝ;  a✝¹ : ∀ (g : P ι), (Gam U) ((wick p✝) g) = (wick ((Gam U) p✝)) ((Gam U) g)
  --> a✝ : ∀ (g : P ι), (Gam U) ((wick q✝) g) = (wick ((Gam U) q✝)) ((Gam U) g)
  --> ⊢ (Gam U) ((wick (p✝ + q✝)) g) = (wick ((Gam U) (p✝ + q✝))) ((Gam U) g)
  | add => simp [*]
  --> f : MvPolynomial ι ℝ;  j : ι;  ih : ∀ (g : P ι), (Gam U) ((wick f) g) = (wick ((Gam U) f)) ((Gam U) g)
  --> ⊢ (Gam U) ((wick (f * X j)) g) = (wick ((Gam U) (f * X j))) ((Gam U) g)
  | mul_X f j ih => rw [map_mul (Gam U), Gam_X, lf_wick, ← Gam_pderiv _ _ hU]; /-> ⊢ (Gam U) ((wick (f * X j)) g) = (wick ((Gam U) f)) ((Gam U) g) * lf (U j) + (wick ((Gam U) f)) ((Gam U) ((pderiv j) g)) -/ simp [X_wick, ih]

attribute [irreducible] wick pair

end Phi
end
end

section -- F.Mehler


/-! Hermite polynomials, Mehler's formula, and Fock space as functions. -/
set_option maxHeartbeats 400000
set_option autoImplicit false
noncomputable section
namespace Phi
open Finset MeasureTheory ProbabilityTheory Real MvPolynomial Nat

def he : ℕ → ℝ → ℝ
  | 0, _ => 1
  | m + 1, x => x * he m x - m * he (m - 1) x

@[elab_as_elim] lemma he_ind {M : ℕ → Prop} (m) (zero : M 0) (succ : ∀ m, M m → M (m - 1) → M (m + 1)) : M m :=
  Nat.case_strong_induction_on m zero fun m h => succ m (h _ le_rfl) (h _ (by omega))

@[fun_prop] lemma PG.he (m) : PG fun x => he m x := by
  induction m using he_ind <;> simp only [Phi.he] <;> fun_prop
@[fun_prop] lemma he_cont (m) : Continuous fun x => he m x := (PG.he m).1

lemma he_neg (m x) : he m (-x) = (-1) ^ m * he m x := by
  induction m using he_ind with
  --> ⊢ he 0 (-x) = (-1) ^ 0 * he 0 x
  | zero => simp [he]
  --> h : he m (-x) = (-1) ^ m * he m x;  k : he (m - 1) (-x) = (-1) ^ (m - 1) * he (m - 1) x
  --> ⊢ he (m + 1) (-x) = (-1) ^ (m + 1) * he (m + 1) x
  | succ m h k => rw [he, he, h, k]; cases m <;> simp [pow_succ]; /-> h : he (n✝ + 1) (-x) = (-1) ^ (n✝ + 1) * he (n✝ + 1) x;  k : he (n✝ + 1 - 1) (-x) = (-1) ^ (n✝ + 1 - 1) * he (n✝ + 1 - 1) x  ⊢ x * ((-1) ^ n✝ * he (n✝ + 1) x) - (↑n✝ + 1) * ((-1) ^ n✝ * he n✝ x) = (-1) ^ n✝ * (x * he (n✝ + 1) x - (↑n✝ + 1) * he n✝ x) -/ ring

lemma he_deriv (m x) : HasDerivAt (fun x => he m x) (m * he (m - 1) x) x := by
  induction m using he_ind with
  --> ⊢ HasDerivAt (fun x => he 0 x) (↑0 * he (0 - 1) x) x
  | zero => simp [he, hasDerivAt_const]
  | succ m h k =>
    --> h : HasDerivAt (fun x => he m x) (↑m * he (m - 1) x) x
    --> k : HasDerivAt (fun x => he (m - 1) x) (↑(m - 1) * he (m - 1 - 1) x) x
    --> ⊢ HasDerivAt (fun x => he (m + 1) x) (↑(m + 1) * he (m + 1 - 1) x) x
    simp only [he]
    --> ⊢ HasDerivAt (fun x => x * he m x - ↑m * he (m - 1) x) (↑(m + 1) * he (m + 1 - 1) x) x
    refine (((hasDerivAt_id' x).mul h).sub (k.const_mul _)).congr_deriv ?_
    --> ⊢ 1 * he m x + x * (↑m * he (m - 1) x) - ↑m * (↑(m - 1) * he (m - 1 - 1) x) = ↑(m + 1) * he (m + 1 - 1) x
    cases m <;> simp [he]; /-> h : HasDerivAt (fun x => he (n✝ + 1) x) (↑(n✝ + 1) * he (n✝ + 1 - 1) x) x;  k : HasDerivAt (fun x => he (n✝ + 1 - 1) x) (↑(n✝ + 1 - 1) * he (n✝ + 1 - 1 - 1) x) x  ⊢ x * he n✝ x - ↑n✝ * he (n✝ - 1) x + x * ((↑n✝ + 1) * he n✝ x) - (↑n✝ + 1) * (↑n✝ * he (n✝ - 1) x) = (↑n✝ + 1 + 1) * (x * he n✝ x - ↑n✝ * he (n✝ - 1) x) -/ ring

lemma he_mean (m) : ∫ x, he m x ∂G1 = if m = 0 then 1 else 0 := by
  cases m <;> simp [he]
  --> ⊢ ∫ (x : ℝ), x * he n✝ x - ↑n✝ * he (n✝ - 1) x ∂G1 = 0
  rw [int_sub fp fp, sub_eq_zero]
  --> ⊢ ∫ (x : ℝ), x * he n✝ x ∂G1 = ∫ (x : ℝ), ↑n✝ * he (n✝ - 1) x ∂G1
  exact stein (he_deriv _) fp fp (PG.id.mul fp)

lemma he_eq (m) (x : ℝ) : ∫ w : ℝ, (x + Complex.I * w) ^ m ∂G1 = he m x := by
  induction m using he_ind with
  --> ⊢ ∫ (w : ℝ), (↑x + Complex.I * ↑w) ^ 0 ∂G1 = ↑(he 0 x)
  | zero => simp [he]
  | succ m h k =>
    --> h : ∫ (w : ℝ), (↑x + Complex.I * ↑w) ^ m ∂G1 = ↑(he m x)
    --> k : ∫ (w : ℝ), (↑x + Complex.I * ↑w) ^ (m - 1) ∂G1 = ↑(he (m - 1) x)
    --> ⊢ ∫ (w : ℝ), (↑x + Complex.I * ↑w) ^ (m + 1) ∂G1 = ↑(he (m + 1) x)
    have := stein (fun w => (((hasDerivAt_id' w).ofReal_comp.const_mul .I).const_add (x : ℂ)).fun_pow m) fp fp
      (by simp only [Complex.real_smul]; /-> ⊢ PG fun x_1 => ↑x_1 * (↑x + Complex.I * ↑x_1) ^ m -/ fun_prop)
    --> this : ∫ (x_1 : ℝ), x_1 • (↑x + Complex.I * ↑x_1) ^ m ∂G1 = ∫ (x_1 : ℝ), ↑m * (↑x + Complex.I * ↑x_1) ^ (m - 1) * (Complex.I * ↑1) ∂G1
    simp only [Complex.real_smul, integral_mul_const, integral_const_mul, k] at this
    --> this : ∫ (x_1 : ℝ), ↑x_1 * (↑x + Complex.I * ↑x_1) ^ m ∂G1 = ↑m * ↑(he (m - 1) x) * (Complex.I * ↑1)
    simp only [_root_.pow_succ', add_mul, mul_assoc]
    --> ⊢ ∫ (w : ℝ), ↑x * (↑x + Complex.I * ↑w) ^ m + Complex.I * (↑w * (↑x + Complex.I * ↑w) ^ m) ∂G1 = ↑(he (m + 1) x)
    rw [integral_add intg intg, integral_const_mul, integral_const_mul, this, h, he]
    --> ⊢ ↑x * ↑(he m x) + Complex.I * (↑m * ↑(he (m - 1) x) * (Complex.I * ↑1)) = ↑(x * he m x - ↑m * he (m - 1) x)
    simp [Complex.ext_iff, sub_eq_add_neg]

def mehler (t x y : ℝ) : ℝ := exp ((2 * t * x * y - t ^ 2 * (x ^ 2 + y ^ 2)) / (2 * (1 - t ^ 2))) / √(1 - t ^ 2)

variable {t : ℝ} (ht : t ∈ Set.Ioo 0 1)
section
include ht
lemma one_sub_sq_pos : 0 < 1 - t ^ 2 := by nlinarith [ht.1, ht.2]

lemma mehler_sum (x y) : HasSum (fun m => t ^ m / m ! * (he m x * he m y)) (mehler t x y) := by
  have h1 := one_sub_sq_pos ht
  --> h1 : 0 < 1 - t ^ 2
  obtain ⟨h0, h2⟩ := ht
  --> h0 : 0 < t;  h2 : t < 1
  let Z (w : ℝ × ℝ) : ℂ := t * ((x + .I * w.1) * (y + .I * w.2))
  have hi : Integrable (fun w => exp ‖Z w‖) (G1.prod G1) := by
    have := gauss_int (b := t / 2) lin
    --> this : Integrable (fun w => rexp (t / 2 * w ^ 2)) G1
    refine ((this.mul_prod this).const_mul (exp (t / 2 * (x ^ 2 + y ^ 2)))).mono' fp (.of_forall fun w => ?_)
    --> w : ℝ × ℝ
    --> ⊢ ‖rexp ‖Z w‖‖ ≤ rexp (t / 2 * (x ^ 2 + y ^ 2)) * (rexp (t / 2 * w.1 ^ 2) * rexp (t / 2 * w.2 ^ 2))
    have := two_mul_le_add_sq ‖(x + .I * w.1 : ℂ)‖ ‖(y + .I * w.2 : ℂ)‖
    --> this : 2 * ‖↑x + Complex.I * ↑w.1‖ * ‖↑y + Complex.I * ↑w.2‖ ≤ ‖↑x + Complex.I * ↑w.1‖ ^ 2 + ‖↑y + Complex.I * ↑w.2‖ ^ 2
    simp [Complex.sq_norm, Complex.normSq] at this
    --> this : 2 * ‖↑x + Complex.I * ↑w.1‖ * ‖↑y + Complex.I * ↑w.2‖ ≤ x * x + w.1 * w.1 + (y * y + w.2 * w.2)
    simp [← exp_add, Z, abs_of_pos h0]
    --> ⊢ t * (‖↑x + Complex.I * ↑w.1‖ * ‖↑y + Complex.I * ↑w.2‖) ≤ t / 2 * (x ^ 2 + y ^ 2) + (t / 2 * w.1 ^ 2 + t / 2 * w.2 ^ 2)
    nlinarith
  have e (x : ℝ) := exp_eq_exp_ℝ ▸ NormedSpace.expSeries_div_hasSum_exp x
  --> e : ∀ (x : ℝ), HasSum (fun n => x ^ n / ↑n !) (rexp x)
  have := hasSum_integral_of_dominated_convergence (μ := G1.prod G1) (F := fun m w => Z w ^ m / m !)
    (f := fun w => (Z w).exp) (fun m w => ‖Z w‖ ^ m / m !) fp (by simp) (.of_forall fun _ => (e _).summable)
    (by simpa only [(e _).tsum_eq]) (.of_forall fun _ => Complex.exp_eq_exp_ℂ ▸ NormedSpace.expSeries_div_hasSum_exp _)
  --> this : HasSum (fun n => ∫ (a : ℝ × ℝ), Z a ^ n / ↑n ! ∂G1.prod G1) (∫ (a : ℝ × ℝ), Complex.exp (Z a) ∂G1.prod G1)
  rw [← Complex.hasSum_ofReal]
  --> ⊢ HasSum (fun x_1 => ↑(t ^ x_1 / ↑x_1 ! * (he x_1 x * he x_1 y))) ↑(mehler t x y)
  convert! this with m
  --> m : ℕ  ⊢ ↑(t ^ m / ↑m ! * (he m x * he m y)) = ∫ (a : ℝ × ℝ), Z a ^ m / ↑m ! ∂G1.prod G1
  · simp only [Z, integral_div, mul_pow, integral_const_mul]
    --> ⊢ ↑(t ^ m / ↑m ! * (he m x * he m y)) = (↑t ^ m * ∫ (a : ℝ × ℝ), (↑x + Complex.I * ↑a.1) ^ m * (↑y + Complex.I * ↑a.2) ^ m ∂G1.prod G1) / ↑m !
    rw [integral_prod_mul (fun w : ℝ => (x + Complex.I * w) ^ m) (fun w : ℝ => (y + Complex.I * w) ^ m)]
    --> ⊢ ↑(t ^ m / ↑m ! * (he m x * he m y)) = ↑t ^ m * ((∫ (x_1 : ℝ), (↑x + Complex.I * ↑x_1) ^ m ∂G1) * ∫ (y_1 : ℝ), (↑y + Complex.I * ↑y_1) ^ m ∂G1) / ↑m !
    simp [he_eq]; /-> ⊢ ↑t ^ m / ↑m ! * (↑(he m x) * ↑(he m y)) = ↑t ^ m * (↑(he m x) * ↑(he m y)) / ↑m ! -/ ring
  --> ⊢ ↑(mehler t x y) = ∫ (a : ℝ × ℝ), Complex.exp (Z a) ∂G1.prod G1
  have k (w : ℝ) := gauss_cexp one_pos (t * (x + .I * w) * .I) (t * (x + .I * w) * y) (f := fun v => Z (w, v))
    fun v => by simp [Z]; /-> w v : ℝ  ⊢ ↑t * ((↑x + Complex.I * ↑w) * (↑y + Complex.I * ↑v)) = ↑t * (↑x + Complex.I * ↑w) * Complex.I * ↑v + ↑t * (↑x + Complex.I * ↑w) * ↑y -/ ring
  --> k : ∀ (w : ℝ), ∫ (w_1 : ℝ), Complex.exp (Z (w, w_1)) ∂G1 = Complex.exp (↑t * (↑x + Complex.I * ↑w) * ↑y + (↑t * (↑x + Complex.I * ↑w) * Complex.I) ^ 2 / (2 * ↑1)) / ↑√1
  rw [integral_prod _ (hi.mono' fp (.of_forall fun _ => Complex.norm_exp_le_exp_norm _))]
  --> ⊢ ↑(mehler t x y) = ∫ (x : ℝ), ∫ (y : ℝ), Complex.exp (Z (x, y)) ∂G1 ∂G1
  simp only [k, Real.sqrt_one, Complex.ofReal_one, div_one]
  --> ⊢ ↑(mehler t x y) = ∫ (x_1 : ℝ), Complex.exp (↑t * (↑x + Complex.I * ↑x_1) * ↑y + (↑t * (↑x + Complex.I * ↑x_1) * Complex.I) ^ 2 / (2 * 1)) ∂G1
  have h3 : (1 - t ^ 2 : ℂ) ≠ 0 := mod_cast h1.ne'
  have := Complex.I_sq
  --> this : Complex.I ^ 2 = -1
  rw [gauss_cexp h1 (.I * (t * y - t ^ 2 * x)) (t * x * y - t ^ 2 * x ^ 2 / 2) fun w => by push_cast; grind, mehler]
  --> ⊢ ↑(rexp ((2 * t * x * y - t ^ 2 * (x ^ 2 + y ^ 2)) / (2 * (1 - t ^ 2))) / √(1 - t ^ 2)) = Complex.exp (↑t * ↑x * ↑y - ↑t ^ 2 * ↑x ^ 2 / 2 + (Complex.I * (↑t * ↑y - ↑t ^ 2 * ↑x)) ^ 2 / (2 * ↑(1 - t ^ 2))) / ↑√(1 - t ^ 2)
  push_cast; congr 2; rw [mul_pow, this]; field_simp; /-> ⊢ ↑t * (2 * ↑x * ↑y - ↑t * (↑x ^ 2 + ↑y ^ 2)) = ↑t * (↑x * (1 - ↑t ^ 2) * (2 * ↑y - ↑t * ↑x) + -(↑t * (↑y - ↑t * ↑x) ^ 2)) -/ ring

lemma mehler_le (x y R) :
    |∑ m ∈ range R, t ^ m / m ! * (he m x * he m y)| ≤ √(mehler t x x) * √(mehler t y y) := by
  have := ht.1
  --> this : 0 < t
  have p (x m) : 0 ≤ t ^ m / m ! * (he m x * he m x) := mul_nonneg pos (mul_self_nonneg _)
  have k (x) := sum_le_hasSum (range R) (fun m _ => p x m) (mehler_sum ht x x)
  --> k : ∀ (x : ℝ), ∑ i ∈ range R, t ^ i / ↑i ! * (he i x * he i x) ≤ mehler t x x
  grw [← k, ← k, ← sqrt_mul (sum_nonneg fun m _ => p x m)]
  --> ⊢ … ≤ √((∑ i ∈ range R, t ^ i / ↑i ! * (he i x * he i x)) * ∑ i ∈ range R, t ^ i / ↑i ! * (he i y * he i y))
  exact abs_le_sqrt (sum_sq_le_sum_mul_sum_of_sq_le_mul _ (fun _ _ => p _ _) (fun _ _ => p _ _) fun _ _ => lin)

lemma mehler_int : Integrable (fun x => mehler t x x) G1 := by
  have h1 := one_sub_sq_pos ht
  --> h1 : 0 < 1 - t ^ 2
  obtain ⟨h0, h2⟩ := ht
  --> h0 : 0 < t;  h2 : t < 1
  refine .div_const ?_ _
  --> ⊢ Integrable (fun x => rexp ((2 * t * x * x - t ^ 2 * (x ^ 2 + x ^ 2)) / (2 * (1 - t ^ 2)))) G1
  convert gauss_int (b := t / (1 + t)) (by field_simp; linarith) using 3
  --> ⊢ (2 * t * x✝ * x✝ - t ^ 2 * (x✝ ^ 2 + x✝ ^ 2)) / (2 * (1 - t ^ 2)) = t / (1 + t) * x✝ ^ 2
  field_simp; /-> ⊢ x✝ ^ 2 * (2 - t * (1 + 1)) * (1 + t) = 2 * x✝ ^ 2 * (1 - t ^ 2) -/ ring
end

variable {ι : Type} [Fintype ι] [DecidableEq ι] (x : ι → ℝ) (f g : P ι)

/-- The function that a Fock vector stands for. -/
def wv : P ι →ₗ[ℝ] ℝ := (basisMonomials ι ℝ).constr ℝ fun m => ∏ i, he (m i) (x i)

lemma wv_monomial (m a) : wv x (monomial m a) = a * ∏ i, he (m i) (x i) := by
  rw [show monomial m a = a • basisMonomials ι ℝ m by simp [smul_monomial], map_smul, wv, Module.Basis.constr_basis]
  --> ⊢ a • ∏ i, he (m i) (x i) = a * ∏ i, he (m i) (x i)
  rfl

@[simp] lemma wv_C (a) : wv x (C a) = a := by rw [C_apply, wv_monomial]; /-> ⊢ a * ∏ i, he (0 i) (x i) = a -/ simp [he]
@[simp] lemma wv_one : wv x 1 = 1 := wv_C x 1

lemma wv_X (i) : wv x (f * X i) = x i * wv x f - wv x (pderiv i f) := by
  induction f using MvPolynomial.induction_on' with
  --> f g : MvPolynomial ι ℝ;  h : (wv x) (f * X i) = x i * (wv x) f - (wv x) ((pderiv i) f)
  --> k : (wv x) (g * X i) = x i * (wv x) g - (wv x) ((pderiv i) g)
  --> ⊢ (wv x) ((f + g) * X i) = x i * (wv x) (f + g) - (wv x) ((pderiv i) (f + g))
  | add f g h k => simp [add_mul, h, k]; /-> ⊢ x i * (wv x) f - (wv x) ((pderiv i) f) + (x i * (wv x) g - (wv x) ((pderiv i) g)) = x i * ((wv x) f + (wv x) g) - ((wv x) ((pderiv i) f) + (wv x) ((pderiv i) g)) -/ ring
  | monomial m a =>
    --> m : ι →₀ ℕ;  a : ℝ
    --> ⊢ (wv x) ((monomial m) a * X i) = x i * (wv x) ((monomial m) a) - (wv x) ((pderiv i) ((monomial m) a))
    rw [← pow_one (X i), ← monomial_add_single]
    --> ⊢ (wv x) ((monomial (m + fun₀ | i => 1)) a) = …
    simp only [pderiv_monomial, wv_monomial, ← mul_prod_erase univ _ (mem_univ i)]
    --> ⊢ a * (he ((m + fun₀ | i => 1) i) (x i) * ∏ i_1 ∈ univ.erase i, he ((m + fun₀ | i => 1) i_1) (x i_1)) = x i * (a * (he (m i) (x i) * ∏ i ∈ univ.erase i, he (m i) (x i))) - a * ↑(m i) * (he ((m - fun₀ | i => 1) i) (x i) * ∏ i_1 ∈ univ.erase i, he ((m - fun₀ | i => 1) i_1) (x i_1))
    simp +contextual [he, -Finsupp.single_eq_same, Finsupp.single_apply, eq_comm (a := i), prod_congr (M := ℝ) (Eq.refl (univ.erase i))
      (show ∀ j ∈ _, he (m j + if j = i then 1 else 0) (x j) = he (m j) (x j) by simp +contextual), prod_congr (Eq.refl (univ.erase i))
      (show ∀ j ∈ _, he (m j - if j = i then 1 else 0) (x j) = he (m j) (x j) by simp +contextual)]; /-> ⊢ a * ((x i * he (m i) (x i) - ↑(m i) * he (m i - 1) (x i)) * ∏ x_1 ∈ univ.erase i, he (m x_1) (x x_1)) = x i * (a * (he (m i) (x i) * ∏ x_1 ∈ univ.erase i, he (m x_1) (x x_1))) - a * ↑(m i) * (he (m i - 1) (x i) * ∏ x_1 ∈ univ.erase i, he (m x_1) (x x_1)) -/ ring

lemma wv_wick : wv x (f ⋆ g) = wv x f * wv x g := by
  induction f using wick_ind with
  --> a : ℝ  ⊢ (wv x) ((wick (C a)) g) = (wv x) (C a) * (wv x) g
  | C a => simp
  --> f' : P ι;  h : (wv x) ((wick f) g) = (wv x) f * (wv x) g
  --> k : (wv x) ((wick f') g) = (wv x) f' * (wv x) g
  --> ⊢ (wv x) ((wick (f + f')) g) = (wv x) (f + f') * (wv x) g
  | add f f' h k => simp [add_mul, h, k]
  --> i : ι;  h : (wv x) ((wick f) g) = (wv x) f * (wv x) g
  --> k : (wv x) ((wick ((pderiv i) f)) g) = (wv x) ((pderiv i) f) * (wv x) g
  --> ⊢ (wv x) ((wick (f * X i)) g) = (wv x) (f * X i) * (wv x) g
  | mul_X f i h k => simp [X_wick, wv_X, pderiv_wick, h, k]; /-> ⊢ x i * ((wv x) f * (wv x) g) - ((wv x) ((pderiv i) f) * (wv x) g + (wv x) ((wick f) ((pderiv i) g))) + (wv x) ((wick f) ((pderiv i) g)) = (x i * (wv x) f - (wv x) ((pderiv i) f)) * (wv x) g -/ ring

lemma wv_lf (v : ι → ℝ) : wv x (f * lf v) = v ⬝ᵥ x * wv x f - wv x (∑ i, v i • pderiv i f) := by
  simp [lf, mul_sum, wv_X, dotProduct, sum_mul, mul_sub, mul_assoc]

def H4 (c x : ℝ) : ℝ := x ^ 4 - 6 * c * x ^ 2 + 3 * c ^ 2
def P4 (c : ℝ) (f : P ι) : P ι := f ^ 4 - (6 * c) • f ^ 2 + (3 * c ^ 2) • 1

lemma wv_P4 (v : ι → ℝ) (c) : wv x (P4 c (lf v)) = H4 (v ⬝ᵥ v + c) (v ⬝ᵥ x) := by
  have h (k : ℕ) := wv_lf x (lf v ^ (k + 1)) v
  --> h : ∀ (k : ℕ), (wv x) (lf v ^ (k + 1) * lf v) = v ⬝ᵥ x * (wv x) (lf v ^ (k + 1)) - (wv x) (∑ i, v i • (pderiv i) (lf v ^ (k + 1)))
  have h1 := wv_lf x 1 v
  --> h1 : (wv x) (1 * lf v) = v ⬝ᵥ x * (wv x) 1 - (wv x) (∑ i, v i • (pderiv i) 1)
  simp only [pderiv_lf_pow, ← _root_.pow_succ] at h
  --> h : ∀ (k : ℕ), (wv x) (lf v ^ (k + 1 + 1)) = v ⬝ᵥ x * (wv x) (lf v ^ (k + 1)) - (wv x) (((↑k + 1) * v ⬝ᵥ v) • lf v ^ k)
  simp at h1
  --> h1 : (wv x) (lf v) = v ⬝ᵥ x
  simp [P4, H4, h 2, h 1, h 0, h1]; /-> ⊢ v ⬝ᵥ x * (v ⬝ᵥ x * (v ⬝ᵥ x * v ⬝ᵥ x - v ⬝ᵥ v) - (1 + 1) * v ⬝ᵥ v * v ⬝ᵥ x) - (2 + 1) * v ⬝ᵥ v * (v ⬝ᵥ x * v ⬝ᵥ x - v ⬝ᵥ v) - 6 * c * (v ⬝ᵥ x * v ⬝ᵥ x - v ⬝ᵥ v) + 3 * c ^ 2 = (v ⬝ᵥ x) ^ 4 - 6 * (v ⬝ᵥ v + c) * (v ⬝ᵥ x) ^ 2 + 3 * (v ⬝ᵥ v + c) ^ 2 -/ ring

/-- `wv` with the point last. -/
def wf (f : P ι) (x : ι → ℝ) : ℝ := wv x f

@[fun_prop] lemma PG.wf : PG fun x => wf f x := by
  unfold Phi.wf
  --> ⊢ PG fun x => (wv x) f
  rw [f.as_sum]
  --> ⊢ PG fun x => (wv x) (∑ v ∈ support f, (monomial v) (coeff v f))
  simp only [map_sum, wv_monomial]; /-> ⊢ PG fun x => ∑ x_1 ∈ support f, coeff x_1 f * ∏ i, Phi.he (x_1 i) (x i) -/ fun_prop
@[fun_prop] lemma wf_cont : Continuous fun x => wf f x := (PG.wf f).1

lemma wf_wick : wf (f ⋆ g) x = wf f x * wf g x := wv_wick ..

lemma wf_mean : ∫ x, wf f x ∂GM ι = coeff 0 f := by
  induction f using MvPolynomial.induction_on' with
  --> f g : MvPolynomial ι ℝ;  h : ∫ (x : ι → ℝ), wf f x ∂GM ι = coeff 0 f
  --> k : ∫ (x : ι → ℝ), wf g x ∂GM ι = coeff 0 g  ⊢ ∫ (x : ι → ℝ), wf (f + g) x ∂GM ι = coeff 0 (f + g)
  | add f g h k => rw [coeff_add, ← h, ← k, ← int_add fp fp]; /-> ⊢ ∫ (x : ι → ℝ), wf (f + g) x ∂GM ι = ∫ (x : ι → ℝ), wf f x + wf g x ∂GM ι -/ simp [wf]
  | monomial m a =>
    --> m : ι →₀ ℕ;  a : ℝ  ⊢ ∫ (x : ι → ℝ), wf ((monomial m) a) x ∂GM ι = coeff 0 ((monomial m) a)
    simp [wf, wv_monomial, integral_const_mul, integral_fintype_prod_eq_prod, he_mean, prod_ite_zero, Finsupp.ext_iff]

lemma wf_ip : ∫ x, wf f x * wf g x ∂GM ι = ip 1 f g := by simp only [← wf_wick, wf_mean, wick_zero]

end Phi
end
end

section -- F.Hartley

/-! The real Fourier basis on a circle. -/
set_option maxHeartbeats 400000
set_option autoImplicit false
noncomputable section
namespace Phi
open Finset ZMod Real

variable {M : ℕ} [NeZero M] (x y k : ZMod M) {V : Type} [AddCommGroup V] [Module ℝ V]

def cs : ℝ := (stdAddChar x).re
def sn : ℝ := (stdAddChar x).im
def hart : ℝ := (cs (x * k) + sn (x * k)) / √M
def lap : ℝ := 2 - 2 * cs k
def ker (f : ZMod M → ℝ) (x : ZMod M) : ℝ := (∑ k, f k * cs (x * k)) / M
def FT (v : ZMod M → V) (x : ZMod M) : V := ∑ k, hart x k • v k

variable (M) in lemma Mpos : (0 : ℝ) < M := mod_cast NeZero.pos M
lemma cs_add : cs (x + y) = cs x * cs y - sn x * sn y := by simp [cs, sn, AddChar.map_add_eq_mul]
lemma sn_add' : sn (x + y) = cs x * sn y + sn x * cs y := by simp [cs, sn, AddChar.map_add_eq_mul]
@[simp] lemma cs_neg : cs (-x) = cs x := by simp [cs, AddChar.map_neg_eq_conj]
@[simp] lemma sn_neg : sn (-x) = -sn x := by simp [sn, AddChar.map_neg_eq_conj]
@[simp] lemma cs_zero : cs (0 : ZMod M) = 1 := by simp [cs]
@[simp] lemma lap_neg : lap (-k) = lap k := by simp [lap]
lemma cs_sq : cs x ^ 2 + sn x ^ 2 = 1 := by simpa [sq] using (cs_add x (-x)).symm
lemma cs_le : cs x ≤ 1 := by nlinarith [cs_sq x]
lemma lap_nonneg : 0 ≤ lap k := by rw [lap]; /-> ⊢ 0 ≤ 2 - 2 * cs k -/ linarith [cs_le k]
lemma lap_le : lap k ≤ 4 := by rw [lap]; /-> ⊢ 2 - 2 * cs k ≤ 4 -/ nlinarith [cs_sq k]
lemma hart_comm : hart x k = hart k x := by simp [hart, mul_comm]

lemma cs_int (j : ℤ) : cs (j : ZMod M) = cos (2 * π * j / M) := by
  rw [cs, stdAddChar_coe, ← Complex.exp_ofReal_mul_I_re]; congr 2; push_cast; ring

lemma sum_neg {A : Type} [AddCommMonoid A] (f : ZMod M → A) : ∑ k, f (-k) = ∑ k, f k := Equiv.sum_comp (.neg _) f
lemma sum_shift {A : Type} [AddCommMonoid A] (f : ZMod M → A) : ∑ k, f (k + y) = ∑ k, f k := Equiv.sum_comp (.addRight y) f

lemma sum_chi : ∑ k, stdAddChar (k * x) = if x = 0 then (M : ℂ) else 0 := by
  simpa using AddChar.sum_mulShift x (isPrimitive_stdAddChar M)

lemma sum_cs : ∑ k, cs (x * k) = if x = 0 then (M : ℝ) else 0 := by
  simpa [cs, apply_ite Complex.re, mul_comm] using congr(($(sum_chi x)).re)

lemma sum_sn {f : ZMod M → ℝ} (hf : ∀ k, f (-k) = f k) : ∑ k, f k * sn (x * k) = 0 := by
  have := sum_neg fun k => f k * sn (x * k)
  --> this : ∑ k, f (-k) * sn (x * -k) = ∑ k, f k * sn (x * k)
  simp [hf] at this; /-> this : -∑ x_1, f x_1 * sn (x * x_1) = ∑ k, f k * sn (x * k) -/ linarith

lemma hart_ker {f : ZMod M → ℝ} (hf : ∀ k, f (-k) = f k) : ∑ k, f k * (hart x k * hart y k) = ker f (x - y) := by
  rw [ker, ← add_zero (∑ k, _ * cs _), ← sum_sn (x + y) hf, ← sum_add_distrib, sum_div]
  --> ⊢ ∑ k, f k * (hart x k * hart y k) = ∑ i, (f i * cs ((x - y) * i) + f i * sn ((x + y) * i)) / ↑M
  under k
  --> k : ZMod M;  x✝ : k ∈ univ
  --> ⊢ f k * (hart x k * hart y k) = (f k * cs ((x - y) * k) + f k * sn ((x + y) * k)) / ↑M
  simp [hart, div_mul_div_comm, sub_eq_add_neg, add_mul, cs_add, sn_add']; /-> ⊢ f k * ((cs (x * k) * (cs (y * k) + sn (y * k)) + sn (x * k) * (cs (y * k) + sn (y * k))) / ↑M) = (f k * (cs (x * k) * cs (y * k) + sn (x * k) * sn (y * k)) + f k * (cs (x * k) * sn (y * k) + sn (x * k) * cs (y * k))) / ↑M -/ ring

lemma hart_orth : ∑ k, hart x k * hart y k = if x = y then 1 else 0 := by
  simpa [ker, sum_cs, sub_eq_zero, ite_div, NeZero.ne] using hart_ker x y (f := 1) (by simp)

variable (u v : ZMod M → V)
@[simp] lemma FT_FT : FT (FT v) = v := by
  ext x
  --> x : ZMod M  ⊢ FT (FT v) x = v x
  simp only [FT, smul_sum, smul_smul]
  --> ⊢ ∑ k, ∑ x_1, (hart x k * hart k x_1) • v x_1 = v x
  rw [sum_comm]
  --> ⊢ ∑ y, ∑ x_1, (hart x x_1 * hart x_1 y) • v y = v x
  conv_lhs => enter [2, y, 2, k]; rw [hart_comm k]
  --> ⊢ ∑ y, ∑ k, (hart x k * hart y k) • v y = v x
  simp [← sum_smul, hart_orth]

lemma parseval {W : Type} [AddCommGroup W] [Module ℝ W] (B : V →ₗ[ℝ] V →ₗ[ℝ] W) :
    ∑ x, B (FT u x) (FT v x) = ∑ k, B (u k) (v k) := by
  conv_rhs => rw [← FT_FT v]
  --> ⊢ ∑ x, (B (FT u x)) (FT v x) = ∑ k, (B (u k)) (FT (FT v) k)
  generalize FT v = w
  --> w : ZMod M → V  ⊢ ∑ x, (B (FT u x)) (w x) = ∑ k, (B (u k)) (FT w k)
  simp [FT]
  --> ⊢ ∑ x, ∑ x_1, hart x x_1 • (B (u x_1)) (w x) = ∑ k, ∑ x, hart k x • (B (u k)) (w x)
  rw [sum_comm]; /-> ⊢ ∑ y, ∑ x, hart x y • (B (u y)) (w x) = ∑ k, ∑ x, hart k x • (B (u k)) (w x) -/ simp only [hart_comm]

lemma parseval_shift (B : PSD V) : ∑ x, B.ip (FT v x) (FT v (x + y)) = ∑ k, cs (y * k) * B.ip (v k) (v k) := by
  have h (x) : FT (fun k => (2 * cs (y * k)) • v k) x = FT v (x + y) + FT v (x + -y) := by
    simp only [FT, ← sum_add_distrib]
    --> ⊢ ∑ x_1, hart x x_1 • (2 * cs (y * x_1)) • v x_1 = ∑ x_1, (hart (x + y) x_1 • v x_1 + hart (x + -y) x_1 • v x_1)
    under k; simp [hart, add_mul, cs_add, sn_add']; /-> k : ZMod M;  x✝ : k ∈ univ  ⊢ ((cs (x * k) + sn (x * k)) / √↑M) • (2 * cs (y * k)) • v k = ((cs (x * k) * cs (y * k) - sn (x * k) * sn (y * k) + (cs (x * k) * sn (y * k) + sn (x * k) * cs (y * k))) / √↑M) • v k + ((cs (x * k) * cs (y * k) + sn (x * k) * sn (y * k) + (-(cs (x * k) * sn (y * k)) + sn (x * k) * cs (y * k))) / √↑M) • v k -/ module
  have h1 := parseval v (fun k => (2 * cs (y * k)) • v k) B.ip
  --> h1 : ∑ x, (B.ip (FT v x)) (FT (fun k => (2 * cs (y * k)) • v k) x) = ∑ k, (B.ip (v k)) ((2 * cs (y * k)) • v k)
  have h2 := sum_shift y fun x => B.ip (FT v x) (FT v (x + -y))
  --> h2 : ∑ k, (B.ip (FT v (k + y))) (FT v (k + y + -y)) = ∑ k, (B.ip (FT v k)) (FT v (k + -y))
  simp [h, sum_add_distrib, mul_assoc, ← mul_sum] at h1
  --> h1 : ∑ x, (B.ip (FT v x)) (FT v (x + y)) + ∑ x, (B.ip (FT v x)) (FT v (x + -y)) = 2 * ∑ i, cs (y * i) * (B.ip (v i)) (v i)
  simp [fun x => B.symm (FT v (x + y)) (FT v x)] at h2
  --> h2 : ∑ x, (B.ip (FT v x)) (FT v (x + y)) = ∑ k, (B.ip (FT v k)) (FT v (k + -y))
  linarith

lemma parseval_grad (B : PSD V) : ∑ x, B.nm (FT v (x + 1) - FT v x) ^ 2 = ∑ k, lap k * B.nm (v k) ^ 2 := by
  simp [PSD.nm_sq, fun x => B.symm (FT v (x + 1)) (FT v x), sum_shift 1 fun x => B.ip (FT v x) (FT v x),
    parseval_shift, parseval, lap, sub_mul, mul_assoc, ← mul_sum]
  --> ⊢ ∑ k, (B.ip (v k)) (v k) - ∑ x, cs x * (B.ip (v x)) (v x) - (∑ x, cs x * (B.ip (v x)) (v x) - ∑ k, (B.ip (v k)) (v k)) = 2 * ∑ i, (B.ip (v i)) (v i) - 2 * ∑ i, cs i * (B.ip (v i)) (v i)
  ring

lemma FT_sq (v : ZMod M → ℝ) : ∑ x, FT v x ^ 2 = ∑ k, v k ^ 2 := by simpa [sq] using parseval v v PSD.real.ip
lemma FT_grad (v : ZMod M → ℝ) : ∑ x, (FT v (x + 1) - FT v x) ^ 2 = ∑ k, lap k * v k ^ 2 := by
  simpa using parseval_grad v .real

/-- The Poisson kernel. -/
def spec (t : ℝ) (k : ZMod M) : ℝ := (1 - t ^ 2) / ((1 - t) ^ 2 + t * lap k)

lemma sum_spec {t : ℝ} (ht : t ∈ Set.Ioo 0 1) : ∑ k : ZMod M, spec t k = M * (2 / (1 - t ^ M) - 1) := by
  obtain ⟨h0, h1⟩ := ht
  --> h0 : 0 < t;  h1 : t < 1
  have hM : 0 < 1 - t ^ M := sub_pos.2 (pow_lt_one₀ h0.le h1 (NeZero.ne M))
  have h (k : ZMod M) : spec t k = 2 / (1 - t ^ M) * (∑ j ∈ range M, t ^ j * cs ((j : ZMod M) * k)) - 1 := by
    have := geom_sum_mul (t * stdAddChar k) M
    --> this : (∑ i ∈ range M, (↑t * stdAddChar k) ^ i) * (↑t * stdAddChar k - 1) = (↑t * stdAddChar k) ^ M - 1
    simp [mul_pow, ← AddChar.map_nsmul_eq_pow, Complex.ext_iff, ← Complex.ofReal_pow] at this
    --> this : (∑ x ∈ range M, t ^ x * (stdAddChar (↑x * k)).re) * (t * (stdAddChar k).re - 1) - (∑ x ∈ range M, t ^ x * (stdAddChar (↑x * k)).im) * (t * (stdAddChar k).im) = t ^ M - 1 ∧ (∑ x ∈ range M, t ^ x * (stdAddChar (↑x * k)).re) * (t * (stdAddChar k).im) + (∑ x ∈ range M, t ^ x * (stdAddChar (↑x * k)).im) * (t * (stdAddChar k).re - 1) = 0
    simp only [← cs.eq_1, ← sn.eq_1] at this
    --> this : (∑ x ∈ range M, t ^ x * cs (↑x * k)) * (t * cs k - 1) - (∑ x ∈ range M, t ^ x * sn (↑x * k)) * (t * sn k) = t ^ M - 1 ∧ (∑ x ∈ range M, t ^ x * cs (↑x * k)) * (t * sn k) + (∑ x ∈ range M, t ^ x * sn (↑x * k)) * (t * cs k - 1) = 0
    have := cs_sq k
    --> this : cs k ^ 2 + sn k ^ 2 = 1
    have := lap_nonneg k
    --> this : 0 ≤ lap k
    have := sub_pos.2 h1
    --> this : 0 < 1 - t
    rw [spec, div_eq_iff pos, lap]; field_simp; /-> ⊢ (1 - t ^ 2) * (1 - t ^ M) = (2 * ∑ x ∈ range M, t ^ x * cs (↑x * k) - (1 - t ^ M)) * ((1 - t) ^ 2 + t * 2 * (1 - cs k)) -/ grind
  simp only [h, sum_sub_distrib, ← mul_sum]
  --> ⊢ 2 / (1 - t ^ M) * ∑ i, ∑ j ∈ range M, t ^ j * cs (↑j * i) - ∑ x, 1 = ↑M * (2 / (1 - t ^ M) - 1)
  rw [sum_comm, sum_eq_single_of_mem 0 (by simp [NeZero.pos])]
  --> ⊢ 2 / (1 - t ^ M) * ∑ x, t ^ 0 * cs (↑0 * x) - ∑ x, 1 = ↑M * (2 / (1 - t ^ M) - 1)
  · simp; /-> ⊢ 2 / (1 - t ^ M) * ↑M - ↑M = ↑M * (2 / (1 - t ^ M) - 1) -/ ring
  --> ⊢ ∀ b ∈ range M, b ≠ 0 → ∑ x, t ^ b * cs (↑b * x) = 0
  · intro j hj h
    --> j : ℕ;  hj : j ∈ range M;  h : j ≠ 0  ⊢ ∑ x, t ^ j * cs (↑j * x) = 0
    simp [← mul_sum, sum_cs, natCast_eq_zero_iff, Nat.not_dvd_of_pos_of_lt (Nat.pos_of_ne_zero h) (mem_range.1 hj)]

lemma ker_chi {f : ZMod M → ℝ} (hf : ∀ k, f (-k) = f k) : ker f x = (∑ k, f k * stdAddChar (x * k)) / M := by
  rw [ker, Complex.ofReal_div]; congr 1
  --> ⊢ ↑(∑ k, f k * cs (x * k)) = ∑ k, ↑(f k) * stdAddChar (x * k)
  simpa [Complex.ext_iff, cs, sn] using (sum_sn x hf).symm

/-- Hausdorff–Young. -/
lemma ker_four {f g : ZMod M → ℝ} (hf : ∀ k, f (-k) = f k) (h : ∀ k, |f k| ≤ g k ^ 3) :
    ∑ x, ker f x ^ 4 ≤ ((∑ k, g k ^ 4) / M) ^ 3 := by
  have hM := NeZero.ne M
  --> hM : M ≠ 0
  have e : ∑ x, ker f x ^ 4 = (∑ a, ∑ b, ∑ c, f (c + (b + a)) * f c * f b * f a) / M ^ 3 := by
    apply Complex.ofReal_injective
    --> ⊢ ↑(∑ x, ker f x ^ 4) = ↑((∑ a, ∑ b, ∑ c, f (c + (b + a)) * f c * f b * f a) / ↑M ^ 3)
    have k (x : ZMod M) : (∑ k, f k * stdAddChar (x * k)) ^ 4 =
        ∑ a, ∑ b, ∑ c, ∑ d, stdAddChar (x * (d + (c + (b + a)))) * (f d * f c * f b * f a) := by
      simp only [pow_succ, pow_zero, one_mul, mul_sum]
      --> ⊢ ∑ i, (∑ i, (∑ i, (∑ k, ↑(f k) * stdAddChar (x * k)) * (↑(f i) * stdAddChar (x * i))) * (↑(f i) * stdAddChar (x * i))) * (↑(f i) * stdAddChar (x * i)) = …
      simp only [sum_mul, mul_add, AddChar.map_add_eq_mul]
      --> ⊢ ∑ x_1, ∑ x_2, ∑ x_3, ∑ i, ↑(f i) * stdAddChar (x * i) * (↑(f x_3) * stdAddChar (x * x_3)) * (↑(f x_2) * stdAddChar (x * x_2)) * (↑(f x_1) * stdAddChar (x * x_1)) = ∑ x_1, ∑ x_2, ∑ x_3, ∑ x_4, stdAddChar (x * x_4) * (stdAddChar (x * x_3) * (stdAddChar (x * x_2) * stdAddChar (x * x_1))) * (↑(f x_4) * ↑(f x_3) * ↑(f x_2) * ↑(f x_1))
      under a; under b; under c; under d; /-> a : ZMod M;  x✝³ : a ∈ univ;  b : ZMod M;  x✝² : b ∈ univ;  c : ZMod M;  x✝¹ : c ∈ univ;  d : ZMod M;  x✝ : d ∈ univ  ⊢ ↑(f d) * stdAddChar (x * d) * (↑(f c) * stdAddChar (x * c)) * (↑(f b) * stdAddChar (x * b)) * (↑(f a) * stdAddChar (x * a)) = stdAddChar (x * d) * (stdAddChar (x * c) * (stdAddChar (x * b) * stdAddChar (x * a))) * (↑(f d) * ↑(f c) * ↑(f b) * ↑(f a)) -/ ring
    push_cast
    --> ⊢ ∑ x, ↑(ker f x) ^ 4 = (∑ x, ∑ x_1, ∑ x_2, ↑(f (x_2 + (x_1 + x))) * ↑(f x_2) * ↑(f x_1) * ↑(f x)) / ↑M ^ 3
    simp only [ker_chi _ hf, div_pow, k, ← sum_div]
    --> ⊢ (∑ i, ∑ a, ∑ b, ∑ c, ∑ d, stdAddChar (i * (d + (c + (b + a)))) * (↑(f d) * ↑(f c) * ↑(f b) * ↑(f a))) / ↑M ^ 4 = …
    rw [pow_succ' _ 3, ← div_div]; congr 1
    --> ⊢ … / ↑M = ∑ x, …
    iterate 3 rw [sum_comm, sum_div]; under a
    --> a✝¹ : ZMod M;  x✝² : a✝¹ ∈ univ;  a✝ : ZMod M;  x✝¹ : a✝ ∈ univ;  a : ZMod M;  x✝ : a ∈ univ
    --> ⊢ (∑ x, ∑ d, stdAddChar (x * (d + (a + (a✝ + a✝¹)))) * (↑(f d) * ↑(f a) * ↑(f a✝) * ↑(f a✝¹))) / ↑M = ↑(f (a + (a✝ + a✝¹))) * ↑(f a) * ↑(f a✝) * ↑(f a✝¹)
    rw [sum_comm]
    --> ⊢ (∑ y, ∑ x, stdAddChar (x * (y + (a + (a✝ + a✝¹)))) * (↑(f y) * ↑(f a) * ↑(f a✝) * ↑(f a✝¹))) / ↑M = …
    simp [← sum_mul, sum_chi, add_eq_zero_iff_eq_neg, -neg_add_rev, hf, hM]
  have hg (k) : 0 ≤ g k := (Odd.pow_nonneg_iff (n := 3) ⟨1, rfl⟩).1 ((abs_nonneg _).trans (h k))
  have am (a b c d) : f d * f c * f b * f a ≤ (g a ^ 4 * g b ^ 4 * g c ^ 4 + g a ^ 4 * g b ^ 4 * g d ^ 4 +
      g a ^ 4 * g c ^ 4 * g d ^ 4 + g b ^ 4 * g c ^ 4 * g d ^ 4) / 4 := by
    have k (a b c d : ℝ) : 4 * a * b * c * d ≤ a ^ 4 + b ^ 4 + c ^ 4 + d ^ 4 := by
      linarith [sq_nonneg (a ^ 2 - b ^ 2), sq_nonneg (c ^ 2 - d ^ 2), sq_nonneg (a * b - c * d)]
    linarith [le_of_abs_le (abs_mul_le' (abs_mul_le' (abs_mul_le' (h d) (h c)) (h b)) (h a)),
      k (g a * g b * g c) (g a * g b * g d) (g a * g c * g d) (g b * g c * g d)]
  rw [e, div_pow]; gcongr
  --> ⊢ ∑ a, ∑ b, ∑ c, f (c + (b + a)) * f c * f b * f a ≤ (∑ k, g k ^ 4) ^ 3
  grw [sum_le_sum fun a _ => sum_le_sum fun b _ => sum_le_sum fun c _ => am a b c _]
  --> ⊢ ∑ i, ∑ i_1, ∑ i_2, (g i ^ 4 * g i_1 ^ 4 * g i_2 ^ 4 + g i ^ 4 * g i_1 ^ 4 * g (i_2 + (i_1 + i)) ^ 4 + g i ^ 4 * g i_2 ^ 4 * g (i_2 + (i_1 + i)) ^ 4 + g i_1 ^ 4 * g i_2 ^ 4 * g (i_2 + (i_1 + i)) ^ 4) / 4 ≤ (∑ k, g k ^ 4) ^ 3
  have s (y) := sum_shift y (g · ^ 4)
  --> s : ∀ (y : ZMod M), ∑ k, g (k + y) ^ 4 = ∑ k, g k ^ 4
  have k (a) : ∑ b, ∑ c, g c ^ 4 * g (c + (b + a)) ^ 4 = (∑ k, g k ^ 4) ^ 2 := by
    rw [sum_comm, sq, sum_mul]; under c; /-> c : ZMod M;  x✝ : c ∈ univ  ⊢ ∑ x, g c ^ 4 * g (c + (x + a)) ^ 4 = g c ^ 4 * ∑ k, g k ^ 4 -/ simp only [add_left_comm c, ← mul_sum, s]
  have k' : ∑ a, ∑ b, g b ^ 4 * ∑ c, g c ^ 4 * g (c + (b + a)) ^ 4 = (∑ k, g k ^ 4) ^ 3 := by
    rw [sum_comm, pow_succ' _ 2, sum_mul]; under b; /-> b : ZMod M;  x✝ : b ∈ univ  ⊢ ∑ x, g b ^ 4 * ∑ c, g c ^ 4 * g (c + (b + x)) ^ 4 = g b ^ 4 * (∑ k, g k ^ 4) ^ 2 -/ simp only [add_comm b, ← mul_sum, k]
  simp only [← sum_div, sum_add_distrib, mul_assoc, ← mul_sum, s, k, k', ← sum_mul]
  --> ⊢ ((∑ i, g i ^ 4) * ((∑ i, g i ^ 4) * ∑ i, g i ^ 4) + (∑ i, g i ^ 4) * ((∑ i, g i ^ 4) * ∑ i, g i ^ 4) + (∑ i, g i ^ 4) * (∑ i, g i ^ 4) ^ 2 + (∑ i, g i ^ 4) ^ 3) / 4 ≤ (∑ i, g i ^ 4) ^ 3
  linarith

end Phi
end
end

section -- F.Transfer


/-! The transfer operator, as a limit of finite matrices. -/
set_option maxHeartbeats 400000
set_option autoImplicit false
noncomputable section
namespace Phi
open Finset MeasureTheory Real MvPolynomial Nat Filter Topology Matrix

section
variable {F : Type} [Fintype F] [DecidableEq F] (G : Matrix F F ℝ)

lemma path_sum (N) (B : F → F → ℝ) : ∑ m : Fin (N + 1) → F,
    (∏ s : Fin N, G (m s.castSucc) (m s.succ)) * B (m 0) (m (.last N)) = ∑ a, ∑ b, (G ^ N) a b * B a b := by
  induction N generalizing B <;> rw [← (Fin.consEquiv _).sum_comp, Fintype.sum_prod_type] <;> under a
  · simp [one_apply]
  rename_i N ih _
  have := ih fun c b => G a c * B a b
  simp only [_root_.pow_succ', Matrix.mul_apply, Finset.sum_mul]
  rw [sum_comm]
  convert this using 2
  · simp [Fin.prod_univ_succ]; ring
  · under b; ring

lemma cycle_sum (N) [NeZero N] (S : F → ℝ) :
    ∑ m : ZMod N → F, S (m 0) * ∏ s, G (m s) (m (s + 1)) = ∑ a, S a * (G ^ N) a a := by
  obtain ⟨N, rfl⟩ := exists_eq_succ_of_ne_zero (NeZero.ne N)
  --> ⊢ ∑ m, S (m 0) * ∏ s, G (m s) (m (s + 1)) = ∑ a, S a * (G ^ N.succ) a a
  change ∑ m : Fin (N + 1) → F, S (m 0) * ∏ s : Fin (N + 1), G (m s) (m (s + 1)) = _
  convert path_sum G N fun a b => S a * G b a using 2
  --> x✝ : Fin (N + 1) → F;  a✝ : x✝ ∈ univ
  --> ⊢ S (x✝ 0) * ∏ s, G (x✝ s) (x✝ (s + 1)) = (∏ s, G (x✝ s.castSucc) (x✝ s.succ)) * (S (x✝ 0) * G (x✝ (Fin.last N)) (x✝ 0))
  · simp [Fin.prod_univ_castSucc]; /-> ⊢ S (x✝ 0) * ((∏ x, G (x✝ x.castSucc) (x✝ x.succ)) * G (x✝ (Fin.last N)) (x✝ 0)) = (∏ x, G (x✝ x.castSucc) (x✝ x.succ)) * … -/ ring
  --> x✝ : F;  a✝ : x✝ ∈ univ  ⊢ S x✝ * (G ^ N.succ) x✝ x✝ = ∑ b, (G ^ N) x✝ b * (S x✝ * G b x✝)
  · simp [_root_.pow_succ, Matrix.mul_apply, Finset.mul_sum, mul_left_comm]

lemma eigen (h : G.IsHermitian) : ∃ (e : F → ℝ) (v : F → F → ℝ), (∀ i, v i ⬝ᵥ v i = 1) ∧ (∀ i, G *ᵥ v i = e i • v i) ∧
    ∀ (N : ℕ) a b, (G ^ N) a b = ∑ i, e i ^ N * (v i a * v i b) := by
  refine ⟨_, _, fun i => ?_, h.mulVec_eigenvectorBasis, fun N => ?_⟩
  --> i : F  ⊢ (h.eigenvectorBasis i).ofLp ⬝ᵥ (h.eigenvectorBasis i).ofLp = 1
  · exact h.eigenvectorBasis.inner_eq_one i
  --> N : ℕ
  --> ⊢ ∀ (a b : F), (G ^ N) a b = ∑ i, h.eigenvalues i ^ N * ((h.eigenvectorBasis i).ofLp a * (h.eigenvectorBasis i).ofLp b)
  induction N with intro a b
  --> a b : F
  --> ⊢ (G ^ 0) a b = ∑ i, h.eigenvalues i ^ 0 * ((h.eigenvectorBasis i).ofLp a * (h.eigenvectorBasis i).ofLp b)
  | zero => simpa [EuclideanSpace.inner_single_left, EuclideanSpace.inner_single_right, one_apply, eq_comm] using
      h.eigenvectorBasis.sum_inner_mul_inner (.single a 1) (.single b 1)
  | succ N ih =>
    --> ih : ∀ (a b : F), (G ^ N) a b = ∑ i, h.eigenvalues i ^ N * ((h.eigenvectorBasis i).ofLp a * (h.eigenvectorBasis i).ofLp b)
    --> a b : F  ⊢ (G ^ (N + 1)) a b = ∑ i, h.eigenvalues i ^ (N + 1) * …
    simp only [_root_.pow_succ', Matrix.mul_apply, ih, Finset.mul_sum]
    --> ⊢ ∑ x, ∑ i, G a x * (h.eigenvalues i ^ N * ((h.eigenvectorBasis i).ofLp x * (h.eigenvectorBasis i).ofLp b)) = ∑ x, h.eigenvalues x * h.eigenvalues x ^ N * ((h.eigenvectorBasis x).ofLp a * (h.eigenvectorBasis x).ofLp b)
    rw [sum_comm]; under i
    --> i : F;  x✝ : i ∈ univ
    --> ⊢ ∑ x, … = h.eigenvalues i * h.eigenvalues i ^ N * ((h.eigenvectorBasis i).ofLp a * (h.eigenvectorBasis i).ofLp b)
    have := congrFun (h.mulVec_eigenvectorBasis i) a
    --> this : (G *ᵥ (h.eigenvectorBasis i).ofLp) a = (h.eigenvalues i • (h.eigenvectorBasis i).ofLp) a
    simp [mulVec, dotProduct] at this
    --> this : ∑ x, G a x * (h.eigenvectorBasis i).ofLp x = h.eigenvalues i * (h.eigenvectorBasis i).ofLp a
    simp only [mul_left_comm (_ ^ N)]
    --> ⊢ ∑ x, G a x * ((h.eigenvectorBasis i).ofLp x * (h.eigenvalues i ^ N * (h.eigenvectorBasis i).ofLp b)) = …
    simp only [← mul_assoc, ← Finset.sum_mul, this]; /-> ⊢ h.eigenvalues i * (h.eigenvectorBasis i).ofLp a * h.eigenvalues i ^ N * (h.eigenvectorBasis i).ofLp b = … * (h.eigenvectorBasis i).ofLp a * (h.eigenvectorBasis i).ofLp b -/ ring
end

variable {ι : Type} [Fintype ι] [DecidableEq ι]

/-- No terms of odd degree. -/
def Ev (f : P ι) : Prop := ∀ m, Odd (deg m) → coeff m f = 0

/-- The weight of the inverse free transfer operator. -/
def tinv (t : ι → ℝ) (m : ι →₀ ℕ) : ℝ := ∏ k, (t k)⁻¹ ^ m k

variable (ι) in structure TM where
  t : ι → ℝ
  E : (ι → ℝ) → ℝ
  B : ℝ
  ht : ∀ k, t k ∈ Set.Ioo 0 1
  cont : Continuous fun x => E x
  Epos : ∀ x, 0 < E x
  le : ∀ x, E x ≤ B
  even : ∀ x, E (-x) = E x

namespace TM
attribute [fun_prop] cont
variable (T : TM ι) {R : ℕ} (m : ι → Fin R) (v : (ι → Fin R) → ℝ)

lemma abs_le (x) : |T.E x| ≤ T.B := by simpa [abs_of_pos (T.Epos x)] using T.le x
@[fun_prop] lemma pg : PG fun x => T.E x := .mono T.abs_le fp fp

def ix : ι →₀ ℕ := Finsupp.equivFunOnFinite.symm (m ·)
@[simp] lemma ix_apply (k) : ix m k = m k := rfl
@[simp] lemma ix_inj (m') : ix m = ix m' ↔ m = m' := by simp [ix, funext_iff, Fin.ext_iff]
def c : ℝ := ∏ k, √(T.t k ^ (m k).1 / (m k)!)
def b (x : ι → ℝ) : ℝ := T.c m * ∏ k, he (m k) (x k)
@[fun_prop] lemma pg_b : PG fun x => T.b m x := by unfold b; /-> ⊢ PG fun x => T.c m * ∏ k, he (↑(m k)) (x k) -/ fun_prop
def G (R) : Matrix (ι → Fin R) (ι → Fin R) ℝ := .of fun m m' => ∫ x, T.E x * (T.b m x * T.b m' x) ∂GM ι
def toP : P ι := ∑ m, monomial (ix m) (v m * T.c m)
def sg : ℝ := (-1) ^ deg (ix m)

lemma c_pos : 0 < T.c m := prod_pos fun k _ => by have := (T.ht k).1; /-> this : 0 < T.t k  ⊢ 0 < √(T.t k ^ ↑(m k) / ↑(↑(m k))!) -/ positivity
lemma c_sq : T.c m ^ 2 * fac (ix m) = ∏ k, T.t k ^ (m k).1 := by
  rw [c, fac, ← prod_pow, ← prod_mul_distrib]; under k
  --> k : ι;  x✝ : k ∈ univ  ⊢ √(T.t k ^ ↑(m k) / ↑(↑(m k))!) ^ 2 * ↑((ix m) k)! = T.t k ^ ↑(m k)
  have := (T.ht k).1
  --> this : 0 < T.t k
  rw [sq_sqrt pos]; /-> ⊢ T.t k ^ ↑(m k) / ↑(↑(m k))! * ↑((ix m) k)! = T.t k ^ ↑(m k) -/ simp [field]
lemma b_neg (x) : T.b m (-x) = sg m * T.b m x := by
  simp [b, he_neg, prod_mul_distrib, sg, deg, prod_pow_eq_pow_sum, mul_left_comm]
lemma sg_cases : sg m = 1 ∨ sg m = -1 := neg_one_pow_eq_or ..
lemma G_sg (m') : T.G R m m' * sg m' = sg m * T.G R m m' := by
  simp only [G, of_apply, ← integral_const_mul, ← integral_mul_const]
  --> ⊢ ∫ (a : ι → ℝ), T.E a * (T.b m a * T.b m' a) * sg m' ∂GM ι = ∫ (a : ι → ℝ), sg m * (T.E a * (T.b m a * T.b m' a)) ∂GM ι
  rw [← integral_neg_eq_self]; under x
  --> x : ι → ℝ  ⊢ T.E (-x) * (T.b m (-x) * T.b m' (-x)) * sg m' = sg m * (T.E x * (T.b m x * T.b m' x))
  simp only [T.even, b_neg]
  --> ⊢ T.E x * (sg m * T.b m x * (sg m' * T.b m' x)) * sg m' = sg m * (T.E x * (T.b m x * T.b m' x))
  obtain h | h := sg_cases m' <;> rw [h] <;> ring
lemma G_herm (R) : (T.G R).IsHermitian := by ext m m'; /-> m m' : ι → Fin R  ⊢ (T.G R)ᴴ m m' = T.G R m m' -/ simp [G, mul_comm]
lemma coeff_toP : coeff (ix m) (T.toP v) = v m * T.c m := by simp [toP, coeff_sum]

lemma G_form : v ⬝ᵥ T.G R *ᵥ v = ∫ x, T.E x * wf (T.toP v) x ^ 2 ∂GM ι := by
  have this (x) : wf (T.toP v) x = ∑ m, v m * T.b m x := by simp [wf, toP, wv_monomial, b, mul_assoc]
  simp only [this, sq, sum_mul_sum]
  --> ⊢ v ⬝ᵥ T.G R *ᵥ v = ∫ (x : ι → ℝ), T.E x * ∑ i, ∑ j, v i * T.b i x * (v j * T.b j x) ∂GM ι
  simp only [Finset.mul_sum, dotProduct, mulVec, G, of_apply, ← integral_const_mul, ← integral_mul_const]
  --> ⊢ ∑ x, ∑ x_1, ∫ (a : ι → ℝ), v x * (T.E a * (T.b x a * T.b x_1 a) * v x_1) ∂GM ι = ∫ (x : ι → ℝ), ∑ x_1, ∑ i, T.E x * (v x_1 * T.b x_1 x * (v i * T.b i x)) ∂GM ι
  iterate 2 rw [int_sum _ fp]; under m
  --> m✝ : ι → Fin R;  x✝¹ : m✝ ∈ univ;  m : ι → Fin R;  x✝ : m ∈ univ
  --> ⊢ ∫ (a : ι → ℝ), v m✝ * (T.E a * (T.b m✝ a * T.b m a) * v m) ∂GM ι = ∫ (x : ι → ℝ), T.E x * (v m✝ * T.b m✝ x * (v m * T.b m x)) ∂GM ι
  under x; /-> x : ι → ℝ  ⊢ v m✝ * (T.E x * (T.b m✝ x * T.b m x) * v m) = T.E x * (v m✝ * T.b m✝ x * (v m * T.b m x)) -/ ring

lemma toP_norm : df (fun m => tinv T.t m * fac m) (T.toP v) (T.toP v) = v ⬝ᵥ v := by
  nth_rw 1 [toP]
  --> ⊢ ((df fun m => tinv T.t m * fac m) (∑ m, (monomial (ix m)) (v m * T.c m))) (T.toP v) = v ⬝ᵥ v
  simp only [df, map_sum, LinearMap.sum_apply, pair_monomial, coeff_toP]
  --> ⊢ ∑ x, (tinv T.t (ix x) * fac (ix x)) • (PSD.real.ip (v x * T.c x)) (v x * T.c x) = v ⬝ᵥ v
  under m
  --> m : ι → Fin R;  x✝ : m ∈ univ
  --> ⊢ (tinv T.t (ix m) * fac (ix m)) • (PSD.real.ip (v m * T.c m)) (v m * T.c m) = v m * v m
  have : tinv T.t (ix m) * (T.c m ^ 2 * fac (ix m)) = 1 := by simp [c_sq, tinv, prod_eq_zero_iff, (T.ht _).1.ne']
  simp; /-> ⊢ tinv T.t (ix m) * fac (ix m) * (v m * T.c m * (v m * T.c m)) = v m * v m -/ linear_combination v m ^ 2 * this

lemma toP_surj (f : P ι) : ∀ᶠ R in atTop, ∃ v : (ι → Fin R) → ℝ, T.toP v = f := by
  induction f using MvPolynomial.induction_on' with
  | add f g h k =>
    --> f g : MvPolynomial ι ℝ;  h : ∀ᶠ (R : ℕ) in atTop, ∃ v, T.toP v = f
    --> k : ∀ᶠ (R : ℕ) in atTop, ∃ v, T.toP v = g  ⊢ ∀ᶠ (R : ℕ) in atTop, ∃ v, T.toP v = f + g
    filter_upwards [h, k] with R ⟨u, h⟩ ⟨v, k⟩
    --> R : ℕ;  u : (ι → Fin R) → ℝ;  h : T.toP u = f;  v : (ι → Fin R) → ℝ;  k : T.toP v = g
    exact ⟨u + v, by simp [← h, ← k, toP, add_mul, sum_add_distrib]⟩
  | monomial m a =>
    --> m : ι →₀ ℕ;  a : ℝ  ⊢ ∀ᶠ (R : ℕ) in atTop, ∃ v, T.toP v = (monomial m) a
    filter_upwards [eventually_all.2 fun k => eventually_gt_atTop (m k)] with R h
    --> R : ℕ;  h : ∀ (i : ι), m i < R
    obtain ⟨m, rfl⟩ : ∃ m' : ι → Fin R, ix m' = m := ⟨fun k => ⟨_, h k⟩, by ext; /-> a✝ : ι  ⊢ (ix fun k => ⟨m k, ⋯⟩) a✝ = m a✝ -/ rfl⟩
    --> ⊢ ∃ v, T.toP v = (monomial (ix m)) a
    exact ⟨Pi.single m (a / T.c m), by simp [toP, Pi.single_apply, apply_ite (monomial _), (T.c_pos m).ne']⟩

lemma eig (R) : ∃ (e : _ → ℝ) (v : (ι → Fin R) → _), (∀ i, 0 ≤ e i) ∧ (∀ i, v i ⬝ᵥ v i = 1) ∧
    (∀ i, T.G R *ᵥ v i = e i • v i) ∧ (∀ (N : ℕ) a b, (T.G R ^ N) a b = ∑ i, e i ^ N * (v i a * v i b)) ∧
    ∀ N : ℕ, (T.G R ^ N).trace = ∑ i, e i ^ N := by
  obtain ⟨e, v, h1, h2, h3⟩ := eigen _ (T.G_herm R)
  --> e : (ι → Fin R) → ℝ;  v : (ι → Fin R) → (ι → Fin R) → ℝ;  h1 : ∀ (i : ι → Fin R), v i ⬝ᵥ v i = 1
  --> h2 : ∀ (i : ι → Fin R), T.G R *ᵥ v i = e i • v i
  --> h3 : ∀ (N : ℕ) (a b : ι → Fin R), (T.G R ^ N) a b = ∑ i, e i ^ N * (v i a * v i b)
  refine ⟨e, v, fun i => ?_, h1, h2, h3, fun N => ?_⟩
  --> i : ι → Fin R  ⊢ 0 ≤ e i
  · have := T.G_form (v i)
    --> this : v i ⬝ᵥ T.G R *ᵥ v i = ∫ (x : ι → ℝ), T.E x * wf (T.toP (v i)) x ^ 2 ∂GM ι
    simp [h1, h2] at this
    --> this : e i = ∫ (x : ι → ℝ), T.E x * wf (T.toP (v i)) x ^ 2 ∂GM ι
    exact this ▸ integral_nonneg fun x => mul_nonneg (T.Epos x).le pos
  --> N : ℕ
  · simp only [trace, diag_apply, h3]
    --> ⊢ ∑ i, ∑ i_1, e i_1 ^ N * (v i_1 i * v i_1 i) = ∑ i, e i ^ N
    rw [sum_comm]
    --> ⊢ ∑ y, ∑ x, e y ^ N * (v y x * v y x) = ∑ i, e i ^ N
    simp only [dotProduct] at h1
    --> h1 : ∀ (i : ι → Fin R), ∑ i_1, v i i_1 * v i i_1 = 1
    simp [← Finset.mul_sum, h1]

def W (N : ℕ) [NeZero N] (j : ℕ) : ℝ := ∫ x : ZMod N → ι → ℝ, ∏ s : ZMod N, T.E (x s) *
  ∏ k, mehler (T.t k) ((if s = 0 ∧ j = 1 then -x s else x s) k) (x (s + -1) k) ∂.pi fun _ => GM ι

lemma W_lim (N) [NeZero N] (j) :
    Tendsto (fun R => ∑ m, (if j = 1 then sg m else 1) * (T.G R ^ N) m m) atTop (𝓝 (T.W N j)) := by
  have sh (f : ZMod N → ℝ) : ∏ s, f (s + -1) = ∏ s, f s := Equiv.prod_comp (.addRight _) f
  refine (tendsto_integral_of_dominated_convergence (F := fun R (x : ZMod N → ι → ℝ) => ∏ s : ZMod N, T.E (x s) * ∏ k, ∑ m ∈ range R,
    T.t k ^ m / m ! * (he m ((if s = 0 ∧ j = 1 then -x s else x s) k) * he m (x (s + -1) k)))
    (fun x => ∏ s, T.B * ∏ k, mehler (T.t k) (x s k) (x s k)) (fun R => ?_)
    (.fintype_prod fun _ => (Integrable.fintype_prod fun k => mehler_int (T.ht k)).const_mul _)
    (fun R => .of_forall fun x => ?_) (.of_forall fun x => tendsto_finsetProd _ fun _ _ =>
      .const_mul _ (tendsto_finsetProd _ fun k _ => (mehler_sum (T.ht k) _ _).tendsto_sum_nat))).congr fun R => ?_
  --> R : ℕ
  --> ⊢ AEStronglyMeasurable (fun x => ∏ s, T.E (x s) * ∏ k, ∑ m ∈ range R, T.t k ^ m / ↑m ! * (he m ((if s = 0 ∧ j = 1 then -x s else x s) k) * he m (x (s + -1) k))) (Measure.pi fun x => Measure.pi fun k => G1)
  · exact (continuous_finsetProd _ fun s _ => by split_ifs <;> fun_prop).aestronglyMeasurable
  --> R : ℕ;  x : ZMod N → ι → ℝ
  --> ⊢ ‖∏ s, T.E (x s) * ∏ k, ∑ m ∈ range R, T.t k ^ m / ↑m ! * (he m ((if s = 0 ∧ j = 1 then -x s else x s) k) * he m (x (s + -1) k))‖ ≤ ∏ s, T.B * ∏ k, mehler (T.t k) (x s k) (x s k)
  · calc _ ≤ ∏ s, T.B * ∏ k, √(mehler (T.t k) (x s k) (x s k)) * √(mehler (T.t k) (x (s + -1) k) (x (s + -1) k)) := by
          rw [norm_prod]; gcongr with s
          --> s : ZMod N;  a✝ : s ∈ univ
          --> ⊢ ‖T.E (x s) * ∏ k, ∑ m ∈ range R, T.t k ^ m / ↑m ! * (he m ((if s = 0 ∧ j = 1 then -x s else x s) k) * he m (x (s + -1) k))‖ ≤ T.B * ∏ k, √(mehler (T.t k) (x s k) (x s k)) * √(mehler (T.t k) (x (s + -1) k) (x (s + -1) k))
          refine abs_mul_le' (T.abs_le _) ?_
          --> ⊢ |∏ k, ∑ m ∈ range R, T.t k ^ m / ↑m ! * (he m ((if s = 0 ∧ j = 1 then -x s else x s) k) * he m (x (s + -1) k))| ≤ ∏ k, √(mehler (T.t k) (x s k) (x s k)) * √(mehler (T.t k) (x (s + -1) k) (x (s + -1) k))
          rw [abs_prod]; gcongr with k
          --> k : ι;  a✝ : k ∈ univ
          --> ⊢ |∑ m ∈ range R, T.t k ^ m / ↑m ! * (he m ((if s = 0 ∧ j = 1 then -x s else x s) k) * he m (x (s + -1) k))| ≤ √(mehler (T.t k) (x s k) (x s k)) * √(mehler (T.t k) (x (s + -1) k) (x (s + -1) k))
          refine (mehler_le (T.ht k) _ _ _).trans_eq ?_
          --> ⊢ √(mehler (T.t k) … ((if s = 0 ∧ j = 1 then -x s else x s) k)) * … = √(mehler (T.t k) (x s k) (x s k)) * √(mehler (T.t k) (x (s + -1) k) (x (s + -1) k))
          split_ifs <;> simp [mehler]
      _ = _ := by
          simp only [prod_mul_distrib, sh fun s => ∏ k, √(mehler (T.t k) (x s k) (x s k))]
          --> ⊢ (∏ x, T.B) * ((∏ x_1, ∏ x_2, √(mehler (T.t x_2) (x x_1 x_2) (x x_1 x_2))) * ∏ x_1, ∏ x_2, √(mehler (T.t x_2) (x x_1 x_2) (x x_1 x_2))) = (∏ x, T.B) * ∏ x_1, ∏ k, mehler (T.t k) (x x_1 k) (x x_1 k)
          simp only [← prod_mul_distrib, mul_self_sqrt (show 0 ≤ mehler _ _ _ from div_nonneg (exp_nonneg _) (sqrt_nonneg _))]
  --> R : ℕ
  --> ⊢ (∫ (a : ZMod N → ι → ℝ), ∏ s, T.E (a s) * ∏ k, ∑ m ∈ range R, T.t k ^ m / ↑m ! * (he m ((if s = 0 ∧ j = 1 then -a s else a s) k) * he m (a (s + -1) k)) ∂Measure.pi fun x => Measure.pi fun k => G1) = …
  rw [← cycle_sum]
  --> ⊢ … = ∑ m, (if j = 1 then sg (m 0) else 1) * ∏ s, T.G R (m s) (m (s + 1))
  simp only [G, of_apply, ← integral_fintype_prod_eq_prod, ← integral_const_mul]
  --> ⊢ … = ∑ x, ∫ (a : ZMod N → ι → ℝ), (if j = 1 then sg (x 0) else 1) * ∏ i, T.E (a i) * (T.b (x i) (a i) * T.b (x (i + 1)) (a i)) ∂Measure.pi fun i => GM ι
  rw [← int_sum _ fp]; under x
  --> x : ZMod N → ι → ℝ
  --> ⊢ ∏ s, T.E (x s) * ∏ k, ∑ m ∈ range R, T.t k ^ m / ↑m ! * (he m ((if s = 0 ∧ j = 1 then -x s else x s) k) * he m (x (s + -1) k)) = ∑ i, (if j = 1 then sg (i 0) else 1) * ∏ i_1, T.E (x i_1) * (T.b (i i_1) (x i_1) * T.b (i (i_1 + 1)) (x i_1))
  simp only [Finset.sum_range, Fintype.prod_sum, Finset.mul_sum]
  --> ⊢ ∑ x_1, ∏ i, T.E (x i) * ∏ i_1, T.t i_1 ^ ↑(x_1 i i_1) / ↑(↑(x_1 i i_1))! * (he (↑(x_1 i i_1)) ((if i = 0 ∧ j = 1 then -x i else x i) i_1) * he (↑(x_1 i i_1)) (x (i + -1) i_1)) = …
  under m
  --> m : ZMod N → ι → Fin R;  x✝ : m ∈ univ
  --> ⊢ ∏ i, T.E (x i) * ∏ i_1, T.t i_1 ^ ↑(m i i_1) / ↑(↑(m i i_1))! * (he (↑(m i i_1)) … * he (↑(m i i_1)) (x (i + -1) i_1)) = (if j = 1 then sg (m 0) else 1) * ∏ i, T.E (x i) * (T.b (m i) (x i) * T.b (m (i + 1)) (x i))
  have (m : ι → Fin R) (x y : ι → ℝ) :
      ∏ k, T.t k ^ (m k).1 / (m k)! * (he (m k) (x k) * he (m k) (y k)) = T.b m x * T.b m y := by
    simp only [b, c, ← prod_mul_distrib]; under k
    --> k : ι;  x✝ : k ∈ univ
    --> ⊢ … = √(T.t k ^ ↑(m k) / ↑(↑(m k))!) * he (↑(m k)) (x k) * (√(T.t k ^ ↑(m k) / ↑(↑(m k))!) * he (↑(m k)) (y k))
    have := (T.ht k).1
    --> this : 0 < T.t k
    rw [mul_mul_mul_comm, mul_self_sqrt pos]
  have k (s) : T.b (m s) (if s = 0 ∧ j = 1 then -x s else x s) =
      (if s = 0 then if j = 1 then sg (m s) else 1 else 1) * T.b (m s) (x s) := by
    rw [ite_and]; /-> ⊢ T.b (m s) (if s = 0 then if j = 1 then -x s else x s else x s) = … -/ split_ifs <;> simp [b_neg]
  simp only [this, k]
  --> ⊢ ∏ x_1, T.E (x x_1) * ((if x_1 = 0 then if j = 1 then sg (m x_1) else 1 else 1) * T.b (m x_1) (x x_1) * T.b (m x_1) (x (x_1 + -1))) = …
  simp [prod_mul_distrib, -ite_mul, ← sh fun s => T.b (m (s + 1)) (x s)]; /-> ⊢ (∏ x_1, T.E (x x_1)) * (((if j = 1 then sg (m 0) else 1) * ∏ x_1, T.b (m x_1) (x x_1)) * ∏ x_1, T.b (m x_1) (x (x_1 + -1))) = (if j = 1 then sg (m 0) else 1) * ((∏ x_1, T.E (x x_1)) * ((∏ x_1, T.b (m x_1) (x x_1)) * ∏ x_1, T.b (m x_1) (x (x_1 + -1)))) -/ ring

def Z (N : ℕ) : ℝ := limUnder atTop fun R => (T.G R ^ N).trace

variable (N : ℕ) [NeZero N]
lemma W_lim0 : Tendsto (fun R => (T.G R ^ N).trace) atTop (𝓝 (T.W N 0)) := by simpa [trace] using T.W_lim N 0
lemma Z_W : T.Z N = T.W N 0 := (T.W_lim0 N).limUnder_eq
lemma Z_lim : Tendsto (fun R => (T.G R ^ N).trace) atTop (𝓝 (T.Z N)) := T.Z_W N ▸ T.W_lim0 N

def free : TM ι := ⟨T.t, fun _ => 1, 1, T.ht, fp, by simp, by simp, by simp⟩
def zeta : ℝ := ∏ k, (1 - T.t k ^ N)⁻¹
lemma t_lt (k) : T.t k ^ N < 1 := pow_lt_one₀ (T.ht k).1.le (T.ht k).2 (NeZero.ne N)

lemma Z_free : T.free.Z N = T.zeta N := by
  refine tendsto_nhds_unique (T.free.Z_lim N) ((tendsto_finsetProd _ fun k _ =>
    (hasSum_geometric_of_lt_one (pow_pos (T.ht k).1 _).le (T.t_lt N k)).tendsto_sum_nat).congr fun R => ?_)
  --> R : ℕ  ⊢ ∏ c, ∑ i ∈ range R, (T.t c ^ N) ^ i = (T.free.G R ^ N).trace
  have : T.free.G R = diagonal fun m => ∏ k, T.t k ^ (m k).1 := by
    ext m m'
    --> m m' : ι → Fin R  ⊢ T.free.G R m m' = diagonal (fun m => ∏ k, T.t k ^ ↑(m k)) m m'
    have := wf_ip (monomial (ix m) (T.c m)) (monomial (ix m') (T.c m'))
    --> this : ∫ (x : ι → ℝ), wf ((monomial (ix m)) (T.c m)) x * wf ((monomial (ix m')) (T.c m')) x ∂GM ι = ((ip 1) ((monomial (ix m)) (T.c m))) ((monomial (ix m')) (T.c m'))
    simp only [wf, wv_monomial] at this
    --> this : ∫ (x : ι → ℝ), (T.c m * ∏ i, he ((ix m) i) (x i)) * (T.c m' * ∏ i, he ((ix m') i) (x i)) ∂GM ι = …
    refine Eq.trans (by under x; exact one_mul _) (this.trans ?_)
    --> ⊢ ((ip 1) ((monomial (ix m)) (T.c m))) ((monomial (ix m')) (T.c m')) = …
    by_cases h : m = m' <;> simp [ip, df, pair_monomial, h, Ne.symm, ← c_sq]; /-> h : m = m'  ⊢ fac (ix m') * (T.c m' * T.c m') = T.c m' ^ 2 * fac (ix m') -/ ring
  simp [this, diagonal_pow, Finset.sum_range, Fintype.prod_sum, ← prod_pow, pow_right_comm _ N]

/-- The mean in the periodic free field. -/
def avg : ℝ := ∫ x, ∏ s, T.E fun k => FT (fun q => √(spec (T.t k) q) * x (k, q)) s ∂GM (ι × ZMod N)

lemma Z_eq : T.Z N = T.zeta N * T.avg N := by
  let q (x : ZMod N → ι → ℝ) := ∑ s, ∑ k,
    (2 * T.t k * x s k * x (s + -1) k - T.t k ^ 2 * (x s k ^ 2 + x (s + -1) k ^ 2)) / (2 * (1 - T.t k ^ 2))
  have h1 (k) := one_sub_sq_pos (T.ht k)
  --> h1 : ∀ (k : ι), 0 < 1 - T.t k ^ 2
  have h (S : TM ι) (h : S.t = T.t) : S.Z N =
      (∫ x, (∏ s, S.E (x s)) * exp (q x) ∂.pi fun _ => GM ι) / ∏ s : ZMod N, ∏ k, √(1 - T.t k ^ 2) := by
    simp [Z_W, W, h, mehler, prod_mul_distrib, q, exp_sum, ← integral_div, mul_div_assoc]
  --> h : ∀ (S : TM ι), S.t = T.t → S.Z N = (∫ (x : ZMod N → ι → ℝ), (∏ s, S.E (x s)) * rexp (q x) ∂Measure.pi fun x => GM ι) / ∏ s, ∏ k, √(1 - T.t k ^ 2)
  have k := pi_tilted (ι := ZMod N) (GM_tilted (ι := ι))
  --> k : (Measure.pi fun x => GM ι) = volume.tilted fun x => ∑ i, ∑ i_1, -x i i_1 ^ 2 / 2
  rw [mul_comm, ← div_eq_iff (b := T.zeta N) (prod_pos fun k _ => inv_pos.2 (sub_pos.2 (T.t_lt N k))).ne', ← Z_free,
    h T rfl, h T.free rfl, div_div_div_cancel_right₀ (prod_pos fun _ _ => prod_pos fun k _ => Real.sqrt_pos.2 (h1 k)).ne']
  --> ⊢ ((∫ (x : ZMod N → ι → ℝ), (∏ s, T.E (x s)) * rexp (q x) ∂Measure.pi fun x => GM ι) / ∫ (x : ZMod N → ι → ℝ), (∏ s, T.free.E (x s)) * rexp (q x) ∂Measure.pi fun x => GM ι) = T.avg N
  simp only [free, prod_const_one, one_mul]
  --> ⊢ (… / ∫ (x : ZMod N → ι → ℝ), rexp (q x) ∂Measure.pi fun x => GM ι) = T.avg N
  rw [← tilted_eq, k, tilted_tilted (int_of_tilted k)]
  --> ⊢ ∫ (x : ZMod N → ι → ℝ), ∏ s, T.E (x s) ∂volume.tilted ((fun x => ∑ i, ∑ i_1, -x i i_1 ^ 2 / 2) + q) = T.avg N
  have : (volume : Measure (ZMod N → ι → ℝ)).IsAddHaarMeasure := Measure.pi.isAddHaarMeasure _
  refine gauss_diag _ (fun x s k => FT (fun q => √(spec (T.t k) q) * x (k, q)) s) ?_ ?_ (fun x => ?_) _
  --> ⊢ IsLinearMap ℝ fun x s k => FT (fun q => √(spec (T.t k) q) * x (k, q)) s
  · constructor <;> intros <;> ext <;> simp [FT, mul_add, sum_add_distrib, Finset.mul_sum, mul_left_comm]
  --> ⊢ Fintype.card (ι × ZMod N) = Module.finrank ℝ (ZMod N → ι → ℝ)
  · simp [Module.finrank_pi_fintype, mul_comm]
  --> x : ι × ZMod N → ℝ
  --> ⊢ (… fun s k => FT (fun q => √(spec (T.t k) q) * x (k, q)) s) = (-∑ i, x i ^ 2) / 2
  simp only [Pi.add_apply, q, ← sum_add_distrib]
  --> ⊢ ∑ x_1, ∑ x_2, (-FT (fun q => √(spec (T.t x_2) q) * x (x_2, q)) x_1 ^ 2 / 2 + (2 * T.t x_2 * FT (fun q => √(spec (T.t x_2) q) * x (x_2, q)) x_1 * FT (fun q => √(spec (T.t x_2) q) * x (x_2, q)) (x_1 + -1) - T.t x_2 ^ 2 * (FT (fun q => √(spec (T.t x_2) q) * x (x_2, q)) x_1 ^ 2 + FT (fun q => √(spec (T.t x_2) q) * x (x_2, q)) (x_1 + -1) ^ 2)) / (2 * (1 - T.t x_2 ^ 2))) = (-∑ i, x i ^ 2) / 2
  rw [sum_comm, Fintype.sum_prod_type, ← sum_neg_distrib, Finset.sum_div]; under k
  --> k : ι;  x✝ : k ∈ univ
  --> ⊢ ∑ x_1, (-FT (fun q => √(spec (T.t k) q) * x (k, q)) x_1 ^ 2 / 2 + (2 * T.t k * FT (fun q => √(spec (T.t k) q) * x (k, q)) x_1 * FT (fun q => √(spec (T.t k) q) * x (k, q)) (x_1 + -1) - T.t k ^ 2 * (FT (fun q => √(spec (T.t k) q) * x (k, q)) x_1 ^ 2 + FT (fun q => √(spec (T.t k) q) * x (k, q)) (x_1 + -1) ^ 2)) / (2 * (1 - T.t k ^ 2))) = (-∑ y, x (k, y) ^ 2) / 2
  set v := fun q => √(spec (T.t k) q) * x (k, q)
  --> ⊢ ∑ x, (-FT v x ^ 2 / 2 + (2 * T.t k * FT v x * FT v (x + -1) - T.t k ^ 2 * (FT v x ^ 2 + FT v (x + -1) ^ 2)) / (2 * (1 - T.t k ^ 2))) = (-∑ y, x (k, y) ^ 2) / 2
  have h2 := parseval_shift (-1) v .real
  --> h2 : ∑ x, (PSD.real.ip (FT v x)) (FT v (x + -1)) = ∑ k, cs (-1 * k) * (PSD.real.ip (v k)) (v k)
  simp at h2
  --> h2 : ∑ x, FT v x * FT v (x + -1) = ∑ k, cs k * (v k * v k)
  have : ∑ q, x (k, q) ^ 2 = ∑ q, ((1 + T.t k ^ 2) * v q ^ 2 - 2 * T.t k * (cs q * (v q * v q))) / (1 - T.t k ^ 2) := by
    under q
    --> h : ∀ (S : TM ι), S.t = T.t → S.Z N = (∫ (x : ZMod N → ι → ℝ), (∏ s, S.E (x s)) * rexp (q✝ x) ∂Measure.pi fun x => GM ι) / ∏ s, ∏ k, √(1 - T.t k ^ 2)
    --> q : ZMod N;  x✝ : q ∈ univ
    --> ⊢ x (k, q) ^ 2 = ((1 + T.t k ^ 2) * v q ^ 2 - 2 * T.t k * (cs q * (v q * v q))) / (1 - T.t k ^ 2)
    have := h1 k; have := (T.ht k).1; have := sub_pos.2 (T.ht k).2; have := lap_nonneg q
    --> this✝² : 0 < 1 - T.t k ^ 2;  this✝¹ : 0 < T.t k;  this✝ : 0 < 1 - T.t k;  this : 0 ≤ lap q
    simp only [v, ← sq, mul_pow, spec]
    --> ⊢ x (k, q) ^ 2 = ((1 + T.t k ^ 2) * (√((1 - T.t k ^ 2) / ((1 - T.t k) ^ 2 + T.t k * lap q)) ^ 2 * x (k, q) ^ 2) - 2 * T.t k * (cs q * (√((1 - T.t k ^ 2) / ((1 - T.t k) ^ 2 + T.t k * lap q)) ^ 2 * x (k, q) ^ 2))) / (1 - T.t k ^ 2)
    rw [sq_sqrt pos]; field_simp; rw [lap]; /-> ⊢ x (k, q) ^ 2 * ((1 - T.t k) ^ 2 + T.t k * (2 - 2 * cs q)) = x (k, q) ^ 2 * (1 + T.t k ^ 2 - T.t k * 2 * cs q) -/ ring
  simp only [this, sum_add_distrib, ← Finset.sum_div, sum_neg_distrib, sum_sub_distrib, mul_assoc, ← Finset.mul_sum, h2,
    sum_shift (-1) (FT v · ^ 2), FT_sq]
  --> ⊢ (-∑ k, v k ^ 2) / 2 + (2 * (T.t k * ∑ k, cs k * (v k * v k)) - T.t k ^ 2 * (∑ k, v k ^ 2 + ∑ k, v k ^ 2)) / (2 * (1 - T.t k ^ 2)) = -(((1 + T.t k ^ 2) * ∑ k, v k ^ 2 - 2 * (T.t k * ∑ k, cs k * (v k * v k))) / (1 - T.t k ^ 2)) / 2
  have := h1 k
  --> this : 0 < 1 - T.t k ^ 2
  field_simp; /-> ⊢ -((∑ x, v x ^ 2) * (1 - T.t k ^ 2)) + T.t k * (2 * ∑ x, cs x * v x ^ 2 - (∑ x, v x ^ 2) * T.t k * (1 + 1)) = -((∑ x, v x ^ 2) * (1 + T.t k ^ 2) - 2 * T.t k * ∑ x, cs x * v x ^ 2) -/ ring

lemma avg_int : Integrable (fun x => ∏ s, T.E fun k => FT (fun q => √(spec (T.t k) q) * x (k, q)) s) (GM (ι × ZMod N)) :=
  int_bdd (by unfold FT; fun_prop) fun x => (abs_prod ..).trans_le (prod_le_prod (by simp) fun _ _ => T.abs_le _)

lemma avg_pos : 0 < T.avg N := by
  rw [avg, integral_pos_iff_support_of_nonneg (fun x => prod_nonneg fun _ _ => (T.Epos _).le) (T.avg_int N)]
  --> ⊢ 0 < (GM (ι × ZMod N)) (Function.support fun x => ∏ i, T.E fun k => FT (fun q => √(spec (T.t k) q) * x (k, q)) i)
  simp [Function.support, prod_eq_zero_iff, (T.Epos _).ne']

lemma avg_le : T.avg N ≤ T.B ^ N :=
  (integral_mono (T.avg_int N) (integrable_const _) fun x => prod_le_prod (fun _ _ => (T.Epos _).le) fun _ _ => T.le _).trans_eq (by simp)

lemma one_le_zeta : 1 ≤ T.zeta N :=
  one_le_prod fun k _ => (one_le_inv₀ (sub_pos.2 (T.t_lt N k))).2 (sub_le_self _ (pow_pos (T.ht k).1 _).le)

lemma Z_pos : 0 < T.Z N := T.Z_eq N ▸ mul_pos (one_pos.trans_le (T.one_le_zeta N)) (T.avg_pos N)

lemma Z_convex : T.Z (N + 1) ^ 2 ≤ T.Z N * T.Z (N + 2) := by
  refine le_of_tendsto_of_tendsto' ((T.Z_lim _).pow 2) ((T.Z_lim _).mul (T.Z_lim _)) fun R => ?_
  --> R : ℕ  ⊢ (T.G R ^ (N + 1)).trace ^ 2 ≤ (T.G R ^ N).trace * (T.G R ^ (N + 2)).trace
  obtain ⟨e, -, h, -, -, -, k⟩ := T.eig R
  --> e : (ι → Fin R) → ℝ;  h : ∀ (i : ι → Fin R), 0 ≤ e i;  k : ∀ (N : ℕ), (T.G R ^ N).trace = ∑ i, e i ^ N
  simp only [k]
  --> ⊢ (∑ i, e i ^ (N + 1)) ^ 2 ≤ (∑ i, e i ^ N) * ∑ i, e i ^ (N + 2)
  exact sum_sq_le_sum_mul_sum_of_sq_le_mul _ (by simp [h]) (by simp [h]) fun _ _ => le_of_eq (by ring)

lemma Z_mono (j) : T.Z (N + j) ^ N ≤ T.Z N ^ (N + j) := by
  refine le_of_tendsto_of_tendsto' ((T.Z_lim _).pow _) ((T.Z_lim _).pow _) fun R => ?_
  --> R : ℕ  ⊢ (T.G R ^ (N + j)).trace ^ N ≤ (T.G R ^ N).trace ^ (N + j)
  obtain ⟨e, -, h, -, -, -, k⟩ := T.eig R
  --> e : (ι → Fin R) → ℝ;  h : ∀ (i : ι → Fin R), 0 ≤ e i;  k : ∀ (N : ℕ), (T.G R ^ N).trace = ∑ i, e i ^ N
  simp only [k]
  --> ⊢ (∑ i, e i ^ (N + j)) ^ N ≤ (∑ i, e i ^ N) ^ (N + j)
  cases isEmpty_or_nonempty (ι → Fin R)
  --> h✝ : IsEmpty (ι → Fin R)
  · simp [NeZero.ne]
  --> h✝ : Nonempty (ι → Fin R)
  obtain ⟨a, ha⟩ := Finite.exists_max e
  --> a : ι → Fin R;  ha : ∀ (x : ι → Fin R), e x ≤ e a
  have p (N : ℕ) (i) (_ : i ∈ univ) := pow_nonneg (h i) N
  --> p : ∀ (N : ℕ), ∀ i ∈ univ, 0 ≤ e i ^ N
  calc _ ≤ (∑ i, e i ^ N * e a ^ j) ^ N := pow_le_pow_left₀ (sum_nonneg (p _)) (by
        --> ⊢ ∑ i, e i ^ (N + j) ≤ ∑ i, e i ^ N * e a ^ j
        under i; have := h i; grw [pow_add, ← ha i]) _
    _ ≤ _ := by
      have := sum_nonneg (p N); have := h a
      --> this✝ : 0 ≤ ∑ i, e i ^ N;  this : 0 ≤ e a
      grw [← Finset.sum_mul, mul_pow, pow_right_comm, single_le_sum (p N) (mem_univ a), pow_add]

/-- The Rayleigh quotient of `f` is at most `l`. -/
def Ray (l : ℝ) (f : P ι) : Prop := ∫ x, T.E x * wf f x ^ 2 ∂GM ι ≤ l * df (fun m => tinv T.t m * fac m) f f

lemma ray_of_Z {l : ℝ} (hl : 0 ≤ l) (h : T.Z N < l ^ N) (f) : T.Ray l f := by
  obtain ⟨R, ⟨x, rfl⟩, h⟩ := ((T.toP_surj f).and ((T.Z_lim N).eventually_lt_const h)).exists
  --> R : ℕ;  h : (T.G R ^ N).trace < l ^ N;  x : (ι → Fin R) → ℝ  ⊢ T.Ray l (T.toP x)
  obtain ⟨e, v, h0, -, -, h3, h4⟩ := T.eig R
  --> e : (ι → Fin R) → ℝ;  v : (ι → Fin R) → (ι → Fin R) → ℝ;  h0 : ∀ (i : ι → Fin R), 0 ≤ e i
  --> h3 : ∀ (N : ℕ) (a b : ι → Fin R), (T.G R ^ N) a b = ∑ i, e i ^ N * (v i a * v i b)
  --> h4 : ∀ (N : ℕ), (T.G R ^ N).trace = ∑ i, e i ^ N
  have k (N : ℕ) : x ⬝ᵥ (T.G R ^ N) *ᵥ x = ∑ i, e i ^ N * (∑ a, v i a * x a) ^ 2 := by
    simp only [sq, sum_mul_sum]
    --> ⊢ x ⬝ᵥ T.G R ^ N *ᵥ x = ∑ x_1, e x_1 ^ N * ∑ i, ∑ j, v x_1 i * x i * (v x_1 j * x j)
    simp only [dotProduct, mulVec, h3, Finset.mul_sum, Finset.sum_mul]
    --> ⊢ ∑ x_1, ∑ x_2, ∑ i, x x_1 * (e i ^ N * (v i x_1 * v i x_2) * x x_2) = ∑ x_1, ∑ x_2, ∑ i, e x_1 ^ N * (v x_1 x_2 * x x_2 * (v x_1 i * x i))
    symm; rw [sum_comm]; under a; rw [sum_comm]; under b; under i; /-> a : ι → Fin R;  x✝² : a ∈ univ;  b : ι → Fin R;  x✝¹ : b ∈ univ;  i : ι → Fin R;  x✝ : i ∈ univ  ⊢ e i ^ N * (v i a * x a * (v i b * x b)) = x a * (e i ^ N * (v i a * v i b) * x b) -/ ring
  have k0 := k 0; have k1 := k 1
  --> k0 : x ⬝ᵥ T.G R ^ 0 *ᵥ x = ∑ i, e i ^ 0 * (∑ a, v i a * x a) ^ 2
  --> k1 : x ⬝ᵥ T.G R ^ 1 *ᵥ x = ∑ i, e i ^ 1 * (∑ a, v i a * x a) ^ 2
  simp at k0 k1
  --> k0 : x ⬝ᵥ x = ∑ x_1, (∑ a, v x_1 a * x a) ^ 2
  --> k1 : x ⬝ᵥ T.G R *ᵥ x = ∑ x_1, e x_1 * (∑ a, v x_1 a * x a) ^ 2
  rw [Ray, toP_norm, ← G_form, k0, k1, Finset.mul_sum]
  --> ⊢ ∑ x_1, e x_1 * (∑ a, v x_1 a * x a) ^ 2 ≤ ∑ i, l * (∑ a, v i a * x a) ^ 2
  gcongr with i
  --> i : ι → Fin R;  a✝ : i ∈ univ  ⊢ e i ≤ l
  exact (lt_of_pow_lt_pow_left₀ N hl ((single_le_sum (fun i _ => pow_nonneg (h0 i) N) (mem_univ i)).trans_lt (h4 N ▸ h))).le

lemma Z_of_ray {l : ℝ} (hl : 0 ≤ l) (h : ∀ f, Ev f → T.Ray l f) (j) : T.Z (N + j) ≤ 2 * l ^ j * T.Z N := by
  have : 0 ≤ T.W (N + j) 1 := integral_nonneg fun x => prod_nonneg fun _ _ => mul_nonneg (T.Epos _).le (by unfold mehler; /-> x : ZMod (N + j) → ι → ℝ;  x✝¹ : ZMod (N + j);  x✝ : x✝¹ ∈ univ  ⊢ 0 ≤ ∏ k, rexp ((2 * T.t k * (if x✝¹ = 0 ∧ 1 = 1 then -x x✝¹ else x x✝¹) k * x (x✝¹ + -1) k - T.t k ^ 2 * ((if x✝¹ = 0 ∧ 1 = 1 then -x x✝¹ else x x✝¹) k ^ 2 + x (x✝¹ + -1) k ^ 2)) / (2 * (1 - T.t k ^ 2))) / √(1 - T.t k ^ 2) -/ positivity)
  refine (le_add_of_nonneg_right this).trans
    (le_of_tendsto_of_tendsto' ((T.Z_lim _).add (T.W_lim _ 1)) ((T.Z_lim _).const_mul _) fun R => ?_)
  --> R : ℕ
  --> ⊢ (T.G R ^ (N + j)).trace + ∑ m, (if 1 = 1 then sg m else 1) * (T.G R ^ (N + j)) m m ≤ 2 * l ^ j * (T.G R ^ N).trace
  obtain ⟨e, v, h0, h1, h2, h3, h4⟩ := T.eig R
  --> e : (ι → Fin R) → ℝ;  v : (ι → Fin R) → (ι → Fin R) → ℝ;  h0 : ∀ (i : ι → Fin R), 0 ≤ e i
  --> h1 : ∀ (i : ι → Fin R), v i ⬝ᵥ v i = 1;  h2 : ∀ (i : ι → Fin R), T.G R *ᵥ v i = e i • v i
  --> h3 : ∀ (N : ℕ) (a b : ι → Fin R), (T.G R ^ N) a b = ∑ i, e i ^ N * (v i a * v i b)
  --> h4 : ∀ (N : ℕ), (T.G R ^ N).trace = ∑ i, e i ^ N
  simp only [h4, h3, if_true, Finset.mul_sum, mul_left_comm (sg _) (_ ^ _)]
  --> ⊢ ∑ i, e i ^ (N + j) + ∑ x, ∑ x_1, e x_1 ^ (N + j) * (sg x * (v x_1 x * v x_1 x)) ≤ ∑ i, 2 * l ^ j * e i ^ N
  rw [sum_comm, ← sum_add_distrib]; under i
  --> i : ι → Fin R;  x✝ : i ∈ univ
  --> ⊢ e i ^ (N + j) + ∑ x, e i ^ (N + j) * (sg x * (v i x * v i x)) ≤ 2 * l ^ j * e i ^ N
  let x (m) := v i m + sg m * v i m
  have hx : x ⬝ᵥ x = 2 * (v i ⬝ᵥ v i + ∑ m, sg m * (v i m * v i m)) ∧ x ⬝ᵥ x ≤ 4 * v i ⬝ᵥ v i := by
    simp only [dotProduct, ← sum_add_distrib, Finset.mul_sum, x]
    --> ⊢ ∑ x, (v i x + sg x * v i x) * (v i x + sg x * v i x) = ∑ i_1, 2 * (v i i_1 * v i i_1 + sg i_1 * (v i i_1 * v i i_1)) ∧ ∑ x, (v i x + sg x * v i x) * (v i x + sg x * v i x) ≤ ∑ i_1, 4 * (v i i_1 * v i i_1)
    constructor <;> under m <;> obtain h | h := sg_cases m <;> rw [h] <;> linarith [sq_nonneg (v i m)]
  have hG : T.G R *ᵥ x = e i • x := by
    ext m
    --> m : ι → Fin R  ⊢ (T.G R *ᵥ x) m = (e i • x) m
    have := congrFun (h2 i) m
    --> this : (T.G R *ᵥ v i) m = (e i • v i) m
    simp [mulVec, dotProduct, x, mul_add, ← mul_assoc, G_sg] at this ⊢
    --> this : ∑ x, T.G R m x * v i x = e i * v i m
    --> ⊢ ∑ x, (T.G R m x * v i x + sg m * T.G R m x * v i x) = e i * v i m + e i * sg m * v i m
    simp [sum_add_distrib, mul_assoc, ← Finset.mul_sum, this]; /-> ⊢ sg m * (e i * v i m) = e i * (sg m * v i m) -/ ring
  have := h (T.toP x) fun m hm => by
    --> m : ι →₀ ℕ;  hm : Odd (deg m)  ⊢ coeff m (T.toP x) = 0
    rw [toP, coeff_sum]
    --> ⊢ ∑ x_1, coeff m ((monomial (ix x_1)) (x x_1 * T.c x_1)) = 0
    refine sum_eq_zero fun k _ => ?_
    --> k : ι → Fin R;  x✝ : k ∈ univ  ⊢ coeff m ((monomial (ix k)) (x k * T.c k)) = 0
    simp +contextual [x, sg, hm.neg_one_pow]
  --> this : T.Ray l (T.toP x)
  rw [Ray, toP_norm, ← G_form, hG, dotProduct_smul, smul_eq_mul] at this
  --> this : e i * x ⬝ᵥ x ≤ l * x ⬝ᵥ x
  specialize h0 i
  --> h0 : 0 ≤ e i
  have : e i ^ N * (e i ^ j * x ⬝ᵥ x) ≤ e i ^ N * (l ^ j * x ⬝ᵥ x) := by
    obtain h | h := eq_or_lt_of_le (b := x ⬝ᵥ x) (sum_nonneg fun _ _ => mul_self_nonneg _)
    --> h : 0 = x ⬝ᵥ x
    · simp [← h]
    --> h : 0 < x ⬝ᵥ x
    · gcongr; /-> ⊢ e i ≤ l -/ exact le_of_mul_le_mul_right this h
  nth_grw 2 [hx.2] at this
  --> this : e i ^ N * (e i ^ j * x ⬝ᵥ x) ≤ e i ^ N * (l ^ j * (4 * v i ⬝ᵥ v i))
  rw [hx.1, h1] at this
  --> this : e i ^ N * (e i ^ j * (2 * (1 + ∑ m, sg m * (v i m * v i m)))) ≤ e i ^ N * (l ^ j * (4 * 1))
  rw [← Finset.mul_sum, pow_add]; /-> ⊢ e i ^ N * e i ^ j + e i ^ N * e i ^ j * ∑ i_1, sg i_1 * (v i i_1 * v i i_1) ≤ 2 * l ^ j * e i ^ N -/ linarith

end TM
end Phi
end
end

section -- F.Lattice


/-! The lattice circle of length `l` and spacing `1 / n`. -/
set_option maxHeartbeats 400000
set_option autoImplicit false
noncomputable section
namespace Phi
open Finset MeasureTheory Real MvPolynomial Filter Topology

section
variable {M N : ℕ} [NeZero M] [NeZero N] (k : ZMod M)

def mag : ℕ := k.valMinAbs.natAbs

lemma lap_mag : lap k = 2 - 2 * cos (2 * π * mag k / M) := by
  rw [lap]; nth_rw 1 [← k.coe_valMinAbs]
  --> ⊢ 2 - 2 * cs ↑k.valMinAbs = 2 - 2 * cos (2 * π * ↑(mag k) / ↑M)
  rw [cs_int, ← cos_abs]; /-> ⊢ 2 - 2 * cos |2 * π * ↑k.valMinAbs / ↑M| = 2 - 2 * cos (2 * π * ↑(mag k) / ↑M) -/ simp [mag, abs_div, abs_of_pos pi_pos]

lemma lap_ge : 16 * (mag k / M) ^ 2 ≤ lap k := by
  have h : (mag k * 2 : ℝ) ≤ M := mod_cast (Nat.le_div_iff_mul_le two_pos).1 k.natAbs_valMinAbs_le
  have := Mpos M
  --> this : 0 < ↑M
  grw [lap_mag, cos_le_one_sub_mul_cos_sq (by rw [abs_of_nonneg pos]; field_simp; /-> ⊢ 2 * ↑(mag k) ≤ ↑M -/ linarith)]
  --> ⊢ 16 * (↑(mag k) / ↑M) ^ 2 ≤ 2 - 2 * (1 - 2 / π ^ 2 * (2 * π * ↑(mag k) / ↑M) ^ 2)
  field_simp; /-> ⊢ 16 * ↑(mag k) ^ 2 ≤ 2 * (↑M ^ 2 - (↑M ^ 2 - ↑(mag k) ^ 2 * 2 ^ 3)) -/ linarith

lemma lap_ge' : (2 * π * mag k / M) ^ 2 ≤ lap k + 4 * lap k ^ 2 := by
  have h : (2 * π * mag k / M) ^ 2 ≤ 2.5 * lap k := by
    grw [pi_lt_d2, ← lap_ge, mul_div_assoc]; /-> ⊢ (2 * 3.15 * (↑(mag k) / ↑M)) ^ 2 ≤ 2.5 * (16 * (↑(mag k) / ↑M) ^ 2) -/ linarith [sq_nonneg (mag k / M : ℝ)]
  have e := lap_mag k
  --> e : lap k = 2 - 2 * cos (2 * π * ↑(mag k) / ↑M)
  generalize 2 * π * mag k / M = x at *
  --> x : ℝ;  h : x ^ 2 ≤ 2.5 * lap k;  e : lap k = 2 - 2 * cos x  ⊢ x ^ 2 ≤ lap k + 4 * lap k ^ 2
  obtain k | k := le_total (x ^ 2) 1
  --> h : x ^ 2 ≤ 2.5 * lap k✝;  e : lap k✝ = 2 - 2 * cos x;  k : x ^ 2 ≤ 1
  --> ⊢ x ^ 2 ≤ lap k✝ + 4 * lap k✝ ^ 2
  · have := le_of_abs_le (cos_bound ((sq_le_one_iff_abs_le_one x).1 k))
    --> this : cos x - (1 - x ^ 2 / 2) ≤ |x| ^ 4 * (5 / 96)
    rw [Even.pow_abs ⟨2, rfl⟩] at this
    --> this : cos x - (1 - x ^ 2 / 2) ≤ x ^ (2 + 2) * (5 / 96)
    nlinarith [sq_nonneg x]
  --> h : x ^ 2 ≤ 2.5 * lap k✝;  e : lap k✝ = 2 - 2 * cos x;  k : 1 ≤ x ^ 2
  --> ⊢ x ^ 2 ≤ lap k✝ + 4 * lap k✝ ^ 2
  · nlinarith

lemma sum_mag {f : ℕ → ℝ} (hf : ∀ j, 0 ≤ f j) (K) (hK : ∀ k : ZMod M, K < mag k → f (mag k) = 0) :
    ∑ k : ZMod M, f (mag k) ≤ f 0 + 2 * ∑ j ∈ range K, f (j + 1) := calc
  _ = ∑ j ∈ univ.image (ZMod.valMinAbs (n := M)) with j.natAbs ≤ K, f j.natAbs := by
    rw [sum_filter, sum_image ZMod.injective_valMinAbs.injOn]; under k
    --> k : ZMod M;  x✝ : k ∈ univ  ⊢ f (mag k) = if k.valMinAbs.natAbs ≤ K then f k.valMinAbs.natAbs else 0
    simpa [mag] using hK k
  _ ≤ ∑ j ∈ Icc (-K : ℤ) K, f j.natAbs := sum_le_sum_of_subset_of_nonneg (fun j => by simp; omega) (by simp [hf])
  _ = _ := by
    clear hK
    induction K with
    --> ⊢ ∑ j ∈ Icc (-↑0) ↑0, f j.natAbs = f 0 + 2 * ∑ j ∈ range 0, f (j + 1)
    | zero => simp
    | succ K ih =>
      --> ih : ∑ j ∈ Icc (-↑K) ↑K, f j.natAbs = f 0 + 2 * ∑ j ∈ range K, f (j + 1)
      --> ⊢ ∑ j ∈ Icc (-↑(K + 1)) ↑(K + 1), f j.natAbs = f 0 + 2 * ∑ j ∈ range (K + 1), f (j + 1)
      rw [show Icc (-(K + 1 : ℕ) : ℤ) (K + 1 : ℕ) = insert (-(K + 1 : ℕ) : ℤ) (insert ((K + 1 : ℕ) : ℤ) (Icc (-K : ℤ) K)) by
        ext; simp; omega, sum_insert (by simp; omega), sum_insert (by simp), ih, sum_range_succ, Int.natAbs_neg, Int.natAbs_natCast]
      --> ⊢ f (K + 1) + (f (K + 1) + (f 0 + 2 * ∑ j ∈ range K, f (j + 1))) = f 0 + 2 * (∑ x ∈ range K, f (x + 1) + f (K + 1))
      ring

/-- The mean of `exp (-∑ U)` in the Gaussian field with modes `u` and variances `s`. -/
def Φ {ι κ : Type} [Fintype ι] [Fintype κ] (u : ι → κ → ℝ) (s : κ → ℝ) (U : ℝ → ℝ) : ℝ :=
  ∫ x, exp (-∑ p, U (∑ r, u p r * (√(s r) * x r))) ∂GM κ

def hart2 (p r : ZMod M × ZMod N) : ℝ := hart p.1 r.1 * hart p.2 r.2

lemma hart2_FT (v : ZMod M × ZMod N → ℝ) (p) : ∑ r, hart2 p r * v r = FT (fun k => FT (fun q => v (k, q)) p.2) p.1 := by
  simp [FT, hart2, Fintype.sum_prod_type, mul_sum, mul_assoc]
lemma hart2_FT' (v : ZMod M × ZMod N → ℝ) (p) : ∑ r, hart2 p r * v r = FT (fun q => FT (fun k => v (k, q)) p.1) p.2 := by
  simp [FT, hart2, Fintype.sum_prod_type_right, mul_sum, mul_assoc, mul_left_comm]

lemma hart_diag {f : ZMod M → ℝ} (hf : ∀ k, f (-k) = f k) : ∑ q, hart k q ^ 2 * f q = (∑ q, f q) / M := by
  simpa [ker, sq, mul_comm] using hart_ker k k hf

lemma hart2_diag {s : ZMod M × ZMod N → ℝ} (h : ∀ k q, s (-k, q) = s (k, q) ∧ s (k, -q) = s (k, q)) (p) :
    ∑ r, hart2 p r ^ 2 * s r = (∑ r, s r) / (M * N) := by
  simp only [hart2, Fintype.sum_prod_type, mul_pow, mul_assoc, ← mul_sum, fun k => hart_diag (f := fun q => s (k, q)) p.2 fun q => (h k q).2]
  --> ⊢ ∑ x, hart p.1 x ^ 2 * ((∑ q, s (x, q)) / ↑N) = (∑ x, ∑ y, s (x, y)) / (↑M * ↑N)
  rw [hart_diag _ (by simp [h]), ← sum_div]; /-> ⊢ (∑ i, ∑ q, s (i, q)) / ↑N / ↑M = (∑ x, ∑ y, s (x, y)) / (↑M * ↑N) -/ ring

def prop (n : ℕ) (r : ZMod M × ZMod N) : ℝ := ((n : ℝ)⁻¹ ^ 2 + lap r.1 + lap r.2)⁻¹
variable (M N)
def EE (n : ℕ) (c : ℝ) : ℝ := Φ (@hart2 M N _ _) (prop n) fun x => (n : ℝ)⁻¹ ^ 2 * (9 / 20 * H4 c x)
def CC (n : ℕ) : ℝ := (∑ r : ZMod M × ZMod N, prop n r) / (M * N)

lemma CC_symm (n) : CC M N n = CC N M n := by
  rw [CC, CC, Fintype.sum_prod_type, Fintype.sum_prod_type_right, mul_comm]; /-> ⊢ (∑ x, ∑ y, prop n (x, y)) / (↑N * ↑M) = (∑ y, ∑ x, prop n (x, y)) / (↑N * ↑M) -/ simp [prop, add_right_comm]

lemma EE_symm (n c) : EE M N n c = EE N M n c := by
  rw [EE, EE, Φ, Φ, ← (measurePreserving_piCongrLeft (fun _ => G1) (.prodComm (ZMod M) (ZMod N))).symm.integral_comp']
  --> ⊢ (∫ (x : ZMod N × ZMod M → ℝ), rexp (-∑ p, (↑n)⁻¹ ^ 2 * (9 / 20 * H4 c (∑ r, hart2 p r * (√(prop n r) * (MeasurableEquiv.piCongrLeft (fun x => ℝ) (Equiv.prodComm (ZMod M) (ZMod N))).symm x r)))) ∂Measure.pi fun x => G1) = ∫ (x : ZMod N × ZMod M → ℝ), rexp (-∑ p, (↑n)⁻¹ ^ 2 * (9 / 20 * H4 c (∑ r, hart2 p r * (√(prop n r) * x r)))) ∂GM (ZMod N × ZMod M)
  under x
  --> x : ZMod N × ZMod M → ℝ
  --> ⊢ rexp (-∑ p, (↑n)⁻¹ ^ 2 * (9 / 20 * H4 c (∑ r, hart2 p r * (√(prop n r) * (MeasurableEquiv.piCongrLeft (fun x => ℝ) (Equiv.prodComm (ZMod M) (ZMod N))).symm x r)))) = rexp (-∑ p, (↑n)⁻¹ ^ 2 * (9 / 20 * H4 c (∑ r, hart2 p r * (√(prop n r) * x r))))
  rw [Fintype.sum_prod_type, Fintype.sum_prod_type_right]
  --> ⊢ rexp (-∑ x_1, ∑ y, (↑n)⁻¹ ^ 2 * (9 / 20 * H4 c (∑ r, hart2 (x_1, y) r * …))) = rexp (-∑ y, ∑ x_1, (↑n)⁻¹ ^ 2 * (9 / 20 * H4 c (∑ r, hart2 (x_1, y) r * (√(prop n r) * x r))))
  congr! 6
  --> x✝¹ : ZMod M;  a✝¹ : x✝¹ ∈ univ;  x✝ : ZMod N;  a✝ : x✝ ∈ univ
  --> ⊢ H4 c (∑ r, hart2 (x✝¹, x✝) r * …) = H4 c (∑ r, hart2 (x✝, x✝¹) r * (√(prop n r) * x r))
  rw [hart2_FT, hart2_FT']; simp only [prop, add_right_comm]; /-> ⊢ H4 c (FT (fun k => FT (fun q => √((↑n)⁻¹ ^ 2 + lap k + lap q)⁻¹ * … x (k, q)) x✝) x✝¹) = H4 c (FT (fun q => FT (fun k => √((↑n)⁻¹ ^ 2 + lap q + lap k)⁻¹ * x (k, q)) x✝) x✝¹) -/ rfl

variable (n : ℕ) [NeZero n]
lemma prop_pos (r : ZMod M × ZMod N) : 0 < prop n r := by
  have := Mpos n; have := lap_nonneg r.1; have := lap_nonneg r.2; unfold prop; /-> this✝¹ : 0 < ↑n;  this✝ : 0 ≤ lap r.1;  this : 0 ≤ lap r.2  ⊢ 0 < ((↑n)⁻¹ ^ 2 + lap r.1 + lap r.2)⁻¹ -/ positivity

lemma mean_eq (f) : Problem.mean n f = ∫ x, f (fun p => ∑ r, hart2 p r * (√(prop n r) * x r)) ∂GM _ := by
  refine (tilted_eq ..).symm.trans (gauss_diag _ _ ?_ (by simp) (fun x => ?_) _)
  --> ⊢ IsLinearMap ℝ fun x p => ∑ r, hart2 p r * (√(prop n r) * x r)
  · constructor <;> intros <;> ext <;> simp [mul_add, sum_add_distrib, mul_sum, mul_left_comm]
  --> x : ZMod (n * n) × ZMod (n * n) → ℝ
  --> ⊢ -(1 / 2) * ∑ x_1, (((fun p => …) (x_1 + (1, 0)) - (fun p => ∑ r, hart2 p r * (√(prop n r) * x r)) x_1) ^ 2 + ((fun p => ∑ r, hart2 p r * (√(prop n r) * x r)) (x_1 + (0, 1)) - (fun p => ∑ r, hart2 p r * (√(prop n r) * x r)) x_1) ^ 2 + (fun p => ∑ r, hart2 p r * (√(prop n r) * x r)) x_1 ^ 2 / ↑n ^ 2) = (-∑ i, x i ^ 2) / 2
  have h (v : Problem.Site n → ℝ) (φ : _ → ℝ) (h : ∀ p, φ p = ∑ r, hart2 p r * v r) :
      ∑ p, ((φ (p + (1, 0)) - φ p) ^ 2 + (φ (p + (0, 1)) - φ p) ^ 2 + φ p ^ 2 / n ^ 2) =
      ∑ r, (lap r.1 * v r ^ 2 + lap r.2 * v r ^ 2 + v r ^ 2 / n ^ 2) := by
    simp only [sum_add_distrib, ← sum_div, h]
    --> ⊢ ∑ x, (∑ r, hart2 (x + (1, 0)) r * v r - ∑ r, hart2 x r * v r) ^ 2 + ∑ x, (∑ r, hart2 (x + (0, 1)) r * v r - ∑ r, hart2 x r * v r) ^ 2 + (∑ i, (∑ r, hart2 i r * v r) ^ 2) / ↑n ^ 2 = ∑ x, lap x.1 * v x ^ 2 + ∑ x, lap x.2 * v x ^ 2 + (∑ i, v i ^ 2) / ↑n ^ 2
    congr 2
    --> ⊢ ∑ x, (∑ r, hart2 (x + (1, 0)) r * v r - ∑ r, hart2 x r * v r) ^ 2 = ∑ x, lap x.1 * v x ^ 2
    · simp only [↓hart2_FT, Fintype.sum_prod_type_right, Prod.mk_add_mk, add_zero, FT_grad]
      --> ⊢ ∑ x, ∑ k, lap k * FT (fun q => v (k, q)) x ^ 2 = ∑ x, ∑ x_1, lap x_1 * v (x_1, x) ^ 2
      rw [sum_comm, eq_comm, sum_comm]; /-> ⊢ ∑ y, ∑ x, lap y * v (y, x) ^ 2 = ∑ y, ∑ x, lap y * FT (fun q => v (y, q)) x ^ 2 -/ simp [← mul_sum, FT_sq]
    --> ⊢ ∑ x, (∑ r, hart2 (x + (0, 1)) r * v r - ∑ r, hart2 x r * v r) ^ 2 = ∑ x, lap x.2 * v x ^ 2
    · simp only [↓hart2_FT', Fintype.sum_prod_type, Prod.mk_add_mk, add_zero, FT_grad]
      --> ⊢ ∑ x, ∑ k, lap k * FT (fun k_1 => v (k_1, k)) x ^ 2 = ∑ x, ∑ x_1, lap x_1 * v (x, x_1) ^ 2
      rw [sum_comm, eq_comm, sum_comm]; /-> ⊢ ∑ y, ∑ x, lap y * v (x, y) ^ 2 = ∑ y, ∑ x, lap y * FT (fun k => v (k, y)) x ^ 2 -/ simp [← mul_sum, FT_sq]
    --> ⊢ ∑ i, (∑ r, hart2 i r * v r) ^ 2 = ∑ i, v i ^ 2
    · simp only [↓hart2_FT', Fintype.sum_prod_type, FT_sq]
      --> ⊢ ∑ x, ∑ k, FT (fun k_1 => v (k_1, k)) x ^ 2 = ∑ x, ∑ y, v (x, y) ^ 2
      rw [sum_comm, eq_comm, sum_comm]; /-> ⊢ ∑ y, ∑ x, v (x, y) ^ 2 = ∑ y, ∑ x, FT (fun k => v (k, y)) x ^ 2 -/ simp [FT_sq]
  rw [h _ (fun p => ∑ r, hart2 p r * (√(prop n r) * x r)) fun _ => rfl, sum_congr rfl (g := (x · ^ 2)) fun r _ => ?_]
  --> ⊢ -(1 / 2) * ∑ x_1, x x_1 ^ 2 = (-∑ i, x i ^ 2) / 2
  · ring
  --> r : ZMod (n * n) × ZMod (n * n);  x✝ : r ∈ univ
  --> ⊢ lap r.1 * (√(prop n r) * x r) ^ 2 + lap r.2 * (√(prop n r) * x r) ^ 2 + (√(prop n r) * x r) ^ 2 / ↑n ^ 2 = x r ^ 2
  have := prop_pos _ _ n r
  --> this : 0 < prop n r
  rw [mul_pow, sq_sqrt this.le, prop]
  --> ⊢ lap r.1 * (((↑n)⁻¹ ^ 2 + lap r.1 + lap r.2)⁻¹ * x r ^ 2) + lap r.2 * (((↑n)⁻¹ ^ 2 + lap r.1 + lap r.2)⁻¹ * x r ^ 2) + ((↑n)⁻¹ ^ 2 + lap r.1 + lap r.2)⁻¹ * x r ^ 2 / ↑n ^ 2 = x r ^ 2
  linear_combination x r ^ 2 * mul_inv_cancel₀ (inv_pos.1 this).ne'

lemma variance_eq : Problem.variance n = CC (n * n) (n * n) n := by
  simp only [Problem.variance, mean_eq, ← mul_assoc, gauss_dot_sq, mul_pow, sq_sqrt (prop_pos ..).le]
  --> ⊢ ∑ x, hart2 0 x ^ 2 * prop n x = CC (n * n) (n * n) n
  exact hart2_diag (by simp [prop]) _

lemma density_eq : Problem.energyDensity n = -log (EE (n * n) (n * n) n (Problem.variance n)) / n ^ 2 := by
  rw [Problem.energyDensity, mean_eq]; congr 3
  --> ⊢ ∫ (x : ZMod (n * n) × ZMod (n * n) → ℝ), rexp (-(9 / 20) * Problem.interaction n fun p => ∑ r, hart2 p r * (√(prop n r) * x r)) ∂GM (ZMod (n * n) × ZMod (n * n)) = EE (n * n) (n * n) n (Problem.variance n)
  under x
  --> x : ZMod (n * n) × ZMod (n * n) → ℝ
  --> ⊢ … = rexp (-∑ p, (fun x => (↑n)⁻¹ ^ 2 * (9 / 20 * H4 (Problem.variance n) x)) (∑ r, hart2 p r * (√(prop n r) * x r)))
  simp only [Problem.interaction, ← mul_sum, H4]; congr 1; /-> ⊢ -(9 / 20) * ((∑ x_1, ((∑ r, hart2 x_1 r * (√(prop n r) * x r)) ^ 4 - 6 * Problem.variance n * (∑ r, hart2 x_1 r * (√(prop n r) * x r)) ^ 2 + 3 * Problem.variance n ^ 2)) / ↑n ^ 2) = -((↑n)⁻¹ ^ 2 * (9 / 20 * ∑ i, ((∑ r, hart2 i r * (√(prop n r) * x r)) ^ 4 - 6 * Problem.variance n * (∑ r, hart2 i r * (√(prop n r) * x r)) ^ 2 + 3 * Problem.variance n ^ 2))) -/ ring
end

structure Lat where
  n : ℕ
  l : ℕ
  hn : 0 < n
  hl : 0 < l

/-- The continuum limit at length `l`. -/
def cont (l : ℕ) : Filter Lat := comap Lat.n atTop ⊓ 𝓟 {L | L.l = l}

lemma cont_iff {l} {p : Lat → Prop} : (∀ᶠ L in cont l, p L) ↔ ∀ᶠ n in atTop, ∀ L : Lat, L.n = n → L.l = l → p L := by
  rw [cont, eventually_inf_principal, eventually_comap]; /-> ⊢ (∀ᶠ (b : ℕ) in atTop, ∀ (a : Lat), a.n = b → a ∈ {L | L.l = l} → p a) ↔ … -/ rfl
lemma cont_l (l) : ∀ᶠ L in cont l, L.l = l := by simp [cont_iff]
lemma cont_n (l) : Tendsto Lat.n (cont l) atTop := tendsto_comap.mono_left inf_le_left

namespace Lat
variable (L : Lat)
instance neZero_n : NeZero L.n := ⟨L.hn.ne'⟩
instance neZero_l : NeZero L.l := ⟨L.hl.ne'⟩
abbrev M := L.l * L.n
abbrev S := ZMod L.M
variable (k : L.S)
def a : ℝ := (L.n : ℝ)⁻¹
def w : ℝ := √(1 + lap k / L.a ^ 2)
def om : ℝ := L.w k * √(1 + (L.a * L.w k) ^ 2 / 4)
def t : ℝ := (1 + (L.a * L.w k) ^ 2 / 2 + L.a * L.om k)⁻¹
def cv : ℝ := (2 * L.a * L.om k)⁻¹
def C : ℝ := (∑ k, L.cv k) / L.M
def c : ℝ := Problem.variance L.n
def A (x k : L.S) : ℝ := hart x k * √(L.cv k)
def V : P L.S := L.a • ∑ x, P4 (L.c - L.C) (lf (L.A x))

lemma a_pos : 0 < L.a := inv_pos.2 (Mpos _)
lemma one_le_l : (1 : ℝ) ≤ L.l := mod_cast L.hl
lemma a_le : L.a ≤ 1 := Nat.cast_inv_le_one _
lemma n_eq : L.n = L.a⁻¹ := by simp [a]
lemma M_eq : L.M = L.l / L.a := by simp [a]
@[simp] lemma w_neg : L.w (-k) = L.w k := by simp [w]
@[simp] lemma om_neg : L.om (-k) = L.om k := by simp [om]
@[simp] lemma cv_neg : L.cv (-k) = L.cv k := by simp [cv]
lemma w_sq : L.w k ^ 2 = 1 + lap k / L.a ^ 2 := sq_sqrt (by have := lap_nonneg k; /-> this : 0 ≤ lap k  ⊢ 0 ≤ 1 + lap k / L.a ^ 2 -/ positivity)
lemma one_le_w : 1 ≤ L.w k := one_le_sqrt.2 (by have := lap_nonneg k; simp; /-> this : 0 ≤ lap k  ⊢ 0 ≤ lap k / L.a ^ 2 -/ positivity)
lemma w_pos : 0 < L.w k := one_pos.trans_le (L.one_le_w k)
lemma w_le_om : L.w k ≤ L.om k := le_mul_of_one_le_right (L.w_pos k).le (one_le_sqrt.2 (by simp; /-> ⊢ 0 ≤ (L.a * L.w k) ^ 2 / 4 -/ positivity))
lemma om_pos : 0 < L.om k := (L.w_pos k).trans_le (L.w_le_om k)
lemma cv_pos : 0 < L.cv k := inv_pos.2 (mul_pos (mul_pos two_pos L.a_pos) (L.om_pos k))

open Lean Meta Mathlib.Meta.Positivity in
@[positivity a _, w _ _, om _ _, cv _ _] meta def evalLat : PositivityExt where eval _ p e :=
  match p with | none => pure .none | some _ => do
  let e ← whnfR (← instantiateMVars e)
  let .const n _ := e.getAppFn | return .none
  return .positive (mkAppN (mkConst (n.appendAfter "_pos")) e.getAppArgs)

lemma aw_sq : (L.a * L.w k) ^ 2 = L.a ^ 2 + lap k := by rw [mul_pow, w_sq]; /-> ⊢ L.a ^ 2 * (1 + lap k / L.a ^ 2) = L.a ^ 2 + lap k -/ field_simp
lemma aw_le : L.a * L.w k ≤ 3 := le_of_sq pos (by grw [aw_sq, lap_le, a_le]; /-> ⊢ 1 ^ 2 + 4 ≤ 3 ^ 2 -/ norm_num)
lemma om_sq : L.om k ^ 2 = L.w k ^ 2 * (1 + (L.a * L.w k) ^ 2 / 4) := by rw [om, mul_pow, sq_sqrt pos]
lemma om_le : L.om k ≤ 2 * L.w k := le_of_sq pos (by grw [om_sq, aw_le]; /-> ⊢ L.w k ^ 2 * (1 + 3 ^ 2 / 4) ≤ (2 * L.w k) ^ 2 -/ linarith [sq_nonneg (L.w k)])
lemma t_ge : 1 + L.a * L.w k ≤ (L.t k)⁻¹ := by grw [t, inv_inv, ← w_le_om]; simp; /-> ⊢ 0 ≤ (L.a * L.w k) ^ 2 / 2 -/ positivity
lemma t_mem : L.t k ∈ Set.Ioo 0 1 := ⟨by unfold t; positivity, inv_lt_one_of_one_lt₀ (by simp [add_assoc]; /-> ⊢ 0 < (L.a * L.w k) ^ 2 / 2 + L.a * L.om k -/ positivity)⟩

lemma cv_spec {N} [NeZero N] (q : ZMod N) : L.cv k * spec (L.t k) q = prop L.n (k, q) := by
  have := lap_nonneg q; have := (L.t_mem k).1
  --> this✝ : 0 ≤ lap q;  this : 0 < L.t k
  have h : L.t k = 1 + (L.a * L.w k) ^ 2 / 2 - L.a * L.om k := inv_eq_of_mul_eq_one_left (by grind [L.om_sq k])
  rw [prop, ← a, ← aw_sq, spec, show 1 - L.t k ^ 2 = L.t k * (2 * L.a * L.om k) by grind [L.om_sq k],
    show (1 - L.t k) ^ 2 = L.t k * (L.a * L.w k) ^ 2 by grind [L.om_sq k], cv]
  --> ⊢ (2 * L.a * L.om k)⁻¹ * (L.t k * (2 * L.a * L.om k) / (L.t k * (L.a * L.w k) ^ 2 + L.t k * lap q)) = ((L.a * L.w (k, q).1) ^ 2 + lap (k, q).2)⁻¹
  field_simp

lemma w_ge : 4 / 5 * (1 + mag k / L.l) ≤ L.w k := le_of_sq pos (by
  --> ⊢ (4 / 5 * (1 + ↑(mag k) / ↑L.l)) ^ 2 ≤ L.w k ^ 2
  have := L.hl
  --> this : 0 < L.l
  grw [w_sq, ← lap_ge, M_eq]; field_simp; /-> ⊢ 4 ^ 2 * (↑L.l + ↑(mag k)) ^ 2 ≤ 5 ^ 2 * (↑L.l ^ 2 + ↑(mag k) ^ 2 * 16) -/ nlinarith [sq_nonneg (L.l - 2 * mag k : ℝ)])

/-- The basic estimate. -/
lemma sum_w {q : ℝ} (hq : 0 < q) (h1 : q ≤ 1) : ∑ k, L.w k ^ (-q - 1) ≤ 7 / q * L.l := by
  have hl := L.one_le_l
  --> hl : 1 ≤ ↑L.l
  have key {x y : ℝ} (hx : 0 < x) (hy : 0 < y) : q * (y - x) * y ^ (-q - 1) ≤ x ^ (-q) - y ^ (-q) := by
    have : 1 + q * (1 - x / y) ≤ (x / y) ^ (-q) := by
      grw [rpow_def_of_pos pos, ← add_one_le_exp]; /-> ⊢ 1 + q * (1 - x / y) ≤ log (x / y) * -q + 1 -/ nlinarith [log_le_sub_one_of_pos (div_pos hx hy)]
    rw [div_rpow hx.le hy.le] at this
    --> this : 1 + q * (1 - x / y) ≤ x ^ (-q) / y ^ (-q)
    rw [rpow_sub_one hy.ne']; field_simp at this ⊢; /-> this : (y + q * (y - x)) * y ^ (-q) ≤ y * x ^ (-q)  ⊢ q * (y - x) * y ^ (-q) ≤ y * (x ^ (-q) - y ^ (-q)) -/ linarith
  calc _ ≤ ∑ k : L.S, (4 / 5) ^ (-2 : ℝ) * (1 + mag k / L.l : ℝ) ^ (-q - 1) := by
        under k
        --> k : L.S;  x✝ : k ∈ univ  ⊢ L.w k ^ (-q - 1) ≤ (4 / 5) ^ (-2) * (1 + ↑(mag k) / ↑L.l) ^ (-q - 1)
        grw [rpow_le_rpow_of_nonpos pos (L.w_ge k) lin, mul_rpow pos pos,
          rpow_le_rpow_of_exponent_ge (x := 4 / 5) (y := -q - 1) (z := -2) pos lin lin]
    _ ≤ _ := by
      grw [← mul_sum, sum_mag (f := fun j => (1 + j / L.l : ℝ) ^ (-q - 1)) (fun _ => pos) L.M fun k h => by
        --> k : ZMod L.M;  h : L.M < mag k  ⊢ (1 + ↑(mag k) / ↑L.l) ^ (-q - 1) = 0
        have := k.natAbs_valMinAbs_le; unfold mag at h; /-> h : L.M < k.valMinAbs.natAbs;  this : k.valMinAbs.natAbs ≤ L.M / 2 -/ omega]
      --> ⊢ (4 / 5) ^ (-2) * ((1 + ↑0 / ↑L.l) ^ (-q - 1) + 2 * ∑ j ∈ range L.M, (1 + ↑(j + 1) / ↑L.l) ^ (-q - 1)) ≤ 7 / q * ↑L.l
      have := sum_le_sum fun (j : ℕ) (_ : j ∈ range L.M) => @key (1 + j / L.l) (1 + (j + 1 : ℕ) / L.l) pos pos
      --> this : ∑ i ∈ range L.M, q * (1 + ↑(i + 1) / ↑L.l - (1 + ↑i / ↑L.l)) * (1 + ↑(i + 1) / ↑L.l) ^ (-q - 1) ≤ ∑ i ∈ range L.M, ((1 + ↑i / ↑L.l) ^ (-q) - (1 + ↑(i + 1) / ↑L.l) ^ (-q))
      rw [sum_range_sub' fun j : ℕ => (1 + j / L.l : ℝ) ^ (-q)] at this
      --> this : … ≤ (1 + ↑0 / ↑L.l) ^ (-q) - (1 + ↑L.M / ↑L.l) ^ (-q)
      have := this.trans (sub_le_self _ pos)
      --> this : … ≤ (1 + ↑0 / ↑L.l) ^ (-q)
      simp [← sub_div, ← mul_sum] at this
      --> this : q * (↑L.l)⁻¹ * ∑ i ∈ range L.M, (1 + (↑i + 1) / ↑L.l) ^ (-q - 1) ≤ 1
      norm_num
      --> ⊢ 25 / 16 * (1 + 2 * ∑ x ∈ range L.M, (1 + (↑x + 1) / ↑L.l) ^ (-q - 1)) ≤ 7 / q * ↑L.l
      grw [(le_div_iff₀' pos).2 this]
      --> ⊢ 25 / 16 * (1 + 2 * (1 / (q * (↑L.l)⁻¹))) ≤ 7 / q * ↑L.l
      field_simp; /-> ⊢ 25 * (q + 2 * ↑L.l) ≤ 16 * ↑L.l * 7 -/ linarith

lemma sum_w2 : ∑ k, (L.w k ^ 2)⁻¹ ≤ 7 * L.l := by convert L.sum_w one_pos le_rfl <;> norm_num

lemma wf_V (x) : wf L.V x = L.a * ∑ p, H4 L.c (L.A p ⬝ᵥ x) := by
  have h (p) : L.A p ⬝ᵥ L.A p = L.C := by
    rw [C, ← hart_diag p L.cv_neg]; under k; /-> k : L.S;  x✝ : k ∈ univ  ⊢ L.A p k * L.A p k = hart p k ^ 2 * L.cv k -/ rw [← sq, A, mul_pow, sq_sqrt pos]
  simp [wf, V, wv_P4, h]

lemma V_ge (x) : -(6 * L.l * L.c ^ 2) ≤ wf L.V x := by
  grw [wf_V, ← sum_le_sum (f := fun _ => -(6 * L.c ^ 2)) (g := fun p => H4 L.c (L.A p ⬝ᵥ x)) fun p _ => by
    --> p : L.S;  x✝ : p ∈ univ  ⊢ -(6 * L.c ^ 2) ≤ H4 L.c (L.A p ⬝ᵥ x)
    unfold H4; /-> ⊢ -(6 * L.c ^ 2) ≤ (L.A p ⬝ᵥ x) ^ 4 - 6 * L.c * (L.A p ⬝ᵥ x) ^ 2 + 3 * L.c ^ 2 -/ linarith [sq_nonneg ((L.A p ⬝ᵥ x) ^ 2 - 3 * L.c)]]
  --> ⊢ -(6 * ↑L.l * L.c ^ 2) ≤ L.a * ∑ i, -(6 * L.c ^ 2)
  simp [n_eq, field]

def tm (t : L.S → ℝ) (ht : ∀ k, t k ∈ Set.Ioo 0 1) : TM L.S :=
  ⟨t, fun x => exp (-(L.a * (9 / 20 * wf L.V x))), exp (2.7 * L.l * (L.a * L.c ^ 2)), ht, fp, fun _ => pos,
    fun x => exp_le_exp.2 (by grw [← V_ge]; linarith), fun x => by simp [wf_V, H4, Even.neg_pow (n := 4) ⟨2, rfl⟩]⟩

def T : TM L.S := L.tm L.t L.t_mem

variable (N : ℕ) [NeZero N]
lemma avg_eq (t ht) : (L.tm t ht).avg N =
    Φ hart2 (fun r : L.S × ZMod N => L.cv r.1 * spec (t r.1) r.2) fun x => L.a ^ 2 * (9 / 20 * H4 L.c x) := by
  under x
  --> x : L.S × ZMod N → ℝ
  --> ⊢ (∏ s, (L.tm t ht).E fun k => FT (fun q => √(spec ((L.tm t ht).t k) q) * x (k, q)) s) = rexp (-∑ p, (fun x => L.a ^ 2 * (9 / 20 * H4 L.c x)) (∑ r, hart2 p r * (√(… r) * x r)))
  simp only [tm, ← exp_sum, wf_V, mul_sum, sum_neg_distrib, ↓hart2_FT, Fintype.sum_prod_type_right]
  --> ⊢ rexp (-∑ x_1, ∑ i, L.a * (9 / 20 * (L.a * H4 L.c (L.A i ⬝ᵥ fun k => FT (fun q => √(spec (t k) q) * x (k, q)) x_1)))) = rexp (-∑ x_1, ∑ x_2, L.a ^ 2 * (9 / 20 * H4 L.c (FT (fun k => FT (fun q => √(L.cv k * spec (t k) q) * x (k, q)) x_1) x_2)))
  congr 2; under s; under p
  --> s : ZMod N;  x✝¹ : s ∈ univ;  p : L.S;  x✝ : p ∈ univ
  --> ⊢ L.a * (9 / 20 * (L.a * H4 L.c (L.A p ⬝ᵥ fun k => FT … s))) = L.a ^ 2 * (9 / 20 * H4 L.c (FT (fun k => FT … s) p))
  simp only [FT, dotProduct, A, sqrt_mul (L.cv_pos _).le, smul_eq_mul, mul_sum]
  --> ⊢ L.a * (9 / 20 * (L.a * H4 L.c (∑ i, ∑ i_1, hart p i * √(L.cv i) * (hart s i_1 * (√(spec (t i) i_1) * x (i, i_1)))))) = L.a ^ 2 * (9 / 20 * H4 L.c (∑ x_1, ∑ i, hart p x_1 * (hart s i * (√(L.cv x_1) * √(spec (t x_1) i) * x (x_1, i)))))
  simp only [mul_assoc, mul_left_comm, sq]

lemma T_avg : L.T.avg N = EE L.M N L.n L.c := by simp only [T, avg_eq, cv_spec]; /-> ⊢ (Φ hart2 (fun r => prop L.n (r.1, r.2)) fun x => L.a ^ 2 * (9 / 20 * H4 L.c x)) = EE L.M N L.n L.c -/ rfl

lemma small {t : L.S → ℝ} (ht) (m j : ℕ) (hj : 0 < j) (h : ∀ k, L.a * L.w k ≤ m * ((t k)⁻¹ - 1))
    (hN : m * L.n * (j + 2) ≤ N) : log ((L.tm t ht).zeta N) ≤ 14 / 2 ^ j * L.l ∧
      |(∑ r : L.S × ZMod N, L.cv r.1 * spec (t r.1) r.2) / (L.M * N) - L.C| ≤ 14 / 2 ^ j := by
  have h0 (k) : 0 < 1 - t k ^ N := sub_pos.2 ((L.tm t ht).t_lt N k)
  have h1 (k) : t k ^ N ≤ (2 ^ j * L.w k ^ 2)⁻¹ := by
    obtain ⟨t0, t1⟩ := ht k
    --> t0 : 0 < t k;  t1 : t k < 1
    have : 1 + L.w k ≤ (t k)⁻¹ ^ (m * L.n) := by
      grw [← one_add_mul_sub_le_pow (by linarith [inv_pos.2 t0]), Nat.cast_mul, mul_right_comm, ← h]
      --> ⊢ 1 + L.w k ≤ 1 + L.a * L.w k * ↑L.n
      simp [n_eq, field]
    grw [pow_le_pow_of_le_one t0.le t1.le hN, le_inv_comm₀ pos pos, ← inv_pow, pow_mul, ← this, pow_add]
    --> ⊢ 2 ^ j * L.w k ^ 2 ≤ (1 + L.w k) ^ j * (1 + L.w k) ^ 2
    gcongr <;> linarith [L.one_le_w k]
  have h2 : ∑ k, |(1 - t k ^ N)⁻¹ - 1| ≤ 14 / 2 ^ j * L.l := calc
    _ ≤ ∑ k, 2 * (2 ^ j * L.w k ^ 2)⁻¹ := by
      under k
      --> k : L.S;  x✝ : k ∈ univ  ⊢ |(1 - t k ^ N)⁻¹ - 1| ≤ 2 * (2 ^ j * L.w k ^ 2)⁻¹
      have : t k ^ N ≤ (2 ^ 1 * 1 ^ 2)⁻¹ := by grw [h1]; gcongr; /-> ⊢ 1 ≤ 2 -/ exacts [lin, hj, L.one_le_w k]
      have := h0 k; have := pow_pos (ht k).1 N
      --> this✝ : 0 < 1 - t k ^ N;  this : 0 < t k ^ N
      grw [← h1, abs_le]; field_simp; /-> ⊢ -(2 * t k ^ N * (1 - t k ^ N)) ≤ 1 - (1 - t k ^ N) ∧ 1 - (1 - t k ^ N) ≤ 2 * t k ^ N * (1 - t k ^ N) -/ constructor <;> nlinarith
    _ ≤ _ := by simp only [mul_inv, ← mul_sum]; grw [sum_w2]; field_simp; /-> ⊢ 2 * 7 * ↑L.l ≤ ↑L.l * 14 -/ linarith
  constructor
  --> ⊢ log ((L.tm t ht).zeta N) ≤ 14 / 2 ^ j * ↑L.l
  · grw [← h2, TM.zeta, log_prod fun k _ => by exact (inv_pos.2 (h0 k)).ne']
    --> ⊢ ∑ i, log (1 - (L.tm t ht).t i ^ N)⁻¹ ≤ ∑ k, |(1 - t k ^ N)⁻¹ - 1|
    under k; /-> k : L.S;  x✝ : k ∈ univ  ⊢ log (1 - (L.tm t ht).t k ^ N)⁻¹ ≤ |(1 - t k ^ N)⁻¹ - 1| -/ exact (log_le_sub_one_of_pos (inv_pos.2 (h0 k))).trans (le_abs_self _)
  --> ⊢ |(∑ r, L.cv r.1 * spec (t r.1) r.2) / (↑L.M * ↑N) - L.C| ≤ 14 / 2 ^ j
  have := Mpos N; have := L.hl
  --> this✝ : 0 < ↑N;  this : 0 < L.l
  simp only [Fintype.sum_prod_type, ← mul_sum, sum_spec (ht _), C]
  --> ⊢ |(∑ x, L.cv x * (↑N * (2 / (1 - t x ^ N) - 1))) / (↑L.M * ↑N) - (∑ k, L.cv k) / ↑L.M| ≤ 14 / 2 ^ j
  grw [← (div_le_iff₀ pos).2 h2, sum_div, sum_div, sum_div, ← sum_sub_distrib]
  --> ⊢ |∑ x, (… / (↑L.M * ↑N) - L.cv x / ↑L.M)| ≤ ∑ i, |(1 - t i ^ N)⁻¹ - 1| / ↑L.l
  refine abs_sum_le' fun k _ => ?_
  --> k : L.S;  x✝ : k ∈ univ
  --> ⊢ |L.cv k * (↑N * (2 / (1 - t k ^ N) - 1)) / (↑L.M * ↑N) - L.cv k / ↑L.M| ≤ |(1 - t k ^ N)⁻¹ - 1| / ↑L.l
  have := h0 k
  --> this : 0 < 1 - t k ^ N
  calc _ = |((1 - t k ^ N)⁻¹ - 1) / L.l / L.om k| := by rw [M_eq, cv]; congr 1; field_simp; /-> ⊢ 2 - (1 - t k ^ N) - (1 - t k ^ N) = 2 * (1 - (1 - t k ^ N)) -/ ring
    _ ≤ _ := by rw [abs_div, abs_of_pos (L.om_pos k)]; grw [← w_le_om, ← one_le_w]; /-> ⊢ |((1 - t k ^ N)⁻¹ - 1) / ↑L.l| / 1 ≤ |(1 - t k ^ N)⁻¹ - 1| / ↑L.l -/ simp [abs_div]

lemma T_small (j : ℕ) (hj : 0 < j) (hN : (j + 2) * L.n ≤ N) :
    log (L.T.zeta N) ≤ 14 / 2 ^ j * L.l ∧ |CC L.M N L.n - L.C| ≤ 14 / 2 ^ j := by
  have := L.small N L.t_mem 1 j hj (fun k => by push_cast; linarith [L.t_ge k]) lin
  --> this : log ((L.tm L.t ⋯).zeta N) ≤ 14 / 2 ^ j * ↑L.l ∧ |(∑ r, L.cv r.1 * spec (L.t r.1) r.2) / (↑L.M * ↑N) - L.C| ≤ 14 / 2 ^ j
  simp only [cv_spec] at this
  --> this : log ((L.tm L.t ⋯).zeta N) ≤ 14 / 2 ^ j * ↑L.l ∧ |(∑ x, prop L.n (x.1, x.2)) / (↑L.M * ↑N) - L.C| ≤ 14 / 2 ^ j
  exact this

/-- The whole side of the torus. -/
abbrev big : Lat := ⟨L.n, L.n, L.hn, L.hn⟩

lemma c_close (h : 128 ≤ L.l) (hn : 128 ≤ L.n) : |L.c - L.C| ≤ 1e-36 := by
  have h1 := (L.T_small L.big.M 126 pos (Nat.mul_le_mul_right _ hn)).2
  --> h1 : |CC L.M L.big.M L.n - L.C| ≤ 14 / 2 ^ 126
  have h2 := (L.big.T_small L.big.M 126 pos (Nat.mul_le_mul_right _ hn)).2
  --> h2 : |CC L.big.M L.big.M L.big.n - L.big.C| ≤ 14 / 2 ^ 126
  have h3 := (L.big.T_small L.M 126 pos (Nat.mul_le_mul_right _ h)).2
  --> h3 : |CC L.big.M L.M L.big.n - L.big.C| ≤ 14 / 2 ^ 126
  have h4 : L.c = CC L.big.M L.big.M L.big.n := variance_eq _
  rw [CC_symm] at h1
  --> h1 : |CC L.big.M L.M L.n - L.C| ≤ 14 / 2 ^ 126
  rw [abs_le] at *
  --> h1 : -(14 / 2 ^ 126) ≤ CC L.big.M L.M L.n - L.C ∧ CC L.big.M L.M L.n - L.C ≤ 14 / 2 ^ 126
  --> h2 : -(14 / 2 ^ 126) ≤ CC L.big.M L.big.M L.big.n - L.big.C ∧ CC L.big.M L.big.M L.big.n - L.big.C ≤ 14 / 2 ^ 126
  --> h3 : -(14 / 2 ^ 126) ≤ CC L.big.M L.M L.big.n - L.big.C ∧ CC L.big.M L.M L.big.n - L.big.C ≤ 14 / 2 ^ 126
  --> ⊢ -1e-36 ≤ L.c - L.C ∧ L.c - L.C ≤ 1e-36
  constructor <;> linarith
end Lat

lemma cont_a (l) : Tendsto Lat.a (cont l) (𝓝 0) := tendsto_inv_atTop_nhds_zero_nat.comp (cont_n l)
lemma cont_c {l} (h : 128 ≤ l) : ∀ᶠ L in cont l, |L.c - L.C| ≤ 1e-36 := by
  filter_upwards [cont_l l, (cont_n l).eventually_ge_atTop 128] with L k using L.c_close (k ▸ h)

lemma cont_lt (l) {f : ℝ → ℝ} {b} (hf : ContinuousAt f 0) (h : f 0 < b) : ∀ᶠ L in cont l, f L.a < b :=
  (hf.tendsto.comp (cont_a l)).eventually_lt_const h

lemma cont_ac {l} (h : 128 ≤ l) {e : ℝ} (he : 0 < e) : ∀ᶠ L in cont l, 2.7 * L.l * (L.a * L.c ^ 2) ≤ e := by
  filter_upwards [cont_c h, cont_l l, cont_lt l (f := fun a => 2.7 * l * (33 ^ 2 * a ^ (1 / 3 : ℝ))) (b := e)
    (by fun_prop (disch := norm_num)) (by simpa)] with L hc hl k
  --> L : Lat;  hc : |L.c - L.C| ≤ 1e-36;  hl : L.l = l;  k : 2.7 * ↑l * (33 ^ 2 * L.a ^ (1 / 3)) < e
  have := L.hl
  --> this : 0 < L.l
  have h1 : 1 ≤ L.a ^ (-1 / 3 : ℝ) := one_le_rpow_of_pos_of_le_one_of_nonpos pos L.a_le lin
  have h2 (k) : L.cv k ≤ L.w k ^ (-(1 / 3) - 1 : ℝ) * (3 * L.a ^ (-1 / 3 : ℝ) / (2 * L.a)) := by
    have : (L.a * L.w k) ^ (1 / 3 : ℝ) ≤ 3 := by grw [L.aw_le]; /-> ⊢ 3 ^ (1 / 3) ≤ 3 -/ exact rpow_le_self_of_one_le lin lin
    rw [mul_rpow pos pos] at this
    --> this : L.a ^ (1 / 3) * L.w k ^ (1 / 3) ≤ 3
    grw [Lat.cv, ← L.w_le_om, rpow_sub_one pos, neg_div, rpow_neg pos, rpow_neg pos]
    --> ⊢ (2 * L.a * L.w k)⁻¹ ≤ (L.w k ^ (1 / 3))⁻¹ / L.w k * (3 * (L.a ^ (1 / 3))⁻¹ / (2 * L.a))
    field_simp; /-> ⊢ L.w k ^ (1 / 3) * L.a ^ (1 / 3) ≤ 3 -/ linarith
  have : |L.C| ≤ 32 * L.a ^ (-1 / 3 : ℝ) := by
    grw [Lat.C, abs_of_nonneg pos, h2, ← sum_mul, L.sum_w pos lin, L.M_eq]; field_simp; /-> ⊢ 7 * 3 ^ 2 ≤ 2 * 32 -/ norm_num
  have : |L.c| ≤ 33 * L.a ^ (-1 / 3 : ℝ) := by linarith [abs_sub_abs_le_abs_sub L.c L.C]
  grw [← k, hl, ← sq_abs, this, mul_pow, mul_left_comm L.a, ← rpow_mul_natCast pos, ← rpow_one_add' pos] <;> norm_num

end Phi
end
end

section -- F.Flow


/-! Integrating out a Gaussian field layer by layer, with a local potential. -/
set_option maxHeartbeats 400000
set_option autoImplicit false
noncomputable section
namespace Phi
open Finset MeasureTheory Real

lemma gauss_pow (k : ℕ) : ∫ x, x ^ (k + 2) ∂G1 = (k + 1) * ∫ x, x ^ k ∂G1 := by
  simpa [← pow_succ', integral_const_mul] using stein (hasDerivAt_pow (k + 1)) fp fp (PG.id.mul fp)

lemma heat_H4 (σ c x) : heat σ (H4 (c + σ ^ 2)) x = H4 c x := by
  have h (w) : H4 (c + σ ^ 2) (x + σ * w) = H4 c x + 4 * σ * (x ^ 3 - 3 * c * x) * he 1 w +
    6 * σ ^ 2 * (x ^ 2 - c) * he 2 w + 4 * σ ^ 3 * x * he 3 w + σ ^ 4 * he 4 w := by simp [he, H4]; /-> ⊢ (x + σ * w) ^ 4 - 6 * (c + σ ^ 2) * (x + σ * w) ^ 2 + 3 * (c + σ ^ 2) ^ 2 = x ^ 4 - 6 * c * x ^ 2 + 3 * c ^ 2 + 4 * σ * (x ^ 3 - 3 * c * x) * w + 6 * σ ^ 2 * (x ^ 2 - c) * (w * w - 1) + 4 * σ ^ 3 * x * (w * (w * w - 1) - 2 * w) + σ ^ 4 * (w * (w * (w * w - 1) - 2 * w) - 3 * (w * w - 1)) -/ ring
  simp only [heat, h]; int_lin; /-> ⊢ H4 c x + 4 * σ * (x ^ 3 - 3 * c * x) * ∫ (a : ℝ), he 1 a ∂G1 + 6 * σ ^ 2 * (x ^ 2 - c) * ∫ (a : ℝ), he 2 a ∂G1 + 4 * σ ^ 3 * x * ∫ (a : ℝ), he 3 a ∂G1 + σ ^ 4 * ∫ (a : ℝ), he 4 a ∂G1 = H4 c x -/ simp [he_mean]

def sat (e y : ℝ) : ℝ := y ^ 2 / (1 + e * y ^ 2)
lemma sat_mem {e} (he : 0 < e) (y) : sat e y ∈ Set.Icc 0 e⁻¹ := by
  unfold sat; /-> ⊢ y ^ 2 / (1 + e * y ^ 2) ∈ Set.Icc 0 e⁻¹ -/ exact ⟨pos, by field_simp; /-> ⊢ y ^ 2 * e ≤ 1 + y ^ 2 * e -/ linarith⟩
lemma sat_pg {e} (he : 0 < e) : PG fun y => sat e y :=
  .mono (fun y => (abs_of_nonneg (sat_mem he y).1).trans_le (sat_mem he y).2) (.div fp fp fun _ => pos) fp

lemma heat_sat {e t σ C H : ℝ} (he : 0 < e) (het : e ≤ 4 * t) (hσ : σ ^ 2 ≤ 48) (hC : |C| + 144 ≤ H) (hH : 3400 ≤ H)
    (ht : t * H ≤ 1e-5) (x) : sat (16 * t) (x ^ 2 - 3 * C) + 6 * σ ^ 2 * (2 * C + σ ^ 2) - 4e4 * t * H ^ 4 ≤
      ∫ w, sat e ((x + σ * w) ^ 2 - 3 * (C + σ ^ 2)) ∂G1 := by
  have t0 : 0 < t := lin
  have := sat_pg he
  --> this : PG fun y => sat e y
  obtain ⟨c1, c2⟩ := abs_le.1 (le_sub_iff_add_le.2 hC)
  --> c1 : -(H - 144) ≤ C;  c2 : C ≤ H - 144
  set y := x ^ 2 - 3 * C with hy
  --> ⊢ sat (16 * t) y + 6 * σ ^ 2 * (2 * C + σ ^ 2) - 4e4 * t * H ^ 4 ≤ …
  set β := 6 * σ ^ 2 * (2 * C + σ ^ 2) with hβ
  --> ⊢ sat (16 * t) y + β - 4e4 * t * H ^ 4 ≤ ∫ (w : ℝ), sat e ((x + σ * w) ^ 2 - 3 * (C + σ ^ 2)) ∂G1
  let z (w) := (x + σ * w) ^ 2 - 3 * (C + σ ^ 2)
  have h1 : ∫ w, z w ^ 2 ∂G1 = y ^ 2 + β := by
    have := heat_H4 σ C x
    --> this : heat σ (H4 (C + σ ^ 2)) x = H4 C x
    simp only [heat, show ∀ c x, H4 c x = (x ^ 2 - 3 * c) ^ 2 - 6 * c ^ 2 by intros; rw [H4]; ring] at this
    --> this : ∫ (w : ℝ), ((x + σ * w) ^ 2 - 3 * (C + σ ^ 2)) ^ 2 - 6 * (C + σ ^ 2) ^ 2 ∂G1 = (x ^ 2 - 3 * C) ^ 2 - 6 * C ^ 2
    int_lin at this; /-> this : ∫ (x_1 : ℝ), ((x + σ * x_1) ^ 2 - 3 * (C + σ ^ 2)) ^ 2 ∂G1 - 6 * (C + σ ^ 2) ^ 2 = (x ^ 2 - 3 * C) ^ 2 - 6 * C ^ 2 -/ linarith
  have h2 (w) : z w ^ 4 ≤ 2 * y ^ 4 + 5e3 * (H ^ 4 + 1008 ^ 4 * w ^ 8) := by
    have : |z w| ≤ 1.05 * |y| + (H + 1008 * w ^ 2) := by
      rw [abs_le]; constructor <;> linarith [le_abs_self y, neg_abs_le y, sq_nonneg (x - 20 * σ * w),
        sq_nonneg (x + 20 * σ * w), sq_nonneg σ, sq_nonneg w, mul_le_mul_of_nonneg_right hσ (sq_nonneg w)]
    have k (a b : ℝ) : (1.05 * a + b) ^ 4 ≤ 2 * a ^ 4 + 625 * b ^ 4 := by
      linarith [sq_nonneg (a ^ 2 - 28 * b ^ 2), sq_nonneg (a ^ 2), sq_nonneg (b ^ 2), pow_le_pow_left₀ pos
        (show (1.05 * a + b) ^ 2 ≤ 1.2 * a ^ 2 + 13 * b ^ 2 by linarith [sq_nonneg (a - 11 * b), sq_nonneg a, sq_nonneg b]) 2]
    grw [← Even.pow_abs ⟨2, rfl⟩, this, k, add_pow_le pos pos, Even.pow_abs ⟨2, rfl⟩]; norm_num; /-> ⊢ 625 * (8 * (H ^ 4 + (1008 * w ^ 2) ^ 4)) ≤ 5000 * (H ^ 4 + 1032386052096 * w ^ 8) -/ linarith
  let l := (1 + 16 * t * y ^ 2)⁻¹
  refine le_trans ?_ (int_mono (f := fun w => (2 * l - l ^ 2) * z w ^ 2 -
    l ^ 2 * (4 * t) * (2 * y ^ 4 + 5e3 * (H ^ 4 + 1008 ^ 4 * w ^ 8))) fp fp fun w => ?_)
  --> ⊢ … ≤ ∫ (x : ℝ), (2 * l - l ^ 2) * z x ^ 2 - l ^ 2 * (4 * t) * (2 * y ^ 4 + 5e3 * (H ^ 4 + 1008 ^ 4 * x ^ 8)) ∂G1
  · int_lin
    --> ⊢ … ≤ (2 * l - l ^ 2) * ∫ (a : ℝ), z a ^ 2 ∂G1 - l ^ 2 * (4 * t) * (2 * y ^ 4 + 5e3 * (H ^ 4 + 1008 ^ 4 * ∫ (a : ℝ), a ^ 8 ∂G1))
    rw [h1, show ∫ w, w ^ 8 ∂G1 = 105 by norm_num [gauss_pow]]
    --> ⊢ … ≤ (2 * l - l ^ 2) * (y ^ 2 + β) - l ^ 2 * (4 * t) * (2 * y ^ 4 + 5e3 * (H ^ 4 + 1008 ^ 4 * 105))
    have : β * t ≤ 1 / 32 := by grw [hβ, show 2 * C + σ ^ 2 ≤ 2 * H from lin, hσ]; /-> ⊢ 6 * 48 * (2 * H) * t ≤ 1 / 32 -/ linarith
    grw [show 1008 ^ 4 * 105 ≤ H ^ 4 by grw [← hH]; /-> ⊢ 1008 ^ 4 * 105 ≤ 3400 ^ 4 -/ norm_num]
    --> ⊢ … ≤ (2 * l - l ^ 2) * (y ^ 2 + β) - l ^ 2 * (4 * t) * (2 * y ^ 4 + 5e3 * (H ^ 4 + H ^ 4))
    simp only [sat, l]; field_simp
    --> ⊢ (1 + y ^ 2 * 16 * t) * (y ^ 2 + (1 + y ^ 2 * 16 * t) * β - t * (1 + y ^ 2 * 16 * t) * 4e4 * H ^ 4) ≤ ((1 + y ^ 2 * 16 * t) * 2 - 1) * (y ^ 2 + β) - t * 4 * (y ^ 4 * 2 + H ^ 4 * 5e3 * (1 + 1))
    linarith [mul_le_mul_of_nonneg_left this (pos : 0 ≤ t * y ^ 4), (pos : 0 ≤ t ^ 2 * H ^ 4 * y ^ 2 * (1 + 8 * t * y ^ 2))]
  --> w : ℝ
  --> ⊢ (2 * l - l ^ 2) * z w ^ 2 - l ^ 2 * (4 * t) * (2 * y ^ 4 + 5e3 * (H ^ 4 + 1008 ^ 4 * w ^ 8)) ≤ …
  · grw [← h2, ← het]
    --> ⊢ (2 * l - l ^ 2) * z w ^ 2 - l ^ 2 * e * z w ^ 4 ≤ sat e ((x + σ * w) ^ 2 - 3 * (C + σ ^ 2))
    change _ ≤ z w ^ 2 / (1 + e * z w ^ 2)
    --> ⊢ (2 * l - l ^ 2) * z w ^ 2 - l ^ 2 * e * z w ^ 4 ≤ z w ^ 2 / (1 + e * z w ^ 2)
    rw [le_div_iff₀ pos]; generalize z w = z; /-> h1 : ∫ (w : ℝ), z✝ w ^ 2 ∂G1 = y ^ 2 + β;  h2 : ∀ (w : ℝ), z✝ w ^ 4 ≤ 2 * y ^ 4 + 5e3 * (H ^ 4 + 1008 ^ 4 * w ^ 8);  z : ℝ  ⊢ ((2 * l - l ^ 2) * z ^ 2 - l ^ 2 * e * z ^ 4) * (1 + e * z ^ 2) ≤ z ^ 2 -/ linarith only [sq_nonneg (z * (1 - l * (1 + e * z ^ 2)))]

def Uuv (t C H x : ℝ) : ℝ := 9 / 20 * (sat (2 * t) (x ^ 2 - 3 * C) - 6 * C ^ 2 - 1e4 * t * H ^ 4)

variable {ι κ : Type} [Fintype ι] [Fintype κ] [Nonempty κ]

variable (ι κ) in structure Fld where
  u : ι → κ → ℝ
  C : κ → ℝ
  α : ℝ
  hα : 0 < α
  hC : ∀ k, 0 ≤ C k
  orth : ∀ v : ι → ℝ, ∑ k, (∑ p, v p * u p k) ^ 2 = ∑ p, v p ^ 2
  diag : ∀ (f : ℝ → ℝ) p, ∑ k, u p k ^ 2 * f (C k) = (∑ k, f (C k)) / Fintype.card κ

lemma field_split (u : ι → κ → ℝ) {s r : κ → ℝ} (hs : ∀ k, 0 ≤ s k) (hr : ∀ k, 0 ≤ r k) {f : (ι → ℝ) → ℝ} {B}
    (hf : Continuous f) (h : ∀ y, |f y| ≤ B) : ∫ x, f (fun p => ∑ k, u p k * (√(s k + r k) * x k)) ∂GM κ =
      ∫ x, ∫ y, f (fun p => ∑ k, u p k * (√(s k) * x k) + ∑ k, u p k * √(r k) * y k) ∂GM κ ∂GM κ := by
  simp only [← sum_add_distrib, mul_assoc, ← mul_add]
  --> ⊢ … = ∫ (x : κ → ℝ), ∫ (y : κ → ℝ), f fun p => ∑ x_1, u p x_1 * (√(s x_1) * x x_1 + √(r x_1) * y x_1) ∂GM κ ∂GM κ
  exact gauss_add_pi (f := fun x => f fun p => ∑ k, u p k * x k) (by simp [add_nonneg, *]) fp fun _ => h _

namespace Fld
variable (F : Fld ι κ) {b t t' C c s B δ H : ℝ} {U V f : ℝ → ℝ}

def D (t : ℝ) : ℝ := (∑ k, max (F.C k - t / F.α) 0) / Fintype.card κ
def nu (t : ℝ) : ℝ := (∑ k, if t < F.α * F.C k then 1 else 0) / (F.α * Fintype.card κ)
def Inv (b t C : ℝ) (U : ℝ → ℝ) : Prop := ∃ s : κ → ℝ, (∀ k, max (F.C k - t / F.α) 0 ≤ s k) ∧
  (∀ p, ∑ k, F.u p k ^ 2 * s k = C) ∧ ∀ V : ℝ → ℝ, (∀ x, U x ≤ V x) → Φ F.u s (F.α * V ·) ≤ exp (Fintype.card ι * (F.α * b))

lemma D_le (h : t ≤ t') : F.D t - F.D t' ≤ (t' - t) * F.nu t := by
  have := F.hα
  --> this : 0 < F.α
  rw [D, D, nu, ← sub_div, ← div_div, ← mul_div_assoc, ← sum_sub_distrib, sum_div _ _ F.α, mul_sum]
  --> ⊢ (∑ x, (max (F.C x - t / F.α) 0 - max (F.C x - t' / F.α) 0)) / ↑(Fintype.card κ) ≤ (∑ i, (t' - t) * ((if t < F.α * F.C i then 1 else 0) / F.α)) / ↑(Fintype.card κ)
  gcongr with k
  --> k : κ;  a✝ : k ∈ univ
  --> ⊢ max (F.C k - t / F.α) 0 - max (F.C k - t' / F.α) 0 ≤ (t' - t) * ((if t < F.α * F.C k then 1 else 0) / F.α)
  simp only [← div_lt_iff₀' this, ← mul_comm_div, sub_div]
  --> ⊢ max (F.C k - t / F.α) 0 - max (F.C k - t' / F.α) 0 ≤ (t' / F.α - t / F.α) * if t / F.α < F.C k then 1 else 0
  have : t / F.α ≤ t' / F.α := by gcongr
  split_ifs <;> grind

variable {F}
lemma Inv.mono (h : F.Inv b t C U) (k : ∀ x, U x ≤ V x) : F.Inv b t C V :=
  h.imp fun _ h => ⟨h.1, h.2.1, fun _ l => h.2.2 _ fun x => (k x).trans (l x)⟩

lemma Inv.start (h : ∀ k, F.α * F.C k ≤ t) (hU : -b ≤ U 0) : F.Inv b t 0 U :=
  ⟨0, by simpa [le_div_iff₀' F.hα], by simp, fun V k => by have := F.hα; simp [Φ]; grw [← k, ← hU]; /-> this : 0 < F.α  ⊢ -(↑(Fintype.card ι) * (F.α * -b)) ≤ ↑(Fintype.card ι) * (F.α * b) -/ simp⟩

lemma Inv.step (h : F.Inv b t' C fun x => -log (heat √c f x) / s) (hf : Btw2 B f) (hd : ContDiff ℝ 2 f) (hs : F.α ≤ s)
    (hc : 0 ≤ c) (ht : t' = t + s * c) (hD : F.D t - F.D t' ≤ c) : F.Inv b t (C + c) fun x => -log (f x) / s := by
  obtain ⟨v, h1, h2, h3⟩ := h
  --> v : κ → ℝ;  h1 : ∀ (k : κ), max (F.C k - t' / F.α) 0 ≤ v k
  --> h2 : ∀ (p : ι), ∑ k, F.u p k ^ 2 * v k = C
  --> h3 : ∀ (V : ℝ → ℝ), (∀ (x : ℝ), (fun x => -log (heat (√c) f x) / s) x ≤ V x) → (Φ F.u v fun x => F.α * V x) ≤ rexp (↑(Fintype.card ι) * (F.α * b))
  have a0 := F.hα; have s0 := a0.trans_le hs
  --> a0 : 0 < F.α;  s0 : 0 < s
  obtain ⟨p, q, hp, hq, e1, e2⟩ := Icc_subset_segment (y := s * c / F.α) ⟨hD, by grw [← hs]; field_simp; /-> ⊢ c ≤ c -/ rfl⟩
  --> p q : ℝ;  hp : 0 ≤ p;  hq : 0 ≤ q;  e1 : p + q = 1;  e2 : p • (F.D t - F.D t') + q • (s * c / F.α) = c
  let r (x) := p * (max (x - t / F.α) 0 - max (x - t' / F.α) 0) + q * (s * c / F.α)
  have hr (x) : 0 ≤ r x ∧ r x ≤ s * c / F.α ∧ max (x - t / F.α) 0 ≤ max (x - t' / F.α) 0 + r x := by
    have : 0 ≤ s * c / F.α := pos
    have ⟨_, _⟩ : max (x - t / F.α) 0 - max (x - t' / F.α) 0 ∈ Set.Icc 0 (s * c / F.α) := by rw [ht, add_div]; /-> ⊢ max (x - t / F.α) 0 - max (x - (t / F.α + s * c / F.α)) 0 ∈ Set.Icc 0 (s * c / F.α) -/ grind
    obtain rfl := eq_sub_of_add_eq e1
    --> hp : 0 ≤ 1 - q;  e1 : 1 - q + q = 1;  e2 : (1 - q) • (F.D t - F.D t') + q • (s * c / F.α) = c
    and_intros <;> simp only [r] <;> nlinarith
  have dr (y) : ∑ k, F.u y k ^ 2 * r (F.C k) = c := by
    rw [F.diag r]; refine .trans ?_ e2
    --> ⊢ (∑ k, r (F.C k)) / ↑(Fintype.card κ) = p • (F.D t - F.D t') + q • (s * c / F.α)
    simp [r, sum_add_distrib, ← mul_sum, D]; /-> ⊢ (p * (∑ x, max (F.C x - t / F.α) 0 - ∑ x, max (F.C x - t' / F.α) 0) + ↑(Fintype.card κ) * (q * (s * c / F.α))) / ↑(Fintype.card κ) = p * ((∑ x, max (F.C x - t / F.α) 0) / ↑(Fintype.card κ) - (∑ x, max (F.C x - t' / F.α) 0) / ↑(Fintype.card κ)) + q * (s * c / F.α) -/ field
  refine ⟨fun k => v k + r (F.C k), fun k => by grw [(hr _).2.2, h1], by simp [mul_add _ (v _), sum_add_distrib, h2, dr],
    fun V hV => le_trans ?_ (h3 _ fun _ => le_rfl)⟩
  --> V : ℝ → ℝ;  hV : ∀ (x : ℝ), (fun x => -log (f x) / s) x ≤ V x
  --> ⊢ (Φ F.u (fun k => v k + r (F.C k)) fun x => F.α * V x) ≤ Φ F.u v fun x => F.α * (-log (heat (√c) f x) / s)
  have e (f) (y : ι → ℝ) : exp (-∑ p, F.α * (-log (f (y p)) / s)) = pw (F.α / s) f y := by
    simp [pw, ← mul_sum, ← sum_div]; /-> ⊢ -(F.α * ((-∑ x, log (f (y x))) / s)) = F.α / s * ∑ x, log (f (y x)) -/ ring
  have p1 := hf.pw (F.α / s) ι; have p2 := (hf.heat √c).pw (F.α / s) ι
  --> p1 : PG fun y => pw (F.α / s) f y;  p2 : PG fun y => pw (F.α / s) (heat (√c) f) y
  calc _ ≤ ∫ x, pw (F.α / s) f (fun p => ∑ k, F.u p k * (√(v k + r (F.C k)) * x k)) ∂GM κ :=
        integral_mono_of_nonneg (.of_forall fun _ => exp_nonneg _) (int_bdd (Continuous.measurable fp) fun _ => hf.pw_le _)
          (.of_forall fun x => by simp only [← e]; /-> x : κ → ℝ  ⊢ rexp (-∑ x_1, F.α * V (∑ x_2, F.u x_1 x_2 * (√(v x_2 + r (F.C x_2)) * x x_2))) ≤ rexp (-∑ p, F.α * (-log (f (∑ k, F.u p k * (√(v k + r (F.C k)) * x k))) / s)) -/ gcongr 4 <;> exact hV _)
    _ ≤ _ := by
      simp only [Φ, e]
      --> ⊢ … ≤ ∫ (x : κ → ℝ), pw (F.α / s) (heat (√c) f) fun p => ∑ r, F.u p r * (√(v r) * x r) ∂GM κ
      rw [field_split _ (fun k => le_of_max_le_right (h1 k)) (fun _ => (hr _).1) p1.1 hf.pw_le]
      --> ⊢ ∫ (x : κ → ℝ), ∫ (y : κ → ℝ), pw (F.α / s) f fun p => ∑ k, F.u p k * (√(v k) * x k) + ∑ k, F.u p k * √(r (F.C k)) * y k ∂GM κ ∂GM κ ≤ …
      refine integral_mono_of_nonneg (.of_forall fun _ => integral_nonneg fun _ => exp_nonneg _)
        (int_bdd (Continuous.measurable fp) fun _ => (hf.heat _).pw_le _) (.of_forall fun x => holder pos ?_ (fun w => ?_) hf hd _)
      --> x : κ → ℝ  ⊢ ∀ (p : ι), ∑ k, (F.u p k * √(r (F.C k))) ^ 2 = √c ^ 2
      · simp [mul_pow, hr, dr, hc]
      --> x : κ → ℝ;  w : ι → ℝ
      --> ⊢ F.α / s * ∑ k, (∑ p, w p * (F.u p k * √(r (F.C k)))) ^ 2 ≤ √c ^ 2 * ∑ p, w p ^ 2
      simp only [← mul_assoc, ← sum_mul, mul_pow, sq_sqrt, hr, hc]
      --> ⊢ F.α / s * ∑ x, (∑ i, w i * F.u i x) ^ 2 * r (F.C x) ≤ c * ∑ p, w p ^ 2
      grw [(hr _).2.1, ← sum_mul, F.orth]; field_simp; /-> ⊢ (∑ x, w x ^ 2) * c ≤ (∑ x, w x ^ 2) * c -/ rfl

lemma Inv.octave (h : F.Inv b t' C (Uuv (8 * B) (C + δ) H)) (hs : F.α ≤ s) (hB : s ≤ 2 * B) (hc : 0 ≤ c) (hc' : c ≤ 48)
    (ht : t' = t + s * c) (hD : F.D t - F.D t' ≤ c) (hC : |C + δ| + 144 ≤ H) (hH : 3400 ≤ H) (h1 : B * H ≤ 1e-5) :
    F.Inv b t (C + c) (Uuv B (C + c + δ) (1.1 * H)) := by
  have s0 := F.hα.trans_le hs
  --> s0 : 0 < s
  have B0 : 0 < B := lin
  set e := 2 * B + 9 / 20 * s with he
  let g (y) := 1 - 9 / 20 * s * sat e y
  let K := exp (s * (2.7 * (C + δ + c) ^ 2 + 1e4 * B * H ^ 4))
  have g1 (y) : g y ≤ 1 := sub_le_self _ (by unfold sat; /-> y : ℝ  ⊢ 0 ≤ 9 / 20 * s * (y ^ 2 / (1 + e * y ^ 2)) -/ positivity)
  have g2 (y) : 2⁻¹ ≤ g y := by simp only [g]; grw [(sat_mem pos y).2, he]; field_simp; /-> ⊢ 2 * 20 * B + 9 * s ≤ 2 * (2 * 20 * B + 9 * s - 9 * s) -/ linarith
  have K1 : 1 ≤ K := one_le_exp pos
  have hf : Btw2 (K * 2) fun x => K * g (x ^ 2 - 3 * (C + δ + c)) :=
    ⟨lin, by have := @sat_pg e pos; fun_prop, fun x => by grw [← g2, ← K1]; simp, fun x => by grw [g1]; /-> x : ℝ  ⊢ K * 1 ≤ K * 2 -/ linarith⟩
  refine (Inv.step (h.mono fun x => ?_) hf (by unfold g sat; fun_prop (disch := intro; positivity)) hs hc ht hD).mono fun x => ?_
  --> x : ℝ  ⊢ Uuv (8 * B) (C + δ) H x ≤ -log (heat (√c) (fun x => K * g (x ^ 2 - 3 * (C + δ + c))) x) / s
  · have k := heat_sat (e := e) (σ := √c) pos lin (by simpa [hc]) hC hH h1 x
    --> k : sat (16 * B) (x ^ 2 - 3 * (C + δ)) + 6 * √c ^ 2 * (2 * (C + δ) + √c ^ 2) - 4e4 * B * H ^ 4 ≤ ∫ (w : ℝ), sat e ((x + √c * w) ^ 2 - 3 * (C + δ + √c ^ 2)) ∂G1
    have := @sat_pg e pos
    --> this : PG fun y => sat e y
    rw [sq_sqrt hc] at k
    --> k : sat (16 * B) (x ^ 2 - 3 * (C + δ)) + 6 * c * (2 * (C + δ) + c) - 4e4 * B * H ^ 4 ≤ ∫ (w : ℝ), sat e ((x + √c * w) ^ 2 - 3 * (C + δ + c)) ∂G1
    rw [le_div_iff₀ s0, le_neg, log_le_iff_le_exp ((hf.heat _).gt x)]
    --> ⊢ heat (√c) (fun x => K * g (x ^ 2 - 3 * (C + δ + c))) x ≤ rexp (-(Uuv (8 * B) (C + δ) H x * s))
    simp only [heat, g]; int_lin
    --> ⊢ K * (1 - 9 / 20 * s * ∫ (a : ℝ), sat e ((x + √c * a) ^ 2 - 3 * (C + δ + c)) ∂G1) ≤ …
    grw [← k, one_sub_le_exp_neg, ← exp_add, exp_le_exp, Uuv, show 2 * (8 * B) = 16 * B by ring]
    --> ⊢ s * (2.7 * (C + δ + c) ^ 2 + 1e4 * B * H ^ 4) + -(9 / 20 * s * (sat (16 * B) (x ^ 2 - 3 * (C + δ)) + 6 * c * (2 * (C + δ) + c) - 4e4 * B * H ^ 4)) ≤ -(9 / 20 * (sat (16 * B) (x ^ 2 - 3 * (C + δ)) - 6 * (C + δ) ^ 2 - 1e4 * (8 * B) * H ^ 4) * s)
    linarith [(pos : 0 ≤ s * B * H ^ 4)]
  --> x : ℝ  ⊢ -log (K * g (x ^ 2 - 3 * (C + δ + c))) / s ≤ Uuv B (C + c + δ) (1.1 * H) x
  · have : exp (-(9 / 20 * s * sat (2 * B) (x ^ 2 - 3 * (C + δ + c)))) ≤ g (x ^ 2 - 3 * (C + δ + c)) := by
      generalize x ^ 2 - _ = y
      --> y : ℝ  ⊢ rexp (-(9 / 20 * s * sat (2 * B) y)) ≤ g y
      simp only [g, sat, e]
      --> ⊢ rexp (-(9 / 20 * s * (y ^ 2 / (1 + 2 * B * y ^ 2)))) ≤ 1 - 9 / 20 * s * (y ^ 2 / (1 + (2 * B + 9 / 20 * s) * y ^ 2))
      grw [exp_neg, ← add_one_le_exp]; field_simp; /-> ⊢ 20 * (1 + y ^ 2 * 2 * B) * (20 + y ^ 2 * (20 * 2 * B + 9 * s)) ≤ (9 * s * y ^ 2 + 20 * (1 + y ^ 2 * 2 * B)) * (20 + y ^ 2 * (20 * 2 * B + 9 * s) - 9 * s * y ^ 2) -/ linarith
    grw [← this, ← exp_add, log_exp, div_le_iff₀ s0, Uuv, add_right_comm C c]
    --> ⊢ -(s * (2.7 * (C + δ + c) ^ 2 + 1e4 * B * H ^ 4) + -(9 / 20 * s * sat (2 * B) (x ^ 2 - 3 * (C + δ + c)))) ≤ 9 / 20 * (sat (2 * B) (x ^ 2 - 3 * (C + δ + c)) - 6 * (C + δ + c) ^ 2 - 1e4 * B * (1.1 * H) ^ 4) * s
    linarith [(pos : 0 ≤ s * B * H ^ 4)]

lemma Inv.uv (j : ℕ) (h : F.Inv b t C (Uuv t (C + δ) H)) (h0 : 6 * F.α ≤ t) (hj : t < 8 ^ j * F.α)
    (hν : ∀ t, 0 < t → t ≤ 1 → F.nu t ≤ 6 / t) (hC : |C + δ| + 144 ≤ H) (hH : 3400 ≤ H) (h1 : t * H ≤ 1e-5) :
    ∃ C, F.Inv b 0 C fun x => 9 / 20 * H4 (C + δ) x := by
  have a0 := F.hα
  --> a0 : 0 < F.α
  induction j generalizing t C H with
  --> hj : t < 8 ^ 0 * F.α
  | zero => linarith
  | succ j ih =>
    --> ih : ∀ {t C H : ℝ}, F.Inv b t C (Uuv t (C + δ) H) → 6 * F.α ≤ t → t < 8 ^ j * F.α → |C + δ| + 144 ≤ H → 3400 ≤ H → t * H ≤ 1e-5 → ∃ C, F.Inv b 0 C fun x => 9 / 20 * H4 (C + δ) x
    --> hj : t < 8 ^ (j + 1) * F.α
    obtain ⟨t, rfl⟩ : ∃ s, t = 8 * s := ⟨t / 8, by ring⟩
    have t0 : 0 < t := lin
    obtain k | k := le_total (6 * F.α) t
    --> k : 6 * F.α ≤ t
    · refine ih (h.octave (s := t / 6) (c := 42) lin lin lin lin lin ?_ hC hH lin) k (by rw [pow_succ] at hj; /-> hj : 8 * t < 8 ^ j * 8 * F.α  ⊢ t < 8 ^ j * F.α -/ linarith)
        (by grw [add_right_comm, abs_add_le]; norm_num; linarith) lin lin
      --> ⊢ F.D t - F.D (8 * t) ≤ 42
      grw [F.D_le lin, hν t t0 (by nlinarith)] <;> [field_simp; skip] <;> linarith
    --> k : t ≤ 6 * F.α
    refine ⟨_, (h.octave (c := 8 * t / F.α) le_rfl lin pos (by field_simp; linarith) (by simp [field]) ?_ hC hH lin).mono fun x => ?_⟩
    --> ⊢ F.D 0 - F.D (8 * t) ≤ 8 * t / F.α
    · grw [F.D_le lin, sub_zero, nu, sum_boole, card_le_univ]; field_simp; /-> ⊢ 1 ≤ 1 -/ rfl
    --> x : ℝ  ⊢ Uuv t (C + 8 * t / F.α + δ) (1.1 * H) x ≤ 9 / 20 * H4 (C + 8 * t / F.α + δ) x
    · grw [Uuv, sat, div_le_self pos (le_add_of_nonneg_right pos), sub_le_self (b := _ * _ ^ 4) _ pos, H4]; /-> ⊢ 9 / 20 * ((x ^ 2 - 3 * (C + 8 * t / F.α + δ)) ^ 2 - 6 * (C + 8 * t / F.α + δ) ^ 2) ≤ 9 / 20 * (x ^ 4 - 6 * (C + 8 * t / F.α + δ) * x ^ 2 + 3 * (C + 8 * t / F.α + δ) ^ 2) -/ linarith

lemma Inv.finish [Nonempty ι] (h : F.Inv b 0 C fun x => 9 / 20 * H4 (C + δ) x) :
    Φ F.u F.C (fun x => F.α * (9 / 20 * H4 ((∑ k, F.C k) / Fintype.card κ + δ) x)) ≤ exp (Fintype.card ι * (F.α * b)) := by
  obtain ⟨s, h1, h2, h3⟩ := h
  --> s : κ → ℝ;  h1 : ∀ (k : κ), max (F.C k - 0 / F.α) 0 ≤ s k;  h2 : ∀ (p : ι), ∑ k, F.u p k ^ 2 * s k = C
  --> h3 : ∀ (V : ℝ → ℝ), (∀ (x : ℝ), (fun x => 9 / 20 * H4 (C + δ) x) x ≤ V x) → (Φ F.u s fun x => F.α * V x) ≤ rexp (↑(Fintype.card ι) * (F.α * b))
  refine le_trans ?_ (h3 _ fun _ => le_rfl)
  --> ⊢ … ≤ Φ F.u s fun x => F.α * (9 / 20 * H4 (C + δ) x)
  obtain ⟨r, rfl⟩ : ∃ r : κ → ℝ, s = fun k => F.C k + r k := ⟨s - F.C, by simp⟩
  --> ⊢ … ≤ Φ F.u (fun k => F.C k + r k) …
  have r0 (k) : 0 ≤ r k := by simpa using le_of_max_le_left (h1 k)
  have a0 := F.hα; have d := F.diag fun x => x
  --> a0 : 0 < F.α;  d : ∀ (p : ι), ∑ k, F.u p k ^ 2 * F.C k = (∑ k, F.C k) / ↑(Fintype.card κ)
  generalize (∑ k, F.C k) / _ = c at *
  --> c : ℝ;  d : ∀ (p : ι), ∑ k, F.u p k ^ 2 * F.C k = c
  --> ⊢ (Φ F.u F.C fun x => F.α * (9 / 20 * H4 (c + δ) x)) ≤ …
  have e (p) : ∑ k, (F.u p k * √(r k)) ^ 2 = C - c := by simp [mul_pow, r0, ← h2 p, ← d p, mul_add, sum_add_distrib]
  have c0 : 0 ≤ C - c := e (Classical.arbitrary ι) ▸ pos
  have k (y : ι → ℝ) : |exp (-∑ p, F.α * (9 / 20 * H4 (C + δ) (y p)))| ≤ exp (-∑ p : ι, F.α * (9 / 20 * (-6 * (C + δ) ^ 2))) := by
    rw [abs_exp]; gcongr with p; rw [H4]; /-> p : ι;  a✝ : p ∈ univ  ⊢ -6 * (C + δ) ^ 2 ≤ y p ^ 4 - 6 * (C + δ) * y p ^ 2 + 3 * (C + δ) ^ 2 -/ linarith [sq_nonneg (y p ^ 2 - 3 * (C + δ))]
  have p4 : PG fun x => H4 (C + δ) x := by unfold H4; /-> ⊢ PG fun x => x ^ 4 - 6 * (C + δ) * x ^ 2 + 3 * (C + δ) ^ 2 -/ fun_prop
  simp only [Φ]
  --> ⊢ ∫ (x : κ → ℝ), rexp (-∑ x_1, F.α * (9 / 20 * H4 (c + δ) (∑ r, F.u x_1 r * (√(F.C r) * x r)))) ∂GM κ ≤ ∫ (x : κ → ℝ), rexp (-∑ x_1, F.α * (9 / 20 * H4 (C + δ) (∑ x_2, F.u x_1 x_2 * (√(F.C x_2 + r x_2) * x x_2)))) ∂GM κ
  rw [field_split _ F.hC r0 fp k]
  --> ⊢ … ≤ ∫ (x : κ → ℝ), ∫ (y : κ → ℝ), rexp (-∑ p, F.α * (9 / 20 * H4 (C + δ) ((fun p => ∑ k, F.u p k * (√(F.C k) * x k) + ∑ k, F.u p k * √(r k) * y k) p))) ∂GM κ ∂GM κ
  refine integral_mono_of_nonneg (.of_forall fun _ => exp_nonneg _) (int_bdd (Continuous.measurable
    (continuous_of_dominated (fun _ => Continuous.aestronglyMeasurable fp) (fun _ => .of_forall fun _ => k _) (integrable_const _) (.of_forall fp)))
    fun _ => int_abs_le (fun _ => k _) fp) (.of_forall fun x => ?_)
  --> x : κ → ℝ  ⊢ (fun x => …) x ≤ (fun x => …) x
  have J {f : (κ → ℝ) → ℝ} (hf : PG f) {B} (h : ∀ x, |exp (f x)| ≤ B) :=
    convexOn_exp.map_integral_le (μ := GM κ) fp isClosed_univ (by simp) hf.int (int_bdd (Continuous.measurable fp) h)
  --> J : ∀ {f : (κ → ℝ) → ℝ}, PG f → ∀ {B : ℝ}, (∀ (x : κ → ℝ), |rexp (f x)| ≤ B) → rexp (∫ (x : κ → ℝ), f x ∂GM κ) ≤ ∫ (x : κ → ℝ), rexp (f x) ∂GM κ
  refine le_trans (le_of_eq ?_) (J fp fun _ => k _)
  --> ⊢ … = rexp (∫ (x_1 : κ → ℝ), -∑ p, F.α * (9 / 20 * H4 (C + δ) ((fun p => ∑ k, F.u p k * (√(F.C k) * x k) + ∑ k, F.u p k * √(r k) * x_1 k) p)) ∂GM κ)
  int_lin
  --> ⊢ … = rexp (-∑ x_1, F.α * (9 / 20 * ∫ (a : κ → ℝ), H4 (C + δ) (∑ k, F.u x_1 k * (√(F.C k) * x k) + ∑ k, F.u x_1 k * √(r k) * a k) ∂GM κ))
  simp only [heat_dot ((e _).trans (sq_sqrt c0).symm) p4.1, ← heat_H4 √(C - c) (c + δ), sq_sqrt c0,
    show c + δ + (C - c) = C + δ by ring]

end Fld
end Phi
end
end

section -- F.Lpa

/-! A lower bound for the Hamiltonian with a weakened kinetic term. -/
set_option maxHeartbeats 400000
set_option autoImplicit false
noncomputable section
namespace Phi
open Finset MeasureTheory Real Filter Topology

def cz (K : ℕ) (a : ℕ → ℝ) (x : ℝ) : ℝ := ∑ k ∈ range K, a k * cos (k * x)
def marg (K G : ℕ) (a : ℕ → ℝ) : ℝ := (∑ k ∈ range K, |a k| * k ^ 2) * ((π / G) ^ 2 / 8)

lemma cz_le (K a x) : |cz K a x| ≤ ∑ k ∈ range K, |a k| :=
  abs_sum_le' fun k _ => by grw [abs_mul, abs_cos_le_one, mul_one]

lemma heat_cz (K a) (s w σ x : ℝ) : heat σ (fun x => 1 - s * cz K a (w * x)) x =
    1 - s * cz K (fun k => a k * exp (-(σ ^ 2 * (k * w) ^ 2 / 2))) (w * x) := by
  simp only [heat, cz]; int_lin; congr 2; under k
  --> k : ℕ;  x✝ : k ∈ range K
  --> ⊢ a k * ∫ (a : ℝ), cos (↑k * (w * (x + σ * a))) ∂G1 = … * cos (↑k * (w * x))
  have := congr(RCLike.re $(gauss_cexp one_pos ((k * w * σ : ℝ) * .I) ((k * (w * x) : ℝ) * .I)
    (f := fun y => (k * (w * (x + σ * y)) : ℝ) * .I) fun _ => by push_cast; ring))
  --> this : RCLike.re (∫ (w_1 : ℝ), Complex.exp (↑(↑k * (w * (x + σ * w_1))) * Complex.I) ∂G1) = RCLike.re (Complex.exp (↑(↑k * (w * x)) * Complex.I + (↑(↑k * w * σ) * Complex.I) ^ 2 / (2 * ↑1)) / ↑√1)
  rw [← integral_re (.of_bound fp 1 (.of_forall fun _ => (Complex.norm_exp_ofReal_mul_I _).le))] at this
  --> this : ∫ (x_1 : ℝ), RCLike.re (Complex.exp (↑(↑k * (w * (x + σ * x_1))) * Complex.I)) ∂G1 = …
  simp [Complex.exp_re, sq] at this
  --> this : ∫ (x_1 : ℝ), cos (↑k * (w * (x + σ * x_1))) ∂G1 = rexp (-(↑k * w * σ * (↑k * w * σ)) / 2) * cos (↑k * (w * x))
  rw [this]; /-> ⊢ a k * (rexp (-(↑k * w * σ * (↑k * w * σ)) / 2) * cos (↑k * (w * x))) = … -/ ring_nf

lemma cz_grid (x : ℝ) {G : ℕ} (hG : 0 < G) : ∃ i < G, ∃ p q y : ℝ, 0 ≤ p ∧ 0 ≤ q ∧ p + q = 1 ∧
    p * (π * i / G) + q * (π * (i + 1 : ℕ) / G) = y ∧ y ≤ π ∧ (|x| ≤ π → y = |x|) ∧
    ∀ K a, |cz K a x - (p * cz K a (π * i / G) + q * cz K a (π * (i + 1 : ℕ) / G))| ≤ marg K G a := by
  have ex (y : ℝ) (h : 0 ≤ y) (j : ℕ) (hj : 1 ≤ j) (k : y ≤ π * j / G) : ∃ i < j, y ∈ Set.Icc (π * i / G) (π * (i + 1 : ℕ) / G) := by
    induction j, hj using Nat.le_induction with
    --> k : y ≤ π * ↑1 / ↑G  ⊢ ∃ i < 1, y ∈ Set.Icc (π * ↑i / ↑G) (π * ↑(i + 1) / ↑G)
    | base => exact ⟨0, pos, by simpa, k⟩
    --> ih : y ≤ π * ↑j / ↑G → ∃ i < j, y ∈ Set.Icc (π * ↑i / ↑G) (π * ↑(i + 1) / ↑G)
    --> k : y ≤ π * ↑(j + 1) / ↑G  ⊢ ∃ i < j + 1, y ∈ Set.Icc (π * ↑i / ↑G) (π * ↑(i + 1) / ↑G)
    | succ j _ ih => exact (le_total y _).elim (fun h => (ih h).imp fun _ h => ⟨by omega, h.2⟩) fun h => ⟨j, by omega, h, k⟩
  obtain ⟨i, hi, h⟩ := ex _ (arccos_nonneg (cos x)) G hG (by simp [hG.ne', arccos_le_pi])
  --> i : ℕ;  hi : i < G;  h : arccos (cos x) ∈ Set.Icc (π * ↑i / ↑G) (π * ↑(i + 1) / ↑G)
  obtain ⟨p, q, hp, hq, h1, h2⟩ := Icc_subset_segment h
  --> p q : ℝ;  hp : 0 ≤ p;  hq : 0 ≤ q;  h1 : p + q = 1
  --> h2 : p • (π * ↑i / ↑G) + q • (π * ↑(i + 1) / ↑G) = arccos (cos x)
  refine ⟨i, hi, p, q, _, hp, hq, h1, h2, arccos_le_pi _, fun h => by rw [← cos_abs, arccos_cos pos h], fun K a => ?_⟩
  --> K : ℕ;  a : ℕ → ℝ
  simp only [cz, marg, mul_sum, sum_mul, ← sum_add_distrib, ← sum_sub_distrib]
  --> ⊢ |∑ x_1 ∈ range K, (a x_1 * cos (↑x_1 * x) - (p * (a x_1 * cos (↑x_1 * (π * ↑i / ↑G))) + q * (a x_1 * cos (↑x_1 * (π * ↑(i + 1) / ↑G)))))| ≤ ∑ i ∈ range K, |a i| * ↑i ^ 2 * ((π / ↑G) ^ 2 / 8)
  refine abs_sum_le' fun k _ => ?_
  --> k : ℕ;  x✝ : k ∈ range K
  --> ⊢ |a k * cos (↑k * x) - (p * (a k * cos (↑k * (π * ↑i / ↑G))) + q * (a k * cos (↑k * (π * ↑(i + 1) / ↑G))))| ≤ |a k| * ↑k ^ 2 * ((π / ↑G) ^ 2 / 8)
  have cv (c : ℝ) : ConvexOn ℝ .univ fun x => |c| / 2 * x ^ 2 + c * cos x :=
    Monotone.convexOn_univ_of_deriv fp fun x y h => by
      --> h✝ : arccos (cos x✝¹) ∈ Set.Icc (π * ↑i / ↑G) (π * ↑(i + 1) / ↑G)
      --> h2 : p • (π * ↑i / ↑G) + q • (π * ↑(i + 1) / ↑G) = arccos (cos x✝¹);  c y : ℝ;  h : x ≤ y
      --> ⊢ deriv (fun x => |c| / 2 * x ^ 2 + c * cos x) x ≤ deriv (fun x => |c| / 2 * x ^ 2 + c * cos x) y
      have := le_of_abs_le (abs_mul_le' (le_refl |c|) (abs_sin_sub_sin_le y x))
      --> this : c * (sin y - sin x) ≤ |c| * |y - x|
      rw [abs_of_nonneg (sub_nonneg.2 h)] at this
      --> this : c * (sin y - sin x) ≤ |c| * (y - x)
      rw [deriv_fun_add fp fp, deriv_fun_add fp fp]; simp; /-> ⊢ |c| / 2 * (2 * x) + -(c * sin x) + c * sin y ≤ |c| / 2 * (2 * y) -/ linarith
  have e (c) := (cv c).2 (x := k * (π * i / G)) trivial (y := k * (π * (i + 1 : ℕ) / G)) trivial hp hq h1
  --> e : ∀ (c : ℝ), (fun x => |c| / 2 * x ^ 2 + c * cos x) (p • (↑k * (π * ↑i / ↑G)) + q • (↑k * (π * ↑(i + 1) / ↑G))) ≤ p • (fun x => |c| / 2 * x ^ 2 + c * cos x) (↑k * (π * ↑i / ↑G)) + q • (fun x => |c| / 2 * x ^ 2 + c * cos x) (↑k * (π * ↑(i + 1) / ↑G))
  have : cos (k * x) = cos (p * (k * (π * i / G)) + q * (k * (π * (i + 1 : ℕ) / G))) := by
    rw [mul_left_comm p, mul_left_comm q, ← mul_add, ← smul_eq_mul p, ← smul_eq_mul q, h2, ← Int.cast_natCast,
      ← Polynomial.Chebyshev.T_real_cos, ← Polynomial.Chebyshev.T_real_cos, cos_arccos (neg_one_le_cos x) (cos_le_one x)]
  have e1 := e (a k); have e2 := e (-a k)
  --> e1 : (fun x => |a k| / 2 * x ^ 2 + a k * cos x) (p • (↑k * (π * ↑i / ↑G)) + q • (↑k * (π * ↑(i + 1) / ↑G))) ≤ p • (fun x => |a k| / 2 * x ^ 2 + a k * cos x) (↑k * (π * ↑i / ↑G)) + q • (fun x => |a k| / 2 * x ^ 2 + a k * cos x) (↑k * (π * ↑(i + 1) / ↑G))
  --> e2 : (fun x => |(-a k)| / 2 * x ^ 2 + -a k * cos x) (p • (↑k * (π * ↑i / ↑G)) + q • (↑k * (π * ↑(i + 1) / ↑G))) ≤ p • (fun x => |(-a k)| / 2 * x ^ 2 + -a k * cos x) (↑k * (π * ↑i / ↑G)) + q • (fun x => |(-a k)| / 2 * x ^ 2 + -a k * cos x) (↑k * (π * ↑(i + 1) / ↑G))
  simp only [smul_eq_mul, ← this, abs_neg] at e1 e2
  --> e1 : |a k| / 2 * (p * (↑k * (π * ↑i / ↑G)) + q * (↑k * (π * ↑(i + 1) / ↑G))) ^ 2 + a k * cos (↑k * x) ≤ p * (|a k| / 2 * (↑k * (π * ↑i / ↑G)) ^ 2 + a k * cos (↑k * (π * ↑i / ↑G))) + q * (|a k| / 2 * (↑k * (π * ↑(i + 1) / ↑G)) ^ 2 + a k * cos (↑k * (π * ↑(i + 1) / ↑G)))
  --> e2 : |a k| / 2 * (p * (↑k * (π * ↑i / ↑G)) + q * (↑k * (π * ↑(i + 1) / ↑G))) ^ 2 + -a k * cos (↑k * x) ≤ p * (|a k| / 2 * (↑k * (π * ↑i / ↑G)) ^ 2 + -a k * cos (↑k * (π * ↑i / ↑G))) + q * (|a k| / 2 * (↑k * (π * ↑(i + 1) / ↑G)) ^ 2 + -a k * cos (↑k * (π * ↑(i + 1) / ↑G)))
  obtain rfl := eq_sub_of_add_eq h1
  --> hp : 0 ≤ 1 - q;  h1 : 1 - q + q = 1
  --> h2 : (1 - q) • (π * ↑i / ↑G) + q • (π * ↑(i + 1) / ↑G) = arccos (cos x)
  --> e : ∀ (c : ℝ), … ((1 - q) • (↑k * (π * ↑i / ↑G)) + q • (↑k * (π * ↑(i + 1) / ↑G))) ≤ (1 - q) • … + …
  --> this : cos (↑k * x) = cos ((1 - q) * (↑k * (π * ↑i / ↑G)) + q * (↑k * (π * ↑(i + 1) / ↑G)))
  --> e1 : |a k| / 2 * ((1 - q) * (↑k * (π * ↑i / ↑G)) + q * (↑k * (π * ↑(i + 1) / ↑G))) ^ 2 + a k * cos (↑k * x) ≤ (1 - q) * … + …
  --> e2 : |a k| / 2 * ((1 - q) * (↑k * (π * ↑i / ↑G)) + q * (↑k * (π * ↑(i + 1) / ↑G))) ^ 2 + -a k * cos (↑k * x) ≤ (1 - q) * … + …
  --> ⊢ |a k * cos (↑k * x) - ((1 - q) * (a k * cos (↑k * (π * ↑i / ↑G))) + …)| ≤ |a k| * ↑k ^ 2 * ((π / ↑G) ^ 2 / 8)
  push_cast at e1 e2 ⊢
  --> e1 : |a k| / 2 * ((1 - q) * (↑k * (π * ↑i / ↑G)) + q * (↑k * (π * (↑i + 1) / ↑G))) ^ 2 + a k * cos (↑k * x) ≤ … + q * (|a k| / 2 * (↑k * (π * (↑i + 1) / ↑G)) ^ 2 + a k * cos (↑k * (π * (↑i + 1) / ↑G)))
  --> e2 : |a k| / 2 * ((1 - q) * (↑k * (π * ↑i / ↑G)) + q * (↑k * (π * (↑i + 1) / ↑G))) ^ 2 + -a k * cos (↑k * x) ≤ … + q * (|a k| / 2 * (↑k * (π * (↑i + 1) / ↑G)) ^ 2 + -a k * cos (↑k * (π * (↑i + 1) / ↑G)))
  --> ⊢ |a k * cos (↑k * x) - (… + q * (a k * cos (↑k * (π * (↑i + 1) / ↑G))))| ≤ |a k| * ↑k ^ 2 * ((π / ↑G) ^ 2 / 8)
  have : 0 ≤ |a k| * (k * (π / G) * (1 - 2 * q)) ^ 2 := pos
  exact abs_le.2 ⟨by linear_combination e2 + this / 8, by linear_combination e1 + this / 8⟩

lemma cz_step {K G : ℕ} {a b : ℕ → ℝ} {s s' : ℝ} (hG : 0 < G) (hs : 0 < s) (hs' : s ≤ s')
    (h : ∀ i ≤ G, ∀ e ∈ [-marg K G a, marg K G a], 1e-9 ≤ 1 - s * (cz K a (π * i / G) + e) ∧
      exp (log (1 - s * (cz K a (π * i / G) + e)) * (s' / s)) ≤ 1 - s' * (cz K b (π * i / G) + e + marg K G (a - b))) (x) :
    1e-9 ≤ 1 - s * cz K a x ∧ (1 - s * cz K a x) ^ (s' / s) ≤ 1 - s' * cz K b x := by
  have cv := ((convexOn_rpow ((one_le_div hs).2 hs')).subset (Set.Ici_subset_Ici.2 (pos : (0 : ℝ) ≤ 1e-9)) (convex_Ici _)).convex_epigraph
  --> cv : Convex ℝ {p | p.1 ∈ Set.Ici 1e-9 ∧ p.1 ^ (s' / s) ≤ p.2}
  obtain ⟨i, hi, p, q, -, hp, hq, h1, -, -, -, h2⟩ := cz_grid x hG
  --> i : ℕ;  hi : i < G;  p q : ℝ;  hp : 0 ≤ p;  hq : 0 ≤ q;  h1 : p + q = 1
  --> h2 : ∀ (K : ℕ) (a : ℕ → ℝ), |cz K a x - (p * cz K a (π * ↑i / ↑G) + q * cz K a (π * ↑(i + 1) / ↑G))| ≤ marg K G a
  obtain ⟨u, v, hu, hv, h3, h4⟩ := Icc_subset_segment (abs_le.1 (h2 K a))
  --> u v : ℝ;  hu : 0 ≤ u;  hv : 0 ≤ v;  h3 : u + v = 1
  --> h4 : u • -marg K G a + v • marg K G a = cz K a x - (p * cz K a (π * ↑i / ↑G) + q * cz K a (π * ↑(i + 1) / ↑G))
  have k {x y : ℝ} (h : 1e-9 ≤ x ∧ exp (log x * (s' / s)) ≤ y) : (x, y) ∈ {p : ℝ × ℝ | p.1 ∈ Set.Ici 1e-9 ∧ p.1 ^ (s' / s) ≤ p.2} := by
    rwa [← rpow_def_of_pos lin] at h
  have l (i hi) := cv (k (h i hi _ (.head _))) (k (h i hi _ (.tail _ (.head _)))) hu hv h3
  --> l : ∀ i ≤ G, u • (1 - s * (cz K a (π * ↑i / ↑G) + -marg K G a), 1 - s' * (cz K b (π * ↑i / ↑G) + -marg K G a + marg K G (a - b))) + v • (1 - s * (cz K a (π * ↑i / ↑G) + marg K G a), 1 - s' * (cz K b (π * ↑i / ↑G) + marg K G a + marg K G (a - b))) ∈ {p | p.1 ∈ Set.Ici 1e-9 ∧ p.1 ^ (s' / s) ≤ p.2}
  obtain ⟨k1, k2⟩ := cv (l i hi.le) (l (i + 1) hi) hp hq h1
  have h5 := neg_le_of_abs_le (h2 K (a - b))
  --> h5 : -marg K G (a - b) ≤ cz K (a - b) x - (p * cz K (a - b) (π * ↑i / ↑G) + q * cz K (a - b) (π * ↑(i + 1) / ↑G))
  simp only [show ∀ x, cz K (a - b) x = cz K a x - cz K b x by simp [cz, sub_mul]] at h5
  --> h5 : -marg K G (a - b) ≤ cz K a x - cz K b x - (p * (cz K a (π * ↑i / ↑G) - cz K b (π * ↑i / ↑G)) + q * (cz K a (π * ↑(i + 1) / ↑G) - cz K b (π * ↑(i + 1) / ↑G)))
  obtain rfl := eq_sub_of_add_eq h1
  --> hp : 0 ≤ 1 - q;  h1 : 1 - q + q = 1
  --> h2 : ∀ (K : ℕ) (a : ℕ → ℝ), |cz K a x - ((1 - q) * cz K a (π * ↑i / ↑G) + q * cz K a (π * ↑(i + 1) / ↑G))| ≤ marg K G a
  --> h4 : u • -marg K G a + v • marg K G a = cz K a x - ((1 - q) * cz K a (π * ↑i / ↑G) + q * cz K a (π * ↑(i + 1) / ↑G))
  --> h5 : -marg K G (a - b) ≤ cz K a x - cz K b x - ((1 - q) * … + …)
  obtain rfl := eq_sub_of_add_eq h3
  --> hu : 0 ≤ 1 - v;  h3 : 1 - v + v = 1;  l : ∀ i ≤ G, (1 - v) • … + … ∈ …
  --> h4 : (1 - v) • -marg K G a + v • marg K G a = …
  dsimp at k1 k2 h4
  --> h4 : (1 - v) * -marg K G a + v * marg K G a = …
  --> k1 : (1 - q) * ((1 - v) * (1 - s * (cz K a (π * ↑i / ↑G) + -marg K G a)) + v * (1 - s * (cz K a (π * ↑i / ↑G) + marg K G a))) + q * ((1 - v) * (1 - s * (cz K a (π * ↑(i + 1) / ↑G) + -marg K G a)) + v * (1 - s * (cz K a (π * ↑(i + 1) / ↑G) + marg K G a))) ∈ Set.Ici 1e-9
  refine ⟨k1.out.trans (by linear_combination -s * h4), le_trans (le_of_eq ?_) (k2.trans ?_)⟩
  --> ⊢ (1 - s * cz K a x) ^ (s' / s) = ((1 - q) * ((1 - v) * (1 - s * (cz K a (π * ↑i / ↑G) + -marg K G a)) + v * (1 - s * (cz K a (π * ↑i / ↑G) + marg K G a))) + q * ((1 - v) * (1 - s * (cz K a (π * ↑(i + 1) / ↑G) + -marg K G a)) + v * (1 - s * (cz K a (π * ↑(i + 1) / ↑G) + marg K G a)))) ^ (s' / s)
  · congr 1; /-> ⊢ 1 - s * cz K a x = … + … -/ linear_combination s * h4
  --> ⊢ (1 - q) * ((1 - v) * (1 - s' * (cz K b (π * ↑i / ↑G) + -marg K G a + marg K G (a - b))) + v * (1 - s' * (cz K b (π * ↑i / ↑G) + marg K G a + marg K G (a - b)))) + q * ((1 - v) * (1 - s' * (cz K b (π * ↑(i + 1) / ↑G) + -marg K G a + marg K G (a - b))) + v * (1 - s' * (cz K b (π * ↑(i + 1) / ↑G) + marg K G a + marg K G (a - b)))) ≤ 1 - s' * cz K b x
  · have := hs.trans_le hs'; /-> this : 0 < s' -/ linear_combination s' * h5 - s' * h4

lemma cz_start {K G : ℕ} {a : ℕ → ℝ} {X C δ : ℝ} (hG : 0 < G) (hX : 0 < X) (hX' : X ≤ 100) (hC : 1 ≤ C)
    (hC' : 6 * C + 1 ≤ X ^ 2) (hδ : |δ| ≤ 1e-15)
    (h : ∀ i ≤ G, cz K a (π * i / G) + marg K G a + (X * (X / G)) ^ 2 + 2e-6 ≤ 9 / 20 * H4 C (X * i / G)) (x) :
    cz K a (π / X * x) + 1e-6 ≤ 9 / 20 * H4 (C + δ) x := by
  obtain ⟨i, hi, p, q, y, hp, hq, h1, h2, h3, h4, h5⟩ := cz_grid (π / X * x) hG
  --> i : ℕ;  hi : i < G;  p q y : ℝ;  hp : 0 ≤ p;  hq : 0 ≤ q;  h1 : p + q = 1
  --> h2 : p * (π * ↑i / ↑G) + q * (π * ↑(i + 1) / ↑G) = y;  h3 : y ≤ π
  --> h4 : |π / X * x| ≤ π → y = |π / X * x|
  --> h5 : ∀ (K : ℕ) (a : ℕ → ℝ), |cz K a (π / X * x) - (p * cz K a (π * ↑i / ↑G) + q * cz K a (π * ↑(i + 1) / ↑G))| ≤ marg K G a
  obtain ⟨z, hz⟩ : ∃ z, z = p * (X * i / G) + q * (X * (i + 1 : ℕ) / G) := ⟨_, rfl⟩
  have z0 : 0 ≤ z := hz ▸ pos
  obtain rfl : y = π / X * z := by rw [← h2, hz]; /-> ⊢ p * (π * ↑i / ↑G) + q * (π * ↑(i + 1) / ↑G) = π / X * (p * (X * ↑i / ↑G) + q * (X * ↑(i + 1) / ↑G)) -/ field
  rw [abs_mul, abs_of_pos (div_pos pi_pos hX)] at h4
  --> h4 : π / X * |x| ≤ π → π / X * z = π / X * |x|
  field_simp at h3 h4
  --> h3 : z ≤ X;  h4 : |x| ≤ X → z = |x|
  obtain ⟨d1, d2⟩ := abs_le.1 hδ
  --> d1 : -1e-15 ≤ δ;  d2 : δ ≤ 1e-15
  have z1 : z ^ 2 ≤ X ^ 2 := by gcongr
  have z2 : X ^ 2 ≤ 100 ^ 2 := by gcongr
  have k1 : H4 (C + δ) z ≤ H4 (C + δ) x := by
    obtain k | k := le_total |x| X
    --> k : |x| ≤ X
    · simp [h4 k, H4, Even.pow_abs (n := 4) ⟨2, rfl⟩]
    --> k : X ≤ |x|
    have : X ^ 2 ≤ x ^ 2 := by grw [k, sq_abs]
    unfold H4; /-> ⊢ z ^ 4 - 6 * (C + δ) * z ^ 2 + 3 * (C + δ) ^ 2 ≤ x ^ 4 - 6 * (C + δ) * x ^ 2 + 3 * (C + δ) ^ 2 -/ linarith [mul_nonneg (lin : 0 ≤ x ^ 2 - z ^ 2) (by linarith [sq_nonneg z] : 0 ≤ x ^ 2 + z ^ 2 - 6 * (C + δ))]
  have k2 : H4 C z ≤ H4 (C + δ) z + 1e-6 := by
    unfold H4; /-> ⊢ z ^ 4 - 6 * C * z ^ 2 + 3 * C ^ 2 ≤ z ^ 4 - 6 * (C + δ) * z ^ 2 + 3 * (C + δ) ^ 2 + 1e-6 -/ linarith [le_of_abs_le (abs_mul_le' hδ (abs_le.2 ⟨by linarith [sq_nonneg z], lin⟩ : |z ^ 2 - C| ≤ 1e4)), sq_nonneg δ]
  have k3 (j : ℕ) (hj : j ≤ G) : H4 C (X * j / G) ≤ H4 C z + (4 * z ^ 3 - 12 * C * z) * (X * j / G - z) + 6 * X ^ 2 * (X * j / G - z) ^ 2 := by
    have : X * j / G ≤ X := by grw [hj]; field_simp; rfl
    have : (X * j / G) ^ 2 + 2 * (X * j / G) * z + 3 * z ^ 2 ≤ 6 * X ^ 2 + 6 * C := by grw [this, h3]; /-> ⊢ X ^ 2 + 2 * X * X + 3 * X ^ 2 ≤ 6 * X ^ 2 + 6 * C -/ linarith
    unfold H4; /-> ⊢ (X * ↑j / ↑G) ^ 4 - 6 * C * (X * ↑j / ↑G) ^ 2 + 3 * C ^ 2 ≤ z ^ 4 - 6 * C * z ^ 2 + 3 * C ^ 2 + … + 6 * X ^ 2 * (X * ↑j / ↑G - z) ^ 2 -/ linear_combination (X * j / G - z) ^ 2 * this
  have a1 := h i hi.le; have a2 := h (i + 1) hi; have a3 := le_of_abs_le (h5 K a)
  --> a1 : cz K a (π * ↑i / ↑G) + marg K G a + (X * (X / ↑G)) ^ 2 + 2e-6 ≤ 9 / 20 * H4 C (X * ↑i / ↑G)
  --> a2 : cz K a (π * ↑(i + 1) / ↑G) + marg K G a + (X * (X / ↑G)) ^ 2 + 2e-6 ≤ 9 / 20 * H4 C (X * ↑(i + 1) / ↑G)
  --> a3 : cz K a (π / X * x) - (p * cz K a (π * ↑i / ↑G) + q * cz K a (π * ↑(i + 1) / ↑G)) ≤ marg K G a
  grw [k3 _ (by omega)] at a1 a2
  --> a1 : … ≤ 9 / 20 * (H4 C z + (4 * z ^ 3 - 12 * C * z) * (X * ↑i / ↑G - z) + 6 * X ^ 2 * (X * ↑i / ↑G - z) ^ 2)
  --> a2 : … ≤ 9 / 20 * (H4 C z + (4 * z ^ 3 - 12 * C * z) * (X * ↑(i + 1) / ↑G - z) + 6 * X ^ 2 * (X * ↑(i + 1) / ↑G - z) ^ 2)
  have : 0 ≤ (X * (X / G)) ^ 2 * (13 + 27 * (1 - 2 * q) ^ 2) := pos
  subst hz
  --> z0 : 0 ≤ p * (X * ↑i / ↑G) + q * (X * ↑(i + 1) / ↑G)
  --> h2 : p * (π * ↑i / ↑G) + q * (π * ↑(i + 1) / ↑G) = π / X * (p * (X * ↑i / ↑G) + q * (X * ↑(i + 1) / ↑G))
  --> h3 : p * (X * ↑i / ↑G) + q * (X * ↑(i + 1) / ↑G) ≤ X
  --> h4 : |x| ≤ X → p * (X * ↑i / ↑G) + q * (X * ↑(i + 1) / ↑G) = |x|
  --> z1 : (p * (X * ↑i / ↑G) + q * (X * ↑(i + 1) / ↑G)) ^ 2 ≤ X ^ 2
  --> k1 : H4 (C + δ) (p * (X * ↑i / ↑G) + q * (X * ↑(i + 1) / ↑G)) ≤ H4 (C + δ) x
  --> k2 : H4 C (p * (X * ↑i / ↑G) + q * (X * ↑(i + 1) / ↑G)) ≤ H4 (C + δ) (p * (X * ↑i / ↑G) + q * (X * ↑(i + 1) / ↑G)) + 1e-6
  --> k3 : ∀ j ≤ G, H4 C (X * ↑j / ↑G) ≤ H4 C (p * (X * ↑i / ↑G) + q * (X * ↑(i + 1) / ↑G)) + (4 * (p * (X * ↑i / ↑G) + q * (X * ↑(i + 1) / ↑G)) ^ 3 - 12 * C * (p * (X * ↑i / ↑G) + q * (X * ↑(i + 1) / ↑G))) * (X * ↑j / ↑G - (p * (X * ↑i / ↑G) + q * (X * ↑(i + 1) / ↑G))) + 6 * X ^ 2 * (X * ↑j / ↑G - (p * (X * ↑i / ↑G) + q * (X * ↑(i + 1) / ↑G))) ^ 2
  --> a1 : … ≤ 9 / 20 * (H4 C (p * (X * ↑i / ↑G) + q * (X * ↑(i + 1) / ↑G)) + (4 * (p * (X * ↑i / ↑G) + q * (X * ↑(i + 1) / ↑G)) ^ 3 - 12 * C * (p * (X * ↑i / ↑G) + q * (X * ↑(i + 1) / ↑G))) * (X * ↑i / ↑G - (p * (X * ↑i / ↑G) + q * (X * ↑(i + 1) / ↑G))) + 6 * X ^ 2 * (X * ↑i / ↑G - (p * (X * ↑i / ↑G) + q * (X * ↑(i + 1) / ↑G))) ^ 2)
  --> a2 : … ≤ 9 / 20 * (H4 C (p * (X * ↑i / ↑G) + q * (X * ↑(i + 1) / ↑G)) + (4 * (p * (X * ↑i / ↑G) + q * (X * ↑(i + 1) / ↑G)) ^ 3 - 12 * C * (p * (X * ↑i / ↑G) + q * (X * ↑(i + 1) / ↑G))) * (X * ↑(i + 1) / ↑G - (p * (X * ↑i / ↑G) + q * (X * ↑(i + 1) / ↑G))) + 6 * X ^ 2 * (X * ↑(i + 1) / ↑G - (p * (X * ↑i / ↑G) + q * (X * ↑(i + 1) / ↑G))) ^ 2)
  linear_combination (norm := skip) p * a1 + q * a2 + a3 + 9 / 20 * (k1 + k2) + this / 40
  rw [eq_sub_of_add_eq h1]; push_cast; ring_nf; /-> ⊢ -11 / 20000000 ≤ 0 -/ norm_num

def wj (l j : ℕ) : ℝ := √(1 + (2 * π * j / l) ^ 2)
def wl (l j : ℕ) : ℝ := max (wj l j / 1.00001) 1
def colB (l : ℕ) (v : ℝ → ℝ) (t : ℝ) (j : ℕ) : ℝ :=
  √(max (1.00001 * (1.00001 * (v (wj l j) / wl l j) / t - v (wl l j) ^ 2)) 0) / π
def nuB (l : ℕ) (v : ℝ → ℝ) (t : ℝ) (J : ℕ) : ℝ := (1e-9 * (1 + 2 * J) +
  if J < 30000 then colB l v t 0 + 2 * ∑ j ∈ range J, colB l v t (j + 1) else (60001 + 1.06 * J) * (√(1.001 / t) / π)) / l

/-- The numerical certificate. -/
structure LPA (l : ℕ) (v : ℝ → ℝ) (b : ℝ) where
  (J K : ℕ) (X : ℝ) (t s c : ℕ → ℝ) (G m R : ℕ → ℕ) (a a' : ℕ → ℕ → ℝ)
  hk : 128 ≤ l ∧ ∀ ⦃x y⦄, 1 ≤ x → x ≤ y → (x / 4 ≤ v x ∧ v x ≤ x) ∧ v x ≤ v y
  far : ∀ x ≥ wj l 30000, v x ≤ 0.28 * x
  hc : ∀ j, c j = (t j - t (j + 1)) / s j
  ha : ∀ j k, a' j k = a j k * exp (-(c j * (k * (π / X)) ^ 2 / 2))
  top : 1.00001 ≤ t 0 * v 1 ∧ log (1 - s 0 * cz K (a' 0) 0) ≤ s 0 * (b - 1e-9)
  count : ∀ j ≤ J, 0 < s j ∧ 0 < t (j + 1) ∧ t (j + 1) ≤ t j ∧ 0 < G j ∧ 0 < m j ∧
    1.001 ≤ t (j + 1) * v (wl l (R j)) * wl l (R j) ∧
    s j * ∑ i ∈ range (m j), nuB l v (t (j + 1) + i * ((t j - t (j + 1)) / m j)) (R j) ≤ m j
  step : ∀ j < J, s (j + 1) ≤ s j ∧ ∀ i ≤ G j, ∀ e ∈ [-marg K (G j) (a' (j + 1)), marg K (G j) (a' (j + 1))],
    1e-9 ≤ 1 - s (j + 1) * (cz K (a' (j + 1)) (π * i / G j) + e) ∧
    exp (log (1 - s (j + 1) * (cz K (a' (j + 1)) (π * i / G j) + e)) * (s j / s (j + 1))) ≤
      1 - s j * (cz K (a j) (π * i / G j) + e + marg K (G j) (a' (j + 1) - a j))
  last : 0 < X ∧ X ≤ 100 ∧ 1 ≤ ∑ j ∈ range (J + 1), c j ∧ 6 * ∑ j ∈ range (J + 1), c j + 1 ≤ X ^ 2 ∧
    t (J + 1) ≤ 1e-25 ∧ s J ≤ 1e-20 ∧ ∑ k ∈ range K, |a J k| ≤ 1e6
  start : ∀ i ≤ G J, cz K (a J) (π * i / G J) + marg K (G J) (a J) + (X * (X / G J)) ^ 2 + 2e-6 ≤
    9 / 20 * H4 (∑ j ∈ range (J + 1), c j) (X * i / G J)

namespace LPA
variable {l : ℕ} {v : ℝ → ℝ} {b : ℝ} (A : LPA l v b)

lemma flow {ι κ : Type} [Fintype ι] [Fintype κ] [Nonempty κ] {F : Fld ι κ} {δ : ℝ} (hδ : |δ| ≤ 1e-15)
    (h0 : ∀ k, F.α * F.C k ≤ A.t 0) (h : ∀ j ≤ A.J, F.α ≤ A.s j ∧ F.D (A.t (j + 1)) - F.D (A.t j) ≤ A.c j) :
    F.Inv (b - 1e-9) (A.t (A.J + 1)) (∑ j ∈ range (A.J + 1), A.c j) (Uuv (A.t (A.J + 1)) (∑ j ∈ range (A.J + 1), A.c j + δ) 3400) := by
  obtain ⟨l1, l2, l3, l4, l5, l6, l7⟩ := A.last
  --> l1 : 0 < A.X;  l2 : A.X ≤ 100;  l3 : 1 ≤ ∑ j ∈ range (A.J + 1), A.c j
  --> l4 : 6 * ∑ j ∈ range (A.J + 1), A.c j + 1 ≤ A.X ^ 2;  l5 : A.t (A.J + 1) ≤ 1e-25
  --> l6 : A.s A.J ≤ 1e-20;  l7 : ∑ k ∈ range A.K, |A.a A.J k| ≤ 1e6
  let f (j x) := 1 - A.s j * cz A.K (A.a j) (π / A.X * x)
  have st (j) (hj : j < A.J) := cz_step (A.count j hj.le).2.2.2.1 (A.count (j + 1) hj).1 (A.step j hj).1 (A.step j hj).2
  --> st : ∀ j < A.J, ∀ (x : ℝ), 1e-9 ≤ 1 - A.s (j + 1) * cz A.K (A.a' (j + 1)) x ∧ (1 - A.s (j + 1) * cz A.K (A.a' (j + 1)) x) ^ (A.s j / A.s (j + 1)) ≤ 1 - A.s j * cz A.K (A.a j) x
  obtain ⟨s0, t0, -⟩ := A.count _ le_rfl
  --> s0 : 0 < A.s A.J;  t0 : 0 < A.t (A.J + 1)
  have u1 (x) := (cz_le _ _ x).trans l7
  --> u1 : ∀ (x : ℝ), |cz A.K (A.a A.J) x| ≤ 1e6
  have u2 (x) := abs_mul_le' ((abs_of_pos s0).trans_le l6) (u1 x)
  --> u2 : ∀ (x : ℝ), |A.s A.J * cz A.K (A.a A.J) x| ≤ 1e-20 * 1e6
  have hB (j) (hj : j ≤ A.J) : ∃ B, Btw2 B (f j) := by
    obtain ⟨e, e0, e1⟩ : ∃ e > 0, ∀ x, e ≤ f j x := by
      obtain rfl | k := hj.eq_or_lt
      --> hj : A.J ≤ A.J  ⊢ ∃ e > 0, ∀ (x : ℝ), e ≤ f A.J x
      · exact ⟨0.5, pos, fun x => by simp only [f]; grw [le_of_abs_le (u2 _)]; /-> x : ℝ  ⊢ 0.5 ≤ 1 - 1e-20 * 1e6 -/ norm_num⟩
      --> k : j < A.J
      have := (A.count j hj).1; have := (A.count (j + 1) k).1
      --> this✝ : 0 < A.s j;  this : 0 < A.s (j + 1)
      exact ⟨1e-9 ^ (A.s j / A.s (j + 1)), pos, fun x => by grw [(st j k _).1, (st j k _).2]⟩
    obtain ⟨B, k1, k2, k3⟩ := ((eventually_ge_atTop 1).and ((eventually_ge_atTop e⁻¹).and (eventually_ge_atTop
      (|1| + |A.s j| * ∑ k ∈ range A.K, |A.a j k|)))).exists
    --> B : ℝ;  k1 : 1 ≤ B;  k2 : e⁻¹ ≤ B;  k3 : |1| + |A.s j| * ∑ k ∈ range A.K, |A.a j k| ≤ B
    exact ⟨B, k1, by unfold f cz; fun_prop, fun x => (inv_le_of_inv_le₀ e0 k2).trans (e1 x),
      fun x => (le_of_abs_le (abs_sub_le' le_rfl (abs_mul_le' le_rfl (cz_le ..)))).trans k3⟩
  have one (j) (hj : j ≤ A.J) {C} (k : F.Inv (b - 1e-9) (A.t j) C fun x => -log (1 - A.s j * cz A.K (A.a' j) (π / A.X * x)) / A.s j) :
      F.Inv (b - 1e-9) (A.t (j + 1)) (C + A.c j) fun x => -log (f j x) / A.s j := by
    obtain ⟨s0, -, t1, -⟩ := A.count j hj
    --> s0 : 0 < A.s j;  t1 : A.t (j + 1) ≤ A.t j
    have c0 : 0 ≤ A.c j := A.hc j ▸ div_nonneg lin s0.le
    refine .step ?_ (hB j hj).choose_spec (by unfold f cz; fun_prop) (h j hj).1 c0 (by rw [A.hc]; field) (h j hj).2
    --> ⊢ F.Inv (b - 1e-9) (A.t j) C fun x => -log (heat (√(A.c j)) (f j) x) / A.s j
    simpa only [f, heat_cz, sq_sqrt c0, ← A.ha]
  have all (j) (hj : j ≤ A.J) : F.Inv (b - 1e-9) (A.t (j + 1)) (∑ j ∈ range (j + 1), A.c j) fun x => -log (f j x) / A.s j := by
    induction j with (rw [sum_range_succ]; refine one _ hj ?_; have := (A.count _ hj).1)
    --> hj : 0 ≤ A.J;  this : 0 < A.s 0
    --> ⊢ F.Inv (b - 1e-9) (A.t 0) (∑ x ∈ range 0, A.c x) fun x => -log (1 - A.s 0 * cz A.K (A.a' 0) (π / A.X * x)) / A.s 0
    | zero => exact .start h0 (by grw [mul_zero, A.top.2]; field_simp; /-> ⊢ -(b - 1e-9) ≤ -(b - 1e-9) -/ rfl)
    | succ j ih =>
      --> ih : j ≤ A.J → F.Inv (b - 1e-9) (A.t (j + 1)) (∑ j ∈ range (j + 1), A.c j) fun x => -log (f j x) / A.s j
      --> hj : j + 1 ≤ A.J;  this : 0 < A.s (j + 1)
      --> ⊢ F.Inv (b - 1e-9) (A.t (j + 1)) (∑ x ∈ range (j + 1), A.c x) fun x => -log (1 - A.s (j + 1) * cz A.K (A.a' (j + 1)) (π / A.X * x)) / A.s (j + 1)
      refine (ih (by omega)).mono fun x => ?_
      --> x : ℝ
      --> ⊢ -log (f j x) / A.s j ≤ -log (1 - A.s (j + 1) * cz A.K (A.a' (j + 1)) (π / A.X * x)) / A.s (j + 1)
      obtain ⟨k1, k2⟩ := st j hj (π / A.X * x)
      --> k1 : 1e-9 ≤ 1 - A.s (j + 1) * cz A.K (A.a' (j + 1)) (π / A.X * x)
      --> k2 : (1 - A.s (j + 1) * cz A.K (A.a' (j + 1)) (π / A.X * x)) ^ (A.s j / A.s (j + 1)) ≤ 1 - A.s j * cz A.K (A.a j) (π / A.X * x)
      have k3 := (pos : (0 : ℝ) < 1e-9).trans_le k1; have := (A.count j (by omega)).1
      --> k3 : 0 < 1 - A.s (j + 1) * cz A.K (A.a' (j + 1)) (π / A.X * x);  this : 0 < A.s j
      simp only [f]; grw [← k2, log_rpow k3]; apply le_of_eq; /-> ⊢ -(A.s j / A.s (j + 1) * …) / A.s j = -log (1 - A.s (j + 1) * cz A.K (A.a' (j + 1)) (π / A.X * x)) / A.s (j + 1) -/ field
  refine (all _ le_rfl).mono fun x => ?_
  --> x : ℝ  ⊢ -log (f A.J x) / A.s A.J ≤ Uuv (A.t (A.J + 1)) (∑ j ∈ range (A.J + 1), A.c j + δ) 3400 x
  have k := cz_start (A.count _ le_rfl).2.2.2.1 l1 l2 l3 l4 hδ A.start x
  --> k : cz A.K (A.a A.J) (π / A.X * x) + 1e-6 ≤ 9 / 20 * H4 (∑ j ∈ range (A.J + 1), A.c j + δ) x
  specialize u1 (π / A.X * x); specialize u2 (π / A.X * x)
  --> u2 : |A.s A.J * cz A.K (A.a A.J) (π / A.X * x)| ≤ 1e-20 * 1e6
  --> u1 : |cz A.K (A.a A.J) (π / A.X * x)| ≤ 1e6
  simp only [f, Uuv, H4] at k ⊢
  --> k : … ≤ 9 / 20 * (x ^ 4 - 6 * (∑ j ∈ range (A.J + 1), A.c j + δ) * x ^ 2 + 3 * (∑ j ∈ range (A.J + 1), A.c j + δ) ^ 2)
  --> ⊢ -log (1 - A.s A.J * cz A.K (A.a A.J) (π / A.X * x)) / A.s A.J ≤ 9 / 20 * (sat (2 * A.t (A.J + 1)) (x ^ 2 - 3 * (∑ j ∈ range (A.J + 1), A.c j + δ)) - 6 * (∑ j ∈ range (A.J + 1), A.c j + δ) ^ 2 - 1e4 * A.t (A.J + 1) * 3400 ^ 4)
  generalize cz A.K _ (_ * x) = u at k u1 u2 ⊢
  --> u : ℝ;  k : u + 1e-6 ≤ …;  u1 : |u| ≤ 1e6;  u2 : |A.s A.J * u| ≤ 1e-20 * 1e6
  --> ⊢ -log (1 - A.s A.J * u) / A.s A.J ≤ …
  have hC : (∑ j ∈ range (A.J + 1), A.c j + δ) ^ 2 ≤ 2000 ^ 2 := by
    rw [abs_le] at hδ; /-> hδ : -1e-15 ≤ δ ∧ δ ≤ 1e-15 -/ gcongr <;> nlinarith only [hδ.1, hδ.2, l1, l2, l3, l4]
  generalize _ + δ = C at k hC ⊢
  --> C : ℝ;  k : u + 1e-6 ≤ 9 / 20 * (x ^ 4 - 6 * C * x ^ 2 + 3 * C ^ 2);  hC : C ^ 2 ≤ 2000 ^ 2
  --> ⊢ -log (1 - A.s A.J * u) / A.s A.J ≤ 9 / 20 * (sat (2 * A.t (A.J + 1)) (x ^ 2 - 3 * C) - 6 * C ^ 2 - 1e4 * A.t (A.J + 1) * 3400 ^ 4)
  have u3 := le_of_abs_le (abs_mul_le' u2 u1)
  --> u3 : A.s A.J * u * u ≤ 1e-20 * 1e6 * 1e6
  rw [abs_le] at u1 u2
  --> u1 : -1e6 ≤ u ∧ u ≤ 1e6;  u2 : -(1e-20 * 1e6) ≤ A.s A.J * u ∧ A.s A.J * u ≤ 1e-20 * 1e6
  have f0 : 0 < 1 - A.s A.J * u := lin
  have : -log (1 - A.s A.J * u) / A.s A.J ≤ u + 1e-7 := by
    grw [← one_sub_inv_le_log_of_pos f0]; field_simp; /-> ⊢ -(1 - A.s A.J * u - 1) ≤ A.s A.J * (1 - A.s A.J * u) * (u + 1e-7) -/ nlinarith only [u3, u2.2, s0]
  have : 20 / 9 * (u + 5e-7) + 6 * C ^ 2 ≤ sat (2 * A.t (A.J + 1)) (x ^ 2 - 3 * C) := by
    have : A.t (A.J + 1) * (20 / 9 * (u + 5e-7) + 6 * C ^ 2) ≤ 1e-16 := by grw [u1.2, hC, l5]; /-> ⊢ 1e-25 * (20 / 9 * (1e6 + 5e-7) + 6 * 2000 ^ 2) ≤ 1e-16 -/ norm_num
    rw [sat, le_div_iff₀ pos]
    --> ⊢ (20 / 9 * (u + 5e-7) + 6 * C ^ 2) * (1 + 2 * A.t (A.J + 1) * (x ^ 2 - 3 * C) ^ 2) ≤ (x ^ 2 - 3 * C) ^ 2
    linarith [mul_le_mul_of_nonneg_right this (sq_nonneg (x ^ 2 - 3 * C))]
  linarith

variable (L : Lat)
include A
lemma w_mem (k) : L.w k / 4 ≤ v (L.w k) ∧ v (L.w k) ≤ L.w k := (A.hk.2 (L.one_le_w k) le_rfl).1
lemma v_pos {x} (h : 1 ≤ x) : 0 < v x := lt_of_lt_of_le pos (A.hk.2 h le_rfl).1.1
lemma w_pos (k) : 0 < v (L.w k) := lt_of_lt_of_le pos (A.w_mem L k).1
lemma t_mem (k) : (1 + L.a * v (L.w k))⁻¹ ∈ Set.Ioo 0 1 := by
  have := A.w_pos L k; /-> this : 0 < v (L.w k) -/ exact ⟨pos, inv_lt_one_of_one_lt₀ (lt_add_of_pos_right _ pos)⟩

lemma spec_eq (k) (q : L.big.S) : spec (1 + L.a * v (L.w k))⁻¹ q = L.a * v (L.w k) *
    (2 + L.a * v (L.w k)) / ((L.a * v (L.w k)) ^ 2 + (1 + L.a * v (L.w k)) * lap q) := by
  have := A.w_pos L k; have := lap_nonneg q
  --> this✝ : 0 < v (L.w k);  this : 0 ≤ lap q
  generalize v (L.w k) = v at *
  --> A : LPA l v✝ b;  v : ℝ;  this : 0 < v
  --> ⊢ spec (1 + L.a * v)⁻¹ q = L.a * v * (2 + L.a * v) / ((L.a * v) ^ 2 + (1 + L.a * v) * lap q)
  rw [spec, div_eq_div_iff (ne_of_gt ?_) pos]; /-> ⊢ (1 - (1 + L.a * v)⁻¹ ^ 2) * … = L.a * v * (2 + L.a * v) * ((1 - (1 + L.a * v)⁻¹) ^ 2 + (1 + L.a * v)⁻¹ * lap q) -/ field
  --> ⊢ 0 < (1 - (1 + L.a * v)⁻¹) ^ 2 + (1 + L.a * v)⁻¹ * lap q
  field_simp; ring_nf; /-> ⊢ 0 < L.a * v * lap q + L.a ^ 2 * v ^ 2 + lap q -/ positivity

def fld : Fld (L.S × L.big.S) (L.S × L.big.S) where
  u := hart2
  C r := L.cv r.1 * spec (1 + L.a * v (L.w r.1))⁻¹ r.2
  α := L.a ^ 2
  hα := pos
  hC r := by have := A.w_pos L r.1; have := lap_nonneg r.2; rw [A.spec_eq]; /-> this✝ : 0 < v (L.w r.1);  this : 0 ≤ lap r.2  ⊢ 0 ≤ L.cv r.1 * (L.a * v (L.w r.1) * (2 + L.a * v (L.w r.1)) / ((L.a * v (L.w r.1)) ^ 2 + (1 + L.a * v (L.w r.1)) * lap r.2)) -/ positivity
  orth v := by
    --> ⊢ ∑ k, (∑ p, v p * hart2 p k) ^ 2 = ∑ p, v p ^ 2
    simp only [show ∀ p k, v p * hart2 p k = hart2 k p * v p by simp [hart2, hart_comm, mul_comm]]
    --> ⊢ ∑ x, (∑ x_1, hart2 x x_1 * v x_1) ^ 2 = ∑ p, v p ^ 2
    simp only [↓hart2_FT', Fintype.sum_prod_type, FT_sq]
    --> ⊢ ∑ x, ∑ k, FT (fun k_1 => v (k_1, k)) x ^ 2 = ∑ x, ∑ y, v (x, y) ^ 2
    rw [sum_comm, eq_comm, sum_comm]; simp [FT_sq]
  diag f p := by rw [hart2_diag (by simp [spec])]; /-> ⊢ (∑ r, f (L.cv r.1 * spec (1 + L.a * v (L.w r.1))⁻¹ r.2)) / (↑L.M * ↑L.big.M) = (∑ k, f (L.cv k.1 * spec (1 + L.a * v (L.w k.1))⁻¹ k.2)) / ↑(Fintype.card (L.S × L.big.S)) -/ simp

lemma mode {t : ℝ} (ht : 0 < t) {r} (h : t < (A.fld L).α * (A.fld L).C r) :
    t * L.w r.1 * (v (L.w r.1) ^ 2 + lap r.2 / L.a ^ 2) < v (L.w r.1) * (1 + L.a * L.w r.1) ∧
    t * L.w r.1 * v (L.w r.1) < 1 + L.a * L.w r.1 ∧ L.w r.1 ^ 2 ≤ 16 / t ∧ lap r.2 / L.a ^ 2 ≤ 4 / t := by
  simp only [fld, A.spec_eq, Lat.cv] at h
  --> h : t < L.a ^ 2 * ((2 * L.a * L.om r.1)⁻¹ * (L.a * v (L.w r.1) * (2 + L.a * v (L.w r.1)) / ((L.a * v (L.w r.1)) ^ 2 + (1 + L.a * v (L.w r.1)) * lap r.2)))
  have := A.w_pos L r.1; have l0 := lap_nonneg r.2
  --> this : 0 < v (L.w r.1);  l0 : 0 ≤ lap r.2
  obtain ⟨h1, h2⟩ := A.w_mem L r.1
  --> h1 : L.w r.1 / 4 ≤ v (L.w r.1);  h2 : v (L.w r.1) ≤ L.w r.1
  generalize v (L.w r.1) = v at *
  --> A : LPA l v✝ b;  v : ℝ
  --> h : t < L.a ^ 2 * ((2 * L.a * L.om r.1)⁻¹ * (L.a * v * (2 + L.a * v) / ((L.a * v) ^ 2 + (1 + L.a * v) * lap r.2)))
  --> this : 0 < v;  h1 : L.w r.1 / 4 ≤ v;  h2 : v ≤ L.w r.1
  --> ⊢ t * L.w r.1 * (v ^ 2 + lap r.2 / L.a ^ 2) < v * (1 + L.a * L.w r.1) ∧ t * L.w r.1 * v < 1 + L.a * L.w r.1 ∧ …
  grw [← L.w_le_om, show 2 + L.a * v ≤ 2 * (1 + L.a * L.w r.1) by grw [h2]; /-> ⊢ 2 + L.a * L.w r.1 ≤ 2 * (1 + L.a * L.w r.1) -/ linarith [(pos : 0 < L.a * L.w r.1)],
    ← le_add_of_nonneg_right (a := 1) (pos : 0 ≤ L.a * v)] at h
  --> h : t < L.a ^ 2 * ((2 * L.a * L.w r.1)⁻¹ * (L.a * v * (2 * (1 + L.a * L.w r.1)) / ((L.a * v) ^ 2 + 1 * lap r.2)))
  have k : t * L.w r.1 * (v ^ 2 + lap r.2 / L.a ^ 2) < v * (1 + L.a * L.w r.1) := by field_simp at h ⊢; /-> h : t * L.w r.1 * (L.a ^ 2 * v ^ 2 + lap r.2) < L.a ^ 2 * v * (1 + L.a * L.w r.1)  ⊢ t * L.w r.1 * (L.a ^ 2 * v ^ 2 + lap r.2) < L.a ^ 2 * v * (1 + L.a * L.w r.1) -/ linarith
  have k2 : t * L.w r.1 * v < 1 + L.a * L.w r.1 := by grw [← l0, zero_div] at k; /-> k : t * L.w r.1 * (v ^ 2 + 0) < v * (1 + L.a * L.w r.1) -/ nlinarith only [k, this]
  refine ⟨k, k2, ?_, ?_⟩
  --> ⊢ L.w r.1 ^ 2 ≤ 16 / t
  · grw [← h1, L.aw_le] at k2; field_simp; /-> k2 : t * L.w r.1 * (L.w r.1 / 4) < 1 + 3  ⊢ L.w r.1 ^ 2 * t ≤ 16 -/ linarith
  --> ⊢ lap r.2 / L.a ^ 2 ≤ 4 / t
  · grw [← sq_nonneg v, h2, L.aw_le] at k; field_simp at k ⊢; /-> k : t * (0 * L.a ^ 2 + lap r.2) < L.a ^ 2 * (1 + 3)  ⊢ t * lap r.2 ≤ L.a ^ 2 * 4 -/ linarith

lemma nu_le {t : ℝ} (J) {R : ℕ → ℝ} (hR : ∀ j, 0 ≤ R j)
    (h : ∀ r, t < (A.fld L).α * (A.fld L).C r → mag r.1 ≤ J ∧ 2 * L.a * mag r.2 ≤ R (mag r.1)) :
    (A.fld L).nu t ≤ (L.a * (1 + 2 * J) + (R 0 + 2 * ∑ j ∈ range J, R (j + 1))) / L.l := by
  let f (j) := if j ≤ J then 1 + R j / L.a else 0
  have k (k) : ∑ q, (if t < (A.fld L).α * (A.fld L).C (k, q) then 1 else 0) ≤ f (mag k) := by
    simp only [f]; split_ifs with hk
    --> hk : mag k ≤ J  ⊢ (∑ q, if t < (A.fld L).α * (A.fld L).C (k, q) then 1 else 0) ≤ 1 + R (mag k) / L.a
    · have := hR (mag k)
      --> this : 0 ≤ R (mag k)
      let K := ⌊R (mag k) / (2 * L.a)⌋₊
      refine le_trans ?_ ((sum_mag (M := L.big.M) (f := fun j => if j ≤ K then 1 else 0) (fun _ => pos) K (by simp)).trans ?_)
      --> ⊢ (∑ q, if t < (A.fld L).α * (A.fld L).C (k, q) then 1 else 0) ≤ ∑ k, if mag k ≤ K then 1 else 0
      · under q; split_ifs with h1 h2 <;> try simp
        --> q : L.big.S;  x✝ : q ∈ univ;  h1 : t < (A.fld L).α * (A.fld L).C (k, q);  h2 : ¬mag q ≤ K  ⊢ 1 ≤ 0
        exact absurd (Nat.le_floor ((le_div_iff₀' pos).2 (h _ h1).2)) h2
      --> ⊢ ((if 0 ≤ K then 1 else 0) + 2 * ∑ j ∈ range K, if j + 1 ≤ K then 1 else 0) ≤ 1 + R (mag k) / L.a
      · rw [sum_ite_of_true (by simp)]; simp [K]; grw [Nat.floor_le pos]; field_simp; /-> ⊢ R (mag k) ≤ R (mag k) -/ rfl
    --> hk : ¬mag k ≤ J  ⊢ (∑ q, if t < (A.fld L).α * (A.fld L).C (k, q) then 1 else 0) ≤ 0
    · exact sum_nonpos fun q _ => (if_neg fun k => hk (h _ k).1).le
  have := (A.fld L).hα; have := L.hl
  --> this✝ : 0 < (A.fld L).α;  this : 0 < L.l
  grw [Fld.nu, Fintype.sum_prod_type, k, sum_mag (f := f) (fun j => by have := hR j; positivity) J (by grind)]
  --> ⊢ (f 0 + 2 * ∑ j ∈ range J, f (j + 1)) / ((A.fld L).α * ↑(Fintype.card (L.S × L.big.S))) ≤ …
  simp only [f]
  --> ⊢ ((if 0 ≤ J then 1 + R 0 / L.a else 0) + 2 * ∑ x ∈ range J, if x + 1 ≤ J then 1 + R (x + 1) / L.a else 0) / … ≤ …
  rw [sum_ite_of_true (by simp)]
  --> ⊢ (… + 2 * ∑ x ∈ range J, (1 + R (x + 1) / L.a)) / … ≤ …
  simp [fld, L.n_eq, sum_add_distrib, ← sum_div]; apply le_of_eq; /-> ⊢ (1 + R 0 / L.a + 2 * (↑J + (∑ i ∈ range J, R (i + 1)) / L.a)) / (L.a ^ 2 * (↑L.l * L.a⁻¹ * (L.a⁻¹ * L.a⁻¹))) = (L.a * (1 + 2 * ↑J) + (R 0 + 2 * ∑ i ∈ range J, R (i + 1))) / ↑L.l -/ field

lemma nu_crude (t) (h0 : 0 < t) (h1 : t ≤ 1) : (A.fld L).nu t ≤ 6 / t := by
  obtain ⟨s, hs, rfl⟩ : ∃ s ≥ 1, t = (s ^ 2)⁻¹ := ⟨√t⁻¹, one_le_sqrt.2 ((one_le_inv₀ h0).2 h1), by simp [h0.le]⟩
  --> ⊢ (A.fld L).nu (s ^ 2)⁻¹ ≤ 6 / (s ^ 2)⁻¹
  have := L.one_le_l
  --> this : 1 ≤ ↑L.l
  refine (A.nu_le L ⌊L.l * s⌋₊ (R := fun _ => s) (fun _ => pos) fun r h => ?_).trans ?_
  --> r : L.S × L.big.S;  h : (s ^ 2)⁻¹ < (A.fld L).α * (A.fld L).C r
  --> ⊢ mag r.1 ≤ ⌊↑L.l * s⌋₊ ∧ 2 * L.a * ↑(mag r.2) ≤ s
  · obtain ⟨-, -, k1, k2⟩ := A.mode L h0 h
    --> k1 : L.w r.1 ^ 2 ≤ 16 / (s ^ 2)⁻¹;  k2 : lap r.2 / L.a ^ 2 ≤ 4 / (s ^ 2)⁻¹
    grw [L.w_sq, ← lap_ge, L.M_eq] at k1
    --> k1 : 1 + 16 * (↑(mag r.1) / (↑L.l / L.a)) ^ 2 / L.a ^ 2 ≤ 16 / (s ^ 2)⁻¹
    grw [← lap_ge] at k2
    --> k2 : 16 * (↑(mag r.2) / ↑L.big.M) ^ 2 / L.a ^ 2 ≤ 4 / (s ^ 2)⁻¹
    simp [L.n_eq] at k2
    --> k2 : 16 * (↑(mag r.2) / (L.a⁻¹ * L.a⁻¹)) ^ 2 / L.a ^ 2 ≤ 4 * s ^ 2
    field_simp at k1 k2
    --> k1 : ↑L.l ^ 2 + 16 * ↑(mag r.1) ^ 2 ≤ 16 * ↑L.l ^ 2 * s ^ 2
    --> k2 : 16 * L.a ^ 2 * ↑(mag r.2) ^ 2 ≤ s ^ 2 * 4
    exact ⟨Nat.le_floor (le_of_sq pos (by nlinarith only [k1])), le_of_sq pos lin⟩
  --> ⊢ (L.a * (1 + 2 * ↑⌊↑L.l * s⌋₊) + (s + 2 * ∑ j ∈ range ⌊↑L.l * s⌋₊, s)) / ↑L.l ≤ 6 / (s ^ 2)⁻¹
  · simp; grw [L.a_le, Nat.floor_le pos]; field_simp; /-> ⊢ (1 + 2 * ↑L.l * s) * (1 + s) ≤ ↑L.l * s ^ 2 * 6 -/ nlinarith [mul_le_mul_of_nonneg_right this (pos : 0 ≤ s)]

lemma mode_small {t : ℝ} (ht : 0 < t) : ∀ᶠ L in cont l, L.a ≤ 1e-9 ∧ ∀ r, t < (A.fld L).α * (A.fld L).C r →
    L.a * L.w r.1 ≤ 1e-6 ∧ lap r.2 ≤ 1e-6 := by
  filter_upwards [cont_lt l (f := fun a => a ^ 2 * (4 / t)) (b := 1e-13) fp (by norm_num),
    (cont_a l).eventually_le_const (pos : (0 : ℝ) < 1e-9)] with L k ha
  --> L : Lat;  k : L.a ^ 2 * (4 / t) < 1e-13;  ha : L.a ≤ 1e-9
  refine ⟨ha, fun r h => ?_⟩
  --> r : L.S × L.big.S;  h : t < (A.fld L).α * (A.fld L).C r
  obtain ⟨-, -, k1, k2⟩ := A.mode L ht h
  --> k1 : L.w r.1 ^ 2 ≤ 16 / t;  k2 : lap r.2 / L.a ^ 2 ≤ 4 / t
  rw [div_le_iff₀ pos] at k2
  --> k2 : lap r.2 ≤ 4 / t * L.a ^ 2
  exact ⟨le_of_sq pos (by grw [mul_pow, k1]; linear_combination 4 * k), lin⟩

lemma nu_sharp {t : ℝ} (ht : 0 < t) {J} (hJ : 1.001 ≤ t * v (wl l J) * wl l J) :
    ∀ᶠ L in cont l, (A.fld L).nu t ≤ nuB l v t J := by
  filter_upwards [A.mode_small ht, cont_l l] with L ⟨ha, hs⟩ hl
  --> L : Lat;  ha : L.a ≤ 1e-9
  --> hs : ∀ (r : L.S × L.big.S), t < (A.fld L).α * (A.fld L).C r → L.a * L.w r.1 ≤ 1e-6 ∧ lap r.2 ≤ 1e-6
  --> hl : L.l = l
  subst hl
  --> A : LPA L.l v b;  hJ : 1.001 ≤ t * v (wl L.l J) * wl L.l J  ⊢ (A.fld L).nu t ≤ nuB L.l v t J
  have hl := L.hl
  --> hl : 0 < L.l
  have w1 (j) : 1 ≤ wj L.l j := one_le_sqrt.2 (le_add_of_nonneg_right pos)
  have u1 (j) : 1 ≤ wl L.l j := le_max_right ..
  have lo (j) := A.v_pos (u1 j)
  --> lo : ∀ (j : ℕ), 0 < v (wl L.l j)
  have hi (j) : v (wj L.l j) / wl L.l j ≤ 1.00001 := by
    grw [div_le_iff₀ (one_pos.trans_le (u1 j)), (A.hk.2 (w1 j) le_rfl).1.2, wl, ← le_max_left]; apply le_of_eq; /-> ⊢ wj L.l j = 1.00001 * (wj L.l j / 1.00001) -/ field
  refine (A.nu_le L J (R := colB L.l v t) (fun _ => by unfold colB; positivity) fun r h => ?_).trans ?_
  --> r : L.S × L.big.S;  h : t < (A.fld L).α * (A.fld L).C r
  --> ⊢ mag r.1 ≤ J ∧ 2 * L.a * ↑(mag r.2) ≤ colB L.l v t (mag r.1)
  · obtain ⟨k, q⟩ := r
    --> k : L.S;  q : L.big.S;  h : t < (A.fld L).α * (A.fld L).C (k, q)
    --> ⊢ mag (k, q).1 ≤ J ∧ 2 * L.a * ↑(mag (k, q).2) ≤ colB L.l v t (mag (k, q).1)
    obtain ⟨s1, s2⟩ := hs _ h
    --> s1 : L.a * L.w (k, q).1 ≤ 1e-6;  s2 : lap (k, q).2 ≤ 1e-6
    have m := (A.mode L ht h).1
    --> m : t * L.w (k, q).1 * (v (L.w (k, q).1) ^ 2 + lap (k, q).2 / L.a ^ 2) < v (L.w (k, q).1) * (1 + L.a * L.w (k, q).1)
    dsimp only at *
    --> s1 : L.a * L.w k ≤ 1e-6;  s2 : lap q ≤ 1e-6
    --> m : t * L.w k * (v (L.w k) ^ 2 + lap q / L.a ^ 2) < v (L.w k) * (1 + L.a * L.w k)
    --> ⊢ mag k ≤ J ∧ 2 * L.a * ↑(mag q) ≤ colB L.l v t (mag k)
    have := lap_nonneg k; have := lap_nonneg q; have := A.w_pos L k
    --> this✝¹ : 0 ≤ lap k;  this✝ : 0 ≤ lap q;  this : 0 < v (L.w k)
    have s3 : lap k ≤ 1e-6 ^ 2 := by grw [← s1, L.aw_sq]; /-> ⊢ lap k ≤ L.a ^ 2 + lap k -/ simp [sq_nonneg]
    have e : wj L.l (mag k) ^ 2 = 1 + (2 * π * mag k / L.M) ^ 2 / L.a ^ 2 := by rw [wj, sq_sqrt pos, L.M_eq]; /-> ⊢ 1 + (2 * π * ↑(mag k) / ↑L.l) ^ 2 = 1 + (2 * π * ↑(mag k) / (↑L.l / L.a)) ^ 2 / L.a ^ 2 -/ field
    have w2 : L.w k ≤ wj L.l (mag k) := le_of_sq (sqrt_nonneg _) (by
      --> ⊢ L.w k ^ 2 ≤ wj L.l (mag k) ^ 2
      grw [e, L.w_sq, lap_mag, ← one_sub_sq_div_two_le_cos]; gcongr; /-> ⊢ 2 - 2 * (1 - (2 * π * ↑(mag k) / ↑L.M) ^ 2 / 2) ≤ (2 * π * ↑(mag k) / ↑L.M) ^ 2 -/ linarith)
    have w3 : wl L.l (mag k) ≤ L.w k := (max_le · (L.one_le_w k)) <| le_of_sq pos (by
      --> ⊢ (wj L.l (mag k) / 1.00001) ^ 2 ≤ L.w k ^ 2
      grw [div_pow, e, L.w_sq, lap_ge']; field_simp; /-> ⊢ L.a ^ 2 + lap k * (1 + lap k * 4) ≤ 1.00001 ^ 2 * (L.a ^ 2 + lap k) -/ nlinarith only [s3, lap_nonneg k, sq_nonneg L.a])
    have m2 : lap q / L.a ^ 2 ≤ 1.00001 * (v (wj L.l (mag k)) / wl L.l (mag k)) / t - v (wl L.l (mag k)) ^ 2 := by
      have := lo (mag k); have := u1 (mag k)
      --> this✝ : 0 < v (wl L.l (mag k));  this : 1 ≤ wl L.l (mag k)
      grw [s1] at m
      --> m : t * L.w k * (v (L.w k) ^ 2 + lap q / L.a ^ 2) < v (L.w k) * (1 + 1e-6)
      grw [(A.hk.2 this w3).2, ← (A.hk.2 (L.one_le_w k) w2).2, w3, le_sub_iff_add_le, le_div_iff₀ ht, ← mul_div_assoc, le_div_iff₀ pos]
      --> ⊢ (lap q / L.a ^ 2 + v (L.w k) ^ 2) * t * L.w k ≤ 1.00001 * v (L.w k)
      linarith
    constructor
    --> ⊢ mag k ≤ J
    · by_contra! c
      --> c : J < mag k  ⊢ False
      have := u1 J; have := A.w_pos L k
      --> this✝ : 1 ≤ wl L.l J
      have w4 : wl L.l J ≤ L.w k := le_trans (by unfold wl wj; gcongr) w3
      grw [(A.hk.2 (u1 J) w4).2, w4] at hJ
      --> hJ : 1.001 ≤ t * v (L.w k) * L.w k
      linarith [(A.mode L ht h).2.1]
    --> ⊢ 2 * L.a * ↑(mag q) ≤ colB L.l v t (mag k)
    · grw [colB, ← le_max_left, ← m2, le_div_iff₀ pos]
      --> ⊢ 2 * L.a * ↑(mag q) * π ≤ √(1.00001 * (lap q / L.a ^ 2))
      have : (2 * π * mag q / L.big.M) ^ 2 ≤ 1.00001 * lap q := by grw [lap_ge']; /-> ⊢ lap q + 4 * lap q ^ 2 ≤ 1.00001 * lap q -/ nlinarith only [s2, lap_nonneg q]
      grw [← mul_div_assoc, ← this]
      --> ⊢ 2 * L.a * ↑(mag q) * π ≤ √((2 * π * ↑(mag q) / ↑L.big.M) ^ 2 / L.a ^ 2)
      exact le_sqrt_of_sq_le (le_of_eq (by simp [L.n_eq]; /-> ⊢ (2 * L.a * ↑(mag q) * π) ^ 2 = (2 * π * ↑(mag q) / (L.a⁻¹ * L.a⁻¹)) ^ 2 / L.a ^ 2 -/ field))
  --> ⊢ (L.a * (1 + 2 * ↑J) + (colB L.l v t 0 + 2 * ∑ j ∈ range J, colB L.l v t (j + 1))) / ↑L.l ≤ nuB L.l v t J
  · unfold nuB; gcongr
    --> ⊢ colB L.l v t 0 + … ≤ if J < 30000 then colB L.l v t 0 + 2 * ∑ j ∈ range J, colB L.l v t (j + 1) else (60001 + 1.06 * ↑J) * (√(1.001 / t) / π)
    split_ifs with c
    --> c : J < 30000
    --> ⊢ colB L.l v t 0 + 2 * ∑ j ∈ range J, colB L.l v t (j + 1) ≤ colB L.l v t 0 + 2 * ∑ j ∈ range J, colB L.l v t (j + 1)
    · rfl
    --> c : ¬J < 30000
    --> ⊢ colB L.l v t 0 + 2 * ∑ j ∈ range J, colB L.l v t (j + 1) ≤ (60001 + 1.06 * ↑J) * (√(1.001 / t) / π)
    have k (j) : colB L.l v t j ≤ √(1.001 / t) / π := by
      unfold colB; gcongr; grw [hi, ← sq_nonneg]; /-> ⊢ max (1.00001 * (1.00001 * 1.00001 / t - 0)) 0 ≤ 1.001 / t -/ exact max_le (by field_simp; norm_num) pos
    have f (j) (h : 30000 ≤ j) : colB L.l v t j ≤ √(0.53 ^ 2 * (1.001 / t)) / π := by
      have := w1 j; have := u1 j
      --> this✝ : 1 ≤ wj L.l j;  this : 1 ≤ wl L.l j
      unfold colB; gcongr; refine max_le ?_ pos
      --> ⊢ 1.00001 * (1.00001 * (v (wj L.l j) / wl L.l j) / t - v (wl L.l j) ^ 2) ≤ 0.53 ^ 2 * (1.001 / t)
      grw [A.far (wj _ j) (by unfold wj; gcongr), ← sq_nonneg (v _), wl, ← le_max_left]; field_simp; /-> ⊢ 1.00001 * (1.00001 ^ 2 * 0.28 - t * 0) ≤ 0.53 ^ 2 * 1.001 -/ norm_num
    obtain ⟨n, rfl⟩ := Nat.exists_eq_add_of_le (not_lt.1 c)
    --> n : ℕ;  hJ : 1.001 ≤ t * v (wl L.l (30000 + n)) * wl L.l (30000 + n);  c : ¬30000 + n < 30000
    --> ⊢ colB L.l v t 0 + 2 * ∑ j ∈ range (30000 + n), colB L.l v t (j + 1) ≤ (60001 + 1.06 * ↑(30000 + n)) * (√(1.001 / t) / π)
    grw [k, sum_range_add, sum_le_card_nsmul _ _ _ fun j _ => k _, sum_le_card_nsmul _ _ _ fun j _ => f (30000 + j + 1) (by omega), sqrt_mul pos, sqrt_sq pos]
    --> ⊢ √(1.001 / t) / π + 2 * (#(range 30000) • (√(1.001 / t) / π) + #(range n) • (0.53 * √(1.001 / t) / π)) ≤ …
    simp only [card_range, nsmul_eq_mul]; push_cast; /-> ⊢ √(1.001 / t) / π + 2 * (30000 * (√(1.001 / t) / π) + ↑n * (0.53 * √(1.001 / t) / π)) ≤ (60001 + 1.06 * (30000 + ↑n)) * (√(1.001 / t) / π) -/ linear_combination 31800 * (pos : 0 ≤ √(1.001 / t) / π)

theorem ray : ∀ᶠ L in cont l, ∀ f, (L.tm _ (A.t_mem L)).Ray (exp (L.a * (l * b))) f := by
  have l0 := A.hk.1
  --> l0 : 128 ≤ l
  have al {s : ℝ} (hs : 0 < s) := cont_lt l (f := (· ^ 2)) (b := s) fp (by simpa)
  --> al : ∀ {s : ℝ}, 0 < s → ∀ᶠ (L : Lat) in cont l, L.a ^ 2 < s
  have h (j) (hj : j ≤ A.J) : ∀ᶠ L in cont l, (A.fld L).α ≤ A.s j ∧ (A.fld L).D (A.t (j + 1)) - (A.fld L).D (A.t j) ≤ A.c j := by
    obtain ⟨s0, t0, t1, -, m0, h1, h2⟩ := A.count j hj
    --> s0 : 0 < A.s j;  t0 : 0 < A.t (j + 1);  t1 : A.t (j + 1) ≤ A.t j;  m0 : 0 < A.m j
    --> h1 : 1.001 ≤ A.t (j + 1) * v (wl l (A.R j)) * wl l (A.R j)
    --> h2 : A.s j * ∑ i ∈ range (A.m j), nuB l v (A.t (j + 1) + ↑i * ((A.t j - A.t (j + 1)) / ↑(A.m j))) (A.R j) ≤ ↑(A.m j)
    rw [← sub_nonneg] at t1
    --> t1 : 0 ≤ A.t j - A.t (j + 1)
    let t (i : ℕ) := A.t (j + 1) + i * ((A.t j - A.t (j + 1)) / A.m j)
    filter_upwards [al s0, (range (A.m j)).eventually_all.2 fun i _ => A.nu_sharp (t := t i) pos
      (h1.trans (by have u : 1 ≤ wl l (A.R j) := le_max_right ..; have := A.v_pos u; gcongr; exact le_add_of_nonneg_right pos))] with L h k
    --> L : Lat;  h : L.a ^ 2 < A.s j;  k : ∀ i ∈ range (A.m j), (A.fld L).nu (t i) ≤ nuB l v (t i) (A.R j)
    refine ⟨h.le, ?_⟩
    --> ⊢ (A.fld L).D (A.t (j + 1)) - (A.fld L).D (A.t j) ≤ A.c j
    calc _ = ∑ i ∈ range (A.m j), ((A.fld L).D (t i) - (A.fld L).D (t (i + 1))) := by
          rw [sum_range_sub' fun i => (A.fld L).D (t i)]; /-> ⊢ (A.fld L).D (A.t (j + 1)) - (A.fld L).D (A.t j) = (A.fld L).D (t 0) - (A.fld L).D (t (A.m j)) -/ congr 2 <;> simp [t, field]
      _ ≤ ∑ i ∈ range (A.m j), (A.t j - A.t (j + 1)) / A.m j * nuB l v (t i) (A.R j) := sum_le_sum fun i hi => by
          --> i : ℕ;  hi : i ∈ range (A.m j)
          --> ⊢ (A.fld L).D (t i) - (A.fld L).D (t (i + 1)) ≤ (A.t j - A.t (j + 1)) / ↑(A.m j) * nuB l v (t i) (A.R j)
          grw [← k i hi, Fld.D_le _ (by unfold t; gcongr; simp)]; /-> ⊢ (t (i + 1) - t i) * (A.fld L).nu (t i) ≤ (A.t j - A.t (j + 1)) / ↑(A.m j) * (A.fld L).nu (t i) -/ simp [t, add_mul]
      _ ≤ _ := by grw [← mul_sum, (le_div_iff₀' s0).2 h2, A.hc]; field_simp; /-> ⊢ A.t j - A.t (j + 1) ≤ A.t j - A.t (j + 1) -/ rfl
  have t0 : 0 < A.t 0 := by linarith [A.count 0 pos]
  filter_upwards [(Set.finite_Iic _).eventually_all.2 h, A.mode_small t0, al (div_pos (A.count _ le_rfl).2.1 (pos : (0 : ℝ) < 6)),
    cont_c l0, cont_l l, (cont_n l).eventually_ge_atTop (10 ^ 10)] with L h ⟨_, hs⟩ h1 h2 hl hn
  --> L : Lat
  --> h : ∀ i ∈ Set.Iic A.J, (A.fld L).α ≤ A.s i ∧ (A.fld L).D (A.t (i + 1)) - (A.fld L).D (A.t i) ≤ A.c i
  --> left✝ : L.a ≤ 1e-9
  --> hs : ∀ (r : L.S × L.big.S), A.t 0 < (A.fld L).α * (A.fld L).C r → L.a * L.w r.1 ≤ 1e-6 ∧ lap r.2 ≤ 1e-6
  --> h1 : L.a ^ 2 < A.t (A.J + 1) / 6;  h2 : |L.c - L.C| ≤ 1e-36;  hl : L.l = l;  hn : 10 ^ 10 ≤ L.n
  obtain ⟨z1, z2⟩ := L.small L.big.M (A.t_mem L) 4 60 pos (fun k => by simp; grw [← (A.w_mem L k).1]; /-> k : L.S  ⊢ L.a * L.w k ≤ 4 * (L.a * (L.w k / 4)) -/ linarith)
    (by change _ ≤ L.n * L.n; /-> ⊢ 4 * L.n * (60 + 2) ≤ L.n * L.n -/ nlinarith only [hn])
  --> z1 : log ((L.tm (fun k => (1 + L.a * v (L.w k))⁻¹) ⋯).zeta L.big.M) ≤ 14 / 2 ^ 60 * ↑L.l
  --> z2 : |(∑ r, L.cv r.1 * spec (1 + L.a * v (L.w r.1))⁻¹ r.2) / (↑L.M * ↑L.big.M) - L.C| ≤ 14 / 2 ^ 60
  have hδ : |L.c - (∑ k, (A.fld L).C k) / Fintype.card (L.S × L.big.S)| ≤ 1e-15 := by
    have := abs_sub_le' h2 z2
    --> this : |L.c - L.C - ((∑ r, L.cv r.1 * spec (1 + L.a * v (L.w r.1))⁻¹ r.2) / (↑L.M * ↑L.big.M) - L.C)| ≤ 1e-36 + 14 / 2 ^ 60
    rw [sub_sub_sub_cancel_right] at this
    --> this : |L.c - (∑ r, L.cv r.1 * spec (1 + L.a * v (L.w r.1))⁻¹ r.2) / (↑L.M * ↑L.big.M)| ≤ 1e-36 + 14 / 2 ^ 60
    exact le_trans (by simpa [fld] using this) (by norm_num : (1e-36 + 14 / 2 ^ 60 : ℝ) ≤ _)
  obtain ⟨j, hj⟩ := pow_unbounded_of_one_lt (A.t (A.J + 1) / L.a ^ 2) (lin : (1 : ℝ) < 8)
  --> j : ℕ;  hj : A.t (A.J + 1) / L.a ^ 2 < 8 ^ j
  obtain ⟨l1, l2, l3, l4, l5, -⟩ := A.last
  --> l1 : 0 < A.X;  l2 : A.X ≤ 100;  l3 : 1 ≤ ∑ j ∈ range (A.J + 1), A.c j
  --> l4 : 6 * ∑ j ∈ range (A.J + 1), A.c j + 1 ≤ A.X ^ 2;  l5 : A.t (A.J + 1) ≤ 1e-25
  have top (r) : (A.fld L).α * (A.fld L).C r ≤ A.t 0 := not_lt.1 fun k => by
    --> r : L.S × L.big.S;  k : A.t 0 < (A.fld L).α * (A.fld L).C r  ⊢ False
    have m := (A.mode L t0 k).2.1
    --> m : A.t 0 * L.w r.1 * v (L.w r.1) < 1 + L.a * L.w r.1
    have := A.w_pos L r.1; have := A.v_pos le_rfl
    --> this✝ : 0 < v (L.w r.1);  this : 0 < v 1
    grw [← (A.hk.2 le_rfl (L.one_le_w r.1)).2, mul_right_comm, ← le_mul_of_one_le_right pos (L.one_le_w r.1)] at m
    --> m : A.t 0 * v 1 < 1 + L.a * L.w r.1
    linarith [A.top.1, (hs r k).1]
  obtain ⟨C, k⟩ := (A.flow hδ top h).uv j (by change 6 * L.a ^ 2 ≤ _; linarith) ((div_lt_iff₀ (A.fld L).hα).1 hj) (A.nu_crude L)
    (by grw [abs_add_le, hδ, abs_of_nonneg lin]; nlinarith only [l1, l2, l4]) le_rfl lin
  --> C : ℝ
  --> k : (A.fld L).Inv (b - 1e-9) 0 C fun x => 9 / 20 * H4 (C + (L.c - (∑ k, (A.fld L).C k) / ↑(Fintype.card (L.S × L.big.S)))) x
  have k := (L.avg_eq L.big.M _ (A.t_mem L)).trans_le (add_sub_cancel _ L.c ▸ k.finish)
  --> k : (L.tm (fun k => (1 + L.a * v (L.w k))⁻¹) ⋯).avg L.big.M ≤ rexp (↑(Fintype.card (L.S × L.big.S)) * ((A.fld L).α * (b - 1e-9)))
  refine TM.ray_of_Z _ L.big.M pos ?_
  --> ⊢ (L.tm (fun k => (1 + L.a * v (L.w k))⁻¹) ⋯).Z L.big.M < rexp (L.a * (↑l * b)) ^ L.big.M
  have := (L.tm _ (A.t_mem L)).one_le_zeta L.big.M
  --> this : 1 ≤ (L.tm (fun k => (1 + L.a * v (L.w k))⁻¹) ⋯).zeta L.big.M
  grw [TM.Z_eq, k, le_exp_of_log_le z1, ← exp_add, ← exp_nat_mul, exp_lt_exp]
  --> ⊢ 14 / 2 ^ 60 * ↑L.l + ↑(Fintype.card (L.S × L.big.S)) * ((A.fld L).α * (b - 1e-9)) < ↑L.big.M * (L.a * (↑l * b))
  rify at hn l0
  --> hn : 10 ^ 10 ≤ ↑L.n;  l0 : 128 ≤ ↑l
  simp [fld, Lat.a, hl]; field_simp; /-> ⊢ 14 + 2 ^ 60 * ↑L.n * (b - 1e-9) < 2 ^ 60 * ↑L.n * b -/ linarith

end LPA
end Phi
end
end

section -- F.Limit

/-! From the ground state energy on two circles to the energy density. -/
set_option maxHeartbeats 400000
set_option autoImplicit false
noncomputable section
namespace Phi
open Finset Real Filter Topology

/-- The ground state energy on the circle is at least `-l * e`. -/
def Low (l : ℕ) (e : ℝ) : Prop := ∀ᶠ L in cont l, ∀ f, Ev f → L.T.Ray (exp (L.a * (l * e))) f
/-- The ground state energy on the circle is at most `-l * e`. -/
def Up (l : ℕ) (e : ℝ) : Prop := ∀ᶠ L in cont l, ∃ f, ¬L.T.Ray (exp (L.a * (l * e))) f

lemma Lat.log_Z (L : Lat) (N) [NeZero N] (j : ℕ) (hj : 0 < j) (h : (j + 2) * L.n ≤ N) :
    log (L.T.Z N) - log (EE L.M N L.n L.c) ∈ Set.Icc (0 : ℝ) (14 / 2 ^ j * L.l) := by
  have := L.T.one_le_zeta N
  --> this : 1 ≤ L.T.zeta N
  rw [TM.Z_eq, log_mul pos (TM.avg_pos ..).ne', T_avg, add_sub_cancel_right]
  --> ⊢ log (L.T.zeta N) ∈ Set.Icc 0 (14 / 2 ^ j * ↑L.l)
  exact ⟨log_nonneg this, (L.T_small N j hj h).1⟩

lemma Lat.swap (L : Lat) (h : 128 ≤ L.l) (hn : L.l ≤ L.n) :
    |log (L.big.T.Z L.M) - log (L.T.Z L.big.M)| ≤ 1e-36 * L.n := by
  obtain ⟨h1, h2⟩ := L.log_Z L.big.M 126 pos (Nat.mul_le_mul_right _ (h.trans hn))
  --> h1 : 0 ≤ log (L.T.Z L.big.M) - log (EE L.M L.big.M L.n L.c)
  --> h2 : log (L.T.Z L.big.M) - log (EE L.M L.big.M L.n L.c) ≤ 14 / 2 ^ 126 * ↑L.l
  obtain ⟨h3, h4⟩ := L.big.log_Z L.M 126 pos (Nat.mul_le_mul_right _ h)
  --> h3 : 0 ≤ log (L.big.T.Z L.M) - log (EE L.big.M L.M L.big.n L.big.c)
  --> h4 : log (L.big.T.Z L.M) - log (EE L.big.M L.M L.big.n L.big.c) ≤ 14 / 2 ^ 126 * ↑L.big.l
  have : log (EE L.big.M L.M L.big.n L.big.c) = log (EE L.M L.big.M L.n L.c) := congrArg _ (EE_symm ..)
  rify at hn h
  --> hn : ↑L.l ≤ ↑L.n;  h : 128 ≤ ↑L.l
  rw [abs_le]; /-> ⊢ -(1e-36 * ↑L.n) ≤ … ∧ log (L.big.T.Z L.M) - log (L.T.Z L.big.M) ≤ 1e-36 * ↑L.n -/ constructor <;> linarith

def sqLat {n : ℕ} (h : 0 < n) : Lat := ⟨n, n, h, h⟩
def XX (n N : ℕ) : ℝ := if h : 0 < n then log ((sqLat h).T.Z N) else 0
lemma Lat.XX (L : Lat) (N) : XX L.n N = log (L.big.T.Z N) := dif_pos L.hn

variable {l l' : ℕ} {e e' : ℝ}

lemma Low.X (h : Low l e) (hl : 128 ≤ l) (he : 0 ≤ e) : ∀ᶠ n in atTop, XX n (l * n) ≤ n * (l * e + 2e-36) := by
  filter_upwards [cont_iff.1 (h.and (cont_ac hl one_pos)), eventually_gt_atTop (10 ^ 38 * l),
    cont_iff.1 (cont_ac hl (e := 1e-37) pos)] with n h hn k
  --> n : ℕ
  --> h : ∀ (L : Lat), L.n = n → L.l = l → (∀ (f : P L.S), Ev f → L.T.Ray (rexp (L.a * (↑l * e))) f) ∧ 2.7 * ↑L.l * (L.a * L.c ^ 2) ≤ 1
  --> hn : 10 ^ 38 * l < n;  k : ∀ (L : Lat), L.n = n → L.l = l → 2.7 * ↑L.l * (L.a * L.c ^ 2) ≤ 1e-37
  have h0 : 0 < n := by omega
  obtain ⟨L, rfl, rfl⟩ : ∃ L : Lat, L.n = n ∧ L.l = l := ⟨⟨n, l, h0, by omega⟩, rfl, rfl⟩
  --> ⊢ XX L.n (L.l * L.n) ≤ ↑L.n * (↑L.l * e + 2e-36)
  have h1 := le_of_abs_le (L.swap hl (by omega))
  --> h1 : log (L.big.T.Z L.M) - log (L.T.Z L.big.M) ≤ 1e-36 * ↑L.n
  have h2 := (L.log_Z (3 * L.n) 1 pos le_rfl).2
  --> h2 : log (L.T.Z (3 * L.n)) - log (EE L.M (3 * L.n) L.n L.c) ≤ 14 / 2 ^ 1 * ↑L.l
  have h3 := log_le_log (TM.avg_pos ..) (L.T.avg_le (3 * L.n))
  --> h3 : log (L.T.avg (3 * L.n)) ≤ log (L.T.B ^ (3 * L.n))
  have h4 := log_le_log (TM.Z_pos ..) (L.T.Z_of_ray (3 * L.n) pos (h L rfl rfl).1 (L.big.M - 3 * L.n))
  --> h4 : log (L.T.Z (3 * L.n + (L.big.M - 3 * L.n))) ≤ log (2 * rexp (L.a * (↑L.l * e)) ^ (L.big.M - 3 * L.n) * L.T.Z (3 * L.n))
  have h5 : 3 * L.n ≤ L.big.M := Nat.mul_le_mul_right _ (show 3 ≤ L.n by omega)
  rw [Nat.add_sub_cancel' h5, log_mul pos (TM.Z_pos ..).ne', log_mul pos pos, log_pow, log_exp] at h4
  --> h4 : log (L.T.Z L.big.M) ≤ log 2 + ↑(L.big.M - 3 * L.n) * (L.a * (↑L.l * e)) + log (L.T.Z (3 * L.n))
  grw [Nat.sub_le, Lat.M_eq, ← mul_assoc, show L.big.a = L.a from rfl, div_mul_cancel₀ _ pos] at h4
  --> h4 : log (L.T.Z L.big.M) ≤ log 2 + ↑L.big.l * (↑L.l * e) + log (L.T.Z (3 * L.n))
  grw [L.T_avg, log_pow, show log L.T.B = _ from log_exp _, k L rfl rfl] at h3
  --> h3 : log (EE L.M (3 * L.n) L.n L.c) ≤ ↑(3 * L.n) * 1e-37
  rw [L.XX]
  --> ⊢ log (L.big.T.Z (L.l * L.n)) ≤ ↑L.n * (↑L.l * e + 2e-36)
  rify at hn hl h3
  --> hn : 10 ^ 38 * ↑L.l < ↑L.n;  hl : 128 ≤ ↑L.l;  h3 : log (EE L.M (3 * L.n) L.n L.c) ≤ 3 * ↑L.n * 1e-37
  linarith [log_two_lt_d9]

lemma Up.X (h : Up l e) (hl : 128 ≤ l) : ∀ᶠ n : ℕ in atTop, n * (l * e - 1e-36) ≤ XX n (l * n) := by
  filter_upwards [cont_iff.1 h, eventually_ge_atTop l] with n h hn
  --> n : ℕ;  h : ∀ (L : Lat), L.n = n → L.l = l → ∃ f, ¬L.T.Ray (rexp (L.a * (↑l * e))) f;  hn : l ≤ n
  have h0 : 0 < n := by omega
  obtain ⟨L, rfl, rfl⟩ : ∃ L : Lat, L.n = n ∧ L.l = l := ⟨⟨n, l, h0, by omega⟩, rfl, rfl⟩
  --> ⊢ ↑L.n * (↑L.l * e - 1e-36) ≤ XX L.n (L.l * L.n)
  have h1 := neg_le_of_abs_le (L.swap hl hn)
  --> h1 : -(1e-36 * ↑L.n) ≤ log (L.big.T.Z L.M) - log (L.T.Z L.big.M)
  obtain ⟨f, hf⟩ := h L rfl rfl
  --> f : P L.S;  hf : ¬L.T.Ray (rexp (L.a * (↑L.l * e))) f
  have h2 := log_le_log pos (not_lt.1 fun h => hf (L.T.ray_of_Z L.big.M pos h f))
  --> h2 : log (rexp (L.a * (↑L.l * e)) ^ L.big.M) ≤ log (L.T.Z L.big.M)
  rw [log_pow, log_exp, Lat.M_eq, ← mul_assoc, show L.big.a = L.a from rfl, div_mul_cancel₀ _ pos] at h2
  --> h2 : ↑L.big.l * (↑L.l * e) ≤ log (L.T.Z L.big.M)
  rw [L.XX]
  --> ⊢ ↑L.n * (↑L.l * e - 1e-36) ≤ log (L.big.T.Z (L.l * L.n))
  linarith

lemma XX_density : ∀ᶠ n in atTop, |XX n (n * n) / n ^ 2 + if h : 0 < n then @Problem.energyDensity n ⟨h.ne'⟩ else 0| ≤ 1e-36 := by
  filter_upwards [eventually_ge_atTop 128] with n hn
  --> n : ℕ;  hn : 128 ≤ n
  have h0 : 0 < n := by omega
  have : NeZero n := ⟨h0.ne'⟩
  obtain ⟨h1, h2⟩ := (sqLat h0).log_Z (n * n) 126 pos (Nat.mul_le_mul_right _ hn)
  --> h1 : 0 ≤ log ((sqLat h0).T.Z (n * n)) - log (EE (sqLat h0).M (n * n) (sqLat h0).n (sqLat h0).c)
  --> h2 : log ((sqLat h0).T.Z (n * n)) - log (EE (sqLat h0).M (n * n) (sqLat h0).n (sqLat h0).c) ≤ 14 / 2 ^ 126 * ↑(sqLat h0).l
  rw [XX, dif_pos h0, dif_pos h0, density_eq, ← add_div, abs_div, abs_sq, div_le_iff₀ pos]
  --> ⊢ |log ((sqLat h0).T.Z (n * n)) + -log (EE (n * n) (n * n) n (Problem.variance n))| ≤ 1e-36 * ↑n ^ 2
  rify at hn
  --> hn : 128 ≤ ↑n
  refine (abs_of_nonneg h1).trans_le (h2.trans ?_)
  --> ⊢ 14 / 2 ^ 126 * ↑(sqLat h0).l ≤ 1e-36 * ↑n ^ 2
  rw [sqLat]; /-> ⊢ 14 / 2 ^ 126 * ↑{ n := n, l := n, hn := h0, hl := h0 }.l ≤ 1e-36 * ↑n ^ 2 -/ nlinarith only [hn]

lemma XX_convex {n} (hn : 0 < n) {i j k : ℕ} (hi : 0 < i) (hj : i ≤ j) (hk : j ≤ k) :
    (k - i) * XX n j ≤ (k - j) * XX n i + (j - i) * XX n k := by
  have h (N) (h : 0 < N) : 2 * XX n (N + 1) ≤ XX n N + XX n (N + 1 + 1) := by
    have : NeZero N := ⟨h.ne'⟩
    simpa [XX, hn, log_mul, (TM.Z_pos ..).ne'] using log_le_log (pow_pos (TM.Z_pos ..) _) ((sqLat hn).T.Z_convex N)
  have h1 (k) (hk : i ≤ k) : XX n k - XX n i ≤ (k - i) * (XX n (k + 1) - XX n k) := by
    induction k, hk using Nat.le_induction with
    --> hk : j ≤ k✝  ⊢ XX n i - XX n i ≤ (↑i - ↑i) * (XX n (i + 1) - XX n i)
    | base => simp
    --> hk✝ : j ≤ k✝¹;  ih : XX n k - XX n i ≤ (↑k - ↑i) * (XX n (k + 1) - XX n k)
    --> ⊢ XX n (k + 1) - XX n i ≤ (↑(k + 1) - ↑i) * (XX n (k + 1 + 1) - XX n (k + 1))
    | succ k hk ih => have := h k (by omega); rify at hk ⊢; /-> this : 2 * XX n (k + 1) ≤ XX n k + XX n (k + 1 + 1);  hk : ↑i ≤ ↑k  ⊢ XX n (k + 1) - XX n i ≤ (↑k + 1 - ↑i) * (XX n (k + 1 + 1) - XX n (k + 1)) -/ nlinarith
  obtain rfl | hj := hj.eq_or_lt
  --> hj : i ≤ i;  hk : i ≤ k  ⊢ (↑k - ↑i) * XX n i ≤ (↑k - ↑i) * XX n i + (↑i - ↑i) * XX n k
  · simp
  --> hj : i < j
  induction k, hk using Nat.le_induction with
  --> ⊢ (↑j - ↑i) * XX n j ≤ (↑j - ↑j) * XX n i + (↑j - ↑i) * XX n j
  | base => simp
  | succ k hk ih =>
    --> ih : (↑k - ↑i) * XX n j ≤ (↑k - ↑j) * XX n i + (↑j - ↑i) * XX n k
    --> ⊢ (↑(k + 1) - ↑i) * XX n j ≤ (↑(k + 1) - ↑j) * XX n i + (↑j - ↑i) * XX n (k + 1)
    have := h1 k (by omega)
    --> this : XX n k - XX n i ≤ (↑k - ↑i) * (XX n (k + 1) - XX n k)
    rify at hk hj ⊢
    --> hk : ↑j ≤ ↑k;  hj : ↑i < ↑j
    --> ⊢ (↑k + 1 - ↑i) * XX n j ≤ (↑k + 1 - ↑j) * XX n i + (↑j - ↑i) * XX n (k + 1)
    refine le_of_mul_le_mul_left ?_ (lin : (0 : ℝ) < k - i)
    --> ⊢ (↑k - ↑i) * ((↑k + 1 - ↑i) * XX n j) ≤ (↑k - ↑i) * ((↑k + 1 - ↑j) * XX n i + (↑j - ↑i) * XX n (k + 1))
    linarith [mul_le_mul_of_nonneg_left ih (lin : (0 : ℝ) ≤ k + 1 - i), mul_le_mul_of_nonneg_left this (lin : (0 : ℝ) ≤ j - i)]

theorem bounds (h : Low l e) (k : Up l' e') (hl : 128 ≤ l) (hl' : l < l') (he : 0 ≤ e) :
    -e - 1e-30 ≤ value ∧ value ≤ (l * e - l' * e') / (l' - l) + 1e-30 := by
  have h0 : (1 : ℝ) ≤ l' - l := le_sub_iff_add_le'.2 (mod_cast hl')
  have : ∀ᶠ n in atTop, -e - 1e-30 ≤ Problem.energyDensity (n + 1) ∧
      Problem.energyDensity (n + 1) ≤ (l * e - l' * e') / (l' - l) + 1e-30 := by
    filter_upwards [(tendsto_add_atTop_nat 1).eventually ((h.X hl he).and ((k.X (by omega)).and (XX_density.and
      ((eventually_ge_atTop l').and (tendsto_natCast_atTop_atTop.eventually_ge_atTop
      (1e36 * (l * (l' * e' - 1e-36) - l' * (l * e + 2e-36))))))))] with m
    --> m : ℕ
    --> ⊢ XX (m + 1) (l * (m + 1)) ≤ ↑(m + 1) * (↑l * e + 2e-36) ∧ ↑(m + 1) * (↑l' * e' - 1e-36) ≤ XX (m + 1) (l' * (m + 1)) ∧ |XX (m + 1) ((m + 1) * (m + 1)) / ↑(m + 1) ^ 2 + if h : 0 < m + 1 then Problem.energyDensity (m + 1) else 0| ≤ 1e-36 ∧ l' ≤ m + 1 ∧ 1e36 * (↑l * (↑l' * e' - 1e-36) - ↑l' * (↑l * e + 2e-36)) ≤ ↑(m + 1) → -e - 1e-30 ≤ Problem.energyDensity (m + 1) ∧ Problem.energyDensity (m + 1) ≤ …
    suffices ∀ (n) [NeZero n], XX n (l * n) ≤ n * (l * e + 2e-36) → n * (l' * e' - 1e-36) ≤ XX n (l' * n) →
        l' ≤ n → 1e36 * (l * (l' * e' - 1e-36) - l' * (l * e + 2e-36)) ≤ n → XX n (n * n) / n ^ 2 ≤ e + 2e-36 ∧
        -(XX n (n * n) / n ^ 2) ≤ (l * e - l' * e') / (l' - l) + 4e-36 / (l' - l) by
      --> this : ∀ (n : ℕ) [NeZero n], XX n (l * n) ≤ ↑n * (↑l * e + 2e-36) → ↑n * (↑l' * e' - 1e-36) ≤ XX n (l' * n) → l' ≤ n → 1e36 * (↑l * (↑l' * e' - 1e-36) - ↑l' * (↑l * e + 2e-36)) ≤ ↑n → XX n (n * n) / ↑n ^ 2 ≤ e + 2e-36 ∧ -(XX n (n * n) / ↑n ^ 2) ≤ (↑l * e - ↑l' * e') / (↑l' - ↑l) + 4e-36 / (↑l' - ↑l)
      rintro ⟨h1, h2, h3, h4, h5⟩
      --> h1 : XX (m + 1) (l * (m + 1)) ≤ ↑(m + 1) * (↑l * e + 2e-36)
      --> h2 : ↑(m + 1) * (↑l' * e' - 1e-36) ≤ XX (m + 1) (l' * (m + 1))
      --> h3 : |XX (m + 1) ((m + 1) * (m + 1)) / ↑(m + 1) ^ 2 + if h : 0 < m + 1 then Problem.energyDensity (m + 1) else 0| ≤ 1e-36
      --> h4 : l' ≤ m + 1;  h5 : 1e36 * (↑l * (↑l' * e' - 1e-36) - ↑l' * (↑l * e + 2e-36)) ≤ ↑(m + 1)
      have := this _ h1 h2 h4 h5
      --> this : XX (m + 1) ((m + 1) * (m + 1)) / ↑(m + 1) ^ 2 ≤ e + 2e-36 ∧ -(XX (m + 1) ((m + 1) * (m + 1)) / ↑(m + 1) ^ 2) ≤ …
      rw [dif_pos m.succ_pos, abs_le] at h3
      --> h3 : -1e-36 ≤ … + Problem.energyDensity (m + 1) ∧ XX (m + 1) ((m + 1) * (m + 1)) / ↑(m + 1) ^ 2 + Problem.energyDensity (m + 1) ≤ 1e-36
      constructor <;> linarith [div_le_self (a := 4e-36) pos h0]
    intro n _ h1 h2 h4 h5
    --> n : ℕ;  h1 : XX n (l * n) ≤ ↑n * (↑l * e + 2e-36);  h2 : ↑n * (↑l' * e' - 1e-36) ≤ XX n (l' * n)
    --> h4 : l' ≤ n;  h5 : 1e36 * (↑l * (↑l' * e' - 1e-36) - ↑l' * (↑l * e + 2e-36)) ≤ ↑n
    have hn := NeZero.pos n
    --> hn : 0 < n
    have : NeZero l := ⟨by omega⟩
    constructor
    --> ⊢ XX n (n * n) / ↑n ^ 2 ≤ e + 2e-36
    · have := log_le_log (pow_pos (TM.Z_pos ..) _) ((sqLat hn).T.Z_mono (l * n) (n * n - l * n))
      --> this : log ((sqLat hn).T.Z (l * n + (n * n - l * n)) ^ (l * n)) ≤ log ((sqLat hn).T.Z (l * n) ^ (l * n + (n * n - l * n)))
      rw [Nat.add_sub_cancel' (Nat.mul_le_mul_right _ (by omega)), log_pow, log_pow] at this
      --> this : ↑(l * n) * log ((sqLat hn).T.Z (n * n)) ≤ ↑(n * n) * log ((sqLat hn).T.Z (l * n))
      rw [XX, dif_pos hn] at h1 ⊢
      --> h1 : log ((sqLat hn).T.Z (l * n)) ≤ ↑n * (↑l * e + 2e-36)
      --> ⊢ log ((sqLat hn).T.Z (n * n)) / ↑n ^ 2 ≤ e + 2e-36
      grw [h1, show l * e + 2e-36 ≤ l * (e + 2e-36) by rify at hl; linarith, ← le_div_iff₀' pos] at this
      --> this : log ((sqLat hn).T.Z (n * n)) ≤ ↑(n * n) * (↑n * (↑l * (e + 2e-36))) / ↑(l * n)
      grw [this]; push_cast; field_simp; rfl
    --> ⊢ -(XX n (n * n) / ↑n ^ 2) ≤ (↑l * e - ↑l' * e') / (↑l' - ↑l) + 4e-36 / (↑l' - ↑l)
    · have := XX_convex hn (NeZero.pos (l * n)) (Nat.mul_le_mul_right _ hl'.le) (Nat.mul_le_mul_right _ h4)
      --> this : (↑(n * n) - ↑(l * n)) * XX n (l' * n) ≤ (↑(n * n) - ↑(l' * n)) * XX n (l * n) + (↑(l' * n) - ↑(l * n)) * XX n (n * n)
      rify at this h4
      --> this : (↑n * ↑n - ↑l * ↑n) * XX n (l' * n) ≤ (↑n * ↑n - ↑l' * ↑n) * XX n (l * n) + (↑l' * ↑n - ↑l * ↑n) * XX n (n * n)
      --> h4 : ↑l' ≤ ↑n
      grw [h1, ← h2] at this <;> try nlinarith
      --> this : (↑n * ↑n - ↑l * ↑n) * (↑n * (↑l' * e' - 1e-36)) ≤ (↑n * ↑n - ↑l' * ↑n) * (↑n * (↑l * e + 2e-36)) + (↑l' * ↑n - ↑l * ↑n) * XX n (n * n)
      rw [← add_div, ← neg_div, div_le_div_iff₀ pos pos]
      --> ⊢ -XX n (n * n) * (↑l' - ↑l) ≤ (↑l * e - ↑l' * e' + 4e-36) * ↑n ^ 2
      refine le_of_mul_le_mul_left ?_ (Mpos n)
      --> ⊢ ↑n * (-XX n (n * n) * (↑l' - ↑l)) ≤ ↑n * ((↑l * e - ↑l' * e' + 4e-36) * ↑n ^ 2)
      linarith [mul_le_mul_of_nonneg_left h5 (sq_nonneg (n : ℝ))]
  rw [eventually_and] at this
  --> this : (∀ᶠ (x : ℕ) in atTop, -e - 1e-30 ≤ Problem.energyDensity (x + 1)) ∧ ∀ᶠ (x : ℕ) in atTop, Problem.energyDensity (x + 1) ≤ …
  exact ⟨le_limsup_of_frequently_le this.1.frequently ⟨_, this.2⟩,
    limsup_le_of_le (isCoboundedUnder_le_of_eventually_le _ this.1) this.2⟩

end Phi
end
end

section -- F.Temple


/-! Temple's inequality for the transfer operator. -/
set_option maxHeartbeats 400000
set_option autoImplicit false
noncomputable section
namespace Phi
open Finset MeasureTheory Real Filter Topology MvPolynomial

open scoped NNReal
section
variable {ι : Type} [Fintype ι] [DecidableEq ι] (w : ι → ℝ) (m : ι →₀ ℕ) (i : ι)
@[simp] lemma en_zero : en w 0 = 0 := by simp [en]
@[simp] lemma en_succ : en w (m + .single i 1) = en w m + w i := by simp [en, add_mul, sum_add_distrib, Finsupp.single_apply]
@[simp] lemma tinv_zero : tinv w 0 = 1 := by simp [tinv]
@[simp] lemma tinv_succ : tinv w (m + .single i 1) = tinv w m * (w i)⁻¹ := by
  simp [tinv, pow_add, prod_mul_distrib, Finsupp.single_apply, -inv_pow, -mul_ite]
end

lemma am_gm {x a b : ℝ} (ha : 0 ≤ a) (hb : 0 ≤ b) (h : x ^ 2 ≤ a * b) : |x| ≤ (a + b) / 2 :=
  abs_le_of_sq_le_sq (by linarith [sq_nonneg (a - b)]) pos

namespace Lat
variable (L : Lat)
def Vk (j : L.S → ℝ) (k : ℕ) : P L.S := L.a • ∑ x, lf (fun q => hart x q * j q) ^ k

lemma ip_Vk {i j : L.S → ℝ} (hi : ∀ k, i (-k) = i k) (hj : ∀ k, j (-k) = j k) (z k) :
    ip z (L.Vk i k) (L.Vk j k) = k.factorial * z ^ k * L.l * (L.a * ∑ x, ker (i * j) x ^ k) := by
  have h (x y) : (fun q => hart x q * i q) ⬝ᵥ (fun q => hart y q * j q) = ker (i * j) (x + -y) := by
    rw [← sub_eq_add_neg, ← hart_ker _ _ (by simp [hi, hj])]; under q; simp; /-> q : ZMod L.M;  x✝ : q ∈ univ  ⊢ hart x q * i q * (hart y q * j q) = i q * j q * (hart x q * hart y q) -/ ring
  simp [Vk, ip_lf_pow, h, mul_pow, ← mul_sum, sum_shift _ (ker (i * j) · ^ k), n_eq]; /-> ⊢ L.a * (↑L.l * L.a⁻¹ * (L.a * (↑k.factorial * (z ^ k * ∑ k_1, ker (i * j) k_1 ^ k)))) = ↑k.factorial * z ^ k * ↑L.l * (L.a * ∑ k_1, ker (i * j) k_1 ^ k) -/ field

lemma four {f : L.S → ℝ} {q c : ℝ} (hq : 0 < q) (h1 : q ≤ 1) (hc : 0 ≤ c) (hf : ∀ k, f (-k) = f k)
    (h : ∀ k, |f k| ≤ c / L.a * L.w k ^ ((-q - 1) / 4 * 3)) : L.a * ∑ x, ker f x ^ 4 ≤ c ^ 4 * (7 / q) ^ 3 := by
  have e := rpow_inv_natCast_pow (x := c / L.a) pos three_ne_zero
  --> e : ((c / L.a) ^ (↑3)⁻¹) ^ 3 = c / L.a
  have := L.hl
  --> this : 0 < L.l
  grw [ker_four (g := fun k => (c / L.a) ^ ((3 : ℕ)⁻¹ : ℝ) * L.w k ^ ((-q - 1) / 4)) hf fun k => by
    --> k : ZMod L.M  ⊢ |f k| ≤ ((c / L.a) ^ (↑3)⁻¹ * L.w k ^ ((-q - 1) / 4)) ^ 3
    rw [mul_pow, e, ← rpow_mul_natCast pos]; /-> ⊢ |f k| ≤ c / L.a * L.w k ^ ((-q - 1) / 4 * ↑3) -/ exact h k]
  --> ⊢ L.a * ((∑ k, ((c / L.a) ^ (↑3)⁻¹ * L.w k ^ ((-q - 1) / 4)) ^ 4) / ↑L.M) ^ 3 ≤ c ^ 4 * (7 / q) ^ 3
  simp only [mul_pow, ← rpow_mul_natCast (L.w_pos _).le, ← mul_sum, Nat.cast_ofNat (n := 4), div_mul_cancel₀ _ (four_ne_zero' ℝ)]
  --> ⊢ L.a * ((((c / L.a) ^ (↑3)⁻¹) ^ 4 * ∑ i, L.w i ^ (-q - 1)) / ↑L.M) ^ 3 ≤ c ^ 4 * (7 / q) ^ 3
  grw [L.sum_w hq h1, mul_div_assoc, mul_pow, pow_right_comm, e, M_eq]; field_simp; /-> ⊢ c ^ 4 ≤ c ^ 4 -/ rfl

def j (k : L.S) : ℝ := √(L.cv k)
@[simp] lemma j_neg (k) : L.j (-k) = L.j k := by simp [j]
lemma j_sq : L.j * L.j = L.cv := funext fun k => mul_self_sqrt pos

lemma four_cv : L.a * ∑ x, ker L.cv x ^ 4 ≤ 600 := by
  refine (L.four (q := 1 / 3) (c := 1 / 2) pos lin pos L.cv_neg fun k => ?_).trans (by norm_num)
  --> k : L.S  ⊢ |L.cv k| ≤ 1 / 2 / L.a * L.w k ^ ((-(1 / 3) - 1) / 4 * 3)
  grw [abs_of_pos pos, cv, ← w_le_om]; norm_num [rpow_neg_one]; field_simp; rfl

lemma V_close (h : |L.c - L.C| ≤ 1e-36) (hl : L.l ≤ 10000) : nm 100 (L.V - L.Vk L.j 4) ≤ 1e-28 := by
  have : L.V - L.Vk L.j 4 = (3 * (L.c - L.C) ^ 2 * L.l) • 1 - (6 * (L.c - L.C)) • L.Vk L.j 2 := by
    simp only [V, Vk, P4, sum_add_distrib, sum_sub_distrib, ← sum_smul, ← smul_sum, j, ← A.eq_1]
    --> ⊢ L.a • (∑ x, lf (L.A x) ^ 4 - (6 * (L.c - L.C)) • ∑ x, lf (L.A x) ^ 2 + (∑ i, 3 * (L.c - L.C) ^ 2) • 1) - L.a • ∑ x, (lf fun q => L.A x q) ^ 4 = (3 * (L.c - L.C) ^ 2 * ↑L.l) • 1 - (6 * (L.c - L.C)) • L.a • ∑ x, (lf fun q => L.A x q) ^ 2
    simp [← Nat.cast_smul_eq_nsmul ℝ, n_eq, -nsmul_eq_mul]; /-> ⊢ L.a • (∑ x, lf (L.A x) ^ 4 - …) + L.a • (↑L.l * L.a⁻¹ * (3 * (L.c - L.C) ^ 2)) • 1 - … = … -/ match_scalars <;> field
  have k : nm 100 (L.Vk L.j 2) ≤ 1e7 := le_of_sq pos (by
    --> ⊢ (nm 100) (L.Vk L.j 2) ^ 2 ≤ 1e7 ^ 2
    grw [nm_sq, L.ip_Vk L.j_neg L.j_neg, j_sq, sum_le_sum (g := fun x => ker L.cv x ^ 4 + 1) fun x _ => by
      --> x : ZMod L.M;  x✝ : x ∈ univ  ⊢ ker L.cv x ^ 2 ≤ ker L.cv x ^ 4 + 1
      nlinarith only [sq_nonneg (ker L.cv x ^ 2 - 1)], sum_add_distrib, mul_add L.a, four_cv]
    --> ⊢ ↑(Nat.factorial 2) * ↑100 ^ 2 * ↑L.l * (600 + L.a * ∑ x, 1) ≤ 1e7 ^ 2
    simp [n_eq]; field_simp; grw [hl, hl]; /-> ⊢ 2 * 100 ^ 2 * ↑10000 * (600 + ↑10000) ≤ 1e7 ^ 2 -/ norm_num)
  grw [this, map_sub_le_add, sn_smul, sn_smul, k]
  --> ⊢ |3 * (L.c - L.C) ^ 2 * ↑L.l| * (nm 100) 1 + |6 * (L.c - L.C)| * 1e7 ≤ 1e-28
  simp only [abs_mul, abs_pow, nm_one, Nat.abs_cast]; grw [h, hl]; /-> ⊢ |3| * 1e-36 ^ 2 * ↑10000 * 1 + |6| * 1e-36 * 1e7 ≤ 1e-28 -/ norm_num

lemma V_le (h : |L.c - L.C| ≤ 1e-36) (hl : L.l ≤ 10000) : nm 100 L.V ≤ 1e9 := by
  have k : nm 100 (L.Vk L.j 4) ≤ 2e8 := le_of_sq pos (by grw [nm_sq, L.ip_Vk L.j_neg L.j_neg, j_sq, four_cv, hl]; /-> ⊢ ↑(Nat.factorial 4) * ↑100 ^ 4 * ↑10000 * 600 ≤ 2e8 ^ 2 -/ norm_num [Nat.factorial])
  grw [← sub_add_cancel L.V, sn_add (L.V_close h hl) k]; /-> ⊢ 1e-28 + 2e8 ≤ 1e9 -/ norm_num

def H1 (f : P L.S) : ℝ := ip 1 f (dG L.w f)
def HW (W : ℝ → ℝ) (f : P L.S) : ℝ := ip 1 f (dG (W ∘ L.w) f)
lemma le_HW {W : ℝ → ℝ} (h : ∀ w ≥ 1, w ≤ W w) (f) : L.H1 f ≤ L.HW W f := by
  simp only [H1, HW, ip_dG']; gcongr; /-> i : L.S;  a✝ : i ∈ univ  ⊢ 0 ≤ ((ip 1) ((pderiv i) f)) ((pderiv i) f) -/ exacts [ip_nonneg _, h _ (L.one_le_w _)]
def res (E : ℝ) (ψ : P L.S) : P L.S := dG L.om ψ + (9 / 20 : ℝ) • (L.V ⋆ ψ) + E • ψ
def size (ψ : P L.S) : ℝ := ip 2000 ψ ψ + ip 2000 ψ (dG (L.w ^ 2) ψ)
def Bf (E : ℝ) (f g : P L.S) : ℝ :=
  exp (L.a * E) * df (fun m => tinv L.t m * fac m) f g - ∫ x, L.T.E x * (wf f x * wf g x) ∂GM L.S

lemma ray_iff (E f) : L.T.Ray (exp (L.a * E)) f ↔ 0 ≤ L.Bf E f f := by simp only [Bf, sub_nonneg, ← sq]; /-> ⊢ L.T.Ray (rexp (L.a * E)) f ↔ ∫ (x : L.S → ℝ), L.T.E x * wf f x ^ 2 ∂GM L.S ≤ rexp (L.a * E) * ((df fun m => tinv L.t m * fac m) f) f -/ rfl

lemma deg_le (m) : deg m ≤ en L.w m := by rw [← en_one]; under k; grw [← one_le_w]; /-> k : L.S;  x✝ : k ∈ univ  ⊢ ↑(m k) * 1 k ≤ ↑(m k) * 1 -/ rfl
lemma en_nonneg (m) : 0 ≤ en L.w m := le_trans pos (L.deg_le m)

lemma le_H1 {f} (h : coeff 0 f = 0) : ip 1 f f ≤ L.H1 f := by
  rw [H1, ip_dG]
  --> ⊢ ((ip 1) f) f ≤ ((df fun m => en L.w m * wt 1 m) f) f
  refine df_mono f fun m hm => le_mul_of_one_le_left (wt_nonneg 1 m) ?_
  --> m : L.S →₀ ℕ;  hm : m ∈ f.support  ⊢ 1 ≤ en L.w m
  grw [← deg_le, Nat.one_le_cast, Nat.one_le_iff_ne_zero]; /-> ⊢ deg m ≠ 0 -/ aesop

lemma H1_le (f) : L.H1 f + ip 1 f f ≤ L.size f := by
  rw [H1, size, ip_dG, ip_dG, add_comm]
  --> ⊢ ((ip 1) f) f + ((df fun m => en L.w m * wt 1 m) f) f ≤ ((ip 2000) f) f + ((df fun m => en (L.w ^ 2) m * wt 2000 m) f) f
  refine add_le_add ?_ ?_ <;> refine df_mono f fun m _ => ?_ <;> have := fac_pos m <;> simp only [wt, en, Pi.pow_apply] <;>
    gcongr <;> norm_num
  --> m : L.S →₀ ℕ;  x✝ : m ∈ support f;  this : 0 < fac m;  i : L.S;  a✝ : i ∈ univ  ⊢ L.w i ≤ L.w i ^ 2
  exact le_self_pow₀ (L.one_le_w _) pos

lemma tinv_near (m) : tinv L.t m - 1 - L.a * en L.om m ∈ Set.Icc 0 (12 ^ deg m * (L.a * en L.w m) ^ 2) := by
  induction m using multi_ind with
  --> ⊢ tinv L.t 0 - 1 - L.a * en L.om 0 ∈ Set.Icc 0 (12 ^ deg 0 * (L.a * en L.w 0) ^ 2)
  | zero => simp
  | succ m k ih =>
    --> k : L.S
    --> ih : ∀ k ≤ m, tinv L.t k - 1 - L.a * en L.om k ∈ Set.Icc 0 (12 ^ deg k * (L.a * en L.w k) ^ 2)
    --> ⊢ tinv L.t (m + fun₀ | k => 1) - 1 - L.a * en L.om (m + fun₀ | k => 1) ∈ Set.Icc 0 (12 ^ deg (m + fun₀ | k => 1) * (L.a * en L.w (m + fun₀ | k => 1)) ^ 2)
    obtain ⟨h1, h2⟩ := ih m le_rfl
    --> h1 : 0 ≤ tinv L.t m - 1 - L.a * en L.om m
    --> h2 : tinv L.t m - 1 - L.a * en L.om m ≤ 12 ^ deg m * (L.a * en L.w m) ^ 2
    have h3 : 0 ≤ en L.om m := by unfold en; /-> ⊢ 0 ≤ ∑ i, ↑(m i) * L.om i -/ positivity
    have h4 : en L.om m ≤ 2 * en L.w m := by simp only [en, mul_sum]; under k; grw [om_le]; /-> x✝ : k ∈ univ  ⊢ ↑(m k) * (2 * L.w k) ≤ 2 * (↑(m k) * L.w k) -/ linarith
    have h5 := L.en_nonneg m
    --> h5 : 0 ≤ en L.w m
    rw [show _ - _ = (1 + (L.a * L.w k) ^ 2 / 2 + L.a * L.om k) * (tinv L.t m - 1 - L.a * en L.om m) +
      (L.a * L.w k * L.w k / 2 + L.om k) * L.a ^ 2 * en L.om m + L.a ^ 2 * L.w k ^ 2 / 2 by simp [t]; /-> ⊢ tinv L.t m * … - 1 - L.a * (en L.om m + L.om k) = (1 + (L.a * L.w k) ^ 2 / 2 + L.a * L.om k) * (tinv L.t m - 1 - L.a * en L.om m) + … + L.a ^ 2 * L.w k ^ 2 / 2 -/ ring]
    --> ⊢ (1 + (L.a * L.w k) ^ 2 / 2 + L.a * L.om k) * (tinv L.t m - 1 - L.a * en L.om m) + (L.a * L.w k * L.w k / 2 + L.om k) * L.a ^ 2 * en L.om m + L.a ^ 2 * L.w k ^ 2 / 2 ∈ …
    refine ⟨pos, ?_⟩
    --> ⊢ … ≤ 12 ^ deg (m + fun₀ | k => 1) * …
    grw [h2, h4, om_le, mul_left_comm L.a, aw_le]
    --> ⊢ (1 + 3 ^ 2 / 2 + 2 * 3) * (12 ^ deg m * (L.a * en L.w m) ^ 2) + (3 * L.w k / 2 + 2 * L.w k) * L.a ^ 2 * (2 * en L.w m) + L.a ^ 2 * L.w k ^ 2 / 2 ≤ …
    have : (1 : ℝ) ≤ 12 ^ deg m := one_le_pow₀ lin
    have p1 : 0 ≤ L.a ^ 2 * L.w k ^ 2 := pos
    have p2 : 0 ≤ L.a ^ 2 * L.w k * en L.w m := pos
    simp [pow_succ _ (deg m)]; /-> ⊢ … ≤ 12 ^ deg m * 12 * (L.a * (en L.w m + L.w k)) ^ 2 -/ nlinarith only [this, p1, p2]

lemma diag_err {E : ℝ} (hE : 0 ≤ E) (h : L.a * E ≤ 1) (m) : (exp (L.a * E) * tinv L.t m - 1 - L.a * (en L.om m + E)) ^ 2 ≤
    (2 + E) ^ 4 * L.a ^ 3 * (en L.w m + 1) * (2000 ^ deg m * (1 + en (L.w ^ 2) m)) := by
  obtain ⟨h1, h2⟩ := L.tinv_near m
  --> h1 : 0 ≤ tinv L.t m - 1 - L.a * en L.om m
  --> h2 : tinv L.t m - 1 - L.a * en L.om m ≤ 12 ^ deg m * (L.a * en L.w m) ^ 2
  have h3 : 0 ≤ en L.om m := by unfold en; positivity
  have h4 : en L.om m ≤ 2 * en L.w m := by simp only [en, mul_sum]; under k; grw [om_le]; /-> k : L.S;  x✝ : k ∈ univ  ⊢ ↑(m k) * (2 * L.w k) ≤ 2 * (↑(m k) * L.w k) -/ linarith
  have h5 := L.en_nonneg m
  --> h5 : 0 ≤ en L.w m
  have h6 : 0 ≤ en (L.w ^ 2) m := by simp only [en, Pi.pow_apply]; /-> ⊢ 0 ≤ ∑ x, ↑(m x) * L.w x ^ 2 -/ positivity
  have y0 : 0 ≤ L.a * E := pos
  have e1 := abs_exp_sub_one_sub_id_le ((abs_of_nonneg y0).trans_le h)
  --> e1 : |rexp (L.a * E) - 1 - L.a * E| ≤ (L.a * E) ^ 2
  have e2 := abs_exp_sub_one_le ((abs_of_nonneg y0).trans_le h)
  --> e2 : |rexp (L.a * E) - 1| ≤ 2 * |L.a * E|
  have e3 : |exp (L.a * E)| ≤ 4 := by grw [abs_exp, h, exp_one_lt_three]; /-> ⊢ 3 ≤ 4 -/ norm_num
  have k1 : |exp (L.a * E) * tinv L.t m - 1 - L.a * (en L.om m + E)| ≤ 12 ^ deg m * (L.a * (2 * en L.w m + E)) ^ 2 := by
    have := abs_add_le' (abs_add_le' e1 (abs_mul_le' e3 ((abs_of_nonneg h1).trans_le h2)))
      (abs_mul_le' e2 (abs_mul_le' (abs_of_pos L.a_pos).le ((abs_of_nonneg h3).trans_le h4)))
    --> this : |rexp (L.a * E) - 1 - L.a * E + rexp (L.a * E) * (tinv L.t m - 1 - L.a * en L.om m) + (rexp (L.a * E) - 1) * (L.a * en L.om m)| ≤ (L.a * E) ^ 2 + 4 * (12 ^ deg m * (L.a * en L.w m) ^ 2) + 2 * |L.a * E| * (L.a * (2 * en L.w m))
    refine le_trans (le_of_eq (by congr 1; ring)) (this.trans ?_)
    --> ⊢ (L.a * E) ^ 2 + 4 * (12 ^ deg m * (L.a * en L.w m) ^ 2) + 2 * |L.a * E| * (L.a * (2 * en L.w m)) ≤ …
    rw [abs_of_nonneg y0]
    --> ⊢ … + 2 * (L.a * E) * (L.a * (2 * en L.w m)) ≤ …
    linear_combination L.a ^ 2 * (E ^ 2 + 4 * E * en L.w m) * (one_le_pow₀ lin : (1 : ℝ) ≤ 12 ^ deg m)
  have k2 : L.a * (en L.w m + 1) ≤ (1 + 3) ^ deg m := by
    grw [← one_add_mul_le_pow lin, mul_add, add_comm, ← en_one, en, en, mul_sum, sum_mul]
    --> ⊢ L.a * 1 + ∑ i, L.a * (↑(m i) * L.w i) ≤ 1 + ∑ i, ↑(m i) * 1 i * 3
    exact add_le_add (by simp [a_le]) (by under k; grw [mul_left_comm, aw_le]; /-> k : L.S;  x✝ : k ∈ univ  ⊢ ↑(m k) * 3 ≤ ↑(m k) * 1 k * 3 -/ simp)
  have k3 : (en L.w m + 1) ^ 2 ≤ (1 + 1) ^ deg m * (1 + en (L.w ^ 2) m) := by
    have : en L.w m ^ 2 ≤ en 1 m * en (L.w ^ 2) m := sum_sq_le_sum_mul_sum_of_sq_le_mul _ (by simp)
      (fun _ _ => by simp only [Pi.pow_apply]; positivity) fun _ _ => by simp; /-> x✝¹ : L.S;  x✝ : x✝¹ ∈ univ  ⊢ (↑(m x✝¹) * L.w x✝¹) ^ 2 ≤ ↑(m x✝¹) * (↑(m x✝¹) * L.w x✝¹ ^ 2) -/ linarith
    rw [en_one] at this
    --> this : en L.w m ^ 2 ≤ ↑(deg m) * en (L.w ^ 2) m
    grw [← one_add_mul_le_pow (a := 1) lin (deg m)]
    --> ⊢ (en L.w m + 1) ^ 2 ≤ (1 + ↑(deg m) * 1) * (1 + en (L.w ^ 2) m)
    linarith [le_of_abs_le (am_gm pos h6 this)]
  grw [← sq_abs, k1, show 2 * en L.w m + E ≤ (2 + E) * (en L.w m + 1) by nlinarith only [hE, h5],
    ← (lin : (12 * 12 * (1 + 3) * (1 + 1) : ℝ) ≤ 2000)]
  --> ⊢ (12 ^ deg m * (L.a * ((2 + E) * (en L.w m + 1))) ^ 2) ^ 2 ≤ … * ((12 * 12 * (1 + 3) * (1 + 1)) ^ deg m * (1 + en (L.w ^ 2) m))
  simp only [mul_pow _ _ (deg m), mul_assoc]
  --> ⊢ … ≤ (2 + E) ^ 4 * (L.a ^ 3 * ((en L.w m + 1) * (12 ^ deg m * (12 ^ deg m * ((1 + 3) ^ deg m * ((1 + 1) ^ deg m * (1 + en (L.w ^ 2) m)))))))
  grw [← k2, ← k3]; apply le_of_eq; /-> ⊢ … = (2 + E) ^ 4 * (L.a ^ 3 * ((en L.w m + 1) * (12 ^ deg m * (12 ^ deg m * (L.a * (en L.w m + 1) * (en L.w m + 1) ^ 2))))) -/ ring

lemma expand {E ε : ℝ} (hE : 0 ≤ E) (hε : 0 < ε) (h : L.a * E ≤ 1) (hV : nm 100 L.V ≤ 1e9)
    (hc : 2.7 * L.l * (L.a * L.c ^ 2) ≤ 1) (f ψ) : |L.Bf E f ψ - L.a * ip 1 f (L.res E ψ)| ≤
      L.a * (ε * (L.H1 f + ip 1 f f) + L.a * ((2 + E) ^ 4 + 1e36) / ε * L.size ψ) := by
  have p1 (m) : 0 ≤ L.a * ε * (en L.w m * wt 1 m + wt 1 m) := by have := L.en_nonneg m; have := fac_pos m; unfold wt; /-> this✝ : 0 ≤ en L.w m;  this : 0 < fac m  ⊢ 0 ≤ L.a * ε * (en L.w m * (fac m * 1 ^ deg m) + fac m * 1 ^ deg m) -/ positivity
  have p2 (m) : 0 ≤ en (L.w ^ 2) m * wt 2000 m := by have := fac_pos m; simp only [en, wt, Pi.pow_apply]; /-> this : 0 < fac m  ⊢ 0 ≤ (∑ x, ↑(m x) * L.w x ^ 2) * (fac m * 2000 ^ deg m) -/ positivity
  have p3 (m) : 0 ≤ L.a ^ 2 * (2 + E) ^ 4 / ε * (wt 2000 m + en (L.w ^ 2) m * wt 2000 m) :=
    mul_nonneg pos (add_nonneg (wt_nonneg 2000 m) (p2 m))
  have k1 := pair_cs PSD.real.ip (fun m => exp (L.a * E) * (tinv L.t m * fac m) - wt 1 m - L.a * (en L.om m * wt 1 m + E * wt 1 m))
    PSD.real.nm .real .real p1 p3 zero_le_one (fun m => by
      --> m : L.S →₀ ℕ
      --> ⊢ (rexp (L.a * E) * (tinv L.t m * fac m) - wt 1 m - L.a * (en L.om m * wt 1 m + E * wt 1 m)) ^ 2 ≤ L.a * ε * (en L.w m * wt 1 m + wt 1 m) * (L.a ^ 2 * (2 + E) ^ 4 / ε * (wt 2000 m + en (L.w ^ 2) m * wt 2000 m))
      simp only [wt, one_pow]; field_simp; linear_combination fac m ^ 2 * L.diag_err hE h m) (by simp) f ψ
  --> k1 : PSD.real.nm (((pair PSD.real.ip fun m => rexp (L.a * E) * (tinv L.t m * fac m) - wt 1 m - L.a * (en L.om m * wt 1 m + E * wt 1 m)) f) ψ) ≤ 1 * ((PSD.real.fock (fun m => L.a * ε * (en L.w m * wt 1 m + wt 1 m)) p1).nm f * (PSD.real.fock (fun m => L.a ^ 2 * (2 + E) ^ 4 / ε * (wt 2000 m + en (L.w ^ 2) m * wt 2000 m)) p3).nm ψ)
  grw [one_mul, (le_div_iff₀' two_pos).2 ((mul_assoc ..).ge.trans (two_mul_le_add_sq (PSD.nm _ f) _)), PSD.nm_sq, PSD.nm_sq] at k1
  --> k1 : … ≤ ((….ip f) f + (….ip ψ) ψ) / 2
  simp only [PSD.real_nm, PSD.fock, ← df.eq_1, df_mul, df_sub, df_add, ← ip_dG, ← ip.eq_1] at k1
  --> k1 : |rexp (L.a * E) * ((df fun m => tinv L.t m * fac m) f) ψ - ((ip 1) f) ψ - L.a * (((ip 1) f) (dG L.om ψ) + E * ((ip 1) f) ψ)| ≤ (L.a * ε * (((ip 1) f) (dG L.w f) + ((ip 1) f) f) + L.a ^ 2 * (2 + E) ^ 4 / ε * (((ip 2000) ψ) ψ + ((ip 2000) ψ) (dG (L.w ^ 2) ψ))) / 2
  have k2 := int_abs_le (μ := GM L.S) (f := fun x => L.T.E x * (wf f x * wf ψ x) - wf f x * wf ψ x + L.a * (9 / 20) * (wf f x * wf (L.V ⋆ ψ) x))
    (g := fun x => (L.a * ε * wf f x ^ 2 + L.a ^ 2 / ε * wf (L.V ⋆ L.V ⋆ ψ) x ^ 2) / 2) (fun x => am_gm pos pos (by
      --> x : L.S → ℝ
      --> ⊢ (L.T.E x * (wf f x * wf ψ x) - wf f x * wf ψ x + L.a * (9 / 20) * (wf f x * wf ((wick L.V) ψ) x)) ^ 2 ≤ L.a * ε * wf f x ^ 2 * (L.a ^ 2 / ε * wf ((wick L.V) ((wick L.V) ψ)) x ^ 2)
      have e {y : ℝ} (h : y ≤ 1) : |exp y - 1 - y| ≤ y ^ 2 := (le_total (-1) y).elim
        (fun k => abs_exp_sub_one_sub_id_le (abs_le.2 ⟨k, h⟩)) fun k =>
        abs_le.2 ⟨by nlinarith only [k, exp_pos y], by nlinarith only [k, exp_le_one_iff.2 (lin : y ≤ 0)]⟩
      calc _ = |L.T.E x - 1 - -(L.a * (9 / 20 * wf L.V x))| ^ 2 * (wf f x * wf ψ x) ^ 2 := by rw [sq_abs, wf_wick]; /-> ⊢ (… + L.a * (9 / 20) * (wf f x * (wf L.V x * wf ψ x))) ^ 2 = (L.T.E x - 1 - -(L.a * (9 / 20 * wf L.V x))) ^ 2 * (wf f x * wf ψ x) ^ 2 -/ ring
        _ ≤ L.a * (9 / 20) ^ 4 * (L.a ^ 3 * wf L.V x ^ 4 * (wf f x * wf ψ x) ^ 2) := by
          simp only [T, tm]; grw [e (by grw [← V_ge]; linarith)]; /-> ⊢ ((-(L.a * (9 / 20 * wf L.V x))) ^ 2) ^ 2 * (wf f x * wf ψ x) ^ 2 ≤ … -/ linarith
        _ ≤ _ := by grw [(by linarith [L.a_le] : L.a * (9 / 20) ^ 4 ≤ 1), wf_wick, wf_wick]; apply le_of_eq; field)) fp
  --> k2 : |∫ (x : L.S → ℝ), L.T.E x * (wf f x * wf ψ x) - wf f x * wf ψ x + L.a * (9 / 20) * (wf f x * wf ((wick L.V) ψ) x) ∂GM L.S| ≤ ∫ (x : L.S → ℝ), (L.a * ε * wf f x ^ 2 + L.a ^ 2 / ε * wf ((wick L.V) ((wick L.V) ψ)) x ^ 2) / 2 ∂GM L.S
  simp only [sq (wf _ _)] at k2
  --> k2 : … ≤ ∫ (x : L.S → ℝ), (L.a * ε * (wf f x * wf f x) + L.a ^ 2 / ε * (wf ((wick L.V) ((wick L.V) ψ)) x * wf ((wick L.V) ((wick L.V) ψ)) x)) / 2 ∂GM L.S
  int_lin at k2
  --> k2 : |∫ (x : L.S → ℝ), L.T.E x * (wf f x * wf ψ x) ∂GM L.S - ∫ (x : L.S → ℝ), wf f x * wf ψ x ∂GM L.S + L.a * (9 / 20) * ∫ (a : L.S → ℝ), wf f a * wf ((wick L.V) ψ) a ∂GM L.S| ≤ (L.a * ε * ∫ (a : L.S → ℝ), wf f a * wf f a ∂GM L.S + L.a ^ 2 / ε * ∫ (a : L.S → ℝ), wf ((wick L.V) ((wick L.V) ψ)) a * wf ((wick L.V) ((wick L.V) ψ)) a ∂GM L.S) / 2
  simp only [wf_ip] at k2
  --> k2 : |… - ((ip 1) f) ψ + L.a * (9 / 20) * ((ip 1) f) ((wick L.V) ψ)| ≤ (L.a * ε * ((ip 1) f) f + L.a ^ 2 / ε * ((ip 1) ((wick L.V) ((wick L.V) ψ))) ((wick L.V) ((wick L.V) ψ))) / 2
  have k3 : nm 1 (L.V ⋆ L.V ⋆ ψ) ^ 2 ≤ 1e36 * L.size ψ := by
    have : 0 ≤ ip 2000 ψ (dG (L.w ^ 2) ψ) := ip_dG ψ ψ _ _ ▸ (PSD.real.fock _ p2).nonneg ψ
    grw [nm_wick (z' := 3) _ _ (by norm_num), nm_wick (z' := 100) _ _ (by norm_num), nm_mono L.V (by norm_num : (3 : ℝ≥0) ≤ 100), hV, hV,
      nm_mono ψ (by norm_num : (100 : ℝ≥0) ≤ 2000), size]
    --> ⊢ (1e9 * (1e9 * (nm 2000) ψ)) ^ 2 ≤ 1e36 * (((ip 2000) ψ) ψ + ((ip 2000) ψ) (dG (L.w ^ 2) ψ))
    simp only [mul_pow, nm_sq]; push_cast; /-> ⊢ 1e9 ^ 2 * (1e9 ^ 2 * ((ip 2000) ψ) ψ) ≤ 1e36 * (((ip 2000) ψ) ψ + ((ip 2000) ψ) (dG (L.w ^ 2) ψ)) -/ linarith only [this]
  have k4 : 0 ≤ L.H1 f := by rw [H1, ip_dG', one_mul]; /-> ⊢ 0 ≤ ∑ i, L.w i * ((ip 1) ((pderiv i) f)) ((pderiv i) f) -/ exact sum_nonneg fun _ _ => mul_nonneg pos (ip_nonneg _)
  have k5 : 0 ≤ L.size ψ := by nlinarith only [k3]
  have k6 := ip_nonneg f
  --> k6 : 0 ≤ ((ip 1) f) f
  rw [nm_sq, NNReal.coe_one] at k3
  --> k3 : ((ip 1) ((wick L.V) ((wick L.V) ψ))) ((wick L.V) ((wick L.V) ψ)) ≤ 1e36 * L.size ψ
  grw [k3] at k2
  --> k2 : … ≤ (L.a * ε * ((ip 1) f) f + L.a ^ 2 / ε * (1e36 * L.size ψ)) / 2
  refine le_trans (le_of_eq ?_) ((abs_sub_le' k1 k2).trans ?_)
  --> ⊢ … = |rexp (L.a * E) * ((df fun m => tinv L.t m * fac m) f) ψ - ((ip 1) f) ψ - L.a * (((ip 1) f) (dG L.om ψ) + E * ((ip 1) f) ψ) - (∫ (x : L.S → ℝ), L.T.E x * (wf f x * wf ψ x) ∂GM L.S - ((ip 1) f) ψ + L.a * (9 / 20) * ((ip 1) f) ((wick L.V) ψ))|
  · congr 1; simp [Bf, res]; /-> ⊢ … - … - L.a * (((ip 1) f) (dG L.om ψ) + 9 / 20 * ((ip 1) f) ((wick L.V) ψ) + E * ((ip 1) f) ψ) = rexp (L.a * E) * ((df fun m => tinv L.t m * fac m) f) ψ - ((ip 1) f) ψ - L.a * (((ip 1) f) (dG L.om ψ) + E * ((ip 1) f) ψ) - (∫ (x : L.S → ℝ), L.T.E x * (wf f x * wf ψ x) ∂GM L.S - ((ip 1) f) ψ + …) -/ ring
  --> ⊢ (L.a * ε * (((ip 1) f) (dG L.w f) + ((ip 1) f) f) + L.a ^ 2 * (2 + E) ^ 4 / ε * (((ip 2000) ψ) ψ + ((ip 2000) ψ) (dG (L.w ^ 2) ψ))) / 2 + (L.a * ε * ((ip 1) f) f + L.a ^ 2 / ε * (1e36 * L.size ψ)) / 2 ≤ …
  · rw [← size, ← H1, ← sub_nonneg]; ring_nf; /-> ⊢ 0 ≤ L.a * ε * L.H1 f * (1 / 2) + L.a ^ 2 * E * ε⁻¹ * L.size ψ * 16 + L.a ^ 2 * E ^ 2 * ε⁻¹ * L.size ψ * 12 + L.a ^ 2 * E ^ 3 * ε⁻¹ * L.size ψ * 4 + L.a ^ 2 * E ^ 4 * ε⁻¹ * L.size ψ * (1 / 2) + L.a ^ 2 * ε⁻¹ * L.size ψ * 500000000000000000000000000000000008 -/ positivity

/-- What the trial state has to satisfy. -/
structure Good (W : ℝ → ℝ) (e ε₁ ε₂ B : ℝ) (ψ : P L.S) : Prop where
  even : ∀ k, coeff 0 (pderiv k ψ) = 0
  norm : 0.9999 ≤ ip 1 ψ ψ
  size : L.size ψ ≤ B
  mean : |ip 1 ψ (L.res (L.l * e) ψ)| ≤ L.l * ε₁
  dual : 0 < ε₂ → ∀ f, coeff 0 f = 0 → ip 1 f (L.res (L.l * e) ψ) ^ 2 ≤ L.l * ε₂ * L.HW W f
end Lat

def Trial (l : ℕ) (W : ℝ → ℝ) (e ε₁ ε₂ : ℝ) : Prop := ∃ B, ∀ᶠ L in cont l, ∃ ψ, L.Good W e ε₁ ε₂ B ψ

variable {l : ℕ} {v W : ℝ → ℝ} {kb b k e ε₁ ε₂ Δ E : ℝ}

lemma expand_small (hl : 128 ≤ l) (hl' : l ≤ 10000) (hE : 0 ≤ E) (B : ℝ) {ε : ℝ} (hε : 0 < ε) : ∀ᶠ L in cont l, ∀ ψ, L.size ψ ≤ B →
    |L.Bf E ψ ψ - L.a * ip 1 ψ (L.res E ψ)| ≤ L.a * ε ∧
    ∀ f, coeff 0 f = 0 → |L.Bf E f ψ - L.a * ip 1 f (L.res E ψ)| ≤ L.a * (ε * (L.H1 f + 1)) := by
  obtain ⟨η, h0, rfl⟩ : ∃ η > 0, ε = η * (|B| + 2) := ⟨ε / (|B| + 2), pos, by field⟩
  --> ⊢ ∀ᶠ (L : Lat) in cont l, ∀ (ψ : P L.S), L.size ψ ≤ B → … ≤ L.a * (η * (|B| + 2)) ∧ ∀ (f : MvPolynomial L.S ℝ), coeff 0 f = 0 → … ≤ L.a * (η * (|B| + 2) * (L.H1 f + 1))
  filter_upwards [cont_c hl, cont_l l, cont_ac hl one_pos, cont_lt l (f := (· * E)) (b := 1) fp (by simp),
    cont_lt l (f := (· * ((2 + E) ^ 4 + 1e36) / η * B)) (b := η) fp (by simpa)] with L h1 h2 h3 h4 h5 ψ h
  --> L : Lat;  h1 : |L.c - L.C| ≤ 1e-36;  h2 : L.l = l;  h3 : 2.7 * ↑L.l * (L.a * L.c ^ 2) ≤ 1
  --> h4 : L.a * E < 1;  h5 : L.a * ((2 + E) ^ 4 + 1e36) / η * B < η;  ψ : P L.S;  h : L.size ψ ≤ B
  have k := L.expand hE h0 h4.le (L.V_le h1 (h2 ▸ hl')) h3
  --> k : ∀ (f ψ : P L.S), |L.Bf E f ψ - L.a * ((ip 1) f) (L.res E ψ)| ≤ L.a * (η * (L.H1 f + ((ip 1) f) f) + L.a * ((2 + E) ^ 4 + 1e36) / η * L.size ψ)
  refine ⟨?_, fun f hf => ?_⟩
  --> ⊢ |L.Bf E ψ ψ - L.a * ((ip 1) ψ) (L.res E ψ)| ≤ L.a * (η * (|B| + 2))
  · grw [k, L.H1_le, h, h5, ← le_abs_self]; gcongr; /-> ⊢ η * B + η ≤ η * (B + 2) -/ linarith
  --> f : MvPolynomial L.S ℝ;  hf : coeff 0 f = 0
  · have := (ip_nonneg f).trans (L.le_H1 hf)
    --> this : 0 ≤ L.H1 f
    grw [k, L.le_H1 hf, h, h5, ← abs_nonneg]; gcongr; /-> ⊢ η * (L.H1 f + L.H1 f) + η ≤ η * (0 + 2) * (L.H1 f + 1) -/ linarith

lemma LPA.coercive (A : LPA l v b) (hE : 0 ≤ E) (hb : l * b ≤ E + 2 * kb) (h0 : 0 < k) (b0 : 0 ≤ kb) (hW : ∀ w ≥ 1, w ≤ W w) (hk : ∀ w, v w = w - kb - 1.0001 * k * W w) :
    ∀ᶠ L in cont l, ∀ f, (∀ m, deg m < 2 → coeff m f = 0) → L.a * k * L.HW W f ≤ L.Bf E f f := by
  filter_upwards [A.ray, cont_lt l (f := fun a => exp (a * kb)) (b := 1 + k / 10000) fp (by simpa)] with L h h1 f hf
  --> L : Lat;  h : ∀ (f : P L.S), (L.tm (fun k => (1 + L.a * v (L.w k))⁻¹) ⋯).Ray (rexp (L.a * (↑l * b))) f
  --> h1 : rexp (L.a * kb) < 1 + k / 10000;  f : MvPolynomial L.S ℝ
  --> hf : ∀ (m : L.S →₀ ℕ), deg m < 2 → coeff m f = 0
  have w0 (q) : 0 ≤ W (L.w q) := le_trans pos (hW _ (L.one_le_w q))
  have e0 (m) : 0 ≤ en (W ∘ L.w) m := sum_nonneg fun q _ => by have := w0 q; dsimp; /-> m : L.S →₀ ℕ;  q : L.S;  x✝ : q ∈ univ;  this : 0 ≤ W (L.w q)  ⊢ 0 ≤ ↑(m q) * W (L.w q) -/ positivity
  have h : ∫ x, L.T.E x * wf f x ^ 2 ∂GM L.S ≤ _ := h f
  --> h : ∫ (x : L.S → ℝ), L.T.E x * wf f x ^ 2 ∂GM L.S ≤ rexp (L.a * (↑l * b)) * ((df fun m => tinv ….t m * fac m) f) f
  simp only [Lat.Bf, ← sq]
  --> ⊢ L.a * k * L.HW W f ≤ rexp (L.a * E) * ((df fun m => tinv L.t m * fac m) f) f - ∫ (x : L.S → ℝ), L.T.E x * wf f x ^ 2 ∂GM L.S
  grw [h, Lat.HW, ip_dG, ← df_mul, ← df_mul, ← df_mul, ← df_sub]
  --> ⊢ ((df fun m => L.a * k * (en (W ∘ L.w) m * wt 1 m)) f) f ≤ ((df fun m => rexp (L.a * E) * (tinv L.t m * fac m) - rexp (L.a * (↑l * b)) * (tinv (L.tm (fun k => (1 + L.a * v (L.w k))⁻¹) ⋯).t m * fac m)) f) f
  set t := (L.tm _ (A.t_mem L)).t
  --> ⊢ … ≤ ((df fun m => … - rexp (L.a * (↑l * b)) * (tinv t m * fac m)) f) f
  have key (m) : 1 ≤ tinv t m ∧ exp (L.a * kb) ^ deg m * tinv t m + L.a * k * en (W ∘ L.w) m ≤ tinv L.t m := by
    induction m using multi_ind with
    --> ⊢ 1 ≤ tinv t 0 ∧ rexp (L.a * kb) ^ deg 0 * tinv t 0 + L.a * k * en (W ∘ L.w) 0 ≤ tinv L.t 0
    | zero => simp
    | succ m q ih =>
      --> q : L.S
      --> ih : ∀ k_1 ≤ m, 1 ≤ tinv t k_1 ∧ rexp (L.a * kb) ^ deg k_1 * tinv t k_1 + L.a * k * en (W ∘ L.w) k_1 ≤ tinv L.t k_1
      --> ⊢ 1 ≤ tinv t (m + fun₀ | q => 1) ∧ rexp (L.a * kb) ^ deg (m + fun₀ | q => 1) * tinv t (m + fun₀ | q => 1) + L.a * k * en (W ∘ L.w) (m + fun₀ | q => 1) ≤ tinv L.t (m + fun₀ | q => 1)
      obtain ⟨i1, i2⟩ := ih m le_rfl
      --> i1 : 1 ≤ tinv t m;  i2 : rexp (L.a * kb) ^ deg m * tinv t m + L.a * k * en (W ∘ L.w) m ≤ tinv L.t m
      have := A.w_pos L q; have := e0 m; have := w0 q
      --> this✝¹ : 0 < v (L.w q);  this✝ : 0 ≤ en (W ∘ L.w) m;  this : 0 ≤ W (L.w q)
      have i5 : exp (L.a * kb) * (v (L.w q) + kb) + k * (W ∘ L.w) q ≤ L.w q := by
        grw [h1, hk, Function.comp_apply]; /-> ⊢ (1 + k / 10000) * (L.w q - kb - 1.0001 * k * W (L.w q) + kb) + k * W (L.w q) ≤ L.w q -/ linear_combination k / 10000 * (hW _ (L.one_le_w q) + 1.0001 * k * this)
      simp only [tinv_succ, en_succ, deg_add, deg_single, pow_succ, show (t q)⁻¹ = _ from inv_inv _]
      --> ⊢ 1 ≤ tinv t m * (1 + L.a * v (L.w q)) ∧ rexp (L.a * kb) ^ deg m * rexp (L.a * kb) * (tinv t m * (1 + L.a * v (L.w q))) + L.a * k * (en (W ∘ L.w) m + (W ∘ L.w) q) ≤ tinv L.t m * (L.t q)⁻¹
      refine ⟨one_le_mul_of_one_le_of_one_le i1 (le_add_of_nonneg_right pos), ?_⟩
      --> ⊢ rexp (L.a * kb) ^ deg m * rexp (L.a * kb) * (tinv t m * (1 + L.a * v (L.w q))) + L.a * k * (en (W ∘ L.w) m + (W ∘ L.w) q) ≤ tinv L.t m * (L.t q)⁻¹
      have i3 : 1 ≤ exp (L.a * kb) ^ deg m * tinv t m := one_le_mul_of_one_le_of_one_le (one_le_pow₀ (one_le_exp pos)) i1
      have i4 : exp (L.a * kb) * (1 - L.a * kb) ≤ 1 := by grw [one_sub_le_exp_neg, ← exp_add]; /-> ⊢ rexp (L.a * kb + -(L.a * kb)) ≤ 1 -/ simp
      have : 0 ≤ tinv L.t m := le_trans pos i2
      grw [← L.t_ge, ← i2]
      --> ⊢ … ≤ (rexp (L.a * kb) ^ deg m * tinv t m + L.a * k * en (W ∘ L.w) m) * (1 + L.a * L.w q)
      linear_combination exp (L.a * kb) ^ deg m * tinv t m * (i4 + L.a * i5) + L.a * k * le_mul_of_one_le_right (a := (W ∘ L.w) q) (w0 q) i3 +
        (pos : 0 ≤ L.a ^ 2 * k * en (W ∘ L.w) m * L.w q)
  refine df_mono f fun m hm => ?_
  --> m : L.S →₀ ℕ;  hm : m ∈ f.support  ⊢ L.a * k * (en (W ∘ L.w) m * wt 1 m) ≤ …
  obtain ⟨i1, i2⟩ := key m
  --> i1 : 1 ≤ tinv t m;  i2 : rexp (L.a * kb) ^ deg m * tinv t m + L.a * k * en (W ∘ L.w) m ≤ tinv L.t m
  have := e0 m; have := fac_pos m
  --> this✝ : 0 ≤ en (W ∘ L.w) m;  this : 0 < fac m
  grw [← i2, hb, ← pow_le_pow_right₀ (one_le_exp pos) (not_lt.1 fun k => mem_support_iff.1 hm (hf m k)), wt_one, two_mul]
  --> ⊢ L.a * k * (en (W ∘ L.w) m * fac m) ≤ rexp (L.a * E) * ((rexp (L.a * kb) ^ 2 * tinv t m + L.a * k * en (W ∘ L.w) m) * fac m) - rexp (L.a * (E + (kb + kb))) * (tinv t m * fac m)
  simp only [mul_add L.a, exp_add]
  --> ⊢ L.a * k * (en (W ∘ L.w) m * fac m) ≤ … - rexp (L.a * E) * (rexp (L.a * kb) * rexp (L.a * kb)) * (tinv t m * fac m)
  linear_combination L.a * k * en (W ∘ L.w) m * fac m * one_le_exp (pos : 0 ≤ L.a * E)

lemma Lat.ip_res (L : Lat) (f ψ) (e Δ : ℝ) : ip 1 f (L.res (L.l * (e + Δ)) ψ) = ip 1 f (L.res (L.l * e) ψ) + L.l * Δ * ip 1 f ψ := by
  simp [res]; /-> ⊢ ((ip 1) f) (dG L.om ψ) + 9 / 20 * ((ip 1) f) ((wick L.V) ψ) + ↑L.l * (e + Δ) * ((ip 1) f) ψ = ((ip 1) f) (dG L.om ψ) + 9 / 20 * ((ip 1) f) ((wick L.V) ψ) + ↑L.l * e * ((ip 1) f) ψ + ↑L.l * Δ * ((ip 1) f) ψ -/ ring

theorem Trial.up (h : Trial l W e ε₁ ε₂) (hl : 128 ≤ l) (hl' : l ≤ 10000) (h0 : 0 < Δ) (h1 : 1.003 * ε₁ ≤ Δ) (he : Δ ≤ e) :
    Up l (e + -Δ) := by
  obtain ⟨B, hB⟩ := h
  --> B : ℝ;  hB : ∀ᶠ (L : Lat) in cont l, ∃ ψ, L.Good W e ε₁ ε₂ B ψ
  filter_upwards [hB, cont_l l, expand_small hl hl' (E := l * (e + -Δ)) (mul_nonneg pos lin) B (ε := 1e-3 * l * Δ) pos] with L ⟨ψ, h⟩ el k
  --> L : Lat;  ψ : P L.S;  h : L.Good W e ε₁ ε₂ B ψ;  el : L.l = l
  --> k : ∀ (ψ : P L.S), L.size ψ ≤ B → |L.Bf (↑l * (e + -Δ)) ψ ψ - L.a * ((ip 1) ψ) (L.res (↑l * (e + -Δ)) ψ)| ≤ L.a * (1e-3 * ↑l * Δ) ∧ ∀ (f : MvPolynomial L.S ℝ), coeff 0 f = 0 → |L.Bf (↑l * (e + -Δ)) f ψ - L.a * ((ip 1) f) (L.res (↑l * (e + -Δ)) ψ)| ≤ L.a * (1e-3 * ↑l * Δ * (L.H1 f + 1))
  --> ⊢ ∃ f, ¬L.T.Ray (rexp (L.a * (↑l * (e + -Δ)))) f
  refine ⟨ψ, ?_⟩
  --> ⊢ ¬L.T.Ray (rexp (L.a * (↑l * (e + -Δ)))) ψ
  subst el
  --> hl : 128 ≤ L.l;  hl' : L.l ≤ 10000;  hB : ∀ᶠ (L : Lat) in cont L.l, ∃ ψ, L.Good W e ε₁ ε₂ B ψ
  --> k : ∀ (ψ : P L.S), L.size ψ ≤ B → |L.Bf (↑L.l * (e + -Δ)) ψ ψ - L.a * ((ip 1) ψ) (L.res (↑L.l * (e + -Δ)) ψ)| ≤ L.a * (1e-3 * ↑L.l * Δ) ∧ ∀ (f : MvPolynomial L.S ℝ), coeff 0 f = 0 → |L.Bf (↑L.l * (e + -Δ)) f ψ - L.a * ((ip 1) f) (L.res (↑L.l * (e + -Δ)) ψ)| ≤ L.a * (1e-3 * ↑L.l * Δ * (L.H1 f + 1))
  --> ⊢ ¬L.T.Ray (rexp (L.a * (↑L.l * (e + -Δ)))) ψ
  grw [L.ray_iff, not_le, sub_le_iff_le_add.1 (le_of_abs_le (k ψ h.size).1), L.ip_res, le_of_abs_le h.mean, mul_neg, neg_mul,
    ← h.norm, (lin : ε₁ ≤ 0.998 * Δ)]
  --> ⊢ L.a * (1e-3 * ↑L.l * Δ) + L.a * (↑L.l * (0.998 * Δ) + -(↑L.l * Δ * 0.9999)) < 0
  linarith [(pos : 0 < L.a * L.l * Δ)]

theorem Trial.low (h : Trial l W e ε₁ ε₂) (A : LPA l v b) (hl' : l ≤ 10000) (he : 0 ≤ e) (hb : l * b ≤ l * e + 2 * kb)
    (k0 : 0 < k) (b0 : 0 ≤ kb) (hW : ∀ w ≥ 1, w ≤ W w) (hk : ∀ w, v w = w - kb - 1.0001 * k * W w) (e0 : 0 < ε₂) (h0 : 0 < Δ) (h1 : 1.003 * (|ε₁| + ε₂ / k) ≤ Δ) (h2 : l * Δ ≤ 5e-7 * k) :
    Low l (e + Δ) := by
  obtain ⟨B, hB⟩ := h
  --> B : ℝ;  hB : ∀ᶠ (L : Lat) in cont l, ∃ ψ, L.Good W e ε₁ ε₂ B ψ
  have hl := A.hk.1
  --> hl : 128 ≤ l
  filter_upwards [hB, cont_l l, expand_small hl hl' (E := l * (e + Δ)) pos B (ε := 1e-4 * l * Δ) pos,
    A.coercive (E := l * (e + Δ)) pos (by grw [hb, ← h0]; simp) k0 b0 hW hk] with L ⟨ψ, h⟩ el ex co f hf
  --> L : Lat;  ψ : P L.S;  h : L.Good W e ε₁ ε₂ B ψ;  el : L.l = l
  --> ex : ∀ (ψ : P L.S), L.size ψ ≤ B → |L.Bf (↑l * (e + Δ)) ψ ψ - L.a * ((ip 1) ψ) (L.res (↑l * (e + Δ)) ψ)| ≤ L.a * (1e-4 * ↑l * Δ) ∧ ∀ (f : MvPolynomial L.S ℝ), coeff 0 f = 0 → |L.Bf (↑l * (e + Δ)) f ψ - L.a * ((ip 1) f) (L.res (↑l * (e + Δ)) ψ)| ≤ L.a * (1e-4 * ↑l * Δ * (L.H1 f + 1))
  --> co : ∀ (f : MvPolynomial L.S ℝ), (∀ (m : L.S →₀ ℕ), deg m < 2 → coeff m f = 0) → L.a * k * L.HW W f ≤ L.Bf (↑l * (e + Δ)) f f
  --> f : P L.S;  hf : Ev f  ⊢ L.T.Ray (rexp (L.a * (↑l * (e + Δ)))) f
  subst el
  --> A : LPA L.l v b;  hl' : L.l ≤ 10000;  hb : ↑L.l * b ≤ ↑L.l * e + 2 * kb;  h2 : ↑L.l * Δ ≤ 5e-7 * k
  --> hB : ∀ᶠ (L : Lat) in cont L.l, ∃ ψ, L.Good W e ε₁ ε₂ B ψ;  hl : 128 ≤ L.l
  --> ex : ∀ (ψ : P L.S), L.size ψ ≤ B → |L.Bf (↑L.l * (e + Δ)) ψ ψ - L.a * ((ip 1) ψ) (L.res (↑L.l * (e + Δ)) ψ)| ≤ L.a * (1e-4 * ↑L.l * Δ) ∧ ∀ (f : MvPolynomial L.S ℝ), coeff 0 f = 0 → |L.Bf (↑L.l * (e + Δ)) f ψ - L.a * ((ip 1) f) (L.res (↑L.l * (e + Δ)) ψ)| ≤ L.a * (1e-4 * ↑L.l * Δ * (L.H1 f + 1))
  --> co : ∀ (f : MvPolynomial L.S ℝ), … → L.a * k * L.HW W f ≤ L.Bf (↑L.l * (e + Δ)) f f
  --> ⊢ L.T.Ray (rexp (L.a * (↑L.l * (e + Δ)))) f
  obtain ⟨x1, x2⟩ := ex ψ h.size
  --> x1 : |L.Bf (↑L.l * (e + Δ)) ψ ψ - L.a * ((ip 1) ψ) (L.res (↑L.l * (e + Δ)) ψ)| ≤ L.a * (1e-4 * ↑L.l * Δ)
  --> x2 : ∀ (f : MvPolynomial L.S ℝ), coeff 0 f = 0 → |L.Bf (↑L.l * (e + Δ)) f ψ - L.a * ((ip 1) f) (L.res (↑L.l * (e + Δ)) ψ)| ≤ L.a * (1e-4 * ↑L.l * Δ * (L.H1 f + 1))
  have low {f : P L.S} (h : coeff 0 f = 0) (k : ∀ k, coeff (.single k 1) f = 0) (m) (hm : deg m < 2) : coeff m f = 0 := by
    obtain rfl | ⟨m, i, rfl⟩ := multi_cases m
    --> hm : deg 0 < 2  ⊢ coeff 0 f = 0
    · exact h
    --> i : L.S;  hm : deg (m + fun₀ | i => 1) < 2  ⊢ coeff (m + fun₀ | i => 1) f = 0
    rw [deg_eq_zero.1 (by simp only [deg_add, deg_single] at hm; omega : deg m = 0), zero_add, k]
  have ev (k) : coeff (.single k 1) ψ = 0 := by simpa [coeff_pderiv] using h.even k
  have hm := h.mean; have hn := h.norm
  --> hm : |((ip 1) ψ) (L.res (↑L.l * e) ψ)| ≤ ↑L.l * ε₁;  hn : 0.9999 ≤ ((ip 1) ψ) ψ
  grw [le_abs_self ε₁, (by linarith [abs_nonneg ε₁] : |ε₁| ≤ 0.9982 * Δ - 1.0011 * (ε₂ / k))] at hm
  --> hm : |((ip 1) ψ) (L.res (↑L.l * e) ψ)| ≤ ↑L.l * (0.9982 * Δ - 1.0011 * (ε₂ / k))
  rw [abs_le, L.ip_res] at x1
  --> x1 : -(L.a * (1e-4 * ↑L.l * Δ)) ≤ L.Bf (↑L.l * (e + Δ)) ψ ψ - L.a * (((ip 1) ψ) (L.res (↑L.l * e) ψ) + ↑L.l * Δ * ((ip 1) ψ) ψ) ∧ L.Bf (↑L.l * (e + Δ)) ψ ψ - L.a * (((ip 1) ψ) (L.res (↑L.l * e) ψ) + ↑L.l * Δ * ((ip 1) ψ) ψ) ≤ L.a * (1e-4 * ↑L.l * Δ)
  rw [abs_le] at hm
  --> hm : -(↑L.l * (0.9982 * Δ - 1.0011 * (ε₂ / k))) ≤ ((ip 1) ψ) (L.res (↑L.l * e) ψ) ∧ ((ip 1) ψ) (L.res (↑L.l * e) ψ) ≤ …
  have c0 : coeff 0 ψ ≠ 0 := fun c => by
    --> c : coeff 0 ψ = 0  ⊢ False
    have := co ψ (low c ev)
    --> this : L.a * k * L.HW W ψ ≤ L.Bf (↑L.l * (e + Δ)) ψ ψ
    grw [← L.le_HW hW, ← L.le_H1 c, sub_le_iff_le_add.1 x1.2, hm.2, ← div_pos e0 k0, ← mul_add, mul_assoc, mul_lt_mul_iff_right₀ L.a_pos] at this
    --> this : k * ((ip 1) ψ) ψ < 1e-4 * ↑L.l * Δ + (↑L.l * (0.9982 * Δ - 1.0011 * 0) + ↑L.l * Δ * ((ip 1) ψ) ψ)
    nlinarith only [this, h2, hn, k0]
  obtain ⟨c, g, g0, rfl⟩ : ∃ (c : ℝ) (g : P L.S), (∀ m, deg m < 2 → coeff m g = 0) ∧ f = c • ψ + g :=
    ⟨coeff 0 f / coeff 0 ψ, _, low (by simp [c0]) fun k => by simp [ev, hf (.single k 1)], (add_sub_cancel ..).symm⟩
  --> ⊢ L.T.Ray (rexp (L.a * (↑L.l * (e + Δ)))) (c • ψ + g)
  rw [L.ray_iff]
  --> ⊢ 0 ≤ L.Bf (↑L.l * (e + Δ)) (c • ψ + g) (c • ψ + g)
  obtain rfl | c0 := eq_or_ne c 0
  --> hf : Ev (0 • ψ + g)  ⊢ 0 ≤ L.Bf (↑L.l * (e + Δ)) (0 • ψ + g) (0 • ψ + g)
  · grw [zero_smul, zero_add, ← co g g0, ← L.le_HW hW, ← L.le_H1 (g0 0 (by simp)), ← ip_nonneg, mul_zero]
  --> c0 : c ≠ 0
  obtain ⟨g, rfl⟩ : ∃ u, g = c • u := ⟨c⁻¹ • g, by simp [c0]⟩
  --> ⊢ 0 ≤ L.Bf (↑L.l * (e + Δ)) (c • ψ + c • g) (c • ψ + c • g)
  simp only [coeff_smul, smul_eq_zero, c0, false_or] at g0
  --> g0 : ∀ (m : L.S →₀ ℕ), deg m < 2 → coeff m g = 0
  have bil (E) : L.Bf E (c • ψ + c • g) (c • ψ + c • g) = c ^ 2 * (L.Bf E ψ ψ + 2 * L.Bf E g ψ + L.Bf E g g) := by
    have H (x) : L.T.E x * (wf (c • ψ + c • g) x * wf (c • ψ + c • g) x) = c ^ 2 * (L.T.E x * (wf ψ x * wf ψ x) +
      2 * (L.T.E x * (wf g x * wf ψ x)) + L.T.E x * (wf g x * wf g x)) := by simp [wf]; /-> ⊢ L.T.E x * ((c * (wv x) ψ + c * (wv x) g) * (c * (wv x) ψ + c * (wv x) g)) = c ^ 2 * (L.T.E x * ((wv x) ψ * (wv x) ψ) + 2 * (L.T.E x * ((wv x) g * (wv x) ψ)) + L.T.E x * ((wv x) g * (wv x) g)) -/ ring
    simp only [Lat.Bf, H]; int_lin; simp [df_symm ψ g]; ring
  have g1 := g0 0 (by simp); have g2 := (L.le_H1 g1).trans (L.le_HW hW g); have g3 := (ip_nonneg g).trans g2
  --> g1 : coeff 0 g = 0;  g2 : ((ip 1) g) g ≤ L.HW W g;  g3 : 0 ≤ L.HW W g
  have x2 := neg_le_of_abs_le (x2 g g1)
  --> x2 : -(L.a * (1e-4 * ↑L.l * Δ * (L.H1 g + 1))) ≤ L.Bf (↑L.l * (e + Δ)) g ψ - L.a * ((ip 1) g) (L.res (↑L.l * (e + Δ)) ψ)
  grw [L.le_HW hW] at x2
  --> x2 : -(L.a * (1e-4 * ↑L.l * Δ * (L.HW W g + 1))) ≤ …
  have d1 := neg_le_of_abs_le (am_gm (a := L.l * (1.0011 * (ε₂ / k))) (b := 0.999 * k * L.HW W g) pos pos
    ((h.dual e0 g g1).trans (by field_simp; /-> ⊢ L.HW W g ≤ L.HW W g * 1.0011 * 0.999 -/ linarith only [g3])))
  --> d1 : -((↑L.l * (1.0011 * (ε₂ / k)) + 0.999 * k * L.HW W g) / 2) ≤ ((ip 1) g) (L.res (↑L.l * e) ψ)
  have d2 := ip_nonneg ((1e-3 : ℝ) • ψ + g)
  --> d2 : 0 ≤ ((ip 1) (1e-3 • ψ + g)) (1e-3 • ψ + g)
  simp [ip_symm ψ g] at d2
  --> d2 : 0 ≤ 1e-3 * (1e-3 * ((ip 1) ψ) ψ + ((ip 1) g) ψ) + (1e-3 * ((ip 1) g) ψ + ((ip 1) g) g)
  rw [L.ip_res] at x2
  --> x2 : … ≤ L.Bf (↑L.l * (e + Δ)) g ψ - L.a * (((ip 1) g) (L.res (↑L.l * e) ψ) + ↑L.l * Δ * ((ip 1) g) ψ)
  rw [bil]
  --> ⊢ 0 ≤ c ^ 2 * (L.Bf (↑L.l * (e + Δ)) ψ ψ + 2 * L.Bf (↑L.l * (e + Δ)) g ψ + L.Bf (↑L.l * (e + Δ)) g g)
  refine mul_nonneg pos ?_
  --> ⊢ 0 ≤ L.Bf (↑L.l * (e + Δ)) ψ ψ + 2 * L.Bf (↑L.l * (e + Δ)) g ψ + L.Bf (↑L.l * (e + Δ)) g g
  linear_combination (norm := skip) x1.1 + 2 * x2 + co g g0 + L.a * (hm.1 + 2 * d1 + L.l * Δ * (1000 * (d2 + g2) + 0.999 * hn) + 2000 * L.HW W g * h2)
  linarith only [(pos : 0 ≤ L.a * L.l * Δ * L.HW W g), (pos : 0 ≤ L.a * L.l * Δ)]

end Phi
end
end

section -- C.Words

/-! Automata, sums over words, Lyapunov functions, and cutting the circle. -/
set_option maxHeartbeats 400000
set_option autoImplicit false
noncomputable section
namespace Phi
open Finset Real Filter Topology Matrix

open scoped NNReal
abbrev Word := List Bool

section
variable {V W : Type} [AddCommGroup V] [Module ℝ V] [AddCommGroup W] [Module ℝ W] (c : ℝ) (m : ℕ) (F G : Word → V)

/-- The sum over words of length `m`, with weight `c` for each particle. -/
def Ew (c : ℝ) : ℕ → (Word → V) → V
  | 0, F => F []
  | m + 1, F => Ew c m fun w => F (false :: w) + c • F (true :: w)

lemma Ew_snoc : Ew c (m + 1) F = Ew c m fun w => F (w ++ [false]) + c • F (w ++ [true]) := by
  induction m generalizing F with
  --> ⊢ Ew c (0 + 1) F = Ew c 0 fun w => F (w ++ [false]) + c • F (w ++ [true])
  | zero => rfl
  --> ih : ∀ (F : Word → V), Ew c (m + 1) F = Ew c m fun w => F (w ++ [false]) + c • F (w ++ [true])
  --> ⊢ Ew c (m + 1 + 1) F = Ew c (m + 1) fun w => F (w ++ [false]) + c • F (w ++ [true])
  | succ m ih => rw [Ew, ih, Ew]; congr; ext; simp; /-> x✝ : Word  ⊢ F (false :: (x✝ ++ [false])) + c • F (true :: (x✝ ++ [false])) + (c • F (false :: (x✝ ++ [true])) + c • c • F (true :: (x✝ ++ [true]))) = F (false :: (x✝ ++ [false])) + c • F (false :: (x✝ ++ [true])) + (c • F (true :: (x✝ ++ [false])) + c • c • F (true :: (x✝ ++ [true]))) -/ module
lemma Ew_add : Ew c m (fun w => F w + G w) = Ew c m F + Ew c m G := by
  induction m generalizing F G with
  --> ⊢ (Ew c 0 fun w => F w + G w) = Ew c 0 F + Ew c 0 G
  | zero => rfl
  --> ih : ∀ (F G : Word → V), (Ew c m fun w => F w + G w) = Ew c m F + Ew c m G
  --> ⊢ (Ew c (m + 1) fun w => F w + G w) = Ew c (m + 1) F + Ew c (m + 1) G
  | succ m ih => simp only [Ew, ← ih]; congr; ext; /-> x✝ : Word  ⊢ F (false :: x✝) + G (false :: x✝) + c • (F (true :: x✝) + G (true :: x✝)) = F (false :: x✝) + c • F (true :: x✝) + (G (false :: x✝) + c • G (true :: x✝)) -/ module
lemma Ew_map (f : V →ₗ[ℝ] W) : Ew c m (fun w => f (F w)) = f (Ew c m F) := by
  induction m generalizing F with
  --> ⊢ (Ew c 0 fun w => f (F w)) = f (Ew c 0 F)
  | zero => rfl
  --> ih : ∀ (F : Word → V), (Ew c m fun w => f (F w)) = f (Ew c m F)
  --> ⊢ (Ew c (m + 1) fun w => f (F w)) = f (Ew c (m + 1) F)
  | succ m ih => simp [Ew, ← ih]
lemma Ew_mul (r : ℝ) (F : Word → ℝ) : Ew c m (fun w => r * F w) = r * Ew c m F := Ew_map c m F (.mul ℝ ℝ r)
@[simp] lemma Ew_zero : Ew c m (fun _ => (0 : V)) = 0 := Ew_map (V := V) c m 0 0
lemma Ew_sum {α : Type} (s : Finset α) (F : α → Word → V) : Ew c m (fun w => ∑ i ∈ s, F i w) = ∑ i ∈ s, Ew c m (F i) := by
  induction s using Finset.cons_induction <;> simp [Ew_add, *]

@[gcongr] lemma Ew_mono {c m} {F G : Word → ℝ} (hc : 0 ≤ c) (h : ∀ w, F w ≤ G w) : Ew c m F ≤ Ew c m G := by
  induction m generalizing F G with
  --> ⊢ Ew c 0 F ≤ Ew c 0 G
  | zero => exact h _
  --> ih : ∀ {F G : Word → ℝ}, (∀ (w : Word), F w ≤ G w) → Ew c m F ≤ Ew c m G
  --> ⊢ Ew c (m + 1) F ≤ Ew c (m + 1) G
  | succ m ih => exact ih fun w => by gcongr <;> exact h _
lemma Ew_nonneg {c m} {F : Word → ℝ} (hc : 0 ≤ c) (h : ∀ w, 0 ≤ F w) : 0 ≤ Ew c m F := by simpa using Ew_mono hc h

def PSD.ew (B : PSD V) {c : ℝ} (hc : 0 ≤ c) (m : ℕ) (f : Word → W →ₗ[ℝ] V) : PSD W where
  ip := .mk₂ ℝ (fun x y => Ew c m fun w => B.ip (f w x) (f w y)) (by simp [Ew_add]) (by simp [Ew_mul])
    (by simp [Ew_add]) (by simp [Ew_mul])
  symm x y := by simp [B.symm (f _ x)]
  nonneg x := Ew_nonneg hc fun _ => B.nonneg _
@[simp] lemma PSD.ew_ip (B : PSD V) (hc : 0 ≤ c) (f) (x y : W) :
    (B.ew hc m f).ip x y = Ew c m fun w => B.ip (f w x) (f w y) := rfl

def PSD.add (A B : PSD V) : PSD V := ⟨A.ip + B.ip, by simp [A.symm, B.symm], fun x => add_nonneg (A.nonneg x) (B.nonneg x)⟩
def PSD.smul (A : PSD V) {c : ℝ} (h : 0 ≤ c) : PSD V := ⟨c • A.ip, by simp [A.symm], fun x => mul_nonneg h (A.nonneg x)⟩
@[simp] lemma PSD.add_ip (A B : PSD V) (x y) : (A.add B).ip x y = A.ip x y + B.ip x y := rfl
@[simp] lemma PSD.smul_ip (A : PSD V) (h : 0 ≤ c) (x y) : (A.smul h).ip x y = c * A.ip x y := rfl
/-- The quadratic form. -/
def PSD.q (B : PSD V) (x : V) : ℝ := B.ip x x
lemma PSD.q_nonneg (B : PSD V) (x) : 0 ≤ B.q x := B.nonneg x
lemma PSD.q_eq (B : PSD V) (x) : B.q x = B.nm x ^ 2 := (B.nm_sq x).symm
lemma PSD.q_add (B : PSD V) (x y) : B.q (x + y) = B.q x + 2 * B.ip x y + B.q y := by simp [q, B.symm y x]; /-> ⊢ (B.ip x) x + (B.ip x) y + ((B.ip x) y + (B.ip y) y) = (B.ip x) x + 2 * (B.ip x) y + (B.ip y) y -/ ring
lemma PSD.q_sub (B : PSD V) (x y) : B.q (x - y) = B.q x - 2 * B.ip x y + B.q y := by simp [q, B.symm y x]; /-> ⊢ (B.ip x) x - (B.ip x) y - ((B.ip x) y - (B.ip y) y) = (B.ip x) x - 2 * (B.ip x) y + (B.ip y) y -/ ring
@[simp] lemma PSD.q_smul (B : PSD V) (x) : B.q (c • x) = c ^ 2 * B.q x := by simp [q]; /-> ⊢ c * (c * (B.ip x) x) = c ^ 2 * (B.ip x) x -/ ring
@[simp] lemma PSD.q_zero (B : PSD V) : B.q 0 = 0 := by simp [q]

open Lean Meta Mathlib.Meta.Positivity in
@[positivity PSD.q _ _] meta def evalQ : PositivityExt where eval _ p e :=
  match p with | none => pure .none | some _ => do
  let e ← whnfR (← instantiateMVars e)
  let .const n u := e.getAppFn | return .none
  return .nonnegative (mkAppN (mkConst (n.appendAfter "_nonneg") u) e.getAppArgs)
end

variable {I J D : Type} [Fintype I] [DecidableEq I] [Fintype J] [DecidableEq J] [Fintype D] [DecidableEq D]

/-- The Euclidean form. -/
def eu : PSD (I → ℝ) := PSD.real.pi univ
lemma eu_ip (x y : I → ℝ) : eu.ip x y = x ⬝ᵥ y := by simp [eu, dotProduct]
lemma eu_q (x : I → ℝ) : eu.q x = ∑ i, x i ^ 2 := by simp [PSD.q, eu, sq]
lemma eu_le (x : I → ℝ) (i) : x i ^ 2 ≤ eu.q x := eu_q x ▸ single_le_sum (fun i _ => sq_nonneg (x i)) (mem_univ i)
def wtd (ω : I → ℝ) : PSD (I → ℝ) := eu.comap (.mul ℝ _ ω)
lemma wtd_ip (ω x y : I → ℝ) : (wtd ω).ip x y = ∑ i, ω i ^ 2 * (x i * y i) := by simp [wtd, eu]; under i; /-> i : I;  x✝ : i ∈ univ  ⊢ ω i * x i * (ω i * y i) = ω i ^ 2 * (x i * y i) -/ ring
lemma wtd_q (ω x : I → ℝ) : (wtd ω).q x = ∑ i, (ω i * x i) ^ 2 := eu_q _
lemma wtd_cs {ω : I → ℝ} (h : ∀ i, ω i ≠ 0) (x y) : (x ⬝ᵥ y) ^ 2 ≤ (wtd ω⁻¹).q y * (wtd ω).q x := by
  rw [wtd_q, wtd_q]; /-> ⊢ (x ⬝ᵥ y) ^ 2 ≤ (∑ i, (ω⁻¹ i * y i) ^ 2) * ∑ i, (ω i * x i) ^ 2 -/ exact le_trans (le_of_eq (by congr 1; under i; simp [field, h])) (sum_mul_sq_le_sq_mul_sq ..)

lemma PSD.expand (B : PSD (I → ℝ)) (x y) : B.ip x y = ∑ j, ∑ i, y j * (x i * B.ip (Pi.single i 1) (Pi.single j 1)) := by
  conv_lhs => rw [pi_eq_sum_univ' x, pi_eq_sum_univ' y]
  --> ⊢ (B.ip (∑ i, x i • Pi.single i 1)) (∑ i, y i • Pi.single i 1) = …
  simp [Finset.mul_sum]

open scoped MatrixOrder in
lemma PSD.factor (B : PSD (I → ℝ)) : ∃ N : Matrix I I ℝ, ∀ x y, B.ip x y = eu.ip (N *ᵥ x) (N *ᵥ y) := by
  obtain ⟨N, h⟩ := CStarAlgebra.nonneg_iff_eq_star_mul_self.1
    (PosSemidef.of_dotProduct_mulVec_nonneg (M := B.ip.toMatrix₂' ℝ) (by ext; /-> i✝ j✝ : I  ⊢ ((LinearMap.toMatrix₂' ℝ) B.ip)ᴴ i✝ j✝ = (LinearMap.toMatrix₂' ℝ) B.ip i✝ j✝ -/ simp [B.symm])
      fun x => by simpa [← toLinearMap₂'_apply'] using B.nonneg x).nonneg
  --> N : Matrix I I ℝ;  h : (LinearMap.toMatrix₂' ℝ) B.ip = star N * N
  refine ⟨N, fun x y => ?_⟩
  --> x y : I → ℝ
  rw [eu_ip, ← vecMul_transpose N x, ← dotProduct_mulVec, mulVec_mulVec, ← toLinearMap₂'_apply', ← show _ = Nᵀ * N from h]
  --> ⊢ (B.ip x) y = (((toLinearMap₂' ℝ) ((LinearMap.toMatrix₂' ℝ) B.ip)) x) y
  simp

lemma mulVec_q (N : Matrix J I ℝ) (x) : eu.q (N *ᵥ x) ≤ (∑ j, eu.q (N j)) * eu.q x := by
  simp only [eu_q]; rw [Finset.sum_mul]; under j; /-> j : J;  x✝ : j ∈ univ  ⊢ (N *ᵥ x) j ^ 2 ≤ (∑ i, N j i ^ 2) * ∑ i, x i ^ 2 -/ exact sum_mul_sq_le_sq_mul_sq ..

def PSD.Def (B : PSD (I → ℝ)) : Prop := ∀ x, B.q x ≤ 0 → x = 0

lemma eu_def : (eu (I := I)).Def := fun x h => funext fun i => by simpa using (eu_le x i).trans h
lemma wtd_def {ω : I → ℝ} (h : ∀ i, ω i ≠ 0) : (wtd ω).Def := fun x k => by simpa [funext_iff, h] using eu_def _ k

lemma PSD.Def.dom {B : PSD (I → ℝ)} (h : B.Def) (A : PSD (J → ℝ)) (M : Matrix J I ℝ) : ∃ K ≥ 0, ∀ x, A.q (M *ᵥ x) ≤ K * B.q x := by
  obtain ⟨N, hN⟩ := B.factor
  --> N : Matrix I I ℝ;  hN : ∀ (x y : I → ℝ), (B.ip x) y = (eu.ip (N *ᵥ x)) (N *ᵥ y)
  obtain ⟨S, hS⟩ := A.factor
  --> S : Matrix J J ℝ;  hS : ∀ (x y : J → ℝ), (A.ip x) y = (eu.ip (S *ᵥ x)) (S *ᵥ y)
  have : N.det ≠ 0 := fun k => by
    --> k : N.det = 0  ⊢ False
    obtain ⟨x, h1, h2⟩ := exists_mulVec_eq_zero_iff.2 k
    --> x : I → ℝ;  h1 : x ≠ 0;  h2 : N *ᵥ x = 0
    exact h1 (h x (by simp [q, hN, h2]))
  refine ⟨∑ j, eu.q ((S * M * N⁻¹) j), pos, fun x => ?_⟩
  --> x : I → ℝ  ⊢ A.q (M *ᵥ x) ≤ (∑ j, eu.q ((S * M * N⁻¹) j)) * B.q x
  simpa [q, hN, hS, this] using mulVec_q (S * M * N⁻¹) (N *ᵥ x)

lemma PSD.Def.small {B : PSD (I → ℝ)} (h : B.Def) (l) (A : PSD (J → ℝ)) (M : Matrix J I ℝ) {ε : ℝ} (hε : 0 < ε) :
    ∀ᶠ L in cont l, ∀ x, L.a * A.q (M *ᵥ x) ≤ ε * B.q x := by
  obtain ⟨K, -, h⟩ := h.dom A M
  --> K : ℝ;  h : ∀ (x : I → ℝ), A.q (M *ᵥ x) ≤ K * B.q x
  filter_upwards [cont_lt l (f := (· * K)) (b := ε) fp (by simpa)] with L k x
  --> L : Lat;  k : L.a * K < ε;  x : I → ℝ
  grw [h, ← mul_assoc, k]

@[ext] structure Aut (I : Type) where
  (Q R : Matrix I I ℝ)

def Lat.wn (L : Lat) (z : ℝ≥0) (m : ℕ) : PSD (Word → ℝ) := PSD.real.ew (pos : 0 ≤ z * L.a) m .proj

lemma Lat.wn_q (L : Lat) (z m F) : (L.wn z m).q F = Ew (z * L.a) m fun w => F w ^ 2 := by simp [wn, PSD.q, sq]

lemma Lat.pow_le (L : Lat) {θ : ℝ} (h : 0 ≤ θ) {m} (hm : m ≤ L.M) : exp (L.a * θ) ^ m ≤ exp (θ * L.l) := by
  grw [← exp_nat_mul, hm, M_eq]; field_simp; rfl
lemma Lat.pow_le' (L : Lat) {μ : ℝ} (h : μ ≤ 1) : exp (L.a * -μ) ^ (L.M - 1) ≤ 3 * exp (-μ * L.l) := by
  grw [← exp_nat_mul, ← exp_one_lt_three, ← exp_add, exp_le_exp, Nat.cast_pred (NeZero.pos _), M_eq]
  --> ⊢ (↑L.l / L.a - 1) * (L.a * -μ) ≤ 1 + -μ * ↑L.l
  field_simp; /-> ⊢ -((↑L.l - L.a) * μ) ≤ 1 + -(↑L.l * μ) -/ nlinarith [L.a_le, L.a_pos]

namespace Aut
variable (A : Aut I) (a : ℝ)
def step (b : Bool) : Matrix I I ℝ := bif b then A.R else 1 + a • A.Q
@[simp] lemma step_true : A.step a true = A.R := rfl
@[simp] lemma step_false : A.step a false = 1 + a • A.Q := rfl
def W (w : Word) : Matrix I I ℝ := (w.map (A.step a)).prod
@[simp] lemma W_nil : A.W a [] = 1 := rfl
@[simp] lemma W_cons (b w) : A.W a (b :: w) = A.step a b * A.W a w := rfl
@[simp] lemma W_append (v w) : A.W a (v ++ w) = A.W a v * A.W a w := by simp [W]

def amp : Matrix I I ℝ →ₗ[ℝ] Word → ℝ := .pi fun w => traceLinearMap I ℝ ℝ ∘ₗ .mul ℝ _ (A.W a w)
lemma amp_apply (B w) : A.amp a B w = (A.W a w * B).trace := rfl
/-- The norm of the state with one insertion. -/
def N (L : Lat) (z : ℝ≥0) : Seminorm ℝ (Matrix I I ℝ) := (L.wn z (L.M - 1)).nm.comp (A.amp L.a)

def Hom (S : Aut D) (E : Matrix I D ℝ) : Prop := A.Q * E = E * S.Q ∧ A.R * E = E * S.R

@[simps] def cut (γ : ℝ) (u v : I → ℝ) : Aut I := ⟨A.Q - γ • vecMulVec u v, A.R⟩

def Lyap (B : PSD (I → ℝ)) (z μ : ℝ) : Prop := ∀ y, 2 * B.ip y (y ᵥ* A.Q) + z * B.q (y ᵥ* A.R) + 2 * μ * B.q y ≤ 0

variable {A} {S : Aut D} {E : Matrix I D ℝ} {z : ℝ≥0} {μ θ γ : ℝ} {ω : I → ℝ} {B C : PSD (I → ℝ)} (l : ℕ)

lemma Hom.step (h : A.Hom S E) (b) : A.step a b * E = E * S.step a b := by
  cases b <;> simp [Matrix.add_mul, Matrix.mul_add, h.1, h.2]
lemma Hom.W (h : A.Hom S E) (w) : A.W a w * E = E * S.W a w := by
  induction w with
  --> ⊢ A.W a [] * E = E * S.W a []
  | nil => simp
  --> b : Bool;  w : List Bool;  ih : A.W a w * E = E * S.W a w  ⊢ A.W a (b :: w) * E = E * S.W a (b :: w)
  | cons b w ih => rw [W_cons, W_cons, Matrix.mul_assoc, ih, ← Matrix.mul_assoc, h.step, Matrix.mul_assoc]
lemma Hom.amp (h : A.Hom S E) (B : Matrix D I ℝ) : A.amp a (E * B) = S.amp a (B * E) := by
  ext w; simp only [amp_apply, ← Matrix.mul_assoc, h.W]; /-> w : Word  ⊢ (E * S.W a w * B).trace = (S.W a w * B * E).trace -/ exact (trace_mul_cycle ..).symm
lemma Hom.cut (h : A.Hom S E) (γ u v) : (A.cut γ (E *ᵥ u) v).Hom (S.cut γ u (v ᵥ* E)) E :=
  ⟨by simp [Matrix.sub_mul, Matrix.mul_sub, h.1, vecMulVec_mul, mul_vecMulVec], h.2⟩

/-- A cut does not matter for rows that start outside the range of `E`. -/
lemma Hom.amp_cut (h : A.Hom S E) (γ u v) (c : Matrix I J ℝ) {r : Matrix J I ℝ} (hr : r * E = 0) :
    A.amp a (c * r) = (A.cut γ (E *ᵥ u) v).amp a (c * r) := by
  ext w; simp only [amp_apply, ← Matrix.mul_assoc, trace_mul_cycle _ c]; congr 2
  --> w : Word  ⊢ r * A.W a w = r * (A.cut γ (E *ᵥ u) v).W a w
  induction w generalizing r with
  --> ⊢ r * A.W a [] = r * (A.cut γ (E *ᵥ u) v).W a []
  | nil => rfl
  | cons b w ih =>
    --> b : Bool;  w : List Bool
    --> ih : ∀ {r : Matrix J I ℝ}, r * E = 0 → r * A.W a w = r * (A.cut γ (E *ᵥ u) v).W a w
    --> ⊢ r * A.W a (b :: w) = r * (A.cut γ (E *ᵥ u) v).W a (b :: w)
    rw [W_cons, ← Matrix.mul_assoc, ih (by rw [Matrix.mul_assoc, h.step, ← Matrix.mul_assoc, hr]; simp), W_cons, ← Matrix.mul_assoc]
    --> ⊢ r * A.step a b * (A.cut γ (E *ᵥ u) v).W a w = r * (A.cut γ (E *ᵥ u) v).step a b * (A.cut γ (E *ᵥ u) v).W a w
    cases b <;> simp [Matrix.mul_add, Matrix.mul_sub, mul_vecMulVec, hr]

lemma Lyap.disc {z} (h : A.Lyap B z μ) (hB : B.Def) : ∀ᶠ L in cont l, ∀ y,
    B.q (y + L.a • y ᵥ* A.Q) + z * L.a * B.q (y ᵥ* A.R) ≤ (1 - 2 * L.a * (μ - 1e-3)) * B.q y := by
  filter_upwards [hB.small l B A.Qᵀ (ε := 2e-3) pos] with L k y
  --> L : Lat;  k : ∀ (x : I → ℝ), L.a * B.q (A.Qᵀ *ᵥ x) ≤ 2e-3 * B.q x;  y : I → ℝ
  simp only [mulVec_transpose, PSD.q_add, map_smul, PSD.q_smul] at k ⊢
  --> k : ∀ (x : I → ℝ), L.a * B.q (x ᵥ* A.Q) ≤ 2e-3 * B.q x
  --> ⊢ B.q y + 2 * L.a • (B.ip y) (y ᵥ* A.Q) + L.a ^ 2 * B.q (y ᵥ* A.Q) + z * L.a * B.q (y ᵥ* A.R) ≤ (1 - 2 * L.a * (μ - 1e-3)) * B.q y
  linear_combination L.a * (h y + k y)

lemma Lyap.decay (h : A.Lyap B z μ) (hB : B.Def) (hμ : μ ≤ 1) : ∀ᶠ L in cont l, ∀ y,
    Ew (z * L.a) (L.M - 1) (fun w => B.q (y ᵥ* A.W L.a w)) ≤ (3 * exp (-(μ - 1e-3) * l)) ^ 2 * B.q y := by
  filter_upwards [h.disc l hB, cont_l l] with L k hl y
  --> L : Lat
  --> k : ∀ (y : I → ℝ), B.q (y + L.a • y ᵥ* A.Q) + ↑z * L.a * B.q (y ᵥ* A.R) ≤ (1 - 2 * L.a * (μ - 1e-3)) * B.q y
  --> hl : L.l = l;  y : I → ℝ
  grw [← hl, ← L.pow_le' lin, pow_right_comm, ← exp_nat_mul _ 2]
  --> ⊢ (Ew (↑z * L.a) (L.M - 1) fun w => B.q (y ᵥ* A.W L.a w)) ≤ rexp (↑2 * (L.a * -(μ - 1e-3))) ^ (L.M - 1) * B.q y
  induction L.M - 1 with
  --> ⊢ (Ew (↑z * L.a) 0 fun w => B.q (y ᵥ* A.W L.a w)) ≤ rexp (↑2 * (L.a * -(μ - 1e-3))) ^ 0 * B.q y
  | zero => simp [Ew]
  | succ m ih =>
    --> m : ℕ
    --> ih : (Ew (↑z * L.a) m fun w => B.q (y ᵥ* A.W L.a w)) ≤ rexp (↑2 * (L.a * -(μ - 1e-3))) ^ m * B.q y
    --> ⊢ (Ew (↑z * L.a) (m + 1) fun w => B.q (y ᵥ* A.W L.a w)) ≤ rexp (↑2 * (L.a * -(μ - 1e-3))) ^ (m + 1) * B.q y
    grw [pow_succ', mul_assoc, ← ih, ← Ew_mul, Ew_snoc]; gcongr with w
    --> w : Word
    --> ⊢ B.q (y ᵥ* A.W L.a (w ++ [false])) + (↑z * L.a) • B.q (y ᵥ* A.W L.a (w ++ [true])) ≤ rexp (↑2 * (L.a * -(μ - 1e-3))) * B.q (y ᵥ* A.W L.a w)
    grw [← add_one_le_exp]
    --> ⊢ … ≤ (↑2 * (L.a * -(μ - 1e-3)) + 1) * B.q (y ᵥ* A.W L.a w)
    simp [← vecMul_vecMul, vecMul_add, vecMul_smul]; /-> ⊢ B.q (y ᵥ* A.W L.a w + L.a • y ᵥ* A.W L.a w ᵥ* A.Q) + ↑z * L.a * B.q (y ᵥ* A.W L.a w ᵥ* A.R) ≤ (2 * (L.a * (1e-3 - μ)) + 1) * B.q (y ᵥ* A.W L.a w) -/ linarith [k (y ᵥ* A.W L.a w)]

lemma Lyap.N_le (h : A.Lyap (wtd ω) z μ) (hω : ∀ i, ω i ≠ 0) (hμ : μ ≤ 1) : ∀ᶠ L in cont l, ∀ (c : Matrix I J ℝ) (r : Matrix J I ℝ),
    A.N L z (c * r) ≤ 3 * exp (-(μ - 1e-3) * l) * (√(∑ j, (wtd ω⁻¹).q (cᵀ j)) * √(∑ j, (wtd ω).q (r j))) := by
  filter_upwards [h.decay l (wtd_def hω) hμ] with L k c r
  --> L : Lat
  --> k : ∀ (y : I → ℝ), (Ew (↑z * L.a) (L.M - 1) fun w => (wtd ω).q (y ᵥ* A.W L.a w)) ≤ (3 * rexp (-(μ - 1e-3) * ↑l)) ^ 2 * (wtd ω).q y
  --> c : Matrix I J ℝ;  r : Matrix J I ℝ
  have : A.amp L.a (c * r) = ∑ j, fun w => r j ᵥ* A.W L.a w ⬝ᵥ cᵀ j := by
    ext w; rw [amp_apply, ← Matrix.mul_assoc, trace_mul_cycle, Finset.sum_apply]; /-> w : Word  ⊢ (r * A.W L.a w * c).trace = ∑ c_1, r c_1 ᵥ* A.W L.a w ⬝ᵥ cᵀ c_1 -/ rfl
  grw [N, Seminorm.comp_apply, this, sn_sum, ← sum_sqrt_mul_sqrt_le _ (fun _ => pos) fun _ => pos, Finset.mul_sum]
  --> ⊢ (∑ i, (L.wn z (L.M - 1)).nm fun w => r i ᵥ* A.W L.a w ⬝ᵥ cᵀ i) ≤ ∑ i, 3 * rexp (-(μ - 1e-3) * ↑l) * (√((wtd ω⁻¹).q (cᵀ i)) * √((wtd ω).q (r i)))
  under j
  --> j : J;  x✝ : j ∈ univ
  --> ⊢ ((L.wn z (L.M - 1)).nm fun w => r j ᵥ* A.W L.a w ⬝ᵥ cᵀ j) ≤ 3 * rexp (-(μ - 1e-3) * ↑l) * (√((wtd ω⁻¹).q (cᵀ j)) * √((wtd ω).q (r j)))
  refine le_of_sq pos ?_
  --> ⊢ … ^ 2 ≤ (3 * rexp (-(μ - 1e-3) * ↑l) * …) ^ 2
  grw [← PSD.q_eq, L.wn_q, wtd_cs hω, Ew_mul, k]
  --> ⊢ (wtd ω⁻¹).q (cᵀ j) * ((3 * rexp (-(μ - 1e-3) * ↑l)) ^ 2 * (wtd ω).q (r j)) ≤ …
  simp only [mul_pow, sq_sqrt, PSD.q_nonneg]; /-> ⊢ (wtd ω⁻¹).q (cᵀ j) * (3 ^ 2 * rexp (-(μ - 1e-3) * ↑l) ^ 2 * (wtd ω).q (r j)) ≤ 3 ^ 2 * rexp (-(μ - 1e-3) * ↑l) ^ 2 * ((wtd ω⁻¹).q (cᵀ j) * (wtd ω).q (r j)) -/ linarith

variable (A) in
/-- The time integral of a form on columns. -/
def flux (L : Lat) (z : ℝ≥0) (C : PSD (I → ℝ)) (k : ℕ) : PSD (I → ℝ) :=
  .smul (.sum (range k) fun m => C.ew (pos : 0 ≤ z * L.a) m fun w => (A.W L.a w).mulVecLin) L.a_pos.le

lemma flux_q (L k c) : (A.flux L z C k).q c = L.a * ∑ m ∈ range k, Ew (z * L.a) m fun w => C.q (A.W L.a w *ᵥ c) := by
  simp [flux, PSD.q]

/-- Bessel's inequality. -/
lemma bessel (h : ∀ c, 2 * B.ip c (A.Q *ᵥ c) + z * B.q (A.R *ᵥ c) ≤ 0.99 * θ * B.q c + C.q c) (hθ : 0 < θ) (hB : (B.add C).Def) :
    ∀ᶠ L in cont l, ∀ c, ∀ m ≤ L.M, Ew (z * L.a) m (fun w => B.q (A.W L.a w *ᵥ c)) ≤
      1.001 * exp (θ * l) * (B.q c + (A.flux L z C L.M).q c) := by
  filter_upwards [hB.small l B A.Q (ε := min (0.01 * θ) 1e-3) pos, cont_l l] with L k hl c m hm
  --> L : Lat;  k : ∀ (x : I → ℝ), L.a * B.q (A.Q *ᵥ x) ≤ min (1e-2 * θ) 1e-3 * (B.add C).q x;  hl : L.l = l
  --> c : I → ℝ;  m : ℕ;  hm : m ≤ L.M
  have : Ew (z * L.a) m (fun w => B.q (A.W L.a w *ᵥ c)) ≤ exp (L.a * θ) ^ m * (1.001 * (B.q c + (A.flux L z C m).q c)) := by
    clear hm
    induction m with
    --> ⊢ (Ew (↑z * L.a) 0 fun w => B.q (A.W L.a w *ᵥ c)) ≤ rexp (L.a * θ) ^ 0 * (1.001 * (B.q c + (A.flux L z C 0).q c))
    | zero => simp [Ew, flux_q]; /-> ⊢ B.q c ≤ 1.001 * B.q c -/ linarith [B.q_nonneg c]
    | succ m ih =>
      --> ih : (Ew (↑z * L.a) m fun w => B.q (A.W L.a w *ᵥ c)) ≤ rexp (L.a * θ) ^ m * (1.001 * (B.q c + (A.flux L z C m).q c))
      --> ⊢ (Ew (↑z * L.a) (m + 1) fun w => B.q (A.W L.a w *ᵥ c)) ≤ rexp (L.a * θ) ^ (m + 1) * (1.001 * (B.q c + (A.flux L z C (m + 1)).q c))
      calc _ ≤ Ew (z * L.a) m fun w => exp (L.a * θ) * B.q (A.W L.a w *ᵥ c) + 1.001 * L.a * C.q (A.W L.a w *ᵥ c) := by
            rw [Ew]; refine Ew_mono pos fun w => ?_
            --> w : Word  ⊢ B.q (A.W L.a (false :: w) *ᵥ c) + (↑z * L.a) • B.q (A.W L.a (true :: w) *ᵥ c) ≤ …
            grw [← add_one_le_exp]
            --> ⊢ … ≤ (L.a * θ + 1) * B.q (A.W L.a w *ᵥ c) + 1.001 * L.a * C.q (A.W L.a w *ᵥ c)
            simp [← mulVec_mulVec, add_mulVec, smul_mulVec, PSD.q_add]
            --> ⊢ B.q (A.W L.a w *ᵥ c) + 2 * (L.a * (B.ip (A.W L.a w *ᵥ c)) (A.Q *ᵥ A.W L.a w *ᵥ c)) + L.a ^ 2 * B.q (A.Q *ᵥ A.W L.a w *ᵥ c) + ↑z * L.a * B.q (A.R *ᵥ A.W L.a w *ᵥ c) ≤ …
            generalize A.W L.a w *ᵥ c = x
            --> x : I → ℝ
            --> ⊢ B.q x + 2 * (L.a * (B.ip x) (A.Q *ᵥ x)) + L.a ^ 2 * B.q (A.Q *ᵥ x) + ↑z * L.a * B.q (A.R *ᵥ x) ≤ (L.a * θ + 1) * B.q x + 1.001 * L.a * C.q x
            have k : _ ≤ _ * (B.q x + C.q x) := k x
            --> k : L.a * B.q (A.Q *ᵥ x) ≤ min (1e-2 * θ) 1e-3 * (B.q x + C.q x)
            linear_combination L.a * (h x + k + B.q x * min_le_left (0.01 * θ) 1e-3 +
              C.q x * min_le_right (0.01 * θ) 1e-3)
        _ ≤ _ := by
            grw [Ew_add, Ew_mul, Ew_mul, ih, flux_q, flux_q, sum_range_succ]
            --> ⊢ (rexp (L.a * θ) * (rexp (L.a * θ) ^ m * (1.001 * (B.q c + L.a * ∑ m ∈ range m, Ew (↑z * L.a) m fun w => C.q (A.W L.a w *ᵥ c)))) + 1.001 * L.a * Ew (↑z * L.a) m fun w => C.q (A.W L.a w *ᵥ c)) ≤ rexp (L.a * θ) ^ (m + 1) * (1.001 * (B.q c + L.a * ((∑ x ∈ range m, Ew (↑z * L.a) x fun w => C.q (A.W L.a w *ᵥ c)) + Ew (↑z * L.a) m fun w => C.q (A.W L.a w *ᵥ c))))
            have : 0 ≤ Ew (z * L.a) m fun w => C.q (A.W L.a w *ᵥ c) := Ew_nonneg pos fun _ => pos
            generalize Ew (V := ℝ) _ m _ = e at this ⊢
            --> e : ℝ;  this : 0 ≤ e
            --> ⊢ … + 1.001 * L.a * e ≤ rexp (L.a * θ) ^ (m + 1) * (1.001 * (B.q c + L.a * (… + e)))
            linear_combination 1.001 * L.a * e * one_le_pow₀ (n := m + 1) (one_le_exp (pos : 0 ≤ L.a * θ))
  grw [this, L.pow_le hθ.le hm, hl, mul_left_comm, mul_assoc, flux_q, flux_q]
  --> ⊢ 1.001 * (rexp (θ * ↑l) * (B.q c + L.a * ∑ m ∈ range m, Ew (↑z * L.a) m fun w => C.q (A.W L.a w *ᵥ c))) ≤ 1.001 * (rexp (θ * ↑l) * (B.q c + L.a * ∑ m ∈ range L.M, Ew (↑z * L.a) m fun w => C.q (A.W L.a w *ᵥ c)))
  gcongr
  --> ⊢ ∀ i ∈ range L.M, i ∉ range m → 0 ≤ Ew (↑z * L.a) i fun w => C.q (A.W L.a w *ᵥ c)
  exact fun _ _ _ => Ew_nonneg pos fun _ => pos

variable (S) in
/-- `C * Cᵀ` dominates the tilted right Gram matrix. -/
def Tilt (z γ : ℝ) (u : D → ℝ) (C : Matrix D D ℝ) : Prop := ∃ ν > 0, ∃ ε > 0, ∀ y,
  2 * eu.ip (y ᵥ* C) (y ᵥ* S.Q ᵥ* C) + z * eu.q (y ᵥ* S.R ᵥ* C) + ν * eu.q (y ᵥ* C) + γ ^ 2 / ν * (y ⬝ᵥ u) ^ 2 + ε * eu.q y ≤ 0

/-- Expand in the position of the first cut. -/
lemma Hom.circle (h : A.Hom S E) {u v} {C} (hC : (S.cut γ u (v ᵥ* E)).Tilt z γ u C) : ∀ᶠ L in cont l,
    ∀ (B : Matrix I I ℝ) (Γ : PSD (I → ℝ)), (∀ c, ∀ m ≤ L.M, Ew (z * L.a) m (fun w => (v ⬝ᵥ A.W L.a w *ᵥ c) ^ 2) ≤ Γ.q c) →
    A.N L z B ≤ √(∑ j, Γ.q ((B * E) *ᵥ Cᵀ j)) + (A.cut γ (E *ᵥ u) v).N L z B := by
  obtain ⟨ν, ν0, ε, ε0, hC⟩ := hC
  --> ν : ℝ;  ν0 : ν > 0;  ε : ℝ;  ε0 : ε > 0
  --> hC : ∀ (y : D → ℝ), 2 * (eu.ip (y ᵥ* C)) (y ᵥ* (S.cut γ u (v ᵥ* E)).Q ᵥ* C) + ↑z * eu.q (y ᵥ* (S.cut γ u (v ᵥ* E)).R ᵥ* C) + ν * eu.q (y ᵥ* C) + γ ^ 2 / ν * (y ⬝ᵥ u) ^ 2 + ε * eu.q y ≤ 0
  have h' := h.cut γ u v
  --> h' : (A.cut γ (E *ᵥ u) v).Hom (S.cut γ u (v ᵥ* E)) E
  generalize S.cut γ u _ = S at hC h'
  --> h : A.Hom S✝ E
  --> hC : ∀ (y : D → ℝ), 2 * (eu.ip (y ᵥ* C)) (y ᵥ* S.Q ᵥ* C) + ↑z * eu.q (y ᵥ* S.R ᵥ* C) + ν * eu.q (y ᵥ* C) + γ ^ 2 / ν * (y ⬝ᵥ u) ^ 2 + ε * eu.q y ≤ 0
  --> h' : (A.cut γ (E *ᵥ u) v).Hom S E
  obtain ⟨K, K0, hK⟩ := eu_def.dom eu (S.Q * C)ᵀ
  --> K : ℝ;  K0 : K ≥ 0;  hK : ∀ (x : D → ℝ), eu.q ((S.Q * C)ᵀ *ᵥ x) ≤ K * eu.q x
  filter_upwards [cont_lt l (f := (· * K)) (b := ε) fp (by simpa)] with L hL B Γ hΓ
  --> L : Lat;  hL : L.a * K < ε;  B : Matrix I I ℝ;  Γ : PSD (I → ℝ)
  --> hΓ : ∀ (c : I → ℝ), ∀ m ≤ L.M, (Ew (↑z * L.a) m fun w => (v ⬝ᵥ A.W L.a w *ᵥ c) ^ 2) ≤ Γ.q c
  have st (y) : (1 + L.a * ν) * (eu.q (y ᵥ* S.step L.a false ᵥ* C) + L.a * γ ^ 2 / ν * (y ⬝ᵥ u) ^ 2) +
      z * L.a * eu.q (y ᵥ* S.step L.a true ᵥ* C) ≤ eu.q (y ᵥ* C) := by
    have := hK y
    --> this : eu.q ((S.Q * C)ᵀ *ᵥ y) ≤ K * eu.q y
    rw [mulVec_transpose, ← vecMul_vecMul] at this
    --> this : eu.q (y ᵥ* S.Q ᵥ* C) ≤ K * eu.q y
    simp [vecMul_add, add_vecMul, vecMul_smul, smul_vecMul, PSD.q_add, -vecMul_vecMul]
    --> ⊢ (1 + L.a * ν) * (eu.q (y ᵥ* C) + 2 * (L.a * (eu.ip (y ᵥ* C)) (y ᵥ* S.Q ᵥ* C)) + L.a ^ 2 * eu.q (y ᵥ* S.Q ᵥ* C) + L.a * γ ^ 2 / ν * (y ⬝ᵥ u) ^ 2) + ↑z * L.a * eu.q (y ᵥ* S.R ᵥ* C) ≤ eu.q (y ᵥ* C)
    linear_combination (1 + L.a * ν) * L.a * (hC y + L.a * this + eu.q y * hL.le) +
      (pos : 0 ≤ L.a ^ 2 * ν * (ν * eu.q (y ᵥ* C) + z * eu.q (y ᵥ* S.R ᵥ* C)))
  set A' := A.cut γ (E *ᵥ u) v
  --> ⊢ (A.N L z) B ≤ √(∑ j, Γ.q ((B * E) *ᵥ Cᵀ j)) + (A'.N L z) B
  have key (m) (hm : m ≤ L.M) (B : Matrix I I ℝ) (N : Matrix I D ℝ) (hN : ∀ x, Γ.q ((B * E) *ᵥ x) = eu.q (N *ᵥ x)) :
      Ew (z * L.a) m (fun w => (A.amp L.a B w - A'.amp L.a B w) ^ 2) ≤ ∑ i, eu.q (N i ᵥ* C) := by
    induction m generalizing B N with
    --> hm : 0 ≤ L.M
    --> ⊢ (Ew (↑z * L.a) 0 fun w => ((A.amp L.a) B w - (A'.amp L.a) B w) ^ 2) ≤ ∑ i, eu.q (N i ᵥ* C)
    | zero => simp [Ew, amp_apply]; /-> ⊢ 0 ≤ ∑ i, eu.q (N i ᵥ* C) -/ positivity
    | succ m ih =>
      --> ih : m ≤ L.M → ∀ (B : Matrix I I ℝ) (N : Matrix I D ℝ), (∀ (x : D → ℝ), Γ.q ((B * E) *ᵥ x) = eu.q (N *ᵥ x)) → (Ew (↑z * L.a) m fun w => ((A.amp L.a) B w - (A'.amp L.a) B w) ^ 2) ≤ ∑ i, eu.q (N i ᵥ* C)
      --> hm : m + 1 ≤ L.M
      --> ⊢ (Ew (↑z * L.a) (m + 1) fun w => ((A.amp L.a) B w - (A'.amp L.a) B w) ^ 2) ≤ ∑ i, eu.q (N i ᵥ* C)
      have i (b) := ih (by omega) (B * A'.step L.a b) (N * S.step L.a b) fun x => by
        --> b : Bool;  x : D → ℝ  ⊢ Γ.q ((B * A'.step L.a b * E) *ᵥ x) = eu.q ((N * S.step L.a b) *ᵥ x)
        rw [Matrix.mul_assoc, h'.step, ← Matrix.mul_assoc, ← mulVec_mulVec, hN, mulVec_mulVec]
      --> i : ∀ (b : Bool), (Ew (↑z * L.a) m fun w => ((A.amp L.a) (B * A'.step L.a b) w - (A'.amp L.a) (B * A'.step L.a b) w) ^ 2) ≤ ∑ i, eu.q ((N * S.step L.a b) i ᵥ* C)
      have j := hΓ ((B * E) *ᵥ u) m (by omega)
      --> j : (Ew (↑z * L.a) m fun w => (v ⬝ᵥ A.W L.a w *ᵥ (B * E) *ᵥ u) ^ 2) ≤ Γ.q ((B * E) *ᵥ u)
      rw [hN, eu_q] at j
      --> j : (Ew (↑z * L.a) m fun w => (v ⬝ᵥ A.W L.a w *ᵥ (B * E) *ᵥ u) ^ 2) ≤ ∑ i, (N *ᵥ u) i ^ 2
      calc _ ≤ (1 + L.a * ν) * (_ + L.a * γ ^ 2 / ν * _) + z * L.a * _ := ?_
        _ ≤ _ := add_le_add (mul_le_mul_of_nonneg_left (add_le_add (i false) (mul_le_mul_of_nonneg_left j pos)) pos)
          (mul_le_mul_of_nonneg_left (i true) pos)
        _ ≤ _ := by simp only [Finset.mul_sum, ← sum_add_distrib]; under i; /-> i : I;  x✝ : i ∈ univ  ⊢ (1 + L.a * ν) * (… + L.a * γ ^ 2 / ν * (N *ᵥ u) i ^ 2) + ↑z * L.a * eu.q ((N * S.step L.a true) i ᵥ* C) ≤ eu.q (N i ᵥ* C) -/ exact st _
      --> ⊢ … ≤ (1 + L.a * ν) * ((Ew (↑z * L.a) m fun w => ((A.amp L.a) (B * A'.step L.a false) w - (A'.amp L.a) (B * A'.step L.a false) w) ^ 2) + L.a * γ ^ 2 / ν * Ew (↑z * L.a) m fun w => (v ⬝ᵥ A.W L.a w *ᵥ (B * E) *ᵥ u) ^ 2) + ↑z * L.a * Ew (↑z * L.a) m fun w => ((A.amp L.a) (B * A'.step L.a true) w - (A'.amp L.a) (B * A'.step L.a true) w) ^ 2
      simp only [← Ew_mul, ← Ew_add, Ew]; refine Ew_mono pos fun w => ?_
      --> w : Word
      --> ⊢ ((A.amp L.a) B (false :: w) - (A'.amp L.a) B (false :: w)) ^ 2 + (↑z * L.a) • ((A.amp L.a) B (true :: w) - (A'.amp L.a) B (true :: w)) ^ 2 ≤ (1 + L.a * ν) * (… + L.a * γ ^ 2 / ν * …) + ↑z * L.a * …
      have e (A : Aut I) (b) : A.amp L.a B (b :: w) = A.amp L.a (B * A.step L.a b) w := by
        simp only [amp_apply, W_cons, ← mul_assoc, trace_mul_cycle _ B]
      have e2 : A.amp L.a (B * A.step L.a false) w = A.amp L.a (B * A'.step L.a false) w + L.a * γ * (v ⬝ᵥ A.W L.a w *ᵥ (B * E) *ᵥ u) := by
        simp [A', mul_add, mul_sub, amp_apply, mul_vecMulVec, dotProduct_comm v]; /-> ⊢ (A.W L.a w * B).trace + L.a * (A.W L.a w * (B * A.Q)).trace = (A.W L.a w * B).trace + (L.a * (A.W L.a w * (B * A.Q)).trace - L.a * (γ * (A.W L.a w * (B * E)) *ᵥ u ⬝ᵥ v)) + L.a * γ * (A.W L.a w * (B * E)) *ᵥ u ⬝ᵥ v -/ ring
      simp only [e, e2]
      --> ⊢ (… + L.a * γ * v ⬝ᵥ A.W L.a w *ᵥ (B * E) *ᵥ u - …) ^ 2 + (↑z * L.a) • ((A.amp L.a) (B * A.step L.a true) w - …) ^ 2 ≤ (1 + L.a * ν) * (((A.amp L.a) (B * A'.step L.a false) w - (A'.amp L.a) (B * A'.step L.a false) w) ^ 2 + L.a * γ ^ 2 / ν * (v ⬝ᵥ A.W L.a w *ᵥ (B * E) *ᵥ u) ^ 2) + ↑z * L.a * ((A.amp L.a) (B * A'.step L.a true) w - (A'.amp L.a) (B * A'.step L.a true) w) ^ 2
      refine add_le_add (?_ : _) le_rfl
      --> ⊢ ((A.amp L.a) (B * A'.step L.a false) w + L.a * γ * v ⬝ᵥ A.W L.a w *ᵥ (B * E) *ᵥ u - (A'.amp L.a) (B * A'.step L.a false) w) ^ 2 ≤ (1 + L.a * ν) * (((A.amp L.a) (B * A'.step L.a false) w - (A'.amp L.a) (B * A'.step L.a false) w) ^ 2 + L.a * γ ^ 2 / ν * (v ⬝ᵥ A.W L.a w *ᵥ (B * E) *ᵥ u) ^ 2)
      generalize A.amp L.a _ w = x, A'.amp L.a _ w = y, v ⬝ᵥ _ = t
      --> x y t : ℝ  ⊢ (x + L.a * γ * t - y) ^ 2 ≤ (1 + L.a * ν) * ((x - y) ^ 2 + L.a * γ ^ 2 / ν * t ^ 2)
      field_simp; /-> ⊢ (x + L.a * γ * t - y) ^ 2 * ν ≤ (1 + L.a * ν) * (ν * (x - y) ^ 2 + L.a * γ ^ 2 * t ^ 2) -/ linarith [(pos : 0 ≤ L.a * (ν * (x - y) - γ * t) ^ 2)]
  obtain ⟨N, hN⟩ := Γ.factor
  --> N : Matrix I I ℝ;  hN : ∀ (x y : I → ℝ), (Γ.ip x) y = (eu.ip (N *ᵥ x)) (N *ᵥ y)
  refine (le_map_add_map_sub (L.wn z _).nm _ (A'.amp L.a B)).trans ((add_comm ..).trans_le (add_le_add (sqrt_le_sqrt ?_) le_rfl))
  --> ⊢ ((L.wn z (L.M - 1)).ip ((A.amp L.a) B - (A'.amp L.a) B)) ((A.amp L.a) B - (A'.amp L.a) B) ≤ ∑ j, Γ.q ((B * E) *ᵥ Cᵀ j)
  refine (L.wn_q ..).trans_le ((key _ (by omega) B (N * (B * E)) (by simp [PSD.q, hN])).trans_eq ?_)
  --> ⊢ ∑ i, eu.q ((N * (B * E)) i ᵥ* C) = ∑ j, Γ.q ((B * E) *ᵥ Cᵀ j)
  simp only [show ∀ x, Γ.q x = eu.q (N *ᵥ x) from fun x => hN x x, eu_q, mulVec_mulVec]
  --> ⊢ ∑ x, ∑ i, ((N * (B * E)) x ᵥ* C) i ^ 2 = ∑ x, ∑ i, ((N * (B * E)) *ᵥ Cᵀ x) i ^ 2
  exact sum_comm

end Aut
end Phi
end
end

section -- C.Energy

/-! Expectation values on the circle from an approximate left environment. -/
set_option maxHeartbeats 400000
set_option autoImplicit false
noncomputable section
namespace Phi
open Finset Real Filter Topology Matrix

variable {I D : Type} [Fintype I] [DecidableEq I] [Fintype D] [DecidableEq D]

def sand {J : Type} (B : Matrix D D ℝ) (C : Matrix I J ℝ) : Matrix D I ℝ →ₗ[ℝ] Matrix D J ℝ :=
  ⟨⟨fun G => Bᵀ * G * C, by simp [Matrix.mul_add, Matrix.add_mul]⟩, by simp⟩
@[simp] lemma sand_apply {J : Type} (B : Matrix D D ℝ) (C : Matrix I J ℝ) (G) : sand B C G = Bᵀ * G * C := rfl

def Aut.lind (S : Aut D) (A : Aut I) : Module.End ℝ (Matrix D I ℝ) := sand S.Q 1 + sand 1 A.Q + sand S.R A.R
lemma Aut.lind_apply (S : Aut D) (A : Aut I) (G) : S.lind A G = S.Qᵀ * G + G * A.Q + S.Rᵀ * G * A.R := by simp [lind]

def Aut.lindD (S : Aut D) (A : Aut I) (γ : ℝ) (o : D) (i : I) (X : Matrix D I ℝ) : Module.End ℝ (Matrix D I ℝ) :=
  S.lind A - (2 * γ) • (entryLinearMap ℝ ℝ o i).smulRight X
lemma Aut.lindD_apply (S : Aut D) (A : Aut I) (γ o i X G) : S.lindD A γ o i X G = S.lind A G - (2 * γ * G o i) • X := by
  simp [lindD, mul_smul]

/-- The nuclear norm is at most `K`. -/
def Nuc (ω : I → ℝ) (G : Matrix D I ℝ) (K : ℝ) : Prop := ∀ φ : Matrix D I ℝ →ₗ[ℝ] ℝ,
  (∀ x y, 2 * φ (vecMulVec x y) ≤ eu.q x + (wtd ω).q y) → φ G ≤ K

open Aut
variable {ω ω' : I → ℝ} {G H X : Matrix D I ℝ} {K K' γ μ μ' η r r' : ℝ} {S : Aut D} {A A' : Aut I} {o : D} {i : I} (l : ℕ)

lemma Nuc.add (h : Nuc ω G K) (k : Nuc ω H K') : Nuc ω (G + H) (K + K') := fun φ b => by grw [map_add, h φ b, k φ b]
lemma Nuc.mono (h : Nuc ω G K) (k : K ≤ K') : Nuc ω G K' := fun φ b => (h φ b).trans k
lemma Nuc.neg (h : Nuc ω G K) : Nuc ω (-G) K := fun φ b => by simpa using h (-φ) fun x y => by simpa [PSD.q] using b (-x) y
lemma Nuc.abs (h : Nuc ω G K) (φ : _ →ₗ[ℝ] ℝ) (b : ∀ x y, 2 * φ (vecMulVec x y) ≤ eu.q x + (wtd ω).q y) : |φ G| ≤ K :=
  abs_le'.2 ⟨h φ b, by simpa using h.neg φ b⟩
lemma Nuc.smul (h : Nuc ω G K) (k : 0 ≤ r) : Nuc ω (r • G) (r * K) := fun φ b => by grw [map_smul, smul_eq_mul, h φ b]
lemma Nuc.nonneg (h : Nuc ω G K) : 0 ≤ K := h 0 fun _ _ => by simp; /-> ⊢ 0 ≤ eu.q x✝¹ + (wtd ω).q x✝ -/ positivity

lemma Nuc.pair (h : Nuc ω G K) (hω : ∀ i, ω i ≠ 0) (b c) : |b ⬝ᵥ G *ᵥ c| ≤ K * (√(eu.q b) * √((wtd ω⁻¹).q c)) := by
  obtain k | k := (pos : 0 ≤ eu.q b * (wtd ω⁻¹).q c).eq_or_lt'
  --> k : eu.q b * (wtd ω⁻¹).q c = 0
  · obtain k | k := mul_eq_zero.1 k
    --> k : eu.q b = 0
    · simp [eu_def b k.le]
    --> k : (wtd ω⁻¹).q c = 0
    · simp [wtd_def (by simpa) c k.le]
  --> k : 0 < eu.q b * (wtd ω⁻¹).q c
  rw [← sqrt_mul pos, ← div_le_iff₀ pos, ← abs_of_nonneg (sqrt_nonneg _), ← abs_div]
  --> ⊢ |b ⬝ᵥ G *ᵥ c / √(eu.q b * (wtd ω⁻¹).q c)| ≤ K
  refine h.abs ⟨⟨fun G => b ⬝ᵥ G *ᵥ c / _, by simp [add_mulVec, add_div]⟩, by simp [smul_mulVec, mul_div_assoc]⟩ fun x y => ?_
  --> x : D → ℝ;  y : I → ℝ
  --> ⊢ 2 * { toFun := fun G => …, map_add' := ⋯, map_smul' := ⋯ } (vecMulVec x y) ≤ eu.q x + (wtd ω).q y
  refine (le_div_iff₀' two_pos).1 (le_of_abs_le (am_gm pos pos ?_))
  --> ⊢ … ^ 2 ≤ eu.q x * (wtd ω).q y
  simp [vecMulVec_mulVec, div_pow, mul_pow, k.le, div_le_iff₀ k]
  --> ⊢ (y ⬝ᵥ c) ^ 2 * (b ⬝ᵥ x) ^ 2 ≤ eu.q x * (wtd ω).q y * (eu.q b * (wtd ω⁻¹).q c)
  grw [wtd_cs hω, ← eu_ip, PSD.cs2]; simp only [PSD.q]; /-> ⊢ ((wtd ω⁻¹).ip c) c * ((wtd ω).ip y) y * ((eu.ip b) b * (eu.ip x) x) ≤ (eu.ip x) x * ((wtd ω).ip y) y * ((eu.ip b) b * ((wtd ω⁻¹).ip c) c) -/ linarith

lemma Nuc.rows (hω : ∀ i, ω i ≠ 0) (G : Matrix D I ℝ) : Nuc ω G (∑ a, √((wtd ω).q (G a))) := fun φ b => by
  --> ⊢ φ G ≤ ∑ a, √((wtd ω).q (G a))
  rw [show φ G = ∑ a, φ (vecMulVec (Pi.single a 1) (G a)) by
    rw [← map_sum]; congr; ext; /-> i✝ : D;  j✝ : I  ⊢ G i✝ j✝ = (∑ x, vecMulVec (Pi.single x 1) (G x)) i✝ j✝ -/ simp [Matrix.sum_apply, vecMulVec, Pi.single_apply]]
  --> ⊢ ∑ a, φ (vecMulVec (Pi.single a 1) (G a)) ≤ ∑ a, √((wtd ω).q (G a))
  under a
  --> a : D;  x✝ : a ∈ univ  ⊢ φ (vecMulVec (Pi.single a 1) (G a)) ≤ √((wtd ω).q (G a))
  obtain k | k := (pos : 0 ≤ (wtd ω).q (G a)).eq_or_lt'
  --> k : (wtd ω).q (G a) = 0
  · simp [wtd_def hω _ k.le, show vecMulVec (Pi.single a (1 : ℝ) : D → ℝ) (0 : I → ℝ) = 0 by ext; /-> j✝ : I  ⊢ vecMulVec (Pi.single a 1) 0 i✝ j✝ = 0 i✝ j✝ -/ simp [vecMulVec_apply]]
  --> k : 0 < (wtd ω).q (G a)
  have := b (√((wtd ω).q (G a)) • Pi.single a 1) (G a)
  --> this : 2 * φ (vecMulVec (√((wtd ω).q (G a)) • Pi.single a 1) (G a)) ≤ eu.q (√((wtd ω).q (G a)) • Pi.single a 1) + (wtd ω).q (G a)
  simp [eu_q, Pi.single_apply] at this
  --> this : 2 * (√((wtd ω).q (G a)) * φ (vecMulVec (Pi.single a 1) (G a))) ≤ √((wtd ω).q (G a)) ^ 2 + (wtd ω).q (G a)
  nlinarith only [this, sqrt_pos.2 k, sq_sqrt k.le]

abbrev e1 (i : I) : I → ℝ := Pi.single i 1
abbrev Aut.defl (A : Aut I) (γ : ℝ) (i : I) : Aut I := A.cut γ (e1 i) (e1 i)

def Mix (T : Module.End ℝ (Matrix D I ℝ)) (ω : I → ℝ) (r : ℝ) : Prop := r < 1 ∧
  ∀ l, ∀ᶠ L in cont l, ∀ G K, Nuc ω G K → Nuc ω ((1 + L.a • T) G) ((1 - L.a * r) * K)

lemma Lat.sub_pos (L : Lat) (h : r < 1) : 0 < 1 - L.a * r := by nlinarith [L.a_pos, L.a_le]

lemma mixing (hS : (S.defl γ o).Lyap eu 1 μ) (hA : (A.defl γ i).Lyap (wtd ω) 1 μ) (hω : ∀ i, ω i ≠ 0) (h1 : ω i = 1) (hγ : 0 ≤ γ)
    (hX : Nuc ω (X - vecMulVec (e1 o) (e1 i)) η) (hr : r + γ + 2 * γ * η + 3e-3 ≤ 2 * μ) (r1 : r < 1) :
    Mix (S.lindD A γ o i X) ω r := by
  refine ⟨r1, fun l => ?_⟩
  --> l : ℕ
  --> ⊢ ∀ᶠ (L : Lat) in cont l, ∀ (G : Matrix D I ℝ) (K : ℝ), Nuc ω G K → Nuc ω ((1 + L.a • S.lindD A γ o i X) G) ((1 - L.a * r) * K)
  filter_upwards [hS.disc l eu_def, hA.disc l (wtd_def hω), eu_def.small l eu (S.defl γ o).Qᵀ (ε := 1e-3) pos,
    (wtd_def hω).small l (wtd ω) (A.defl γ i).Qᵀ (ε := 1e-3) pos] with L k1 k2 k3 k4 G K h φ b
  --> L : Lat
  --> k1 : ∀ (y : D → ℝ), eu.q (y + L.a • y ᵥ* (S.defl γ o).Q) + 1 * L.a * eu.q (y ᵥ* (S.defl γ o).R) ≤ (1 - 2 * L.a * (μ - 1e-3)) * eu.q y
  --> k2 : ∀ (y : I → ℝ), (wtd ω).q (y + L.a • y ᵥ* (A.defl γ i).Q) + 1 * L.a * (wtd ω).q (y ᵥ* (A.defl γ i).R) ≤ (1 - 2 * L.a * (μ - 1e-3)) * (wtd ω).q y
  --> k3 : ∀ (x : D → ℝ), L.a * eu.q ((S.defl γ o).Qᵀ *ᵥ x) ≤ 1e-3 * eu.q x
  --> k4 : ∀ (x : I → ℝ), L.a * (wtd ω).q ((A.defl γ i).Qᵀ *ᵥ x) ≤ 1e-3 * (wtd ω).q x;  G : Matrix D I ℝ
  --> K : ℝ;  h : Nuc ω G K;  φ : Matrix D I ℝ →ₗ[ℝ] ℝ
  --> b : ∀ (x : D → ℝ) (y : I → ℝ), 2 * φ (vecMulVec x y) ≤ eu.q x + (wtd ω).q y
  --> ⊢ φ ((1 + L.a • S.lindD A γ o i X) G) ≤ (1 - L.a * r) * K
  have r0 := L.sub_pos r1
  --> r0 : 0 < 1 - L.a * r
  refine (inv_mul_le_iff₀ r0).1 (h ((1 - L.a * r)⁻¹ • φ ∘ₗ (1 + L.a • S.lindD A γ o i X)) fun x y => ?_)
  --> x : D → ℝ;  y : I → ℝ
  --> ⊢ 2 * ((1 - L.a * r)⁻¹ • φ ∘ₗ (1 + L.a • S.lindD A γ o i X)) (vecMulVec x y) ≤ eu.q x + (wtd ω).q y
  have e : (1 + L.a • S.lindD A γ o i X) (vecMulVec x y) = vecMulVec (x + L.a • x ᵥ* (S.defl γ o).Q) (y + L.a • y ᵥ* (A.defl γ i).Q) +
      L.a • (vecMulVec (x ᵥ* S.R) (y ᵥ* A.R) + L.a • vecMulVec ((-1 : ℝ) • x ᵥ* (S.defl γ o).Q) (y ᵥ* (A.defl γ i).Q) +
      γ • (vecMulVec (x o • e1 o) (y - y i • e1 i) + vecMulVec (x - x o • e1 o) (y i • e1 i) -
      (2 * (x o * y i)) • (X - vecMulVec (e1 o) (e1 i)))) := by
    ext
    --> ⊢ (1 + L.a • S.lindD A γ o i X) (vecMulVec x y) i✝ j✝ = (… + …) i✝ j✝
    simp [lindD_apply, lind_apply, mul_vecMulVec, vecMulVec_mul, mulVec_transpose, vecMul_sub, vecMul_smul,
      vecMul_vecMulVec, vecMulVec_apply]; ring
  have k5 := neg_le_of_abs_le (abs_mul_le' (am_gm (sq_nonneg (x o)) (sq_nonneg (y i)) (mul_pow ..).le) (hX.abs φ b))
  --> k5 : -((x o ^ 2 + y i ^ 2) / 2 * η) ≤ x o * y i * φ (X - vecMulVec (e1 o) (e1 i))
  have k6 := add_le_add (b (x o • e1 o) (y - y i • e1 i)) (b (x - x o • e1 o) (y i • e1 i))
  --> k6 : 2 * φ (vecMulVec (x o • e1 o) (y - y i • e1 i)) + 2 * φ (vecMulVec (x - x o • e1 o) (y i • e1 i)) ≤ eu.q (x o • e1 o) + (wtd ω).q (y - y i • e1 i) + (eu.q (x - x o • e1 o) + (wtd ω).q (y i • e1 i))
  conv_rhs at k6 => simp [PSD.q_sub, wtd_q _ (e1 i), eu_q (e1 o), wtd_ip, eu_ip, Pi.single_apply, h1]
  --> k6 : … ≤ x o ^ 2 + ((wtd ω).q y - 2 * (y i * y i) + y i ^ 2) + (eu.q x - 2 * (x o * x o) + x o ^ 2 + y i ^ 2)
  have := hX.nonneg
  --> this : 0 ≤ η
  grw [eu_le x, show y i ^ 2 ≤ (wtd ω).q y from le_trans (by simp [h1]) (eu_le (ω * y) i)] at k5
  --> k5 : -((eu.q x + (wtd ω).q y) / 2 * η) ≤ x o * y i * φ (X - vecMulVec (e1 o) (e1 i))
  rw [LinearMap.smul_apply, LinearMap.comp_apply, e, smul_eq_mul, mul_left_comm, inv_mul_le_iff₀ r0]
  --> ⊢ 2 * φ (vecMulVec (x + L.a • x ᵥ* (S.defl γ o).Q) (y + L.a • y ᵥ* (A.defl γ i).Q) + L.a • (vecMulVec (x ᵥ* S.R) (y ᵥ* A.R) + L.a • vecMulVec (-1 • x ᵥ* (S.defl γ o).Q) (y ᵥ* (A.defl γ i).Q) + γ • (vecMulVec (x o • e1 o) (y - y i • e1 i) + vecMulVec (x - x o • e1 o) (y i • e1 i) - (2 * (x o * y i)) • (X - vecMulVec (e1 o) (e1 i))))) ≤ (1 - L.a * r) * (eu.q x + (wtd ω).q y)
  simp only [φ.map_add, φ.map_sub (_ + _), φ.map_smul, smul_eq_mul, mulVec_transpose, cut_R] at k1 k2 k3 k4 ⊢
  --> k1 : ∀ (y : D → ℝ), … + 1 * L.a * eu.q (y ᵥ* S.R) ≤ (1 - 2 * L.a * (μ - 1e-3)) * eu.q y
  --> k2 : ∀ (y : I → ℝ), … + 1 * L.a * (wtd ω).q (y ᵥ* A.R) ≤ …
  --> k3 : ∀ (x : D → ℝ), L.a * eu.q (x ᵥ* (S.defl γ o).Q) ≤ 1e-3 * eu.q x
  --> k4 : ∀ (x : I → ℝ), L.a * (wtd ω).q (x ᵥ* (A.defl γ i).Q) ≤ 1e-3 * (wtd ω).q x
  --> ⊢ 2 * (φ (vecMulVec (x + L.a • x ᵥ* (S.defl γ o).Q) (y + L.a • y ᵥ* (A.defl γ i).Q)) + L.a * (φ (vecMulVec (x ᵥ* S.R) (y ᵥ* A.R)) + L.a * φ (vecMulVec (-1 • x ᵥ* (S.defl γ o).Q) (y ᵥ* (A.defl γ i).Q)) + γ * (φ (vecMulVec (x o • e1 o) (y - y i • e1 i)) + φ (vecMulVec (x - x o • e1 o) (y i • e1 i)) - 2 * (x o * y i) * φ (X - vecMulVec (e1 o) (e1 i))))) ≤ …
  have k7 := b ((-1 : ℝ) • x ᵥ* (S.defl γ o).Q) (y ᵥ* (A.defl γ i).Q)
  --> k7 : 2 * φ (vecMulVec (-1 • x ᵥ* (S.defl γ o).Q) (y ᵥ* (A.defl γ i).Q)) ≤ eu.q (-1 • x ᵥ* (S.defl γ o).Q) + (wtd ω).q (y ᵥ* (A.defl γ i).Q)
  rw [PSD.q_smul] at k7
  --> k7 : … ≤ (-1) ^ 2 * eu.q (x ᵥ* (S.defl γ o).Q) + (wtd ω).q (y ᵥ* (A.defl γ i).Q)
  linear_combination b (x + L.a • x ᵥ* (S.defl γ o).Q) (y + L.a • y ᵥ* (A.defl γ i).Q) + k1 x + k2 y +
    L.a * (b (x ᵥ* S.R) (y ᵥ* A.R) + L.a * k7 + k3 x + k4 y + γ * (k6 + 4 * k5) + (eu.q x + (wtd ω).q y) * hr)

lemma pow_near {R : Type} [NormedRing R] [NormedAlgebra ℝ R] (A B : R) :
    Tendsto (fun L : Lat => (1 + L.a • (A + L.a • B)) ^ (L.M - 1) - (1 + L.a • A) ^ (L.M - 1)) (cont l) (𝓝 0) := by
  refine squeeze_zero_norm' ((cont_l l).mono fun L hl => ?_)
    (by simpa using (cont_a l).const_mul (exp ((‖A‖ + ‖B‖) * l) * l * ‖B‖ * ‖(1 : R)‖))
  --> L : Lat;  hl : L.l = l  ⊢ ‖…‖ ≤ rexp ((‖A‖ + ‖B‖) * ↑l) * ↑l * ‖B‖ * ‖1‖ * L.a
  set e := exp (L.a * (‖A‖ + ‖B‖))
  have s (x : R) {C : R} (h : ‖C‖ ≤ ‖A‖ + ‖B‖) : ‖x * (1 + L.a • C)‖ ≤ e * ‖x‖ := by
    unfold e
    --> ⊢ ‖x * (1 + L.a • C)‖ ≤ rexp (L.a * (‖A‖ + ‖B‖)) * ‖x‖
    grw [mul_add, mul_one, norm_add_le, norm_mul_le, norm_smul, h, norm_of_nonneg pos, ← add_one_le_exp]; /-> ⊢ ‖x‖ + ‖x‖ * (L.a * (‖A‖ + ‖B‖)) ≤ (L.a * (‖A‖ + ‖B‖) + 1) * ‖x‖ -/ linarith
  have k (m : ℕ) : ‖(1 + L.a • A) ^ m‖ ≤ e ^ m * ‖(1 : R)‖ ∧
      ‖(1 + L.a • (A + L.a • B)) ^ m - (1 + L.a • A) ^ m‖ ≤ e ^ m * m * L.a ^ 2 * ‖B‖ * ‖(1 : R)‖ := by
    induction m with
    --> ⊢ ‖(1 + L.a • A) ^ 0‖ ≤ e ^ 0 * ‖1‖ ∧ ‖(1 + L.a • (A + L.a • B)) ^ 0 - (1 + L.a • A) ^ 0‖ ≤ e ^ 0 * ↑0 * L.a ^ 2 * ‖B‖ * ‖1‖
    | zero => simp
    | succ m ih =>
      --> ih : ‖(1 + L.a • A) ^ m‖ ≤ e ^ m * ‖1‖ ∧ ‖(1 + L.a • (A + L.a • B)) ^ m - (1 + L.a • A) ^ m‖ ≤ e ^ m * ↑m * L.a ^ 2 * ‖B‖ * ‖1‖
      --> ⊢ ‖(1 + L.a • A) ^ (m + 1)‖ ≤ e ^ (m + 1) * ‖1‖ ∧ ‖(1 + L.a • (A + L.a • B)) ^ (m + 1) - (1 + L.a • A) ^ (m + 1)‖ ≤ e ^ (m + 1) * ↑(m + 1) * L.a ^ 2 * ‖B‖ * ‖1‖
      refine ⟨by grw [pow_succ, s _ (by simp), ih.1, pow_succ', mul_assoc], ?_⟩
      --> ⊢ ‖(1 + L.a • (A + L.a • B)) ^ (m + 1) - (1 + L.a • A) ^ (m + 1)‖ ≤ e ^ (m + 1) * ↑(m + 1) * L.a ^ 2 * ‖B‖ * ‖1‖
      grw [show _ - _ = ((1 + L.a • (A + L.a • B)) ^ m - (1 + L.a • A) ^ m) * (1 + L.a • (A + L.a • B)) + L.a ^ 2 • ((1 + L.a • A) ^ m * B) by
        simp [pow_succ, mul_add, sub_mul]; module, norm_add_le, s _ (by grw [norm_add_le, norm_smul, norm_of_nonneg pos, L.a_le, one_mul]),
        norm_smul, norm_mul_le, ih.1, ih.2, norm_of_nonneg pos, Nat.cast_succ]
      --> ⊢ e * (e ^ m * ↑m * L.a ^ 2 * ‖B‖ * ‖1‖) + L.a ^ 2 * (e ^ m * ‖1‖ * ‖B‖) ≤ e ^ (m + 1) * (↑m + 1) * L.a ^ 2 * ‖B‖ * ‖1‖
      have : 1 ≤ e := one_le_exp pos
      linear_combination L.a ^ 2 * e ^ m * ‖(1 : R)‖ * ‖B‖ * this
  grw [(k _).2, L.pow_le pos (Nat.sub_le ..), Nat.sub_le, L.M_eq, hl]; apply le_of_eq; /-> ⊢ rexp ((‖A‖ + ‖B‖) * ↑l) * (↑l / L.a) * L.a ^ 2 * ‖B‖ * ‖1‖ = rexp ((‖A‖ + ‖B‖) * ↑l) * ↑l * ‖B‖ * ‖1‖ * L.a -/ field

/-- The overlap of two states on the circle, as a functional of the insertions. -/
def Aut.ov (S : Aut D) (A : Aut I) (E : Matrix I D ℝ) (L : Lat) (F : Matrix D I ℝ →ₗ[ℝ] Matrix D D ℝ) : ℝ :=
  ∑ a, ∑ b, F (((1 + L.a • (S.lind A + L.a • sand S.Q A.Q)) ^ (L.M - 1)) (single a b (1 : ℝ) * Eᵀ)) a b

variable {E : Matrix I D ℝ}
lemma Aut.ov_add (L F F') : S.ov A E L (F + F') = S.ov A E L F + S.ov A E L F' := by simp [ov, sum_add_distrib]

lemma Aut.ov_sand (L B c) : S.ov A E L (sand B c) = Ew L.a (L.M - 1) fun w => S.amp L.a B w * A.amp L.a (c * Eᵀ) w := by
  have e (m G) : ((1 + L.a • (S.lind A + L.a • sand S.Q A.Q)) ^ m) G = Ew L.a m fun w => (S.W L.a w)ᵀ * G * A.W L.a w := by
    induction m generalizing G with
    --> ⊢ ((1 + L.a • (S.lind A + L.a • sand S.Q A.Q)) ^ 0) G = Ew L.a 0 fun w => (S.W L.a w)ᵀ * G * A.W L.a w
    | zero => simp [Ew]
    | succ m ih =>
      --> ih : ∀ (G : Matrix D I ℝ), ((1 + L.a • (S.lind A + L.a • sand S.Q A.Q)) ^ m) G = Ew L.a m fun w => (S.W L.a w)ᵀ * G * A.W L.a w
      --> ⊢ (… ^ (m + 1)) G = Ew L.a (m + 1) …
      rw [pow_succ, Module.End.mul_apply, ih, Ew]; congr; funext w
      --> w : Word
      --> ⊢ (S.W L.a w)ᵀ * … G * A.W L.a w = (S.W L.a (false :: w))ᵀ * G * A.W L.a (false :: w) + L.a • ((S.W L.a (true :: w))ᵀ * G * A.W L.a (true :: w))
      simp [lind_apply, Matrix.mul_add, Matrix.add_mul, Matrix.mul_assoc]; module
  have e2 (a b : D) (m) (F : Word → Matrix D D ℝ) : Ew L.a m F a b = _ := (Ew_map L.a m F (entryLinearMap ℝ ℝ a b)).symm
  --> e2 : ∀ (a b : D) (m : ℕ) (F : Word → Matrix D D ℝ), Ew L.a m F a b = Ew L.a m fun w => (entryLinearMap ℝ ℝ a b) (F w)
  simp only [ov, e, ← Ew_map, e2, ← Ew_sum]; congr; funext w
  --> w : Word
  --> ⊢ ∑ i, ∑ i_1, (entryLinearMap ℝ ℝ i i_1) ((sand B c) ((S.W L.a w)ᵀ * (single i i_1 1 * Eᵀ) * A.W L.a w)) = …
  rw [amp_apply, amp_apply, ← Matrix.mul_assoc, trace_mul_cycle _ c, trace, trace, sum_mul_sum]
  --> ⊢ … = ∑ i, ∑ j, (S.W L.a w * B).diag i * (Eᵀ * A.W L.a w * c).diag j
  under a; under b
  --> a : D;  x✝¹ : a ∈ univ;  b : D;  x✝ : b ∈ univ
  --> ⊢ (entryLinearMap ℝ ℝ a b) ((sand B c) ((S.W L.a w)ᵀ * (single a b 1 * Eᵀ) * A.W L.a w)) = (S.W L.a w * B).diag a * (Eᵀ * A.W L.a w * c).diag b
  rw [show sand B c _ = (S.W L.a w * B)ᵀ * single a b (1 : ℝ) * (Eᵀ * A.W L.a w * c) by simp [Matrix.mul_assoc]]
  --> ⊢ (entryLinearMap ℝ ℝ a b) ((S.W L.a w * B)ᵀ * single a b 1 * (Eᵀ * A.W L.a w * c)) = …
  simp [single_eq_single_vecMulVec_single, mul_vecMulVec, vecMulVec_mul, vecMulVec_apply, -transpose_mul]

theorem energy {F : Matrix D I ℝ →ₗ[ℝ] Matrix D D ℝ} {Y : Matrix D D ℝ} {KF : ℝ} (h : A.Hom S E) (hE : Eᵀ * E = 1) (hi : E *ᵥ e1 o = e1 i)
    (hG : S.lind S (X * E) = 0) (hA' : ∀ (G : Matrix D I ℝ) (Y : Matrix D D ℝ), G * E = 0 → S.lind A' (G + Y * Eᵀ) = S.lind A G + (F G + S.lind S Y) * Eᵀ)
    (m1 : Mix (S.lindD A γ o i X) ω r) (m2 : Mix (S.lindD A' γ o i (X * E * Eᵀ)) ω' r') (r0 : 0 < r') (hγ : 0 ≤ γ) (h1 : ω' i = 1)
    (n1 : ∀ a b, Nuc ω (single a b (1 : ℝ) * Eᵀ : Matrix D I ℝ) 1) (n2 : ∀ G K, Nuc ω G K → ∀ a b, |F G a b| ≤ K * KF) (n3 : Nuc ω' (Y * Eᵀ) K')
    (n4 : Nuc ω' (S.lind A X + (F X + S.lindD S γ o o (X * E) Y) * Eᵀ) K) : ∀ᶠ L in cont l, |S.ov A E L F - 2 * γ * Y o o| ≤
      1e-30 + (Fintype.card D ^ 2 * (3 * exp (-r * l) * KF) + 2 * γ * (K / r' + 3 * exp (-r' * l) * K')) := by
  let τ (T : Module.End ℝ (Matrix D I ℝ)) := ∑ a, ∑ b, F (T (single a b (1 : ℝ) * Eᵀ)) a b
  have t : Tendsto (fun L : Lat => S.ov A E L F - τ ((1 + L.a • S.lind A) ^ (L.M - 1))) (cont l) (𝓝 0) := by
    let _ := @Matrix.linftyOpNormedRing (D × I) ℝ _ _ _
    let _ := @Matrix.linftyOpNormedAlgebra ℝ (D × I) ℝ _ _ _ _ _
    let e := LinearMap.toMatrixAlgEquiv (stdBasis ℝ D I)
    have c : IsLinearMap ℝ fun M => τ (e.symm M) := by constructor <;> simp [τ, sum_add_distrib, Finset.mul_sum]
    simpa [Function.comp_def, τ, ov] using (c.mk'.continuous_of_finiteDimensional.tendsto 0).comp (pow_near l (e (S.lind A)) (e (sand S.Q A.Q)))
  filter_upwards [t.abs.eventually_le_const (u := 1e-30) (by norm_num), m1.2 l, m2.2 l, cont_l l] with L t k1 k2 hl
  --> L : Lat;  t : |S.ov A E L F - τ ((1 + L.a • S.lind A) ^ (L.M - 1))| ≤ 1e-30
  --> k1 : ∀ (G : Matrix D I ℝ) (K : ℝ), Nuc ω G K → Nuc ω ((1 + L.a • S.lindD A γ o i X) G) ((1 - L.a * r) * K)
  --> k2 : ∀ (G : Matrix D I ℝ) (K : ℝ), Nuc ω' G K → Nuc ω' ((1 + L.a • S.lindD A' γ o i (X * E * Eᵀ)) G) ((1 - L.a * r') * K)
  --> hl : L.l = l
  have pw {r} (h : r < 1) : (1 - L.a * r) ^ (L.M - 1) ≤ 3 * exp (-r * l) := by
    have := L.sub_pos h
    --> this : 0 < 1 - L.a * r
    grw [← hl, ← L.pow_le' h.le, one_sub_le_exp_neg, mul_neg]
  set T := 1 + L.a • S.lind A
  set Td := 1 + L.a • S.lindD A γ o i X
  set T0 := 1 + L.a • S.lindD S γ o o (X * E)
  have p1 (G : Matrix D I ℝ) : G o i = (G * E) o o := by
    have := congr((G *ᵥ $hi) o).symm
    --> this : (G *ᵥ e1 i) o = (G *ᵥ E *ᵥ e1 o) o
    rwa [mulVec_mulVec, mulVec_single_one, mulVec_single_one] at this
  have p2 (G) : S.lind A G * E = S.lind S (G * E) := by simp [lind_apply, Matrix.add_mul, Matrix.mul_assoc, h.1, h.2]
  have p3 (G) : Td G * E = T0 (G * E) := by simp [Td, T0, lindD_apply, Matrix.add_mul, Matrix.sub_mul, p1, p2]
  have du (m G) : (T ^ m) G = (Td ^ m) G + ∑ k ∈ range m, (2 * γ * L.a * (T0 ^ k) (G * E) o o) • (T ^ (m - 1 - k)) X := by
    induction m generalizing G with
    --> ⊢ (T ^ 0) G = (Td ^ 0) G + ∑ k ∈ range 0, (2 * γ * L.a * (T0 ^ k) (G * E) o o) • (T ^ (0 - 1 - k)) X
    | zero => simp
    | succ m ih =>
      --> ih : ∀ (G : Matrix D I ℝ), (T ^ m) G = (Td ^ m) G + ∑ k ∈ range m, (2 * γ * L.a * (T0 ^ k) (G * E) o o) • (T ^ (m - 1 - k)) X
      --> ⊢ (T ^ (m + 1)) G = (Td ^ (m + 1)) G + ∑ k ∈ range (m + 1), … • (T ^ (m + 1 - 1 - k)) X
      rw [pow_succ, Module.End.mul_apply, show T G = Td G + (2 * γ * L.a * G o i) • X by simp [T, Td, lindD_apply]; /-> ⊢ G + L.a • (S.lind A) G = G + L.a • ((S.lind A) G - (2 * γ * G o i) • X) + (2 * γ * L.a * G o i) • X -/ module,
        map_add, ih, sum_range_succ']
      --> ⊢ (Td ^ m) (Td G) + ∑ k ∈ range m, (2 * γ * L.a * (T0 ^ k) (Td G * E) o o) • (T ^ (m - 1 - k)) X + (T ^ m) ((2 * γ * L.a * G o i) • X) = (Td ^ (m + 1)) G + (∑ k ∈ range m, (2 * γ * L.a * (T0 ^ (k + 1)) (G * E) o o) • (T ^ (m + 1 - 1 - (k + 1))) X + (2 * γ * L.a * (T0 ^ 0) (G * E) o o) • (T ^ (m + 1 - 1 - 0)) X)
      simp [pow_succ, p3, p1, add_assoc, Nat.sub_sub, add_comm 1]
  let U (m) := L.a • ∑ k ∈ range m, (T0 ^ k) (F ((T ^ (m - 1 - k)) X))
  have e (m) : τ (T ^ m) = τ (Td ^ m) + 2 * γ * U m o o := by
    simp only [τ, du m, U, map_add, Matrix.add_apply, sum_add_distrib, map_sum, Matrix.sum_apply, Matrix.smul_apply, smul_sum, Finset.mul_sum]
    --> ⊢ ∑ x, ∑ x_1, F ((Td ^ m) (single x x_1 1 * Eᵀ)) x x_1 + ∑ x, ∑ x_1, ∑ c ∈ range m, F ((2 * γ * L.a * (T0 ^ c) (single x x_1 1 * Eᵀ * E) o o) • (T ^ (m - 1 - c)) X) x x_1 = ∑ a, ∑ b, F ((Td ^ m) (single a b 1 * Eᵀ)) a b + ∑ i ∈ range m, 2 * γ * L.a • (T0 ^ i) (F ((T ^ (m - 1 - i)) X)) o o
    rw [← sum_comm_cycle, ← sum_comm_cycle]; congr 1; under k
    --> k : ℕ;  x✝ : k ∈ range m
    --> ⊢ ∑ y, ∑ z, F ((2 * γ * L.a * (T0 ^ k) (single y z 1 * Eᵀ * E) o o) • (T ^ (m - 1 - k)) X) y z = 2 * γ * L.a • (T0 ^ k) (F ((T ^ (m - 1 - k)) X)) o o
    conv_rhs => rw [matrix_eq_sum_single (F _)]
    --> ⊢ … = 2 * γ * L.a • (T0 ^ k) (∑ i, ∑ j, single i j (F ((T ^ (m - 1 - k)) X) i j)) o o
    simp only [map_sum, Matrix.sum_apply, smul_sum, Finset.mul_sum]; under a; under b
    --> a : D;  x✝¹ : a ∈ univ;  b : D;  x✝ : b ∈ univ
    --> ⊢ F ((2 * γ * L.a * (T0 ^ k) (single a b 1 * Eᵀ * E) o o) • (T ^ (m - 1 - k)) X) a b = 2 * γ * L.a • (T0 ^ k) (single a b (F ((T ^ (m - 1 - k)) X) a b)) o o
    rw [show ∀ x : ℝ, single a b (F _ a b) = F ((T ^ (m - 1 - k)) X) a b • single a b (1 : ℝ) by simp]
    --> ⊢ … = 2 * γ * L.a • (T0 ^ k) (F ((T ^ (m - 1 - k)) X) a b • single a b 1) o o
    · simp [Matrix.mul_assoc, hE, -smul_single]; /-> ⊢ 2 * γ * L.a * (T0 ^ k) (single a b 1) o o * F ((T ^ (m - 1 - k)) X) a b = 2 * γ * (L.a * (F ((T ^ (m - 1 - k)) X) a b * (T0 ^ k) (single a b 1) o o)) -/ ring
    --> ⊢ ℝ
    · exact 0
  have c1 (m a b) : Nuc ω ((Td ^ m) (single a b (1 : ℝ) * Eᵀ)) ((1 - L.a * r) ^ m) := by
    induction m with
    --> ⊢ Nuc ω ((Td ^ 0) (single a b 1 * Eᵀ)) ((1 - L.a * r) ^ 0)
    | zero => exact n1 a b
    --> ih : Nuc ω ((Td ^ m) (single a b 1 * Eᵀ)) ((1 - L.a * r) ^ m)
    --> ⊢ Nuc ω ((Td ^ (m + 1)) (single a b 1 * Eᵀ)) ((1 - L.a * r) ^ (m + 1))
    | succ m ih => rw [pow_succ', pow_succ']; /-> ⊢ Nuc ω ((Td * Td ^ m) (single a b 1 * Eᵀ)) ((1 - L.a * r) * (1 - L.a * r) ^ m) -/ exact k1 _ _ ih
  have c2 (m) : (T ^ m) X * E = X * E ∧ Nuc ω' ((T ^ m) X - X + (U m - Y) * Eᵀ) (K / r' + (1 - L.a * r') ^ m * K') := by
    induction m with
    --> ⊢ (T ^ 0) X * E = X * E ∧ Nuc ω' ((T ^ 0) X - X + (U 0 - Y) * Eᵀ) (K / r' + (1 - L.a * r') ^ 0 * K')
    | zero => have := n4.nonneg; /-> this : 0 ≤ K -/ simpa [U] using n3.neg.mono (le_add_of_nonneg_left pos)
    | succ m ih =>
      --> ih : (T ^ m) X * E = X * E ∧ Nuc ω' ((T ^ m) X - X + (U m - Y) * Eᵀ) (K / r' + (1 - L.a * r') ^ m * K')
      --> ⊢ (T ^ (m + 1)) X * E = X * E ∧ Nuc ω' ((T ^ (m + 1)) X - X + (U (m + 1) - Y) * Eᵀ) (K / r' + (1 - L.a * r') ^ (m + 1) * K')
      rw [pow_succ', Module.End.mul_apply, show U (m + 1) = T0 (U m) + L.a • F ((T ^ m) X) by
        simp [U, sum_range_succ', pow_succ', Nat.sub_sub, add_comm 1]]
      --> ⊢ T ((T ^ m) X) * E = X * E ∧ Nuc ω' (T ((T ^ m) X) - X + (T0 (U m) + L.a • F ((T ^ m) X) - Y) * Eᵀ) …
      generalize (T ^ m) X = G, U m = u at ih
      --> G : Matrix D I ℝ;  u : Matrix D D ℝ
      --> ih : G * E = X * E ∧ Nuc ω' (G - X + (u - Y) * Eᵀ) (K / r' + (1 - L.a * r') ^ m * K')
      --> ⊢ T G * E = X * E ∧ Nuc ω' (T G - X + (T0 u + L.a • F G - Y) * Eᵀ) (K / r' + (1 - L.a * r') ^ (m + 1) * K')
      refine ⟨by simp [T, Matrix.add_mul, p2, ih.1, hG], ?_⟩
      --> ⊢ Nuc ω' (T G - X + (T0 u + L.a • F G - Y) * Eᵀ) (K / r' + (1 - L.a * r') ^ (m + 1) * K')
      convert (k2 _ _ ih.2).add (n4.smul L.a_pos.le) using 1
      --> ⊢ T G - X + (T0 u + L.a • F G - Y) * Eᵀ = (1 + L.a • S.lindD A' γ o i (X * E * Eᵀ)) (G - X + (u - Y) * Eᵀ) + L.a • ((S.lind A) X + (F X + (S.lindD S γ o o (X * E)) Y) * Eᵀ)
      · rw [LinearMap.add_apply _ (_ • lindD S A' ..), LinearMap.smul_apply, lindD_apply S A', hA' _ _ (by simp [Matrix.sub_mul, ih.1]), p1 (_ + _)]
        --> ⊢ … = 1 (G - X + (u - Y) * Eᵀ) + L.a • ((S.lind A) (G - X) + (F (G - X) + (S.lind S) (u - Y)) * Eᵀ - (2 * γ * ((G - X + (u - Y) * Eᵀ) * E) o o) • (X * E * Eᵀ)) + …
        simp [T, T0, lindD_apply, Matrix.add_mul, Matrix.sub_mul, Matrix.mul_assoc, hE, ih.1]; /-> ⊢ G + L.a • (S.lind A) G - X + (u * Eᵀ + L.a • ((S.lind S) u * Eᵀ - (2 * γ * u o o) • (X * (E * Eᵀ))) + L.a • (F G * Eᵀ) - Y * Eᵀ) = G - X + (u * Eᵀ - Y * Eᵀ) + L.a • ((S.lind A) G - (S.lind A) X + (F G * Eᵀ - F X * Eᵀ + ((S.lind S) u * Eᵀ - (S.lind S) Y * Eᵀ)) - (2 * γ * (u o o - Y o o)) • (X * (E * Eᵀ))) + (L.a • (S.lind A) X + (L.a • (F X * Eᵀ) + L.a • ((S.lind S) Y * Eᵀ - (2 * γ * Y o o) • (X * (E * Eᵀ))))) -/ module
      --> ⊢ K / r' + (1 - L.a * r') ^ (m + 1) * K' = (1 - L.a * r') * (K / r' + (1 - L.a * r') ^ m * K') + L.a * K
      · field
  have c3 := (c2 (L.M - 1)).2.abs (entryLinearMap ℝ ℝ o i) fun x y =>
    le_trans (by simpa [h1, vecMulVec_apply, mul_assoc] using two_mul_le_add_sq (x o) (y i)) (add_le_add (eu_le x o) (eu_le (ω' * y) i))
  --> c3 : |(entryLinearMap ℝ ℝ o i) ((T ^ (L.M - 1)) X - X + (U (L.M - 1) - Y) * Eᵀ)| ≤ K / r' + (1 - L.a * r') ^ (L.M - 1) * K'
  have := n3.nonneg
  --> this : 0 ≤ K'
  grw [pw m2.1, entryLinearMap_apply, p1 (_ + _)] at c3
  --> c3 : |(((T ^ (L.M - 1)) X - X + (U (L.M - 1) - Y) * Eᵀ) * E) o o| ≤ K / r' + 3 * rexp (-r' * ↑l) * K'
  simp only [Matrix.add_mul, Matrix.sub_mul, (c2 _).1, Matrix.mul_assoc, hE, sub_self, zero_add, mul_one] at c3
  --> c3 : |(U (L.M - 1) - Y) o o| ≤ K / r' + 3 * rexp (-r' * ↑l) * K'
  have c4 : |τ (Td ^ (L.M - 1))| ≤ _ := abs_sum_le' (s := univ) fun a _ => abs_sum_le' (s := univ) fun b _ => n2 _ _ ((c1 _ a b).mono (pw m1.1)) a b
  --> c4 : |τ (Td ^ (L.M - 1))| ≤ ∑ i, ∑ i, 3 * rexp (-r * ↑l) * KF
  convert abs_add_le' t (abs_add_le' c4 (abs_mul_le' (abs_of_nonneg (pos : 0 ≤ 2 * γ)).le c3)) using 2
  --> ⊢ S.ov A E L F - 2 * γ * Y o o = S.ov A E L F - τ (T ^ (L.M - 1)) + (τ (Td ^ (L.M - 1)) + 2 * γ * (U (L.M - 1) - Y) o o)
  · rw [e, Matrix.sub_apply]; /-> ⊢ S.ov A E L F - 2 * γ * Y o o = S.ov A E L F - (τ (Td ^ (L.M - 1)) + 2 * γ * U (L.M - 1) o o) + (τ (Td ^ (L.M - 1)) + 2 * γ * (U (L.M - 1) o o - Y o o)) -/ ring
  --> ⊢ … + … = ∑ i, ∑ i, 3 * rexp (-r * ↑l) * KF + 2 * γ * (K / r' + 3 * rexp (-r' * ↑l) * K')
  · simp; /-> ⊢ ↑(Fintype.card D) ^ 2 * (3 * rexp (-(r * ↑l)) * KF) = ↑(Fintype.card D) * (↑(Fintype.card D) * (3 * rexp (-(r * ↑l)) * KF)) -/ ring

end Phi
end
end

section -- C.Block

/-! Block automata, their decay, and the energy of a matrix product operator. -/
set_option maxHeartbeats 400000
set_option autoImplicit false
noncomputable section
namespace Phi
open Finset Real Filter Topology Matrix Aut

open scoped NNReal Matrix.Norms.Frobenius
abbrev Mat (D : Type) := Matrix D D ℝ
variable {ι D : Type} [Fintype ι] [DecidableEq ι] [Fintype D] [DecidableEq D]

def bb : Mat (ι × D) ≃ₗ[ℝ] ι → ι → Mat D := ⟨⟨⟨fun A I J => of fun a b => A (I, a) (J, b), fun _ _ => rfl⟩, fun _ _ => rfl⟩,
  fun f => of fun p q => f p.1 q.1 p.2 q.2, fun _ => rfl, fun _ => rfl⟩
def cb : Matrix (ι × D) D ℝ ≃ₗ[ℝ] ι → Mat D := ⟨⟨⟨fun A I => of fun a b => A (I, a) b, fun _ _ => rfl⟩, fun _ _ => rfl⟩,
  fun f => of fun p b => f p.1 p.2 b, fun _ => rfl, fun _ => rfl⟩
def rb : Matrix D (ι × D) ℝ ≃ₗ[ℝ] ι → Mat D := ⟨⟨⟨fun A J => of fun a b => A a (J, b), fun _ _ => rfl⟩, fun _ _ => rfl⟩,
  fun f => of fun a q => f q.1 a q.2, fun _ => rfl, fun _ => rfl⟩
def emb (D : Type) [DecidableEq D] (I : ι) : Matrix (ι × D) D ℝ := cb.symm fun J => if J = I then 1 else 0

section
variable (A : Mat (ι × D)) (c : Matrix (ι × D) D ℝ) (r : Matrix D (ι × D) ℝ) (B : Mat D) (I J : ι)
lemma bb_apply (a b) : bb A I J a b = A (I, a) (J, b) := rfl
lemma cb_apply (a b) : cb c I a b = c (I, a) b := rfl
lemma rb_apply (a b) : rb r J a b = r a (J, b) := rfl
@[simp] lemma cb_mul : cb (A * c) I = ∑ J, bb A I J * cb c J := by
  ext; /-> i✝ j✝ : D  ⊢ cb (A * c) I i✝ j✝ = (∑ J, bb A I J * cb c J) i✝ j✝ -/ simp [cb_apply, bb_apply, Matrix.mul_apply, Matrix.sum_apply, Fintype.sum_prod_type]
@[simp] lemma rb_mul : rb (r * A) J = ∑ I, rb r I * bb A I J := by
  ext; /-> i✝ j✝ : D  ⊢ rb (r * A) J i✝ j✝ = (∑ I, rb r I * bb A I J) i✝ j✝ -/ simp [rb_apply, bb_apply, Matrix.mul_apply, Matrix.sum_apply, Fintype.sum_prod_type]
@[simp] lemma cb_mul' : cb (c * B) I = cb c I * B := rfl
@[simp] lemma rb_mul' : rb (B * r) J = B * rb r J := rfl
@[simp] lemma bb_mul : bb (c * r) I J = cb c I * rb r J := rfl
@[simp] lemma rb_transpose : rb cᵀ J = (cb c J)ᵀ := rfl
@[simp] lemma cb_emb : cb (emb D I) J = if J = I then 1 else 0 := by simp [emb]
lemma row_col : r * c = ∑ I, rb r I * cb c I := by
  ext; /-> i✝ j✝ : D  ⊢ (r * c) i✝ j✝ = (∑ I, rb r I * cb c I) i✝ j✝ -/ simp [rb_apply, cb_apply, Matrix.mul_apply, Matrix.sum_apply, Fintype.sum_prod_type]
@[simp] lemma mul_emb : r * emb D I = rb r I := by simp [row_col]
@[simp] lemma emb_mul : (emb D I)ᵀ * c = cb c I := by simp [row_col, apply_ite transpose]
lemma emb_apply (p a) : emb D I p a = if p = (I, a) then 1 else 0 := by
  change cb (emb D I) p.1 p.2 a = _
  --> ⊢ cb (emb D I) p.1 p.2 a = if p = (I, a) then 1 else 0
  by_cases h : p.1 = I <;> simp [Prod.ext_iff, h, one_apply]
lemma emb_e1 (o) : emb D I *ᵥ e1 o = e1 (I, o) := by ext; /-> x✝ : ι × D  ⊢ (emb D I *ᵥ e1 o) x✝ = e1 (I, o) x✝ -/ simp [emb_apply, Pi.single_apply]
@[simp] lemma transpose_ite (p) [Decidable p] : (if p then B else 0)ᵀ = if p then Bᵀ else 0 := apply_ite ..

lemma fro_eq (A : Matrix ι D ℝ) : ‖A‖ = √(∑ j, eu.q (A j)) := by simp [frobenius_norm_def, sqrt_eq_rpow, eu_q]
lemma fro_sq (A : Matrix ι D ℝ) : ‖A‖ ^ 2 = ∑ j, eu.q (A j) := by rw [fro_eq, sq_sqrt pos]
lemma fro_vecMul (y) : eu.nm (y ᵥ* B) ≤ ‖B‖ * eu.nm y :=
  le_of_sq pos (by grw [mul_pow, ← PSD.q_eq, ← PSD.q_eq, ← mulVec_transpose, mulVec_q, ← fro_sq, frobenius_norm_transpose])
lemma fro_one (h : Fintype.card D ≤ 1024) : ‖(1 : Mat D)‖ ≤ 32 := le_of_sq pos (by norm_num [fro_sq, eu_q, one_apply, h])
def Pr (o : D) : Mat D := vecMulVec (e1 o) (e1 o)
@[simp] lemma fro_Pr (o : D) : ‖Pr o‖ = 1 := by simp [fro_eq, eu_q, Pr, vecMulVec_apply, Pi.single_apply]

def bw (D : Type) (w : ι → ℝ) (p : ι × D) : ℝ := w p.1
lemma bw_ne {w : ι → ℝ} (h : ∀ I, 0 < w I) (p) : bw D w p ≠ 0 := (h _).ne'
lemma bw_ip (w : ι → ℝ) (x y) : (wtd (bw D w)).ip x y = ∑ I, w I ^ 2 * eu.ip (x.curry I) (y.curry I) := by
  simp [wtd_ip, eu, bw, Fintype.sum_prod_type, Finset.mul_sum]

lemma row_le {w : ι → ℝ} (h : ∀ I, 0 < w I) : √(∑ j, (wtd (bw D w)).q (r j)) ≤ ∑ I, w I * ‖rb r I‖ := by
  have p (I) (_ : I ∈ univ) := mul_nonneg (h I).le (norm_nonneg (rb r I))
  --> p : ∀ I ∈ univ, 0 ≤ w I * ‖rb r I‖
  refine sqrt_le_iff.2 ⟨sum_nonneg p, le_trans (le_of_eq ?_) (sum_sq_le_sq_sum_of_nonneg p)⟩
  --> ⊢ ∑ j, (wtd (bw D w)).q (r j) = ∑ i, (w i * ‖rb r i‖) ^ 2
  simp only [PSD.q, bw_ip, mul_pow, fro_sq, Finset.mul_sum]; /-> ⊢ ∑ j, ∑ I, w I ^ 2 * (eu.ip (Function.curry (r j) I)) (Function.curry (r j) I) = ∑ x, ∑ i, w x ^ 2 * (eu.ip (rb r x i)) (rb r x i) -/ exact sum_comm
lemma col_le {w : ι → ℝ} (h : ∀ I, 0 < w I) : √(∑ j, (wtd (bw D w)⁻¹).q (cᵀ j)) ≤ ∑ I, ‖cb c I‖ / w I :=
  (row_le cᵀ (w := w⁻¹) (by simpa)).trans_eq (by simp [inv_mul_eq_div])
lemma le_sqrt_sum {f : D → ℝ} (a) (h : ∀ a, 0 ≤ f a) : √(f a) ≤ √(∑ a, f a) := sqrt_le_sqrt (single_le_sum (fun a _ => h a) (mem_univ a))
lemma nuc_le {w : ι → ℝ} (h : ∀ I, 0 < w I) (k : Fintype.card D ≤ 1024) : Nuc (bw D w) r (32 * ∑ I, w I * ‖rb r I‖) := by
  refine (Nuc.rows (bw_ne h) r).mono ?_
  --> ⊢ ∑ a, √((wtd (bw D w)).q (r a)) ≤ 32 * ∑ I, w I * ‖rb r I‖
  grw [← row_le r h, ← fro_one k, fro_eq, ← sum_sqrt_mul_sqrt_le _ (fun _ => pos) fun _ => pos]
  --> ⊢ ∑ a, √((wtd (bw D w)).q (r a)) ≤ ∑ i, √(eu.q (1 i)) * √((wtd (bw D w)).q (r i))
  simp [eu_q, one_apply]
end

/-- The weighted size of a coupling. -/
def csize (w s t : ι → ℝ) (a : ι → ι → ℝ) : ℝ := √(∑ I, ∑ J, (a I J * w J / w I) ^ 2 / (s I * t J))

lemma csize_sq {w s t : ι → ℝ} (hw : ∀ I, 0 < w I) (hs : ∀ I, 0 < s I) (ht : ∀ I, 0 < t I) (a) (x : ι → ℝ) :
    √(∑ J, (w J * ∑ I, |a I J| * x I) ^ 2 / t J) ≤ csize w s t a * √(∑ I, s I * (w I * x I) ^ 2) := by
  have p (I) (_ : I ∈ univ) := mul_nonneg (hs I).le (sq_nonneg (w I * x I))
  --> p : ∀ I ∈ univ, 0 ≤ s I * (w I * x I) ^ 2
  rw [csize, ← sqrt_mul' _ (sum_nonneg p), sum_comm, Finset.sum_mul]; gcongr with J
  --> J : ι;  a✝ : J ∈ univ
  --> ⊢ … ≤ (∑ x, (a x J * w J / w x) ^ 2 / (s x * t J)) * ∑ i, s i * (w i * x i) ^ 2
  rw [div_le_iff₀' (ht J), ← mul_assoc, Finset.mul_sum, Finset.mul_sum _ _ (t J)]
  --> ⊢ (∑ i, w J * (|a i J| * x i)) ^ 2 ≤ (∑ i, t J * ((a i J * w J / w i) ^ 2 / (s i * t J))) * ∑ i, s i * (w i * x i) ^ 2
  refine sum_sq_le_sum_mul_sum_of_sq_le_mul _ ?_ p ?_ <;> intro I _ <;> have := hs I <;> have := ht J <;> have := hw I
  --> I : ι;  a✝ : I ∈ univ;  this✝¹ : 0 < s I;  this✝ : 0 < t J;  this : 0 < w I
  --> ⊢ 0 ≤ t J * ((a I J * w J / w I) ^ 2 / (s I * t J))
  · positivity
  --> I : ι;  a✝ : I ∈ univ;  this✝¹ : 0 < s I;  this✝ : 0 < t J;  this : 0 < w I
  --> ⊢ (w J * (|a I J| * x I)) ^ 2 ≤ t J * ((a I J * w J / w I) ^ 2 / (s I * t J)) * (s I * (w I * x I) ^ 2)
  · field_simp; rw [sq_abs]; /-> ⊢ w J ^ 2 * a I J ^ 2 * x I ^ 2 ≤ w J ^ 2 * x I ^ 2 * a I J ^ 2 -/ linarith

lemma csize_le {w s t : ι → ℝ} (hw : ∀ I, 0 < w I) (hs : ∀ I, 0 < s I) (ht : ∀ I, 0 < t I) (a) (x y : ι → ℝ) :
    ∑ J, (w J * ∑ I, |a I J| * x I) * (w J * y J) ≤ csize w s t a * √(∑ I, s I * (w I * x I) ^ 2) * √(∑ I, t I * (w I * y I) ^ 2) := by
  have p (I) (_ : I ∈ univ) := mul_nonneg (ht I).le (sq_nonneg (w I * y I))
  --> p : ∀ I ∈ univ, 0 ≤ t I * (w I * y I) ^ 2
  grw [← csize_sq hw hs ht, ← sqrt_mul' _ (sum_nonneg p)]
  --> ⊢ … ≤ √((∑ J, (w J * ∑ I, |a I J| * x I) ^ 2 / t J) * ∑ i, t i * (w i * y i) ^ 2)
  refine le_sqrt_of_sq_le (sum_sq_le_sum_mul_sum_of_sq_le_mul _ ?_ p ?_) <;> intro I _ <;> have := ht I
  --> I : ι;  a✝ : I ∈ univ;  this : 0 < t I  ⊢ 0 ≤ (w I * ∑ I_1, |a I_1 I| * x I_1) ^ 2 / t I
  · positivity
  --> I : ι;  a✝ : I ∈ univ;  this : 0 < t I
  --> ⊢ ((w I * ∑ I_1, |a I_1 I| * x I_1) * (w I * y I)) ^ 2 ≤ (w I * ∑ I_1, |a I_1 I| * x I_1) ^ 2 / t I * (t I * (w I * y I) ^ 2)
  · field_simp; /-> ⊢ w I ^ 4 * (∑ x_1, |a x_1 I| * x x_1) ^ 2 * y I ^ 2 ≤ w I ^ 4 * (∑ x_1, |a x_1 I| * x x_1) ^ 2 * y I ^ 2 -/ rfl

def Cond (δ z : ℝ) (w t : ι → ℝ) (al be ν : ι → ι → ℝ) : Prop := (∀ I, 0 < w I ∧ 0 < t I) ∧
  (csize w (fun _ => 1) t al + z * csize w t (fun _ => 1) be) ^ 2 ≤ δ * (2 - 2 * csize w t t ν - z * csize w t (fun _ => 1) be ^ 2)

variable (D) in
/-- A state, in coordinates where the left Gram matrix is diagonal and the Euclidean norm decays. -/
structure CM where
  (S : Aut D) (o : D) (g : D → ℝ) (γ μ zP η KR : ℝ)
  card : Fintype.card D ≤ 1024
  g_pos : ∀ a, 0 < g a
  g_o : g o = 1
  canon : S.lind S (diagonal (g · ^ 2)) = 0
  lyap : (S.defl γ o).Lyap eu zP μ
  eta : ∑ a, g a ^ 2 - 1 ≤ η
  hR : ‖S.R‖ ≤ KR
  num : 0.8 ≤ μ ∧ μ ≤ γ ∧ γ ≤ 0.96 ∧ 1.4 < zP ∧ η ≤ 0.1

namespace CM
variable (C : CM D)
def G : Mat D := diagonal (C.g · ^ 2)
lemma γ_pos : 0 < C.γ := by linarith [C.num]

lemma block {A : Aut (ι × D)} {z μ : ℝ} {w t : ι → ℝ} {al be ν} (h : Cond (C.zP - z) z w t al be ν) (z0 : 0 ≤ z) (z1 : z ≤ 1.4)
    (lam g : ι → ℝ) (S : ι → Aut D) (hS : ∀ I, ((S I).defl C.γ C.o).Lyap eu C.zP C.μ) (hg : ∀ I, g I ≤ C.γ ∧ t I ≤ lam I + C.μ - μ - C.γ + g I)
    (hQ : ∀ I J, ‖bb A.Q I J - ((if I = J then (S I).Q - g I • Pr C.o - lam I • 1 else 0) + al I J • (S I).R)‖ ≤ ν I J)
    (hR : ∀ I J, bb A.R I J = (if I = J then (S I).R else 0) + be I J • 1) : A.Lyap (wtd (bw D w)) z μ := fun y => by
  --> ⊢ 2 * ((wtd (bw D w)).ip y) (y ᵥ* A.Q) + z * (wtd (bw D w)).q (y ᵥ* A.R) + 2 * μ * (wtd (bw D w)).q y ≤ 0
  obtain ⟨hw, ht⟩ := forall_and.1 h.1
  --> hw : ∀ (x : ι), 0 < w x;  ht : ∀ (x : ι), 0 < t x
  have e (A J) : (y ᵥ* A).curry J = ∑ I, y.curry I ᵥ* bb A I J := by ext; /-> x✝ : D  ⊢ Function.curry (y ᵥ* A) J x✝ = (∑ I, Function.curry y I ᵥ* bb A I J) x✝ -/ simp [vecMul, dotProduct, bb_apply, Fintype.sum_prod_type]
  simp only [PSD.q, bw_ip, e]
  --> ⊢ 2 * ∑ x, w x ^ 2 * (eu.ip (Function.curry y x)) (∑ I, Function.curry y I ᵥ* bb A.Q I x) + z * ∑ x, w x ^ 2 * (eu.ip (∑ I, Function.curry y I ᵥ* bb A.R I x)) (∑ I, Function.curry y I ᵥ* bb A.R I x) + 2 * μ * ∑ I, w I ^ 2 * (eu.ip (Function.curry y I)) (Function.curry y I) ≤ 0
  generalize y.curry = y
  --> e : ∀ (A : Matrix (ι × D) (ι × D) ℝ) (J : ι), Function.curry (y✝ ᵥ* A) J = ∑ I, Function.curry y✝ I ᵥ* bb A I J
  --> y : ι → D → ℝ
  --> ⊢ 2 * ∑ x, w x ^ 2 * (eu.ip (y x)) (∑ I, y I ᵥ* bb A.Q I x) + z * ∑ x, w x ^ 2 * (eu.ip (∑ I, y I ᵥ* bb A.R I x)) (∑ I, y I ᵥ* bb A.R I x) + 2 * μ * ∑ I, w I ^ 2 * (eu.ip (y I)) (y I) ≤ 0
  let n (I) := eu.nm (y I)
  let r (I) := eu.nm (y I ᵥ* (S I).R)
  have k1 (J) : eu.ip (y J) (∑ I, y I ᵥ* bb A.Q I J) ≤ -(t J + μ) * n J ^ 2 - C.zP / 2 * r J ^ 2 +
      (∑ I, |al I J| * r I + ∑ I, |ν I J| * n I) * n J := by
    rw [← Fintype.sum_ite_eq' J fun _ => _ - _ * r J ^ 2, ← sum_add_distrib, Finset.sum_mul, ← sum_add_distrib, map_sum]
    --> ⊢ ∑ x, (eu.ip (y J)) (y x ᵥ* bb A.Q x J) ≤ ∑ x, ((if x = J then … else 0) + (|al x J| * r x + |ν x J| * n x) * n J)
    under I
    --> I : ι;  x✝ : I ∈ univ
    --> ⊢ (eu.ip (y J)) (y I ᵥ* bb A.Q I J) ≤ (if I = J then … else 0) + (|al I J| * r I + |ν I J| * n I) * n J
    have h1 := (eu.le (y J) _).trans (mul_le_mul_of_nonneg_left ((fro_vecMul _ (y I)).trans
      (mul_le_mul_of_nonneg_right ((hQ I J).trans (le_abs_self _)) pos)) pos)
    --> h1 : (eu.ip (y J)) (y I ᵥ* (bb A.Q I J - ((if I = J then (S I).Q - g I • Pr C.o - lam I • 1 else 0) + al I J • (S I).R))) ≤ eu.nm (y J) * (|ν I J| * eu.nm (y I))
    have h2 := le_of_abs_le (abs_mul_le' (le_refl |al I J|) (eu.cs (y J) (y I ᵥ* (S I).R)))
    --> h2 : al I J * (eu.ip (y J)) (y I ᵥ* (S I).R) ≤ |al I J| * (eu.nm (y J) * eu.nm (y I ᵥ* (S I).R))
    split_ifs at h1 ⊢ with k <;> simp [vecMul_sub, vecMul_add, vecMul_smul, Pr, vecMul_vecMulVec] at h1 <;> unfold n r
    --> k : I = J
    --> h1 : (eu.ip (y J)) (y I ᵥ* bb A.Q I J) ≤ … + ((eu.ip (y J)) (y I ᵥ* (S I).Q) - g I * (y I C.o * (eu.ip (y J)) (e1 C.o)) - lam I * (eu.ip (y J)) (y I) + al I J * (eu.ip (y J)) (y I ᵥ* (S I).R))
    --> ⊢ (eu.ip (y J)) (y I ᵥ* bb A.Q I J) ≤ -(t J + μ) * eu.nm (y J) ^ 2 - C.zP / 2 * eu.nm (y J ᵥ* (S J).R) ^ 2 + (|al I J| * eu.nm (y I ᵥ* (S I).R) + |ν I J| * eu.nm (y I)) * eu.nm (y J)
    · have h3 := hS J (y J); have h4 := eu_le (y J) C.o
      --> h3 : 2 * (eu.ip (y J)) (y J ᵥ* ((S J).defl C.γ C.o).Q) + C.zP * eu.q (y J ᵥ* ((S J).defl C.γ C.o).R) + 2 * C.μ * eu.q (y J) ≤ 0
      --> h4 : y J C.o ^ 2 ≤ eu.q (y J)
      subst k
      --> h2 : al I I * (eu.ip (y I)) (y I ᵥ* (S I).R) ≤ |al I I| * (eu.nm (y I) * eu.nm (y I ᵥ* (S I).R))
      --> h1 : (eu.ip (y I)) (y I ᵥ* bb A.Q I I) ≤ eu.nm (y I) * (|ν I I| * eu.nm (y I)) + ((eu.ip (y I)) (y I ᵥ* (S I).Q) - g I * (y I C.o * (eu.ip (y I)) (e1 C.o)) - lam I * (eu.ip (y I)) (y I) + al I I * (eu.ip (y I)) (y I ᵥ* (S I).R))
      --> h3 : 2 * (eu.ip (y I)) (y I ᵥ* ((S I).defl C.γ C.o).Q) + C.zP * eu.q (y I ᵥ* ((S I).defl C.γ C.o).R) + 2 * C.μ * eu.q (y I) ≤ 0
      --> h4 : y I C.o ^ 2 ≤ eu.q (y I)
      --> ⊢ (eu.ip (y I)) (y I ᵥ* bb A.Q I I) ≤ -(t I + μ) * eu.nm (y I) ^ 2 - C.zP / 2 * eu.nm (y I ᵥ* (S I).R) ^ 2 + (|al I I| * eu.nm (y I ᵥ* (S I).R) + |ν I I| * eu.nm (y I)) * eu.nm (y I)
      simp [vecMul_sub, vecMul_smul, vecMul_vecMulVec, PSD.q_eq, ← PSD.nm_sq, eu_ip _ (e1 _)] at h1 h3 h4
      --> h1 : (eu.ip (y I)) (y I ᵥ* bb A.Q I I) ≤ … + ((eu.ip (y I)) (y I ᵥ* (S I).Q) - g I * (y I C.o * y I C.o) - lam I * eu.nm (y I) ^ 2 + …)
      --> h3 : 2 * ((eu.ip (y I)) (y I ᵥ* (S I).Q) - C.γ * (y I C.o * y I C.o)) + C.zP * eu.nm (y I ᵥ* (S I).R) ^ 2 + 2 * C.μ * eu.nm (y I) ^ 2 ≤ 0
      --> h4 : y I C.o ^ 2 ≤ eu.nm (y I) ^ 2
      have := sub_nonneg.2 (hg I).1
      --> this : 0 ≤ C.γ - g I
      linear_combination h1 + h2 + h3 / 2 + (C.γ - g I) * h4 + eu.nm (y I) ^ 2 * (hg I).2
    --> k : ¬I = J;  h1 : (eu.ip (y J)) (y I ᵥ* bb A.Q I J) ≤ … + al I J * (eu.ip (y J)) (y I ᵥ* (S I).R)
    --> ⊢ (eu.ip (y J)) (y I ᵥ* bb A.Q I J) ≤ 0 + (|al I J| * eu.nm (y I ᵥ* (S I).R) + |ν I J| * eu.nm (y I)) * eu.nm (y J)
    · linarith only [h1, h2]
  have k2 (J) : eu.nm (∑ I, y I ᵥ* bb A.R I J) ≤ r J + ∑ I, |be I J| * n I := by
    simp [hR, vecMul_add, vecMul_smul, sum_add_distrib, apply_ite (vecMul _)]
    --> ⊢ eu.nm (y J ᵥ* (S J).R + ∑ x, be x J • y x) ≤ r J + ∑ I, |be I J| * n I
    exact sn_add le_rfl ((sn_sum ..).trans (by simp [sn_smul, n]))
  have a1 := csize_le hw (fun _ => one_pos) ht al r n
  --> a1 : ∑ J, (w J * ∑ I, |al I J| * r I) * (w J * n J) ≤ csize w (fun x => 1) t al * √(∑ I, 1 * (w I * r I) ^ 2) * √(∑ I, t I * (w I * n I) ^ 2)
  have a2 := csize_le hw ht ht ν n n
  --> a2 : ∑ J, (w J * ∑ I, |ν I J| * n I) * (w J * n J) ≤ csize w t t ν * √(∑ I, t I * (w I * n I) ^ 2) * √(∑ I, t I * (w I * n I) ^ 2)
  have a3 := csize_sq hw ht (fun _ => one_pos) be n
  --> a3 : √(∑ J, (w J * ∑ I, |be I J| * n I) ^ 2 / 1) ≤ csize w t (fun x => 1) be * √(∑ I, t I * (w I * n I) ^ 2)
  have a4 := map_add_le_add eu.nm (fun J => w J * r J) fun J => w J * ∑ I, |be I J| * n I
  --> a4 : eu.nm ((fun J => w J * r J) + fun J => w J * ∑ I, |be I J| * n I) ≤ (eu.nm fun J => w J * r J) + eu.nm fun J => w J * ∑ I, |be I J| * n I
  simp [eu, PSD.pi_nm, -abs_mul] at a1 a3 a4
  --> a1 : … ≤ csize w (fun x => 1) t al * √(∑ x, (w x * r x) ^ 2) * √(∑ I, t I * (w I * n I) ^ 2)
  --> a3 : √(∑ x, (w x * ∑ I, |be I x| * n I) ^ 2) ≤ csize w t (fun x => 1) be * √(∑ I, t I * (w I * n I) ^ 2)
  --> a4 : √(∑ x, (w x * r x + w x * ∑ I, |be I x| * n I) ^ 2) ≤ √(∑ x, (w x * r x) ^ 2) + √(∑ x, (w x * ∑ I, |be I x| * n I) ^ 2)
  grw [a3, sqrt_le_iff] at a4
  --> a4 : 0 ≤ √(∑ x, (w x * r x) ^ 2) + csize w t (fun x => 1) be * √(∑ I, t I * (w I * n I) ^ 2) ∧ ∑ x, … ≤ (√(∑ x, (w x * r x) ^ 2) + csize w t (fun x => 1) be * √(∑ I, t I * (w I * n I) ^ 2)) ^ 2
  have b1 := sq_sqrt (pos : 0 ≤ ∑ I, (w I * r I) ^ 2)
  --> b1 : √(∑ I, (w I * r I) ^ 2) ^ 2 = ∑ I, (w I * r I) ^ 2
  have b2 := sq_sqrt (sum_nonneg (s := univ) fun I _ => mul_nonneg (ht I).le (sq_nonneg (w I * n I)))
  --> b2 : √(∑ i, t i * (w i * n i) ^ 2) ^ 2 = ∑ i, t i * (w i * n i) ^ 2
  have s := sum_le_sum (s := univ) fun J _ => show 2 * (w J ^ 2 * eu.ip (y J) (∑ I, y I ᵥ* bb A.Q I J)) +
      z * (w J ^ 2 * eu.nm (∑ I, y I ᵥ* bb A.R I J) ^ 2) + 2 * μ * (w J ^ 2 * eu.nm (y J) ^ 2) + 2 * (t J * (w J * n J) ^ 2) + C.zP * (w J * r J) ^ 2 ≤
      2 * ((w J * ∑ I, |al I J| * r I) * (w J * n J) + (w J * ∑ I, |ν I J| * n I) * (w J * n J)) + z * (w J * r J + w J * ∑ I, |be I J| * n I) ^ 2 by
    grw [k1, k2]; unfold n; linarith only
  --> s : ∑ i, (2 * (w i ^ 2 * (eu.ip (y i)) (∑ I, y I ᵥ* bb A.Q I i)) + z * (w i ^ 2 * eu.nm (∑ I, y I ᵥ* bb A.R I i) ^ 2) + 2 * μ * (w i ^ 2 * eu.nm (y i) ^ 2) + 2 * (t i * (w i * n i) ^ 2) + C.zP * (w i * r i) ^ 2) ≤ ∑ i, (2 * ((w i * ∑ I, |al I i| * r I) * (w i * n i) + (w i * ∑ I, |ν I i| * n I) * (w i * n i)) + z * (w i * r i + w i * ∑ I, |be I i| * n I) ^ 2)
  simp only [sum_add_distrib, ← Finset.mul_sum, PSD.nm_sq] at s
  --> s : 2 * ∑ i, w i ^ 2 * … + z * ∑ i, w i ^ 2 * (eu.ip (∑ I, y I ᵥ* bb A.R I i)) (∑ I, y I ᵥ* bb A.R I i) + 2 * μ * ∑ i, w i ^ 2 * (eu.ip (y i)) (y i) + 2 * ∑ i, t i * (w i * n i) ^ 2 + C.zP * ∑ i, (w i * r i) ^ 2 ≤ 2 * (∑ x, (w x * ∑ I, |al I x| * r I) * (w x * n x) + ∑ x, (w x * ∑ I, |ν I x| * n I) * (w x * n x)) + z * ∑ i, …
  generalize √(∑ I, (w I * r I) ^ 2) = u, √(∑ I, t I * (w I * n I) ^ 2) = v at a1 a2 a4 b1 b2
  --> u v : ℝ;  a1 : ∑ J, (w J * ∑ I, |al I J| * r I) * (w J * n J) ≤ csize w (fun x => 1) t al * u * v
  --> a2 : ∑ J, (w J * ∑ I, |ν I J| * n I) * (w J * n J) ≤ csize w t t ν * v * v
  --> a4 : 0 ≤ u + csize w t (fun x => 1) be * v ∧ … ≤ (u + csize w t (fun x => 1) be * v) ^ 2
  --> b1 : u ^ 2 = ∑ I, (w I * r I) ^ 2;  b2 : v ^ 2 = ∑ i, t i * (w i * n i) ^ 2
  have d : 0 < C.zP - z := by linarith [C.num]
  refine le_of_mul_le_mul_left ?_ d
  --> ⊢ (C.zP - z) * (… + …) ≤ (C.zP - z) * 0
  linear_combination (C.zP - z) * (s + 2 * (a1 + a2 + b2) + z * a4.2 + C.zP * b1) + v ^ 2 * h.2 +
    sq_nonneg ((C.zP - z) * u - (csize w (fun _ => 1) t al + z * csize w t (fun _ => 1) be) * v)

lemma lyap' {z μ : ℝ} (hz : z ≤ 1.4) (hμ : μ ≤ C.μ) : (C.S.defl C.γ C.o).Lyap eu z μ := fun y => by
  --> ⊢ 2 * (eu.ip y) (y ᵥ* (C.S.defl C.γ C.o).Q) + z * eu.q (y ᵥ* (C.S.defl C.γ C.o).R) + 2 * μ * eu.q y ≤ 0
  grw [hz, hμ, C.num.2.2.2.1.le]; /-> ⊢ 2 * (eu.ip y) (y ᵥ* (C.S.defl C.γ C.o).Q) + C.zP * eu.q (y ᵥ* (C.S.defl C.γ C.o).R) + 2 * C.μ * eu.q y ≤ 0 -/ exact C.lyap y

lemma nuc_G {I : Type} [Fintype I] [DecidableEq I] {E : Matrix I D ℝ} {ω} (h : ∀ a, (wtd ω).q (E *ᵥ e1 a) = 1) :
    (∀ a b : D, Nuc ω (single a b (1 : ℝ) * Eᵀ : Matrix D I ℝ) 1) ∧ Nuc ω (C.G * Eᵀ - vecMulVec (e1 C.o) (E *ᵥ e1 C.o)) C.η := by
  have e (a b : D) : single a b (1 : ℝ) * Eᵀ = vecMulVec (e1 a) (E *ᵥ e1 b) := by
    rw [single_eq_single_vecMulVec_single, vecMulVec_mul, vecMul_transpose]
  have k (a b : D) : Nuc ω (single a b (1 : ℝ) * Eᵀ : Matrix D I ℝ) 1 := fun φ k => by
    --> a b : D;  φ : Matrix D I ℝ →ₗ[ℝ] ℝ
    --> k : ∀ (x : D → ℝ) (y : I → ℝ), 2 * φ (vecMulVec x y) ≤ eu.q x + (wtd ω).q y
    --> ⊢ φ (single a b 1 * Eᵀ) ≤ 1
    have := k (e1 a) (E *ᵥ e1 b)
    --> this : 2 * φ (vecMulVec (e1 a) (E *ᵥ e1 b)) ≤ eu.q (e1 a) + (wtd ω).q (E *ᵥ e1 b)
    rw [← e, h] at this
    --> this : 2 * φ (single a b 1 * Eᵀ) ≤ eu.q (e1 a) + 1
    simp [eu_q, Pi.single_apply] at this; /-> this : 2 * φ (single a b 1 * Eᵀ) ≤ 1 + 1 -/ linarith
  refine ⟨k, fun φ b => ?_⟩
  --> φ : Matrix D I ℝ →ₗ[ℝ] ℝ;  b : ∀ (x : D → ℝ) (y : I → ℝ), 2 * φ (vecMulVec x y) ≤ eu.q x + (wtd ω).q y
  --> ⊢ φ (C.G * Eᵀ - vecMulVec (e1 C.o) (E *ᵥ e1 C.o)) ≤ C.η
  grw [← e, ← C.eta, G, ← sum_single_eq_diagonal, ← add_sum_erase _ _ (mem_univ C.o), ← add_sum_erase _ _ (mem_univ C.o)]
  --> ⊢ φ ((single C.o C.o (C.g C.o ^ 2) + ∑ x ∈ univ.erase C.o, single x x (C.g x ^ 2)) * Eᵀ - single C.o C.o 1 * Eᵀ) ≤ C.g C.o ^ 2 + ∑ x ∈ univ.erase C.o, C.g x ^ 2 - 1
  simp only [C.g_o, one_pow, Matrix.add_mul, add_sub_cancel_left, Matrix.sum_mul, map_sum]
  --> ⊢ ∑ x ∈ univ.erase C.o, φ (single x x (C.g x ^ 2) * Eᵀ) ≤ ∑ x ∈ univ.erase C.o, C.g x ^ 2
  under a
  --> a : D;  x✝ : a ∈ univ.erase C.o  ⊢ φ (single a a (C.g a ^ 2) * Eᵀ) ≤ C.g a ^ 2
  simpa [← Matrix.smul_mul] using (k a a).smul (sq_nonneg (C.g a)) φ b

lemma norm_one {l} (hl : 128 ≤ l) : ∀ᶠ L in cont l, |C.S.N L 1 1 ^ 2 - 1| ≤ 1e-15 := by
  have w1 : wtd (1 : D → ℝ) = eu := by simp [wtd, show LinearMap.mul ℝ (D → ℝ) 1 = .id by ext; simp]; /-> ⊢ eu.comap LinearMap.id = eu -/ rfl
  obtain ⟨n1, n2⟩ := C.nuc_G (E := (1 : Mat D)) (ω := 1) (by simp [wtd_q, one_apply])
  --> n1 : ∀ (a b : D), Nuc 1 (single a b 1 * 1ᵀ) 1
  --> n2 : Nuc 1 (C.G * 1ᵀ - vecMulVec (e1 C.o) (1 *ᵥ e1 C.o)) C.η
  obtain ⟨a1, a2, a3, -, a4⟩ := C.num
  --> a1 : 0.8 ≤ C.μ;  a2 : C.μ ≤ C.γ;  a3 : C.γ ≤ 0.96;  a4 : C.η ≤ 0.1
  have g0 := C.γ_pos; have c : C.S.lind C.S C.G = 0 := C.canon
  --> g0 : 0 < C.γ
  simp only [transpose_one, mul_one, one_mulVec] at n2
  --> n2 : Nuc 1 (C.G - vecMulVec (e1 C.o) (e1 C.o)) C.η
  have m := mixing (r := 0.4) (ω := (1 : D → ℝ)) (i := C.o) (A := C.S) (C.lyap' lin le_rfl) (w1.symm ▸ C.lyap' lin le_rfl) (by simp) rfl g0.le n2 (by nlinarith) lin
  --> m : Mix (C.S.lindD C.S C.γ C.o C.o C.G) 1 0.4
  have n3 := (n2.add (n1 C.o C.o)).smul (pos : 0 ≤ (2 * C.γ)⁻¹)
  --> n3 : Nuc 1 ((2 * C.γ)⁻¹ • (C.G - vecMulVec (e1 C.o) (e1 C.o) + single C.o C.o 1 * 1ᵀ)) ((2 * C.γ)⁻¹ * (C.η + 1))
  have e : 2 * C.γ * ((2 * C.γ)⁻¹ • C.G) C.o C.o = 1 := by simp [G, C.g_o, field]
  filter_upwards [energy l (E := 1) (F := .id) (A' := C.S) (Y := (2 * C.γ)⁻¹ • C.G) (K := 0) (KF := 1) (K' := (2 * C.γ)⁻¹ * (C.η + 1))
    (ω' := 1) (r' := 0.4) (by simp [Hom]) (by simp) (one_mulVec _)
    (by simpa) (by simp +contextual) m (by simpa) pos g0.le rfl n1
    (fun G K h a b => by simpa [w1, eu_q, Pi.single_apply] using h.pair (by simp) (e1 a) (e1 b))
    (by simpa [single_eq_single_vecMulVec_single, vecMulVec_mul, -smul_add] using n3) (by rw [lindD_apply, e]; simp [c, Nuc])] with L h
  --> L : Lat
  --> h : |C.S.ov C.S 1 L LinearMap.id - 2 * C.γ * ((2 * C.γ)⁻¹ • C.G) C.o C.o| ≤ 1e-30 + (↑(Fintype.card D) ^ 2 * (3 * rexp (-0.4 * ↑l) * 1) + 2 * C.γ * (0 / 0.4 + 3 * rexp (-0.4 * ↑l) * ((2 * C.γ)⁻¹ * (C.η + 1))))
  rw [e, show LinearMap.id = sand (1 : Mat D) (1 : Mat D) by ext1; simp, ov_sand] at h
  --> h : |(Ew L.a (L.M - 1) fun w => (C.S.amp L.a) 1 w * (C.S.amp L.a) (1 * 1ᵀ) w) - 1| ≤ …
  rw [N, Seminorm.comp_apply, ← PSD.q_eq, L.wn_q]
  --> ⊢ |(Ew (↑1 * L.a) (L.M - 1) fun w => (C.S.amp L.a) 1 w ^ 2) - 1| ≤ 1e-15
  refine le_trans (by simp [sq]) (h.trans ?_)
  --> ⊢ 1e-30 + (↑(Fintype.card D) ^ 2 * (3 * rexp (-0.4 * ↑l) * 1) + 2 * C.γ * (0 / 0.4 + 3 * rexp (-0.4 * ↑l) * ((2 * C.γ)⁻¹ * (C.η + 1)))) ≤ 1e-15
  have := n2.nonneg
  --> this : 0 ≤ C.η
  grw [show exp (-0.4 * l) ≤ exp (-1) ^ 50 by rw [← exp_nat_mul]; gcongr 1; rify at hl ⊢; linarith, exp_neg_one_lt_d9, C.card, a4]
  --> ⊢ 1e-30 + (↑1024 ^ 2 * (3 * 0.3678794412 ^ 50 * 1) + 2 * C.γ * (0 / 0.4 + 3 * 0.3678794412 ^ 50 * ((2 * C.γ)⁻¹ * (0.1 + 1)))) ≤ 1e-15
  field_simp; /-> ⊢ 1e-30 * 0.4 + (↑1024 ^ 2 * 3 * 0.3678794412 ^ 50 * 0.4 + (2 * C.γ * 0 + 3 * 0.3678794412 ^ 50 * 0.4 * (0.1 + 1))) ≤ 0.4 * 1e-15 -/ norm_num

/-- Norms with a weight on the particle number. -/
lemma znorm {Z : Mat D} {θ : ℝ} (hθ : 0 < θ) (h0 : ∀ c, c C.o ^ 2 ≤ eu.q (Z *ᵥ c)) (hd : (eu.comap Z.mulVecLin).Def)
    (h : ∀ c, 2 * eu.ip (Z *ᵥ c) (Z *ᵥ C.S.Q *ᵥ c) + 1.4 * eu.q (Z *ᵥ C.S.R *ᵥ c) ≤ 0.99 * θ * eu.q (Z *ᵥ c)) (l : ℕ) :
    ∀ᶠ L in cont l, ∀ B, C.S.N L 1.4 B ≤ 1.3 * exp (θ * l / 2) * ‖Z * B‖ + 96 * exp (-0.799 * l) * ‖B‖ := by
  have b := bessel l (A := C.S) (z := 1.4) (B := eu.comap Z.mulVecLin) (C := eu.smul le_rfl) (by simpa [PSD.q] using h) hθ
    (by simpa [PSD.Def, PSD.q] using hd)
  --> b : ∀ᶠ (L : Lat) in cont l, ∀ (c : D → ℝ), ∀ m ≤ L.M, (Ew (↑1.4 * L.a) m fun w => (eu.comap (mulVecLin Z)).q (C.S.W L.a w *ᵥ c)) ≤ 1.001 * rexp (θ * ↑l) * ((eu.comap (mulVecLin Z)).q c + (C.S.flux L 1.4 (eu.smul ⋯) L.M).q c)
  have y := C.lyap' (z := (1.4 : ℝ≥0)) (by simp) C.num.1
  --> y : (C.S.defl C.γ C.o).Lyap eu (↑1.4) 0.8
  have g0 := C.γ_pos
  --> g0 : 0 < C.γ
  have t : (C.S.cut C.γ (e1 C.o) (e1 C.o ᵥ* 1)).Tilt (1.4 : ℝ≥0) C.γ (e1 C.o) ((1.25 : ℝ) • 1) := ⟨0.8, pos, 0.01, pos, fun x => by
    --> x : D → ℝ
    --> ⊢ 2 * (eu.ip (x ᵥ* (1.25 • 1))) (x ᵥ* (C.S.cut C.γ (e1 C.o) (e1 C.o ᵥ* 1)).Q ᵥ* (1.25 • 1)) + ↑1.4 * eu.q (x ᵥ* (C.S.cut C.γ (e1 C.o) (e1 C.o ᵥ* 1)).R ᵥ* (1.25 • 1)) + 0.8 * eu.q (x ᵥ* (1.25 • 1)) + C.γ ^ 2 / 0.8 * (x ⬝ᵥ e1 C.o) ^ 2 + 1e-2 * eu.q x ≤ 0
    grw [vecMul_one, dotProduct_single_one, eu_le x, show C.γ ^ 2 ≤ 0.96 ^ 2 by grw [C.num.2.2.1]]
    --> ⊢ 2 * (eu.ip (x ᵥ* (1.25 • 1))) (x ᵥ* (C.S.cut C.γ (e1 C.o) (e1 C.o)).Q ᵥ* (1.25 • 1)) + ↑1.4 * eu.q (x ᵥ* (C.S.cut C.γ (e1 C.o) (e1 C.o)).R ᵥ* (1.25 • 1)) + 0.8 * eu.q (x ᵥ* (1.25 • 1)) + 0.96 ^ 2 / 0.8 * eu.q x + 1e-2 * eu.q x ≤ 0
    simp only [vecMul_smul, vecMul_one, map_smul, PSD.q_smul, LinearMap.smul_apply, smul_eq_mul]
    --> ⊢ 2 * (1.25 * (1.25 * (eu.ip x) (x ᵥ* (C.S.cut C.γ (e1 C.o) (e1 C.o)).Q))) + ↑1.4 * (1.25 ^ 2 * eu.q (x ᵥ* (C.S.cut C.γ (e1 C.o) (e1 C.o)).R)) + 0.8 * (1.25 ^ 2 * eu.q x) + 0.96 ^ 2 / 0.8 * eu.q x + 1e-2 * eu.q x ≤ 0
    linarith [y x, eu.q_nonneg x]⟩
  have w1 : wtd (1 : D → ℝ) = eu := by simp [wtd, show LinearMap.mul ℝ (D → ℝ) 1 = .id by ext; simp]; rfl
  filter_upwards [b, Hom.circle l (A := C.S) (by simp [Hom]) t, (w1.symm ▸ y).N_le (J := D) l (by simp) lin] with L h1 h2 h3 B
  --> L : Lat
  --> h1 : ∀ (c : D → ℝ), ∀ m ≤ L.M, (Ew (↑1.4 * L.a) m fun w => (eu.comap (mulVecLin Z)).q (C.S.W L.a w *ᵥ c)) ≤ 1.001 * rexp (θ * ↑l) * ((eu.comap (mulVecLin Z)).q c + (C.S.flux L 1.4 (eu.smul ⋯) L.M).q c)
  --> h2 : ∀ (B : Matrix D D ℝ) (Γ : PSD (D → ℝ)), (∀ (c : D → ℝ), ∀ m ≤ L.M, (Ew (↑1.4 * L.a) m fun w => (e1 C.o ⬝ᵥ C.S.W L.a w *ᵥ c) ^ 2) ≤ Γ.q c) → (C.S.N L 1.4) B ≤ √(∑ j, Γ.q ((B * 1) *ᵥ (1.25 • 1)ᵀ j)) + ((C.S.cut C.γ (1 *ᵥ e1 C.o) (e1 C.o)).N L 1.4) B
  --> h3 : ∀ (c r : Matrix D D ℝ), ((C.S.defl C.γ C.o).N L 1.4) (c * r) ≤ 3 * rexp (-(0.8 - 1e-3) * ↑l) * (√(∑ j, (wtd 1⁻¹).q (cᵀ j)) * √(∑ j, (wtd 1).q (r j)))
  --> B : Matrix D D ℝ
  specialize h3 B 1
  --> h3 : ((C.S.defl C.γ C.o).N L 1.4) (B * 1) ≤ 3 * rexp (-(0.8 - 1e-3) * ↑l) * (√(∑ j, (wtd 1⁻¹).q (Bᵀ j)) * √(∑ j, (wtd 1).q (1 j)))
  rw [mul_one, inv_one, w1, ← fro_eq, ← fro_eq, frobenius_norm_transpose] at h3
  --> h3 : ((C.S.defl C.γ C.o).N L 1.4) B ≤ 3 * rexp (-(0.8 - 1e-3) * ↑l) * (‖B‖ * ‖1‖)
  grw [h2 B ((eu.comap Z.mulVecLin).smul (pos : 0 ≤ (1.04 * exp (θ * l / 2)) ^ 2)) fun c m hm => ?_, one_mulVec, h3, fro_one C.card]
  --> ⊢ √(∑ j, ((eu.comap (mulVecLin Z)).smul ⋯).q ((B * 1) *ᵥ (1.25 • 1)ᵀ j)) + 3 * rexp (-(0.8 - 1e-3) * ↑l) * (‖B‖ * 32) ≤ …
  · refine add_le_add (sqrt_le_iff.2 ⟨pos, ?_⟩) (by norm_num; /-> ⊢ 3 * rexp (-(799 / 1000 * ↑l)) * (‖B‖ * 32) ≤ 96 * rexp (-(799 / 1000 * ↑l)) * ‖B‖ -/ linarith)
    --> ⊢ ∑ j, ((eu.comap (mulVecLin Z)).smul ⋯).q ((B * 1) *ᵥ (1.25 • 1)ᵀ j) ≤ (1.3 * rexp (θ * ↑l / 2) * ‖Z * B‖) ^ 2
    rw [mul_pow _ ‖_‖, ← frobenius_norm_transpose, fro_sq, Finset.mul_sum]; under j
    --> j : D;  x✝ : j ∈ univ  ⊢ … ≤ (1.3 * rexp (θ * ↑l / 2)) ^ 2 * eu.q ((Z * B)ᵀ j)
    rw [show (B * 1) *ᵥ ((1.25 : ℝ) • (1 : Mat D))ᵀ j = (1.25 : ℝ) • Bᵀ j by ext; simp [mulVec, dotProduct, one_apply, mul_comm], PSD.q_smul]
    --> ⊢ 1.25 ^ 2 * ((eu.comap (mulVecLin Z)).smul ⋯).q (Bᵀ j) ≤ (1.3 * rexp (θ * ↑l / 2)) ^ 2 * eu.q ((Z * B)ᵀ j)
    change _ * (_ * eu.q ((Z * B)ᵀ j)) ≤ _; /-> ⊢ 1.25 ^ 2 * ((1.04 * rexp (θ * ↑l / 2)) ^ 2 * eu.q ((Z * B)ᵀ j)) ≤ … -/ linarith
  --> c : D → ℝ;  m : ℕ;  hm : m ≤ L.M
  --> ⊢ (Ew (↑1.4 * L.a) m fun w => (e1 C.o ⬝ᵥ C.S.W L.a w *ᵥ c) ^ 2) ≤ ((eu.comap (mulVecLin Z)).smul ⋯).q c
  · refine le_trans (Ew_mono pos fun w => by rw [single_one_dotProduct]; exact h0 _) ((h1 c m hm).trans ?_)
    --> ⊢ 1.001 * rexp (θ * ↑l) * ((eu.comap (mulVecLin Z)).q c + (C.S.flux L 1.4 (eu.smul ⋯) L.M).q c) ≤ …
    rw [flux_q]
    --> ⊢ 1.001 * rexp (θ * ↑l) * ((eu.comap (mulVecLin Z)).q c + L.a * ∑ m ∈ range L.M, Ew (↑1.4 * L.a) m fun w => (eu.smul ⋯).q (C.S.W L.a w *ᵥ c)) ≤ …
    simp [PSD.q, mul_pow, exp_half, exp_nonneg]; gcongr; /-> ⊢ 0 ≤ (eu.ip (Z *ᵥ c)) (Z *ᵥ c) -/ exacts [eu.nonneg _, lin]
end CM

variable [Zero ι]
variable (ι) in
/-- Row 0 starts a term of the operator, and column 0 ends it. -/
structure MPO where
  (lam : ι → ℝ) (al be : ι → ι → ℝ) (c0 : ℝ)
  zero : lam 0 = 0 ∧ al 0 0 = 0 ∧ be 0 0 = 0

def outc (a : ι → ι → ℝ) (I J : ι) : ℝ := if J = 0 then 0 else a I J
def inc (a : ι → ι → ℝ) (I J : ι) : ℝ := if I = 0 then 0 else a I J

def Aut.prod (S : Aut D) (lam : ι → ℝ) (al be : ι → ι → ℝ) : Aut (ι × D) :=
  ⟨bb.symm fun I J => (if I = J then S.Q - lam I • 1 else 0) + al I J • S.R, bb.symm fun I J => (if I = J then S.R else 0) + be I J • 1⟩

namespace MPO
variable (H : MPO ι) (S : Aut D) (C : CM D)
def out : Aut (ι × D) := S.prod H.lam (outc H.al) (outc H.be)
def cQ : Matrix (ι × D) D ℝ := cb.symm fun I => H.al I 0 • S.R
def cR : Matrix (ι × D) D ℝ := cb.symm fun I => H.be I 0 • 1 + if I = 0 then H.c0 • S.R else 0
def mean (L : Lat) : ℝ := S.ov (H.out S) (emb D 0) L (sand 1 (H.cQ S) + sand S.R (H.cR S))
def room (μ : ℝ) (I : ι) : ℝ := if H.lam I = 0 then C.μ - μ else H.lam I + C.μ - μ - C.γ

lemma hom : (H.out S).Hom S (emb D 0) := by
  constructor <;> refine cb.injective (funext fun I => ?_) <;> simp +contextual [out, Aut.prod, outc, H.zero]

/-- The residual of the left environment. `X 0` solves the Poisson equation. -/
def resid (X : ι → Mat D) (J : ι) : Mat D := C.S.lind C.S (X J) - H.lam J • X J +
  ∑ I, (H.al I J • ((if I = 0 then C.G else X I) * C.S.R) + H.be I J • (C.S.Rᵀ * if I = 0 then C.G else X I)) +
  if J = 0 then H.c0 • (C.S.Rᵀ * C.G * C.S.R) - (2 * C.γ * X 0 C.o C.o) • C.G else 0

theorem mean_near {μ μ' r r' K : ℝ} {w w' KX : ι → ℝ} (X : ι → Mat D) (hX : ∀ I, ‖X I‖ ≤ KX I) (w0 : w 0 = 1) (w0' : w' 0 = 1)
    (c : Cond (C.zP - 1) 1 w (H.room C μ) (outc H.al) (outc H.be) 0) (c' : Cond (C.zP - 1) 1 w' (H.room C μ') (inc H.al) (inc H.be) 0)
    (hl : ∀ I, H.lam I = 0 → I = 0) (hη : ∑ I, (if I = 0 then 0 else w I * KX I) ≤ 1e-4) (r0 : 0 < r')
    (hr : r + C.γ + 2 * C.η + 0.01 ≤ 2 * μ) (hr' : r' + C.γ + 2 * C.η + 0.01 ≤ 2 * μ')
    (hK : ∑ a, √(∑ J, w' J ^ 2 * eu.q (H.resid C X J a)) ≤ K) (l : ℕ) : ∀ᶠ L in cont l, |H.mean C.S L - 2 * C.γ * X 0 C.o C.o| ≤
      1e-30 + 4e6 * exp (-r * l) * (C.KR * (∑ I, (|H.al I 0| + 32 * |H.be I 0|) / w I + |H.c0| * C.KR)) +
      2 * (K / r' + 96 * exp (-r' * l) * KX 0) := by
  obtain ⟨a1, a2, a3, -, a4⟩ := C.num
  --> a1 : 0.8 ≤ C.μ;  a2 : C.μ ≤ C.γ;  a3 : C.γ ≤ 0.96;  a4 : C.η ≤ 0.1
  have g0 := C.γ_pos
  --> g0 : 0 < C.γ
  have l0 (I) : H.lam I = 0 ↔ I = 0 := ⟨hl I, fun h => h ▸ H.zero.1⟩
  have n {w : ι → ℝ} (h : w 0 = 1) := C.nuc_G (E := emb D (0 : ι)) (ω := bw D w) (by simp only [emb_e1]; /-> w0 : w✝ 0 = 1;  c : Cond (C.zP - 1) 1 w✝ (H.room C μ) (outc H.al) (outc H.be) 0;  hη : (∑ I, if I = 0 then 0 else w✝ I * KX I) ≤ 1e-4;  h : w 0 = 1  ⊢ ∀ (a : D), (wtd (bw D w)).q (e1 (0, a)) = 1 -/ simp [wtd_q, Pi.single_apply, bw, h])
  --> n : ∀ {w : ι → ℝ}, w 0 = 1 → (∀ (a b : D), Nuc (bw D w) (single a b 1 * (emb D 0)ᵀ) 1) ∧ Nuc (bw D w) (C.G * (emb D 0)ᵀ - vecMulVec (e1 C.o) (emb D 0 *ᵥ e1 C.o)) C.η
  have mx {μ r w al be X} (w0 : w 0 = 1) (c : Cond (C.zP - 1) 1 w (H.room C μ) al be 0) (hr : r + C.γ + 2 * C.η + 0.01 ≤ 2 * μ)
      (hX : Nuc (bw D w) (X - C.G * (emb D (0 : ι))ᵀ) (32 * 1e-4)) : Mix (C.S.lindD (C.S.prod H.lam al be) C.γ C.o (0, C.o) X) (bw D w) r := by
    have : μ < C.μ := by simpa [room, l0] using (c.1 0).2
    have := (n w0).2.nonneg
    --> this : 0 ≤ C.η
    refine mixing (μ := μ) (C.lyap' lin lin) (C.block c pos lin H.lam (if · = 0 then C.γ else 0) _ (fun _ => C.lyap) (by grind [room]) (fun I J => ?_)
      (by simp [Aut.prod])) (bw_ne fun I => (c.1 I).1) w0 g0.le (η := 32 * 1e-4 + C.η)
      (by simpa only [sub_add_sub_cancel, emb_e1] using hX.add (n w0).2) (by nlinarith) lin
    --> I J : ι
    --> ⊢ ‖bb ((C.S.prod H.lam al be).defl C.γ (0, C.o)).Q I J - ((if I = J then C.S.Q - (if I = 0 then C.γ else 0) • Pr C.o - H.lam I • 1 else 0) + al I J • C.S.R)‖ ≤ 0 I J
    rw [cut_Q, ← emb_e1, ← mul_vecMulVec, ← vecMul_transpose, ← vecMulVec_mul, ← Pr]
    --> ⊢ ‖bb ((C.S.prod H.lam al be).Q - C.γ • (emb D 0 * (Pr C.o * (emb D 0)ᵀ))) I J - …‖ ≤ 0 I J
    by_cases h : I = J <;> by_cases k : J = 0 <;> simp_all only [Aut.prod] <;> simp [h, k]; /-> hl : ∀ (I : ι), I = 0 → True;  h : I = 0;  k : J = 0  ⊢ C.S.Q - H.lam 0 • 1 + al 0 0 • C.S.R - C.γ • Pr C.o - (C.S.Q - C.γ • Pr C.o - H.lam 0 • 1 + al 0 0 • C.S.R) = 0 -/ abel
  have hw (I) := (c.1 I).1; have hw' (I) := (c'.1 I).1
  --> hw : ∀ (I : ι), 0 < w I;  hw' : ∀ (I : ι), 0 < w' I
  let X' := rb.symm fun I => if I = 0 then C.G else X I
  have e : X' * emb D (0 : ι) = C.G := by simp [X']
  have R0 := (norm_nonneg _).trans C.hR; have K0 := le_trans (pos : (0 : ℝ) ≤ _) hK; have X0 := (norm_nonneg _).trans (hX 0)
  --> R0 : 0 ≤ C.KR;  K0 : 0 ≤ K;  X0 : 0 ≤ KX 0
  have : 0 ≤ ∑ I, (|H.al I 0| + 32 * |H.be I 0|) / w I := sum_nonneg fun I _ => div_nonneg pos (hw I).le
  refine (energy l (X := X') (Y := X 0) (K := K) (K' := 32 * KX 0) (F := sand 1 (H.cQ C.S) + sand C.S.R (H.cR C.S))
    (KF := C.KR * (∑ I, (|H.al I 0| + 32 * |H.be I 0|) / w I + |H.c0| * C.KR))
    (H.hom C.S) (by simp) (emb_e1 ..) (e ▸ C.canon) (fun G Y h => ?_) (mx w0 c hr ((nuc_le _ hw C.card).mono ?_))
    (mx w0' c' hr' (by norm_num [e, Nuc])) r0 g0.le w0' (n w0).1 (fun G K h a b => ?_) ((nuc_le _ hw' C.card).mono ?_)
    ((Nuc.rows (bw_ne hw') _).mono (le_trans (le_of_eq ?_) hK))).mono fun L h => h.trans ?_
  --> G : Matrix D (ι × D) ℝ;  Y : Matrix D D ℝ;  h : G * emb D 0 = 0
  --> ⊢ (C.S.lind (C.S.prod H.lam (inc H.al) (inc H.be))) (G + Y * (emb D 0)ᵀ) = (C.S.lind (H.out C.S)) G + ((sand 1 (H.cQ C.S) + sand C.S.R (H.cR C.S)) G + (C.S.lind C.S) Y) * (emb D 0)ᵀ
  · refine rb.injective (funext fun J => ?_)
    --> J : ι  ⊢ rb (… (G + Y * (emb D 0)ᵀ)) J = rb ((C.S.lind (H.out C.S)) G + …) J
    rw [mul_emb] at h
    --> h : rb G 0 = 0
    simp [lind_apply, out, Aut.prod, row_col, cQ, cR, inc, outc, mul_add, add_mul, sum_add_distrib, sum_ite, filter_ne', filter_eq', h]
    split_ifs with k <;> simp [k, h, H.zero] <;> abel
  --> ⊢ 32 * ∑ I, w I * ‖rb (X' - C.G * (emb D 0)ᵀ) I‖ ≤ 32 * 1e-4
  · grw [← hη]; gcongr with I
    --> I : ι;  a✝ : I ∈ univ  ⊢ w I * ‖rb (X' - C.G * (emb D 0)ᵀ) I‖ ≤ if I = 0 then 0 else w I * KX I
    split_ifs with k <;> simp [X', k, hw, hX]
  --> hK : ∑ a, √(∑ J, w' J ^ 2 * eu.q (H.resid C X J a)) ≤ K✝;  K0 : 0 ≤ K✝;  G : Matrix D (ι × D) ℝ
  --> h : Nuc (bw D w) G K;  a b : D  ⊢ |(sand 1 (H.cQ C.S) + sand C.S.R (H.cR C.S)) G a b| ≤ K * …
  · have p1 := h.pair (bw_ne hw) (e1 a) ((H.cQ C.S)ᵀ b)
    --> p1 : |e1 a ⬝ᵥ G *ᵥ (H.cQ C.S)ᵀ b| ≤ K * (√(eu.q (e1 a)) * √((wtd (bw D w)⁻¹).q ((H.cQ C.S)ᵀ b)))
    have p2 := h.pair (bw_ne hw) (C.S.Rᵀ a) ((H.cR C.S)ᵀ b)
    --> p2 : |C.S.Rᵀ a ⬝ᵥ G *ᵥ (H.cR C.S)ᵀ b| ≤ K * (√(eu.q (C.S.Rᵀ a)) * √((wtd (bw D w)⁻¹).q ((H.cR C.S)ᵀ b)))
    have q (c) := (le_sqrt_sum b fun _ => pos).trans (col_le c hw)
    --> q : ∀ (c : Matrix (ι × D) D ℝ), √((wtd (bw D w)⁻¹).q (cᵀ b)) ≤ ∑ I, ‖cb c I‖ / w I
    refine le_trans (by simp [Matrix.mul_assoc]; rfl) ((abs_add_le' p1 p2).trans ?_)
    --> ⊢ K * (√(eu.q (e1 a)) * √((wtd (bw D w)⁻¹).q ((H.cQ C.S)ᵀ b))) + K * (√(eu.q (C.S.Rᵀ a)) * √((wtd (bw D w)⁻¹).q ((H.cR C.S)ᵀ b))) ≤ …
    have := h.nonneg
    --> this : 0 ≤ K
    grw [le_sqrt_sum (f := fun a => eu.q (C.S.Rᵀ a)) a fun _ => pos, ← fro_eq, frobenius_norm_transpose, C.hR, q, q, ← mul_add]
    --> ⊢ K * (√(eu.q (e1 a)) * ∑ I, ‖cb (H.cQ C.S) I‖ / w I + C.KR * ∑ I, ‖cb (H.cR C.S) I‖ / w I) ≤ …
    gcongr
    --> ⊢ … + C.KR * ∑ I, ‖cb (H.cR C.S) I‖ / w I ≤ C.KR * …
    rw [← Fintype.sum_ite_eq' (0 : ι) fun _ => |H.c0| * C.KR, show eu.q (e1 a) = 1 by simp [eu_q, Pi.single_apply]]
    --> ⊢ √1 * ∑ I, ‖cb (H.cQ C.S) I‖ / w I + C.KR * ∑ I, ‖cb (H.cR C.S) I‖ / w I ≤ C.KR * (… + ∑ j, if j = 0 then |H.c0| * C.KR else 0)
    simp only [Finset.mul_sum, ← sum_add_distrib]; under I
    --> I : ι;  x✝ : I ∈ univ
    --> ⊢ √1 * (‖cb (H.cQ C.S) I‖ / w I) + C.KR * (‖cb (H.cR C.S) I‖ / w I) ≤ C.KR * (… + if I = 0 then |H.c0| * C.KR else 0)
    have := hw I
    --> this : 0 < w I
    simp [cQ, cR]; grw [norm_add_le]
    --> ⊢ ‖H.al I 0 • C.S.R‖ / w I + C.KR * ((‖H.be I 0 • 1‖ + ‖if I = 0 then H.c0 • C.S.R else 0‖) / w I) ≤ …
    split_ifs with k <;> simp only [norm_smul, norm_eq_abs, norm_zero, k, w0] <;> grw [C.hR, fro_one C.card] <;> apply le_of_eq <;> ring
  --> ⊢ 32 * ∑ I, w' I * ‖rb (X 0 * (emb D 0)ᵀ) I‖ ≤ 32 * KX 0
  · simp [apply_ite norm, w0', hX]
  --> ⊢ ∑ a, √((wtd (bw D w')).q (((C.S.lind (H.out C.S)) X' + ((sand 1 (H.cQ C.S) + sand C.S.R (H.cR C.S)) X' + (C.S.lindD C.S C.γ C.o C.o (X' * emb D 0)) (X 0)) * (emb D 0)ᵀ) a)) = ∑ a, √(∑ J, w' J ^ 2 * eu.q (H.resid C X J a))
  · under a
    --> a : D;  x✝ : a ∈ univ
    --> ⊢ √((wtd (bw D w')).q (((C.S.lind (H.out C.S)) X' + ((sand 1 (H.cQ C.S) + sand C.S.R (H.cR C.S)) X' + (C.S.lindD C.S C.γ C.o C.o (X' * emb D 0)) (X 0)) * (emb D 0)ᵀ) a)) = √(∑ J, w' J ^ 2 * eu.q (H.resid C X J a))
    have k (r : Matrix D (ι × D) ℝ) (J) : (r a).curry J = rb r J a := rfl
    rw [PSD.q, bw_ip]; simp only [k]; simp only [← PSD.q.eq_1]
    --> ⊢ √(∑ x, w' x ^ 2 * eu.q (rb … x a)) = …
    congr! 4 with J
    --> J : ι;  a✝ : J ∈ univ  ⊢ rb … J a = H.resid C X J a
    refine congrFun ?_ a
    --> ⊢ rb … J = H.resid C X J
    simp [resid, X', lindD_apply, lind_apply, out, Aut.prod, row_col, cQ, cR, outc, mul_add, sum_add_distrib, -ite_mul, apply_ite (fun x : Mat D => _ * x)]
    split_ifs with k <;> simp [k, H.zero]
    --> k : J = 0  ⊢ (long)
    · have := C.canon
      --> this : (C.S.lind C.S) (diagonal fun x => C.g x ^ 2) = 0  ⊢ (long)
      rw [lind_apply, ← CM.G] at this
      --> this : C.S.Qᵀ * C.G + C.G * C.S.Q + C.S.Rᵀ * C.G * C.S.R = 0  ⊢ (long)
      linear_combination (norm := abel) this
    --> k : ¬J = 0  ⊢ (long)
    · simp [mul_sub]; abel
  --> L : Lat
  --> h : |C.S.ov (H.out C.S) (emb D 0) L (sand 1 (H.cQ C.S) + sand C.S.R (H.cR C.S)) - 2 * C.γ * X 0 C.o C.o| ≤ 1e-30 + (↑(Fintype.card D) ^ 2 * (3 * rexp (-r * ↑l) * (C.KR * (∑ I, (|H.al I 0| + 32 * |H.be I 0|) / w I + |H.c0| * C.KR))) + 2 * C.γ * (K / r' + 3 * rexp (-r' * ↑l) * (32 * KX 0)))
  --> ⊢ 1e-30 + (↑(Fintype.card D) ^ 2 * (3 * rexp (-r * ↑l) * …) + 2 * C.γ * (K / r' + 3 * rexp (-r' * ↑l) * (32 * KX 0))) ≤ 1e-30 + 4e6 * rexp (-r * ↑l) * (C.KR * (∑ I, (|H.al I 0| + 32 * |H.be I 0|) / w I + |H.c0| * C.KR)) + …
  · grw [C.card, a3]; push_cast
    --> ⊢ 1e-30 + (1024 ^ 2 * … + 2 * 0.96 * …) ≤ …
    linarith [(pos : 0 ≤ K / r' + 96 * exp (-r' * l) * KX 0), (pos : 0 ≤ exp (-r * l) * (C.KR * (∑ I, (|H.al I 0| + 32 * |H.be I 0|) / w I + |H.c0| * C.KR)))]

end MPO
end Phi
end
end

section -- C.Flux

/-! The marked automaton: the residual of the trial state as a sum of creation operators. -/
set_option maxHeartbeats 400000
set_option autoImplicit false
noncomputable section
namespace Phi
open Finset Real Filter Topology Matrix Aut

open scoped NNReal Matrix.Norms.Frobenius
attribute [default_instance 101] Matrix.instHMulOfFintypeOfMulOfAddCommMonoid
section
variable {I J O : Type} [Fintype I] [DecidableEq I] [Fintype J] [DecidableEq J] [Fintype O] [DecidableEq O]

def Pa (τ : I → ℝ) : Mat I := diagonal fun i => τ i * (τ i)⁻¹
@[simp] lemma Pa_Pa (τ : I → ℝ) : Pa τ * Pa τ = Pa τ := by simp [Pa, ← mul_assoc]
@[simp] lemma wtd_Pa (τ y : I → ℝ) : (wtd τ).q (y ᵥ* Pa τ) = (wtd τ).q y := by
  simp only [wtd_q, Pa, vecMul_diagonal]; under i; /-> i : I;  x✝ : i ∈ univ  ⊢ (τ i * (y i * (τ i * (τ i)⁻¹))) ^ 2 = (τ i * y i) ^ 2 -/ grind

/-- What the random test rules out. `q y` is the future cost of the row `y`. -/
structure Bad (A : Aut I) (τ : I → ℝ) (c : Matrix I O ℝ) (src : Matrix J I ℝ) (d : ℝ) (q : PSD (I → ℝ)) : Prop where
  le : ∀ y, q.q y ≤ (wtd τ).q y
  flow : ∀ y, y ᵥ* Pa τ = y → 0 ≤ 2 * q.ip y (y ᵥ* A.Q) + q.q (y ᵥ* A.R) + eu.q (y ᵥ* c)
  ge : 1 ≤ d + ∑ j, q.q (fromRows src (diagonal τ⁻¹) j)

lemma no_bad {A : Aut I} {τ} {c : Matrix I O ℝ} {src : Matrix J I ℝ} {d} (h : ∀ q, ¬Bad A τ c src d q) (hd : 0 ≤ d)
    (hQ : Pa τ * A.Q * Pa τ = Pa τ * A.Q) (hR : Pa τ * A.R * Pa τ = Pa τ * A.R) (hs : src * Pa τ = src) (l) :
    ∀ᶠ L in cont l, d + ∑ k, (A.flux L 1 (eu.comap (fromRows src (diagonal τ⁻¹)).mulVecLin) L.M).q (cᵀ k) ≤ 1 := by
  set T := fromRows src (diagonal τ⁻¹)
  --> ⊢ ∀ᶠ (L : Lat) in cont l, d + ∑ k, (A.flux L 1 (eu.comap T.mulVecLin) L.M).q (cᵀ k) ≤ 1
  let e (L : Lat) (m) := eu.ew L.a_pos.le m fun w => (Pa τ * (A.W L.a w * c)).vecMulLinear
  let q (L : Lat) := (PSD.sum (range L.M) (e L)).smul L.a_pos.le
  have hT (j) : T j ᵥ* Pa τ = T j := congrFun (by rw [fromRows_mul, hs]; rw [Pa, diagonal_mul_diagonal]; congr; ext; simp; grind : T * Pa τ = T) j
  have k1 (L : Lat) : ∑ k, (A.flux L 1 (eu.comap T.mulVecLin) L.M).q (cᵀ k) = ∑ j, (q L).q (T j) := by
    simp only [flux_q]
    --> ⊢ (∑ x, L.a * ∑ m ∈ range L.M, Ew (↑1 * L.a) m fun w => (eu.comap T.mulVecLin).q (A.W L.a w *ᵥ cᵀ x)) = ∑ j, (q L).q (T j)
    simp only [q, e, PSD.q, PSD.smul_ip, PSD.sum_ip, PSD.ew_ip, ← Finset.mul_sum, NNReal.coe_one, one_mul]
    --> ⊢ (L.a * ∑ i, ∑ m ∈ range L.M, Ew L.a m fun w => ((eu.comap T.mulVecLin).ip (A.W L.a w *ᵥ cᵀ i)) (A.W L.a w *ᵥ cᵀ i)) = L.a * ∑ i, ∑ i_1 ∈ range L.M, Ew L.a i_1 fun w => (eu.ip ((Pa τ * (A.W L.a w * c)).vecMulLinear (T i))) ((Pa τ * (A.W L.a w * c)).vecMulLinear (T i))
    rw [sum_comm, eq_comm, sum_comm]; congr 1; under m
    --> m : ℕ;  x✝ : m ∈ range L.M
    --> ⊢ (∑ x, Ew L.a m fun w => (eu.ip (… (T x))) (… (T x))) = ∑ x, Ew L.a m fun w => ((eu.comap T.mulVecLin).ip (A.W L.a w *ᵥ cᵀ x)) (A.W L.a w *ᵥ cᵀ x)
    simp only [← Ew_sum]; congr; funext w
    --> w : Word
    --> ⊢ ∑ i, (eu.ip (… (T i))) (… (T i)) = ∑ i, ((eu.comap T.mulVecLin).ip (A.W L.a w *ᵥ cᵀ i)) (A.W L.a w *ᵥ cᵀ i)
    simp only [vecMulLinear_apply, ← vecMul_vecMul, hT, PSD.comap_ip, eu_ip, mulVecLin_apply]
    --> ⊢ ∑ x, T x ᵥ* A.W L.a w ᵥ* c ⬝ᵥ T x ᵥ* A.W L.a w ᵥ* c = ∑ i, T *ᵥ A.W L.a w *ᵥ cᵀ i ⬝ᵥ T *ᵥ A.W L.a w *ᵥ cᵀ i
    refine sum_comm.trans ?_; under k; under j
    --> k : O;  x✝¹ : k ∈ univ;  j : J ⊕ I;  x✝ : j ∈ univ
    --> ⊢ (T j ᵥ* A.W L.a w ᵥ* c) k * (T j ᵥ* A.W L.a w ᵥ* c) k = (T *ᵥ A.W L.a w *ᵥ cᵀ k) j * (T *ᵥ A.W L.a w *ᵥ cᵀ k) j
    rw [vecMul_vecMul, show (T j ᵥ* (A.W L.a w * c)) k = (T *ᵥ A.W L.a w *ᵥ cᵀ k) j from rfl]
  have k2 (L : Lat) (y) (hy : y ᵥ* Pa τ = y) :
      0 ≤ 2 * (q L).ip y (y ᵥ* A.Q) + (q L).q (y ᵥ* A.R) + eu.q (y ᵥ* c) + L.a * (q L).q (y ᵥ* A.Q) := by
    have i {M} (h : Pa τ * M * Pa τ = Pa τ * M) : y ᵥ* M ᵥ* Pa τ = y ᵥ* M := by rw [← hy]; /-> ⊢ y ᵥ* Pa τ ᵥ* M ᵥ* Pa τ = y ᵥ* Pa τ ᵥ* M -/ simp only [vecMul_vecMul, h]
    have s (m) : (e L (m + 1)).q y - (e L m).q y = L.a * (2 * (e L m).ip y (y ᵥ* A.Q) + (e L m).q (y ᵥ* A.R) + L.a * (e L m).q (y ᵥ* A.Q)) := by
      simp only [sub_eq_iff_eq_add, PSD.q, e, PSD.ew_ip, Ew, ← Ew_mul, ← Ew_add]; congr; funext w
      --> w : Word  ⊢ (long)
      simp [← vecMul_vecMul, hy, i hQ, i hR, vecMul_add, add_vecMul, vecMul_smul, smul_vecMul, eu.symm _ (y ᵥ* A.W L.a w ᵥ* c)]; ring
    have := sum_range_sub (fun m => (e L m).q y) L.M
    --> this : ∑ i ∈ range L.M, ((e L (i + 1)).q y - (e L i).q y) = (e L L.M).q y - (e L 0).q y
    simp only [s, ← Finset.mul_sum, sum_add_distrib, show (e L 0).q y = eu.q (y ᵥ* c) by simp [e, PSD.q, Ew, ← vecMul_vecMul, hy]] at this
    --> this : L.a * (2 * ∑ i ∈ range L.M, ((e L i).ip y) (y ᵥ* A.Q) + ∑ x ∈ range L.M, (e L x).q (y ᵥ* A.R) + L.a * ∑ i ∈ range L.M, (e L i).q (y ᵥ* A.Q)) = (e L L.M).q y - eu.q (y ᵥ* c)
    simp only [q, PSD.q, PSD.smul_ip, PSD.sum_ip] at this ⊢
    --> this : L.a * (… + ∑ x ∈ range L.M, ((e L x).ip (y ᵥ* A.R)) (y ᵥ* A.R) + L.a * ∑ i ∈ range L.M, ((e L i).ip (y ᵥ* A.Q)) (y ᵥ* A.Q)) = ((e L L.M).ip y) y - (eu.ip (y ᵥ* c)) (y ᵥ* c)
    --> ⊢ 0 ≤ 2 * (L.a * ∑ i ∈ range L.M, ((e L i).ip y) (y ᵥ* A.Q)) + L.a * ∑ i ∈ range L.M, ((e L i).ip (y ᵥ* A.R)) (y ᵥ* A.R) + (eu.ip (y ᵥ* c)) (y ᵥ* c) + L.a * (L.a * ∑ i ∈ range L.M, ((e L i).ip (y ᵥ* A.Q)) (y ᵥ* A.Q))
    linarith [(e L L.M).nonneg y]
  have k0 (L y) : (q L).q y = (q L).q (y ᵥ* Pa τ) := by simp [q, e, PSD.q, ← Matrix.mul_assoc]
  simp only [k1]
  --> ⊢ ∀ᶠ (L : Lat) in cont l, d + ∑ j, (q L).q (T j) ≤ 1
  clear_value q
  by_contra k
  --> k : ¬∀ᶠ (L : Lat) in cont l, d + ∑ j, (q L).q (T j) ≤ 1  ⊢ False
  have := frequently_iff_neBot.1 (not_eventually.1 k)
  --> this : (cont l ⊓ 𝓟 {x | ¬d + ∑ j, (q x).q (T j) ≤ 1}).NeBot
  obtain ⟨U, hU⟩ := Ultrafilter.exists_le _ (h := this)
  --> U : Ultrafilter Lat;  hU : ↑U ≤ cont l ⊓ 𝓟 {x | ¬d + ∑ j, (q x).q (T j) ≤ 1}
  obtain ⟨u1, u2⟩ := le_inf_iff.1 hU
  --> u1 : ↑U ≤ cont l;  u2 : ↑U ≤ 𝓟 {x | ¬d + ∑ j, (q x).q (T j) ≤ 1}
  let t (L) := max 1 (d + ∑ j, (q L).q (T j))
  let p (L) := (q L).smul (pos : 0 ≤ (t L)⁻¹)
  have k3 (L y) : (p L).q y ≤ (wtd τ).q y := by
    refine (inv_mul_le_iff₀ pos).2 ((k0 L y).trans_le ?_)
    --> ⊢ (q L).q (y ᵥ* Pa τ) ≤ t L * (wtd τ).q y
    grw [show y ᵥ* Pa τ = ∑ i, (τ i * y i) • T (.inr i) by ext; simp [T, Pa, vecMul_diagonal, diagonal_apply]; ring, PSD.q_eq, sn_sum]
    --> ⊢ (∑ i, (q L).nm ((τ i * y i) • T (Sum.inr i))) ^ 2 ≤ t L * (wtd τ).q y
    simp only [sn_smul, t]
    --> ⊢ (∑ x, |τ x * y x| * (q L).nm (T (Sum.inr x))) ^ 2 ≤ max 1 (d + ∑ j, (q L).q (T j)) * (wtd τ).q y
    grw [sum_mul_sq_le_sq_mul_sq, ← le_max_right, mul_comm, Fintype.sum_sum_type, ← add_assoc]
    --> ⊢ (∑ i, (q L).nm (T (Sum.inr i)) ^ 2) * ∑ i, |τ i * y i| ^ 2 ≤ (d + ∑ a₁, (q L).q (T (Sum.inl a₁)) + ∑ a₂, (q L).q (T (Sum.inr a₂))) * (wtd τ).q y
    simp only [sq_abs, ← wtd_q, ← PSD.q_eq]; gcongr; /-> ⊢ ∑ x, (q L).q (T (Sum.inr x)) ≤ d + ∑ a₁, (q L).q (T (Sum.inl a₁)) + ∑ x, (q L).q (T (Sum.inr x)) -/ exact le_add_of_nonneg_left pos
  have lim (x y) : ∃ f, Tendsto (fun L => (p L).ip x y) U (𝓝 f) :=
    (isCompact_Icc.ultrafilter_le_nhds' (U.map fun L => (p L).ip x y) (univ_mem' (f := U.1) fun L => abs_le.1
      (abs_le_sqrt (((p L).cs2 x y).trans (mul_le_mul (k3 L x) (k3 L y) ((p L).nonneg _) pos))))).imp fun _ => (·.2)
  choose f hf using lim
  --> f : (I → ℝ) → (I → ℝ) → ℝ;  hf : ∀ (x y : I → ℝ), Tendsto (fun L => ((p L).ip x) y) (↑U) (𝓝 (f x y))
  have uq {x y g r} (h : Tendsto g U (𝓝 r)) (k : ∀ L, g L = (p L).ip x y) := tendsto_nhds_unique (hf x y) (h.congr k)
  --> uq : ∀ {x y : I → ℝ} {g : Lat → ℝ} {r : ℝ}, Tendsto g (↑U) (𝓝 r) → (∀ (L : Lat), g L = ((p L).ip x) y) → f x y = r
  refine h ⟨.mk₂ ℝ f (fun x y z => uq ((hf x z).add (hf y z)) (by simp)) (fun c x y => uq ((hf x y).const_mul c) (by simp))
    (fun x y z => uq ((hf x y).add (hf x z)) (by simp)) (fun c x y => uq ((hf x y).const_mul c) (by simp)),
    fun x y => uq (hf y x) fun _ => PSD.symm .., fun x => ge_of_tendsto' (hf x x) fun _ => PSD.nonneg ..⟩
    ⟨fun y => le_of_tendsto' (hf y y) (k3 · y), fun y hy => ?_, ge_of_tendsto ((tendsto_finsetSum _ fun _ _ => hf _ _).const_add d) ?_⟩
  --> y : I → ℝ;  hy : y ᵥ* Pa τ = y
  --> ⊢ 0 ≤ 2 * ({ ip := LinearMap.mk₂ ℝ f ⋯ ⋯ ⋯ ⋯, symm := ⋯, nonneg := ⋯ }.ip y) (y ᵥ* A.Q) + { ip := LinearMap.mk₂ ℝ f ⋯ ⋯ ⋯ ⋯, symm := ⋯, nonneg := ⋯ }.q (y ᵥ* A.R) + eu.q (y ᵥ* c)
  · refine (ge_of_tendsto' (((((hf y (y ᵥ* A.Q)).const_mul 2).add (hf (y ᵥ* A.R) (y ᵥ* A.R))).add_const (eu.q (y ᵥ* c))).add
      (((cont_a l).mono_left u1).mul (hf (y ᵥ* A.Q) (y ᵥ* A.Q)))) fun L => ?_).trans_eq (by simp [PSD.q])
    --> L : Lat
    --> ⊢ 0 ≤ 2 * ((p L).ip y) (y ᵥ* A.Q) + ((p L).ip (y ᵥ* A.R)) (y ᵥ* A.R) + eu.q (y ᵥ* c) + L.a * ((p L).ip (y ᵥ* A.Q)) (y ᵥ* A.Q)
    have := k2 L y hy
    --> this : 0 ≤ 2 * ((q L).ip y) (y ᵥ* A.Q) + (q L).q (y ᵥ* A.R) + eu.q (y ᵥ* c) + L.a * (q L).q (y ᵥ* A.Q)
    simp only [PSD.q.eq_1 (q L)] at this
    --> this : 0 ≤ 2 * ((q L).ip y) (y ᵥ* A.Q) + ((q L).ip (y ᵥ* A.R)) (y ᵥ* A.R) + eu.q (y ᵥ* c) + L.a * ((q L).ip (y ᵥ* A.Q)) (y ᵥ* A.Q)
    have t1 : (t L)⁻¹ ≤ 1 := inv_le_one_of_one_le₀ (le_max_left ..)
    simp only [p, PSD.smul_ip]; /-> ⊢ 0 ≤ 2 * ((t L)⁻¹ * ((q L).ip y) (y ᵥ* A.Q)) + (t L)⁻¹ * ((q L).ip (y ᵥ* A.R)) (y ᵥ* A.R) + eu.q (y ᵥ* c) + L.a * ((t L)⁻¹ * ((q L).ip (y ᵥ* A.Q)) (y ᵥ* A.Q)) -/ linear_combination (t L)⁻¹ * this + eu.q (y ᵥ* c) * t1
  --> ⊢ ∀ᶠ (c : Lat) in ↑U, 1 ≤ d + ∑ c_1, ((p c).ip (src.fromRows (diagonal τ⁻¹) c_1)) (src.fromRows (diagonal τ⁻¹) c_1)
  · filter_upwards [le_principal_iff.1 u2] with L k
    --> L : Lat;  k : ¬d + ∑ j, (q L).q (T j) ≤ 1
    --> ⊢ 1 ≤ d + ∑ c, ((p L).ip (src.fromRows (diagonal τ⁻¹) c)) (src.fromRows (diagonal τ⁻¹) c)
    change _ ≤ d + ∑ j, (t L)⁻¹ * (q L).q (T j)
    --> ⊢ 1 ≤ d + ∑ j, (t L)⁻¹ * (q L).q (T j)
    have k := le_of_not_ge k
    --> k : 1 ≤ d + ∑ j, (q L).q (T j)
    simp only [← Finset.mul_sum, t, max_eq_right k]; field_simp; /-> ⊢ d + ∑ j, (q L).q (T j) ≤ d * (d + ∑ j, (q L).q (T j)) + ∑ j, (q L).q (T j) -/ nlinarith only [k, hd]

/-- Summation by parts with `B` gives `X` and `Y`, up to `ε`. -/
def Aut.Comm (A : Aut I) (L : Lat) (z : ℝ≥0) (B X Y : Mat I) (ε : ℝ) : Prop :=
  A.N L z (A.Q * B - B * A.Q - X) ≤ ε ∧ A.N L z (A.R * B - B * A.R - Y) ≤ ε

lemma Aut.N_mono (A : Aut I) (L B) {z z'} (h : z ≤ z') : A.N L z B ≤ A.N L z' B := by
  refine sqrt_le_sqrt ((L.wn_q ..).trans_le (le_trans ?_ (L.wn_q ..).ge))
  --> ⊢ (Ew (↑z * L.a) (L.M - 1) fun w => (A.amp L.a) B w ^ 2) ≤ Ew (↑z' * L.a) (L.M - 1) fun w => (A.amp L.a) B w ^ 2
  generalize A.amp L.a B = F
  --> F : Word → ℝ
  --> ⊢ (Ew (↑z * L.a) (L.M - 1) fun w => F w ^ 2) ≤ Ew (↑z' * L.a) (L.M - 1) fun w => F w ^ 2
  induction L.M - 1 generalizing F with
  --> ⊢ (Ew (↑z * L.a) 0 fun w => F w ^ 2) ≤ Ew (↑z' * L.a) 0 fun w => F w ^ 2
  | zero => rfl
  --> m : ℕ;  ih : ∀ (F : Word → ℝ), (Ew (↑z * L.a) m fun w => F w ^ 2) ≤ Ew (↑z' * L.a) m fun w => F w ^ 2
  --> ⊢ (Ew (↑z * L.a) (m + 1) fun w => F w ^ 2) ≤ Ew (↑z' * L.a) (m + 1) fun w => F w ^ 2
  | succ m ih => simp only [Ew, smul_eq_mul, Ew_add, Ew_mul]; gcongr ?_ + ?_ * ?_; /-> ⊢ (Ew (↑z * L.a) m fun w => F (false :: w) ^ 2) ≤ Ew (↑z' * L.a) m fun w => F (false :: w) ^ 2 -/ exacts [ih _, Ew_nonneg pos fun _ => pos, by gcongr, ih _]
end

variable {ι D : Type} [Fintype ι] [DecidableEq ι] [Fintype D] [DecidableEq D] [Zero ι]

/-- The left canonical form. -/
def CM.left (C : CM D) : Aut D := ⟨diagonal C.g * C.S.Q * diagonal C.g⁻¹, diagonal C.g * C.S.R * diagonal C.g⁻¹⟩

lemma CM.left_spec (C : CM D) : C.left.Hom C.S (diagonal C.g) ∧ C.left.Qᵀ + C.left.Q + C.left.Rᵀ * C.left.R = 0 := by
  have h1 : diagonal C.g⁻¹ * diagonal C.g = 1 := by simp [(C.g_pos _).ne']
  refine ⟨by simp only [Hom, left, mul_assoc, h1, mul_one, and_self], ?_⟩
  --> ⊢ C.left.Qᵀ + C.left.Q + C.left.Rᵀ * C.left.R = 0
  have := congr(diagonal C.g⁻¹ * $C.canon * diagonal C.g⁻¹)
  --> this : diagonal C.g⁻¹ * (C.S.lind C.S) (diagonal fun x => C.g x ^ 2) * diagonal C.g⁻¹ = diagonal C.g⁻¹ * 0 * diagonal C.g⁻¹
  simp only [lind_apply, sq, ← diagonal_mul_diagonal, mul_add, add_mul, ← mul_assoc, h1, one_mul] at this
  --> this : diagonal C.g⁻¹ * C.S.Qᵀ * diagonal C.g * diagonal C.g * diagonal C.g⁻¹ + diagonal C.g * C.S.Q * diagonal C.g⁻¹ + diagonal C.g⁻¹ * C.S.Rᵀ * diagonal C.g * diagonal C.g * C.S.R * diagonal C.g⁻¹ = diagonal C.g⁻¹ * 0 * diagonal C.g⁻¹
  simpa [left, mul_assoc, mul_eq_one_comm.1 h1, -diagonal_mul_diagonal] using this

variable (D) in
structure Mark (H : MPO ι) where
  (b : ι) (gh : Finset ι) (A : Matrix (ι × D) D ℝ) (e kb s : ℝ) (kg : ι → ℝ) (W : Mat D)
  hb : b ≠ 0 ∧ 0 ∉ gh ∧ b ∉ gh ∧ ∀ I, H.lam I = 0 ↔ I = 0 ∨ I = b
  idle : ∀ I, I = b ∨ I ∈ gh → cb A I = 0 ∧ ∀ J, H.al I J = 0 ∧ H.al J I = 0 ∧ H.be I J = 0 ∧ H.be J I = 0

namespace Mark
variable {H : MPO ι} (M : Mark D H) (C : CM D)
local notation "E" => emb D (0 : ι)
def DQ := H.cQ C.S + M.e • E - ((H.out C.S).Q * M.A - M.A * C.S.Q)
def Θ := H.cR C.S - ((H.out C.S).R * M.A - M.A * C.S.R) + emb D M.b * C.S.R
def Ξ := emb D M.b * M.W
def aut : Aut (ι × D) := ⟨(H.out C.S).Q + (M.DQ C - C.γ • M.Ξ) * (emb D M.b)ᵀ + M.Θ C * (∑ g ∈ M.gh, emb D g : Matrix (ι × D) D ℝ)ᵀ,
  (H.out C.S).R - emb D M.b * C.S.R * (emb D M.b)ᵀ⟩
def c0 := M.kb • M.Θ C + ∑ g ∈ M.gh, M.kg g • emb D g
def cc := fromCols (M.c0 C) (M.s • M.Ξ)
def src (Y : Matrix D (ι × D) ℝ) (t : ℝ) := fromRows (Y * (M.aut C).R - C.left.R * Y) (t • C.left.lind (M.aut C) Y)

def Core (c : Matrix (ι × D) D ℝ) : Prop := ∀ I, I = M.b ∨ I ∈ M.gh → cb c I = 0

lemma Q_mul (c : Matrix (ι × D) D ℝ) : (M.aut C).Q * c = (H.out C.S).Q * c + (M.DQ C - C.γ • M.Ξ) * cb c M.b + M.Θ C * ∑ g ∈ M.gh, cb c g := by
  simp only [aut, Matrix.add_mul, Matrix.mul_assoc, transpose_sum, Matrix.sum_mul, emb_mul]
lemma R_mul (c) : (M.aut C).R * c = (H.out C.S).R * c - emb D M.b * (C.S.R * cb c M.b) := by
  simp only [aut, Matrix.sub_mul, Matrix.mul_assoc, emb_mul]

lemma core {c} (h : M.Core c) : ((M.aut C).Q * c = (H.out C.S).Q * c ∧ (M.aut C).R * c = (H.out C.S).R * c) ∧
    M.Core ((H.out C.S).Q * c) ∧ M.Core ((H.out C.S).R * c) := by
  refine ⟨by simp [Q_mul, R_mul, h M.b, sum_eq_zero fun g k => h g (.inr k)], ?_, ?_⟩ <;> intro I k <;>
    simp [MPO.out, Aut.prod, outc, M.idle I k, h I k]

lemma core_E : M.Core E := fun I k => by have := M.hb; simp; /-> this : M.b ≠ 0 ∧ 0 ∉ M.gh ∧ M.b ∉ M.gh ∧ ∀ (I : ι), H.lam I = 0 ↔ I = 0 ∨ I = M.b  ⊢ I = 0 → 1 = 0 -/ grind
lemma hom : (M.aut C).Hom C.S E := by simpa only [Hom, M.core C M.core_E] using H.hom C.S

lemma amp_core (a) {c} (h : M.Core c) : (M.aut C).amp a (c * Eᵀ) = (H.out C.S).amp a (c * Eᵀ) := by
  ext w; simp only [amp_apply, ← Matrix.mul_assoc]; congr 2
  --> w : Word  ⊢ (M.aut C).W a w * c = (H.out C.S).W a w * c
  induction w using List.reverseRecOn generalizing c with
  --> ⊢ (M.aut C).W a [] * c = (H.out C.S).W a [] * c
  | nil => rfl
  | append_singleton w b ih =>
    --> w : List Bool;  b : Bool
    --> ih : ∀ {c : Matrix (ι × D) D ℝ}, M.Core c → (M.aut C).W a w * c = (H.out C.S).W a w * c
    --> ⊢ (M.aut C).W a (w ++ [b]) * c = (H.out C.S).W a (w ++ [b]) * c
    obtain ⟨k, k1, k2⟩ := M.core C h
    --> k : (M.aut C).Q * c = (H.out C.S).Q * c ∧ (M.aut C).R * c = (H.out C.S).R * c
    --> k1 : M.Core ((H.out C.S).Q * c);  k2 : M.Core ((H.out C.S).R * c)
    cases b <;> simp [Matrix.mul_assoc, Matrix.add_mul, k] <;> apply ih
    --> ⊢ M.Core (c + a • ((H.out C.S).Q * c))
    · intro I l; /-> I : ι;  l : I = M.b ∨ I ∈ M.gh  ⊢ cb (c + a • ((H.out C.S).Q * c)) I = 0 -/ simp [h I l, k1 I l, -cb_mul]
    --> ⊢ M.Core ((H.out C.S).R * c)
    · exact k2

lemma idle_mul {I} (h : I = M.b ∨ I ∈ M.gh) :
    (H.out C.S).Q * emb D I = emb D I * C.S.Q - H.lam I • emb D I ∧ (H.out C.S).R * emb D I = emb D I * C.S.R := by
  constructor <;> refine cb.injective (funext fun J => ?_) <;> by_cases k : J = I <;> simp [MPO.out, Aut.prod, outc, M.idle I h, k]

/-- Crude bounds, for the terms that wrap around the circle. -/
structure Crude (Y : Matrix D (ι × D) ℝ) (l : ℕ) (ε : ℝ) where
  (w KA KY KD KT : ι → ℝ) (KQ μ : ℝ) (ν : ι → ι → ℝ)
  hQ : ‖C.S.Q‖ ≤ KQ ∧ w 0 = 1
  hW : (Aut.defl ⟨C.S.Q - C.γ • M.W + C.γ • Pr C.o, 0⟩ C.γ C.o).Lyap eu C.zP C.μ ∧ ‖M.W‖ ≤ 32
  hA : ∀ I, ‖cb M.A I‖ ≤ KA I
  hY : ∀ I ≠ 0, ‖rb Y I‖ ≤ KY I
  hD : ∀ I, KD I = |H.al I 0| * C.KR + (if I = 0 then 32 * |M.e| else 0) + (2 * KQ + |H.lam I|) * KA I + ∑ J, |outc H.al I J| * (C.KR * KA J)
  hT : ∀ I, KT I = 32 * |H.be I 0| + (if I = 0 then |H.c0| * C.KR else 0) + 2 * C.KR * KA I + ∑ J, |outc H.be I J| * KA J + if I = M.b then C.KR else 0
  hν : ∀ I J, ν I J = (if J = M.b then KD I else 0) + (if J ∈ M.gh then KT I else 0) + if I = 0 ∧ J ≠ 0 then KY J else 0
  cond : Cond (C.zP - 1.4) 1.4 w (H.room C μ) (outc H.al) (outc H.be) ν
  h1 : 3 * exp (-(μ - 1e-3) * l) * ((∑ I, (KA I + 32) / w I) * (32 + ∑ J, w J * (|H.al 0 J| * C.KR + ν 0 J + 32 * |H.be 0 J|))) ≤ ε
  h2 : 3 * exp (-(μ - 1e-3) * l) * ((∑ I, KT I / w I) * 32) ≤ ε

variable {M C} {Y : Matrix D (ι × D) ℝ} {l : ℕ} {ε : ℝ} (K : M.Crude C Y l ε) (hY : rb Y 0 = diagonal C.g)
include hY
lemma row_E : Y C.o ᵥ* E = e1 C.o := by
  change (Y * E) C.o = _
  --> ⊢ (Y * emb D 0) C.o = e1 C.o
  ext; /-> x✝ : D  ⊢ (Y * emb D 0) C.o x✝ = e1 C.o x✝ -/ simp [hY, diagonal_apply, Pi.single_apply, C.g_o, eq_comm]

include K
lemma Crude.small : ∀ᶠ L in cont l, let A := (M.aut C).cut C.γ (E *ᵥ e1 C.o) (Y C.o)
    A.N L 1.4 (M.Θ C * Eᵀ) ≤ ε ∧ ∀ c, (∀ I, ‖cb c I‖ ≤ ‖cb M.A I‖ + 32) → A.N L 1.4 (c * Eᵀ) ≤ ε ∧
    (M.aut C).Comm L 1.4 (c * Eᵀ) (((M.aut C).Q * c - c * C.S.Q) * Eᵀ) (((M.aut C).R * c - c * C.S.R) * Eᵀ) ε := by
  obtain ⟨b0, g0, bg, l0⟩ := M.hb
  --> b0 : M.b ≠ 0;  g0 : 0 ∉ M.gh;  bg : M.b ∉ M.gh;  l0 : ∀ (I : ι), H.lam I = 0 ↔ I = 0 ∨ I = M.b
  obtain ⟨a1, a2, a3, -⟩ := C.num
  --> a1 : 0.8 ≤ C.μ;  a2 : C.μ ≤ C.γ;  a3 : C.γ ≤ 0.96
  have R0 := (norm_nonneg _).trans C.hR; have Q0 := (norm_nonneg _).trans K.hQ.1
  --> R0 : 0 ≤ C.KR;  Q0 : 0 ≤ K.KQ
  have A0 (I) := (norm_nonneg _).trans (K.hA I); have hw (I) := (K.cond.1 I).1
  --> A0 : ∀ (I : ι), 0 ≤ K.KA I;  hw : ∀ (I : ι), 0 < K.w I
  have sm (c : ℝ) {B : Mat D} {k} (h : ‖B‖ ≤ k) : ‖c • B‖ ≤ |c| * k := by grw [norm_smul, h]; /-> ⊢ ‖c‖ * k ≤ |c| * k -/ rfl
  have it (p) [Decidable p] {B : Mat D} {k} (h : ‖B‖ ≤ k) : ‖if p then B else 0‖ ≤ if p then k else 0 := by split_ifs <;> simp [h]
  have hD (I) : ‖cb (M.DQ C) I‖ ≤ K.KD I := by
    convert norm_sub_le_of_le (norm_add_le_of_le (sm (H.al I 0) C.hR) (it (I = 0) (sm M.e (fro_one C.card)))) (norm_sub_le_of_le
      (norm_add_le_of_le (norm_sub_le_of_le (norm_mul_le_of_le K.hQ.1 (K.hA I)) (sm (H.lam I) (K.hA I)))
      (norm_sum_le_of_le univ fun J _ => sm (outc H.al I J) (norm_mul_le_of_le C.hR (K.hA J)))) (norm_mul_le_of_le (K.hA I) K.hQ.1)) using 1
    --> ⊢ ‖cb (M.DQ C) I‖ = ‖(H.al I 0 • C.S.R + if I = 0 then M.e • 1 else 0) - (C.S.Q * cb M.A I - H.lam I • cb M.A I + ∑ b, outc H.al I b • (C.S.R * cb M.A b) - cb M.A I * C.S.Q)‖
    · simp [DQ, MPO.cQ, MPO.out, Aut.prod, add_mul, sub_mul, sum_add_distrib]
    --> ⊢ K.KD I = (|H.al I 0| * C.KR + if I = 0 then |M.e| * 32 else 0) + (K.KQ * K.KA I + |H.lam I| * K.KA I + ∑ b, |outc H.al I b| * (C.KR * K.KA b) + K.KA I * K.KQ)
    · rw [K.hD]; /-> ⊢ (|H.al I 0| * C.KR + if I = 0 then 32 * |M.e| else 0) + (2 * K.KQ + |H.lam I|) * K.KA I + ∑ J, |outc H.al I J| * (C.KR * K.KA J) = … -/ ring_nf
  have hT (I) : ‖cb (M.Θ C) I‖ ≤ K.KT I := by
    convert norm_add_le_of_le (norm_sub_le_of_le (norm_add_le_of_le (sm (H.be I 0) (fro_one C.card)) (it (I = 0) (sm H.c0 C.hR))) (norm_sub_le_of_le
      (norm_add_le_of_le (norm_mul_le_of_le C.hR (K.hA I)) (norm_sum_le_of_le univ fun J _ => sm (outc H.be I J) (K.hA J)))
      (norm_mul_le_of_le (K.hA I) C.hR))) (it (I = M.b) C.hR) using 1
    --> ⊢ ‖cb (M.Θ C) I‖ = ‖(H.be I 0 • 1 + if I = 0 then H.c0 • C.S.R else 0) - (C.S.R * cb M.A I + ∑ b, outc H.be I b • cb M.A b - cb M.A I * C.S.R) + if I = M.b then C.S.R else 0‖
    · simp [Θ, MPO.cR, MPO.out, Aut.prod, add_mul, sum_add_distrib]
    --> ⊢ K.KT I = (|H.be I 0| * 32 + if I = 0 then |H.c0| * C.KR else 0) + (C.KR * K.KA I + ∑ b, |outc H.be I b| * K.KA b + K.KA I * C.KR) + if I = M.b then C.KR else 0
    · rw [K.hT]; /-> ⊢ ((32 * |H.be I 0| + if I = 0 then |H.c0| * C.KR else 0) + 2 * C.KR * K.KA I + ∑ J, |outc H.be I J| * K.KA J + if I = M.b then C.KR else 0) = … -/ ring
  have hN (I J) := norm_add_le_of_le (it (J = M.b) (hD I)) (it (J ∈ M.gh) (hT I))
  --> hN : ∀ (I J : ι), ‖(if J = M.b then cb (M.DQ C) I else 0) + if J ∈ M.gh then cb (M.Θ C) I else 0‖ ≤ (if J = M.b then K.KD I else 0) + if J ∈ M.gh then K.KT I else 0
  have eQ (I J) : bb (M.aut C).Q I J = (if I = J then C.S.Q - (if I = M.b then C.γ else 0) • M.W - H.lam I • 1 else 0) + outc H.al I J • C.S.R +
      ((if J = M.b then cb (M.DQ C) I else 0) + if J ∈ M.gh then cb (M.Θ C) I else 0) := by
    by_cases h : J = M.b <;> by_cases k : I = J <;> (try rw [h] at k) <;> simp [aut, MPO.out, Aut.prod, Ξ, h, k, bg]; /-> h : J = M.b;  k : I = M.b  ⊢ C.S.Q - H.lam M.b • 1 + outc H.al M.b M.b • C.S.R + (cb (M.DQ C) M.b - C.γ • M.W) = C.S.Q - C.γ • M.W - H.lam M.b • 1 + outc H.al M.b M.b • C.S.R + cb (M.DQ C) M.b -/ abel
  have y := C.block (A := (M.aut C).cut C.γ (E *ᵥ e1 C.o) (Y C.o)) (μ := K.μ) K.cond pos le_rfl H.lam (if H.lam · = 0 then C.γ else 0) (if · = M.b then ⟨C.S.Q - C.γ • M.W + C.γ • Pr C.o, 0⟩ else C.S) (fun I => by split_ifs; /-> I : ι;  h✝ : I = M.b  ⊢ ({ Q := C.S.Q - C.γ • M.W + C.γ • Pr C.o, R := 0 }.defl C.γ C.o).Lyap eu C.zP C.μ -/ exacts [K.hW.1, C.lyap])
    (fun I => by unfold MPO.room; split_ifs <;> constructor <;> linarith) (fun I J => by
      --> I J : ι
      --> ⊢ ‖bb ((M.aut C).cut C.γ (emb D 0 *ᵥ e1 C.o) (Y C.o)).Q I J - ((if I = J then (if I = M.b then { Q := C.S.Q - C.γ • M.W + C.γ • Pr C.o, R := 0 } else C.S).Q - (if H.lam I = 0 then C.γ else 0) • Pr C.o - H.lam I • 1 else 0) + outc H.al I J • (if I = M.b then { Q := C.S.Q - C.γ • M.W + C.γ • Pr C.o, R := 0 } else C.S).R)‖ ≤ K.ν I J
      rw [K.hν, cut_Q, ← mul_vecMulVec, show Y C.o = e1 C.o ᵥ* Y by simp; rfl, ← vecMulVec_mul, ← Pr]
      --> ⊢ ‖bb ((M.aut C).Q - C.γ • (emb D 0 * (Pr C.o * Y))) I J - …‖ ≤ ((if J = M.b then K.KD I else 0) + if J ∈ M.gh then K.KT I else 0) + if I = 0 ∧ J ≠ 0 then K.KY J else 0
      refine le_trans (le_of_eq (congrArg _ ?_)) (norm_sub_le_of_le (a₂ := if I = 0 ∧ J ≠ 0 then C.γ • (Pr C.o * rb Y J) else 0) (hN I J) ?_)
      --> ⊢ … = ((if J = M.b then cb (M.DQ C) I else 0) + if J ∈ M.gh then cb (M.Θ C) I else 0) - if I = 0 ∧ J ≠ 0 then C.γ • (Pr C.o * rb Y J) else 0
      · have : Pr C.o * diagonal C.g = Pr C.o := by simp [Pr, vecMulVec_mul, C.g_o]
        by_cases h : I = 0 <;> by_cases k : J = 0 <;> simp [eQ, l0, h, k, b0.symm, g0, hY, this, Ne.symm] <;> try abel1
        --> h : ¬I = 0;  k : J = 0  ⊢ outc H.al I 0 • C.S.R - outc H.al I 0 • … = 0
        all_goals by_cases h : I = M.b <;> simp [h, outc, M.idle M.b]
      --> ⊢ ‖if I = 0 ∧ J ≠ 0 then C.γ • (Pr C.o * rb Y J) else 0‖ ≤ if I = 0 ∧ J ≠ 0 then K.KY J else 0
      split_ifs with h <;> [grw [sm _ (norm_mul_le_of_le (fro_Pr _).le (K.hY J h.2)), abs_of_pos C.γ_pos]; simp]
      --> h : I = 0 ∧ J ≠ 0  ⊢ C.γ * (1 * K.KY J) ≤ K.KY J
      nlinarith only [a3, (norm_nonneg _).trans (K.hY J h.2)])
    fun I J => by by_cases h : J = M.b <;> by_cases k : I = J <;> (try rw [h] at k) <;> simp [aut, MPO.out, Aut.prod, h, k]
  --> y : ((M.aut C).cut C.γ (emb D 0 *ᵥ e1 C.o) (Y C.o)).Lyap (wtd (bw D K.w)) 1.4 K.μ
  have : K.μ < C.μ := by simpa [MPO.room, l0] using (K.cond.1 0).2
  filter_upwards [Lyap.N_le (J := D) (z := 1.4) l (by rw [NNReal.coe_ofScientific]; exact y) (bw_ne hw) (lin : K.μ ≤ 1)] with L h
  --> L : Lat
  --> h : ∀ (c : Matrix (ι × D) D ℝ) (r : Matrix D (ι × D) ℝ), (((M.aut C).cut C.γ (emb D 0 *ᵥ e1 C.o) (Y C.o)).N L 1.4) (c * r) ≤ 3 * rexp (-(K.μ - 1e-3) * ↑l) * (√(∑ j, (wtd (bw D K.w)⁻¹).q (cᵀ j)) * √(∑ j, (wtd (bw D K.w)).q (r j)))
  intro A
  --> A : Aut (ι × D)
  --> ⊢ (A.N L 1.4) (M.Θ C * (emb D 0)ᵀ) ≤ ε ∧ ∀ (c : Matrix (ι × D) D ℝ), (∀ (I : ι), ‖cb c I‖ ≤ ‖cb M.A I‖ + 32) → (A.N L 1.4) (c * (emb D 0)ᵀ) ≤ ε ∧ (M.aut C).Comm L 1.4 (c * (emb D 0)ᵀ) (((M.aut C).Q * c - c * C.S.Q) * (emb D 0)ᵀ) (((M.aut C).R * c - c * C.S.R) * (emb D 0)ᵀ) ε
  have k {c : Matrix (ι × D) D ℝ} {r} {u : ι → ℝ} {v} (hu : ∀ I, ‖cb c I‖ ≤ u I) (hv : ∑ J, K.w J * ‖rb r J‖ ≤ v) :
      A.N L 1.4 (c * r) ≤ 3 * exp (-(K.μ - 1e-3) * l) * ((∑ I, u I / K.w I) * v) := by
    have := (col_le c hw).trans (sum_le_sum fun I _ => div_le_div_of_nonneg_right (hu I) (hw I).le)
    --> this : √(∑ j, (wtd (bw D K.w)⁻¹).q (cᵀ j)) ≤ ∑ i, u i / K.w i
    exact (h c r).trans (mul_le_mul_of_nonneg_left (mul_le_mul this ((row_le r hw).trans hv) pos (le_trans pos this)) pos)
  have r1 : ∑ J, K.w J * ‖rb Eᵀ J‖ ≤ 32 := by simp [apply_ite norm, K.hQ.2, fro_one C.card]
  have r2 (J) := (hN 0 J).trans (le_of_le_of_eq (le_add_of_nonneg_right (by split_ifs with h; exacts [le_trans pos (K.hY J h.2), le_rfl])) (K.hν 0 J).symm)
  --> r2 : ∀ (J : ι), ‖(if J = M.b then cb (M.DQ C) 0 else 0) + if J ∈ M.gh then cb (M.Θ C) 0 else 0‖ ≤ K.ν 0 J
  have n0 (J) := (norm_nonneg _).trans (r2 J)
  --> n0 : ∀ (J : ι), 0 ≤ K.ν 0 J
  refine ⟨(k hT r1).trans K.h2, fun c hc => ?_⟩
  --> c : Matrix (ι × D) D ℝ;  hc : ∀ (I : ι), ‖cb c I‖ ≤ ‖cb M.A I‖ + 32
  have k {r} (h) := (k (r := r) (fun I => (hc I).trans (add_le_add (K.hA I) le_rfl)) h).trans K.h1
  --> k : ∀ {r : Matrix D (ι × D) ℝ}, ∑ J, K.w J * ‖rb r J‖ ≤ 32 + ∑ J, K.w J * (|H.al 0 J| * C.KR + K.ν 0 J + 32 * |H.be 0 J|) → (A.N L 1.4) (c * r) ≤ ε
  have o {P : Mat (ι × D)} {B : Mat D} (h : P * E = E * B) (hb : ∀ J, ‖rb (Eᵀ * P - B * Eᵀ) J‖ ≤ |H.al 0 J| * C.KR + K.ν 0 J + 32 * |H.be 0 J|) :
      (M.aut C).N L 1.4 (P * (c * Eᵀ) - c * Eᵀ * P - (P * c - c * B) * Eᵀ) ≤ ε := by
    rw [← map_neg_eq_map, show -_ = c * (Eᵀ * P - B * Eᵀ) by simp [Matrix.mul_sub, Matrix.sub_mul, Matrix.mul_assoc], N, Seminorm.comp_apply,
      (M.hom C).amp_cut _ C.γ (e1 C.o) (Y C.o) c (by rw [Matrix.sub_mul, Matrix.mul_assoc, h]; /-> ⊢ (emb D 0)ᵀ * (emb D 0 * B) - B * (emb D 0)ᵀ * emb D 0 = 0 -/ simp)]
    --> ⊢ (L.wn 1.4 (L.M - 1)).nm ((((M.aut C).cut C.γ (emb D 0 *ᵥ e1 C.o) (Y C.o)).amp L.a) (c * ((emb D 0)ᵀ * P - B * (emb D 0)ᵀ))) ≤ ε
    exact k (le_add_of_nonneg_of_le pos (sum_le_sum fun J _ => mul_le_mul_of_nonneg_left (hb J) (hw J).le))
  refine ⟨k (le_add_of_le_of_nonneg r1 (sum_nonneg fun J _ => by have := hw J; have := n0 J; /-> J : ι;  x✝ : J ∈ univ;  this✝ : 0 < K.w J;  this : 0 ≤ K.ν 0 J  ⊢ 0 ≤ K.w J * (|H.al 0 J| * C.KR + K.ν 0 J + 32 * |H.be 0 J|) -/ positivity)),
    o (M.hom C).1 fun J => le_add_of_le_of_nonneg (le_trans ?_ (norm_add_le_of_le (sm _ C.hR) (r2 J))) pos,
    o (M.hom C).2 fun J => le_add_of_nonneg_of_le (add_nonneg pos (n0 J)) (le_trans ?_ ((sm _ (fro_one C.card)).trans (mul_comm ..).le))⟩ <;>
    by_cases h : J = 0 <;> simp [eQ, h, outc, H.zero, b0.symm, Ne.symm] <;> simp [aut, MPO.out, Aut.prod, h, outc, b0.symm, Ne.symm]

theorem Crude.flux {τ : ι × D → ℝ} {t θ : ℝ} {Z : Mat D} (hτ : ∀ p, τ p = 0 ↔ p.1 = 0) (h : ∀ q, ¬Bad (M.aut C) τ (M.cc C * fromBlocks Z 0 0 Z) (M.src C Y t)
      (‖Y * (M.cc C * fromBlocks Z 0 0 Z)‖ ^ 2) q) (hZ : (C.S.defl C.γ C.o).Tilt 1 C.γ (e1 C.o) Z) (hθ : 1 ≤ 0.99 * θ * t ^ 2) :
    ∀ᶠ L in cont l, (∃ B, (M.aut C).Comm L 1.4 B ((H.cQ C.S + M.e • E - C.γ • M.Ξ) * Eᵀ) ((H.cR C.S - M.Θ C) * Eᵀ) ε) ∧
      (∀ g ∈ M.gh, (M.aut C).Comm L 1.4 (emb D g * Eᵀ) (M.Θ C * Eᵀ - H.lam g • (emb D g * Eᵀ)) 0 ε) ∧
      ∃ u v : ℝ, u ^ 2 + v ^ 2 ≤ 1.001 * exp (θ * l) ∧ (M.aut C).N L 1 (M.c0 C * Eᵀ) ≤ u + (|M.kb| + ∑ g ∈ M.gh, |M.kg g|) * ε ∧
      |M.s| * (M.aut C).N L 1 (M.Ξ * Eᵀ) ≤ v + |M.s| * ε := by
  obtain ⟨b0, g0, bg, l0⟩ := M.hb
  --> b0 : M.b ≠ 0;  g0 : 0 ∉ M.gh;  bg : M.b ∉ M.gh;  l0 : ∀ (I : ι), H.lam I = 0 ↔ I = 0 ∨ I = M.b
  obtain ⟨⟨c1, c2⟩, c3⟩ := C.left_spec
  --> c3 : C.left.Qᵀ + C.left.Q + C.left.Rᵀ * C.left.R = 0
  --> c1 : C.left.Q * diagonal C.g = diagonal C.g * C.S.Q
  --> c2 : C.left.R * diagonal C.g = diagonal C.g * C.S.R
  obtain ⟨m1, m2⟩ := M.hom C
  --> m1 : (M.aut C).Q * emb D 0 = emb D 0 * C.S.Q;  m2 : (M.aut C).R * emb D 0 = emb D 0 * C.S.R
  have θ0 : 0 < θ := by by_contra!; /-> this : θ ≤ 0  ⊢ False -/ nlinarith only [hθ, this, sq_nonneg t]
  have pa {J} {r : Matrix J (ι × D) ℝ} (h : r * E = 0) : r * Pa τ = r := by
    ext j ⟨I, a⟩
    --> j : J;  I : ι;  a : D  ⊢ (r * Pa τ) j (I, a) = r j (I, a)
    by_cases k : I = 0
    --> k : I = 0
    · have := congr($h j a)
      --> this : (r * emb D 0) j a = 0 j a
      simp [Matrix.mul_apply, emb_apply] at this
      --> this : r j (0, a) = 0
      simp [Pa, k, this]
    --> k : ¬I = 0
    · simp [Pa, hτ, k]
  have pe : Pa τ * E = 0 := by ext p a; /-> p : ι × D;  a : D  ⊢ (Pa τ * emb D 0) p a = 0 p a -/ simp +contextual [Pa, emb_apply, hτ]
  have nb := no_bad h pos (pa (by rw [Matrix.mul_assoc, m1, ← Matrix.mul_assoc, pe]; /-> pa : ∀ {J : Type} {r : Matrix J (ι × D) ℝ}, r * emb D 0 = 0 → r * Pa τ = r  ⊢ 0 * C.S.Q = 0 -/ simp))
    (pa (by rw [Matrix.mul_assoc, m2, ← Matrix.mul_assoc, pe]; simp)) (pa (by
      --> pa : ∀ {J : Type} {r : Matrix J (ι × D) ℝ}, r * emb D 0 = 0 → r * Pa τ = r
      --> ⊢ M.src C Y t * emb D 0 = 0
      simp only [src, fromRows_mul, lind_apply, Matrix.smul_mul, Matrix.sub_mul, Matrix.add_mul, Matrix.mul_assoc, m1, m2]
      --> ⊢ (Y * (emb D 0 * C.S.R) - C.left.R * (Y * emb D 0)).fromRows (t • (C.left.Qᵀ * (Y * emb D 0) + Y * (emb D 0 * C.S.Q) + C.left.Rᵀ * (Y * (emb D 0 * C.S.R)))) = 0
      simp only [← Matrix.mul_assoc Y, mul_emb, hY, ← c1, ← c2]
      --> ⊢ (C.left.R * diagonal C.g - C.left.R * diagonal C.g).fromRows (t • (C.left.Qᵀ * diagonal C.g + C.left.Q * diagonal C.g + C.left.Rᵀ * (C.left.R * diagonal C.g))) = 0
      simp [← mul_assoc, ← add_mul, c3])) l
  --> pa : ∀ {J : Type} {r : Matrix J (ι × D) ℝ}, r * emb D 0 = 0 → r * Pa τ = r
  --> nb : ∀ᶠ (L : Lat) in cont l, ‖Y * (M.cc C * fromBlocks Z 0 0 Z)‖ ^ 2 + ∑ k, ((M.aut C).flux L 1 (eu.comap ((M.src C Y t).fromRows (diagonal τ⁻¹)).mulVecLin) L.M).q ((M.cc C * fromBlocks Z 0 0 Z)ᵀ k) ≤ 1
  set T := eu.comap (fromRows (M.src C Y t) (diagonal τ⁻¹)).mulVecLin
  have eT (c) : T.q c = eu.q ((Y * (M.aut C).R - C.left.R * Y) *ᵥ c) + t ^ 2 * eu.q (C.left.lind (M.aut C) Y *ᵥ c) + eu.q (diagonal τ⁻¹ *ᵥ c) := by
    rw [← PSD.q_smul]; /-> ⊢ T.q c = … + eu.q (t • (C.left.lind (M.aut C)) Y *ᵥ c) + eu.q (diagonal τ⁻¹ *ᵥ c) -/ simp only [T, PSD.q, src, PSD.comap_ip, eu_ip, mulVecLin_apply, fromRows_mulVec, sumElim_dotProduct_sumElim, smul_mulVec]
  have bs := bessel l (A := M.aut C) (z := 1) (B := eu.comap Y.mulVecLin) (C := T) (fun c => by
    --> c : ι × D → ℝ
    --> ⊢ 2 * ((eu.comap Y.mulVecLin).ip c) ((M.aut C).Q *ᵥ c) + ↑1 * (eu.comap Y.mulVecLin).q ((M.aut C).R *ᵥ c) ≤ 0.99 * θ * (eu.comap Y.mulVecLin).q c + T.q c
    have ad (B : Mat D) (x y) : eu.ip x (Bᵀ *ᵥ y) = eu.ip y (B *ᵥ x) := by rw [eu_ip, eu_ip, dotProduct_mulVec, vecMul_transpose, dotProduct_comm]
    have k1 := congr(eu.ip (Y *ᵥ c) ($c3 *ᵥ Y *ᵥ c))
    --> k1 : (eu.ip (Y *ᵥ c)) ((C.left.Qᵀ + C.left.Q + C.left.Rᵀ * C.left.R) *ᵥ Y *ᵥ c) = (eu.ip (Y *ᵥ c)) (0 *ᵥ Y *ᵥ c)
    have k2 := le_of_abs_le (am_gm (a := 0.99 * θ * eu.q (Y *ᵥ c)) (b := t ^ 2 * eu.q (C.left.lind (M.aut C) Y *ᵥ c)) pos pos
      ((eu.cs2 ..).trans (show eu.q (Y *ᵥ c) * eu.q (C.left.lind (M.aut C) Y *ᵥ c) ≤ _ by grw [mul_mul_mul_comm, ← hθ, one_mul])))
    --> k2 : (eu.ip (Y *ᵥ c)) ((C.left.lind (M.aut C)) Y *ᵥ c) ≤ (0.99 * θ * eu.q (Y *ᵥ c) + t ^ 2 * eu.q ((C.left.lind (M.aut C)) Y *ᵥ c)) / 2
    rw [eT, sub_mulVec, PSD.q_sub]
    --> ⊢ … ≤ … + (eu.q ((Y * (M.aut C).R) *ᵥ c) - 2 * (eu.ip ((Y * (M.aut C).R) *ᵥ c)) ((C.left.R * Y) *ᵥ c) + eu.q ((C.left.R * Y) *ᵥ c) + t ^ 2 * eu.q ((C.left.lind (M.aut C)) Y *ᵥ c) + eu.q (diagonal τ⁻¹ *ᵥ c))
    generalize eu.q (C.left.lind _ Y *ᵥ c) = u at k2
    --> u : ℝ
    --> k2 : (eu.ip (Y *ᵥ c)) ((C.left.lind (M.aut C)) Y *ᵥ c) ≤ (0.99 * θ * eu.q (Y *ᵥ c) + t ^ 2 * u) / 2
    --> ⊢ … ≤ … + (… + t ^ 2 * u + eu.q (diagonal τ⁻¹ *ᵥ c))
    simp only [lind_apply, add_mulVec, ← mulVec_mulVec, map_add, ad, zero_mulVec, map_zero] at k1 k2 ⊢
    --> k1 : (eu.ip (Y *ᵥ c)) (C.left.Q *ᵥ Y *ᵥ c) + (eu.ip (Y *ᵥ c)) (C.left.Q *ᵥ Y *ᵥ c) + (eu.ip (C.left.R *ᵥ Y *ᵥ c)) (C.left.R *ᵥ Y *ᵥ c) = 0
    --> k2 : (eu.ip (Y *ᵥ c)) (C.left.Q *ᵥ Y *ᵥ c) + (eu.ip (Y *ᵥ c)) (Y *ᵥ (M.aut C).Q *ᵥ c) + (eu.ip (Y *ᵥ (M.aut C).R *ᵥ c)) (C.left.R *ᵥ Y *ᵥ c) ≤ …
    --> ⊢ … ≤ … + (eu.q (Y *ᵥ (M.aut C).R *ᵥ c) - 2 * (eu.ip (Y *ᵥ (M.aut C).R *ᵥ c)) (C.left.R *ᵥ Y *ᵥ c) + eu.q (C.left.R *ᵥ Y *ᵥ c) + t ^ 2 * u + eu.q (diagonal τ⁻¹ *ᵥ c))
    simp only [PSD.q, PSD.comap_ip, mulVecLin_apply, NNReal.coe_one] at k2 ⊢
    --> k2 : … ≤ (0.99 * θ * (eu.ip (Y *ᵥ c)) (Y *ᵥ c) + t ^ 2 * u) / 2
    --> ⊢ 2 * (eu.ip (Y *ᵥ c)) (Y *ᵥ (M.aut C).Q *ᵥ c) + 1 * (eu.ip (Y *ᵥ (M.aut C).R *ᵥ c)) (Y *ᵥ (M.aut C).R *ᵥ c) ≤ 0.99 * θ * (eu.ip (Y *ᵥ c)) (Y *ᵥ c) + ((eu.ip (Y *ᵥ (M.aut C).R *ᵥ c)) (Y *ᵥ (M.aut C).R *ᵥ c) - … + (eu.ip (C.left.R *ᵥ Y *ᵥ c)) (C.left.R *ᵥ Y *ᵥ c) + t ^ 2 * u + (eu.ip (diagonal τ⁻¹ *ᵥ c)) (diagonal τ⁻¹ *ᵥ c))
    linarith only [k1, k2, eu.nonneg (diagonal τ⁻¹ *ᵥ c)]) θ0 fun c (k : eu.q (Y *ᵥ c) + T.q c ≤ 0) => by
    --> c : ι × D → ℝ;  k : eu.q (Y *ᵥ c) + T.q c ≤ 0  ⊢ c = 0
    have k1 := eu_def _ ((le_add_of_nonneg_right pos).trans k)
    --> k1 : Y *ᵥ c = 0
    rw [eT, ← add_assoc] at k
    --> k : eu.q (Y *ᵥ c) + (eu.q ((Y * (M.aut C).R - C.left.R * Y) *ᵥ c) + t ^ 2 * eu.q ((C.left.lind (M.aut C)) Y *ᵥ c)) + eu.q (diagonal τ⁻¹ *ᵥ c) ≤ 0
    have k2 := congrFun (eu_def _ ((le_add_of_nonneg_left pos).trans k))
    --> k2 : ∀ (a : ι × D), (diagonal τ⁻¹ *ᵥ c) a = 0 a
    obtain ⟨x, rfl⟩ : ∃ x, c = E *ᵥ x := ⟨c.curry 0, funext fun ⟨I, a⟩ => by
      --> x✝ : ι × D;  I : ι;  a : D  ⊢ c (I, a) = (emb D 0 *ᵥ Function.curry c 0) (I, a)
      have := k2 (I, a)
      --> this : (diagonal τ⁻¹ *ᵥ c) (I, a) = 0 (I, a)
      simp [mulVec_diagonal, hτ] at this
      --> this : I = 0 ∨ c (I, a) = 0
      by_cases h : I = 0 <;> simp [mulVec, dotProduct, emb_apply, h] <;> tauto⟩
    --> ⊢ emb D 0 *ᵥ x = 0
    rw [mulVec_mulVec, mul_emb, hY] at k1
    --> k1 : diagonal C.g *ᵥ x = 0
    rw [show x = 0 by simpa [funext_iff, mulVec_diagonal, (C.g_pos _).ne'] using k1, mulVec_zero]
  --> bs : ∀ᶠ (L : Lat) in cont l, ∀ (c : ι × D → ℝ), ∀ m ≤ L.M, (Ew (↑1 * L.a) m fun w => (eu.comap Y.mulVecLin).q ((M.aut C).W L.a w *ᵥ c)) ≤ 1.001 * rexp (θ * ↑l) * ((eu.comap Y.mulVecLin).q c + ((M.aut C).flux L 1 T L.M).q c)
  filter_upwards [K.small hY, nb, bs, (M.hom C).circle l (z := 1) (γ := C.γ) (u := e1 C.o) (v := Y C.o) (C := Z) (by rwa [row_E hY])] with L ⟨k0, k⟩ nb bs ci
  --> L : Lat;  k0 : (((M.aut C).cut C.γ (emb D 0 *ᵥ e1 C.o) (Y C.o)).N L 1.4) (M.Θ C * (emb D 0)ᵀ) ≤ ε
  --> k : ∀ (c : Matrix (ι × D) D ℝ), (∀ (I : ι), ‖cb c I‖ ≤ ‖cb M.A I‖ + 32) → (((M.aut C).cut C.γ (emb D 0 *ᵥ e1 C.o) (Y C.o)).N L 1.4) (c * (emb D 0)ᵀ) ≤ ε ∧ (M.aut C).Comm L 1.4 (c * (emb D 0)ᵀ) (((M.aut C).Q * c - c * C.S.Q) * (emb D 0)ᵀ) (((M.aut C).R * c - c * C.S.R) * (emb D 0)ᵀ) ε
  --> nb : ‖Y * (M.cc C * fromBlocks Z 0 0 Z)‖ ^ 2 + ∑ k, ((M.aut C).flux L 1 T L.M).q ((M.cc C * fromBlocks Z 0 0 Z)ᵀ k) ≤ 1
  --> bs : ∀ (c : ι × D → ℝ), ∀ m ≤ L.M, (Ew (↑1 * L.a) m fun w => (eu.comap Y.mulVecLin).q ((M.aut C).W L.a w *ᵥ c)) ≤ 1.001 * rexp (θ * ↑l) * ((eu.comap Y.mulVecLin).q c + ((M.aut C).flux L 1 T L.M).q c)
  --> ci : ∀ (B : Matrix (ι × D) (ι × D) ℝ) (Γ : PSD (ι × D → ℝ)), (∀ (c : ι × D → ℝ), ∀ m ≤ L.M, (Ew (↑1 * L.a) m fun w => (Y C.o ⬝ᵥ (M.aut C).W L.a w *ᵥ c) ^ 2) ≤ Γ.q c) → ((M.aut C).N L 1) B ≤ √(∑ j, Γ.q ((B * emb D 0) *ᵥ Zᵀ j)) + (((M.aut C).cut C.γ (emb D 0 *ᵥ e1 C.o) (Y C.o)).N L 1) B
  have e0 (I J : ι) : ‖cb (emb D I) J‖ ≤ 32 := by simp; /-> ⊢ ‖if J = I then 1 else 0‖ ≤ 32 -/ split_ifs <;> simp [fro_one C.card]
  have k1 (I) := k (emb D I) fun J => le_add_of_nonneg_of_le pos (e0 I J)
  --> k1 : ∀ (I : ι), (((M.aut C).cut C.γ (emb D 0 *ᵥ e1 C.o) (Y C.o)).N L 1.4) (emb D I * (emb D 0)ᵀ) ≤ ε ∧ (M.aut C).Comm L 1.4 (emb D I * (emb D 0)ᵀ) (((M.aut C).Q * emb D I - emb D I * C.S.Q) * (emb D 0)ᵀ) (((M.aut C).R * emb D I - emb D I * C.S.R) * (emb D 0)ᵀ) ε
  let Γ := ((eu.comap Y.mulVecLin).add ((M.aut C).flux L 1 T L.M)).smul (pos : 0 ≤ 1.001 * exp (θ * l))
  have ci (c : Matrix (ι × D) D ℝ) {e} (h) := (ci (c * Eᵀ) Γ fun c m hm => (Ew_mono pos fun _ => eu_le (Y *ᵥ _) C.o).trans (bs c m hm)).trans
    (add_le_add le_rfl (le_trans (c := e) (N_mono (z' := 1.4) _ _ _ (by rw [← NNReal.coe_le_coe]; norm_num)) h))
  --> ci : ∀ (c : Matrix (ι × D) D ℝ) {e : ℝ}, (… L 1.4) (c * (emb D 0)ᵀ) ≤ e → ((M.aut C).N L 1) (c * (emb D 0)ᵀ) ≤ √(∑ j, Γ.q ((c * (emb D 0)ᵀ * emb D 0) *ᵥ Zᵀ j)) + e
  refine ⟨⟨(M.A + emb D M.b) * Eᵀ, ?_⟩, fun g hg => ?_, _, _, ?_, ci _ ?_, le_trans (by simp [sn_smul]) (ci (M.s • M.Ξ) ?_)⟩
  --> ⊢ (M.aut C).Comm L 1.4 ((M.A + emb D M.b) * (emb D 0)ᵀ) … ((H.cR C.S - M.Θ C) * (emb D 0)ᵀ) ε
  · convert (k (M.A + emb D M.b) fun J => norm_add_le_of_le le_rfl (e0 _ J)).2 using 2 <;>
      simp only [Matrix.mul_add, Matrix.add_mul, M.core C fun I h => (M.idle I h).1] <;>
      simp [Q_mul, R_mul, M.idle_mul C, bg, DQ, Θ, (l0 M.b).2] <;> abel
  --> g : ι;  hg : g ∈ M.gh
  --> ⊢ (M.aut C).Comm L 1.4 (emb D g * (emb D 0)ᵀ) (M.Θ C * (emb D 0)ᵀ - H.lam g • (emb D g * (emb D 0)ᵀ)) 0 ε
  · convert (k1 g).2 using 1 <;> simp [Q_mul, R_mul, M.idle_mul C, hg, show M.b ≠ g by grind, Matrix.sub_mul, Matrix.add_mul]; /-> ⊢ M.Θ C * (emb D 0)ᵀ - H.lam g • (emb D g * (emb D 0)ᵀ) = emb D g * C.S.Q * (emb D 0)ᵀ - H.lam g • (emb D g * (emb D 0)ᵀ) + M.Θ C * (emb D 0)ᵀ - emb D g * C.S.Q * (emb D 0)ᵀ -/ abel
  --> ⊢ √(∑ j, Γ.q ((M.c0 C * (emb D 0)ᵀ * emb D 0) *ᵥ Zᵀ j)) ^ 2 + √(∑ j, Γ.q ((M.s • M.Ξ * (emb D 0)ᵀ * emb D 0) *ᵥ Zᵀ j)) ^ 2 ≤ 1.001 * rexp (θ * ↑l)
  · rw [sq_sqrt pos, sq_sqrt pos]
    --> ⊢ ∑ j, … + ∑ j, … ≤ 1.001 * rexp (θ * ↑l)
    refine le_trans (le_of_eq ?_) (mul_le_of_le_one_right pos nb)
    --> ⊢ … = 1.001 * rexp (θ * ↑l) * (‖Y * (M.cc C * fromBlocks Z 0 0 Z)‖ ^ 2 + ∑ k, ((M.aut C).flux L 1 T L.M).q ((M.cc C * fromBlocks Z 0 0 Z)ᵀ k))
    rw [← frobenius_norm_transpose, fro_sq, ← sum_add_distrib (s := univ (α := D ⊕ D)), Finset.mul_sum, Fintype.sum_sum_type]
    --> ⊢ … = ∑ a₁, 1.001 * rexp (θ * ↑l) * (eu.q ((Y * (M.cc C * fromBlocks Z 0 0 Z))ᵀ (Sum.inl a₁)) + ((M.aut C).flux L 1 T L.M).q ((M.cc C * fromBlocks Z 0 0 Z)ᵀ (Sum.inl a₁))) + ∑ a₂, 1.001 * rexp (θ * ↑l) * (eu.q ((Y * (M.cc C * fromBlocks Z 0 0 Z))ᵀ (Sum.inr a₂)) + ((M.aut C).flux L 1 T L.M).q ((M.cc C * fromBlocks Z 0 0 Z)ᵀ (Sum.inr a₂)))
    simp only [cc, fromCols_mul_fromBlocks, Matrix.mul_zero, add_zero, zero_add, Matrix.mul_assoc, emb_mul, cb_emb, if_true, Matrix.mul_one]
    rfl
  --> ⊢ (((M.aut C).cut C.γ (emb D 0 *ᵥ e1 C.o) (Y C.o)).N L 1.4) (M.c0 C * (emb D 0)ᵀ) ≤ (|M.kb| + ∑ g ∈ M.gh, |M.kg g|) * ε
  · simp only [c0, Matrix.add_mul, Matrix.smul_mul, Matrix.sum_mul, add_mul, Finset.sum_mul]
    --> ⊢ … (M.kb • (M.Θ C * (emb D 0)ᵀ) + ∑ x ∈ M.gh, M.kg x • (emb D x * (emb D 0)ᵀ)) ≤ |M.kb| * ε + ∑ i ∈ M.gh, |M.kg i| * ε
    exact sn_add (by grw [sn_smul, k0]) ((sn_sum ..).trans (by under g; /-> g : ι;  x✝ : g ∈ M.gh  ⊢ (((M.aut C).cut C.γ (emb D 0 *ᵥ e1 C.o) (Y C.o)).N L 1.4) (M.kg g • (emb D g * (emb D 0)ᵀ)) ≤ |M.kg g| * ε -/ grw [sn_smul, (k1 g).1]))
  --> ⊢ (((M.aut C).cut C.γ (emb D 0 *ᵥ e1 C.o) (Y C.o)).N L 1.4) (M.s • M.Ξ * (emb D 0)ᵀ) ≤ |M.s| * ε
  · grw [Matrix.smul_mul, sn_smul, (k _ fun J => le_add_of_nonneg_of_le pos (by simp [Ξ]; split_ifs <;> simp [K.hW])).1]

end Mark
end Phi
end
end

section -- P.Order

/-! Orders of magnitude in Fock space, and products of local tensors. -/
set_option maxHeartbeats 400000
set_option autoImplicit false
noncomputable section
namespace Phi
open Finset Real Filter Topology Matrix MvPolynomial Asymptotics

open scoped NNReal
variable {I : Type} [Fintype I] [DecidableEq I] {z : ℝ≥0}

lemma ip_XX (z) (f g : P I) (i j) :
    ip z (f * X i) (g * X j) = z * (z * ip z (pderiv j f) (pderiv i g) + if j = i then ip z f g else 0) := by
  rw [ip_X, pderiv_mul_X, map_add, ip_X', apply_ite (ip z f), map_zero]

/-- White noise. -/
lemma white (z : ℝ≥0) (u : I → P I) : nm z (∑ i, u i * X i) ^ 2 ≤ 2.5 * z * ∑ i, nm (1.4 * z) (u i) ^ 2 := by
  have k (f : P I) : z * ∑ j, ip z (pderiv j f) (pderiv j f) + ip z f f ≤ 2.5 * nm (1.4 * z) f ^ 2 := by
    rw [sum_pderiv, nm_sq, ip, ip, ← df_add, ← df_mul]
    --> ⊢ ((df fun m => ↑(deg m) * wt (↑z) m + wt (↑z) m) f) f ≤ ((df fun m => 2.5 * wt (↑(1.4 * z)) m) f) f
    refine df_mono f fun m _ => ?_
    --> m : I →₀ ℕ;  x✝ : m ∈ support f  ⊢ ↑(deg m) * wt (↑z) m + wt (↑z) m ≤ 2.5 * wt (↑(1.4 * z)) m
    have := fac_pos m
    --> this : 0 < fac m
    simp only [wt, NNReal.coe_mul, NNReal.coe_ofScientific, mul_pow]
    --> ⊢ ↑(deg m) * (fac m * ↑z ^ deg m) + fac m * ↑z ^ deg m ≤ 2.5 * (fac m * (1.4 ^ deg m * ↑z ^ deg m))
    grw [← one_add_mul_sub_le_pow (a := (1.4 : ℝ)) lin]; /-> ⊢ … ≤ 2.5 * (fac m * ((1 + ↑(deg m) * (1.4 - 1)) * ↑z ^ deg m)) -/ linarith [(pos : 0 ≤ fac m * z ^ deg m)]
  have e := sum_nonneg (s := univ) fun i _ => sum_nonneg (s := univ) fun j _ => (fock z).q_nonneg (pderiv j (u i) - pderiv i (u j))
  --> e : 0 ≤ ∑ i, ∑ i_1, (fock z).q ((pderiv i_1) (u i) - (pderiv i) (u i_1))
  have k := sum_le_sum (s := univ) fun i _ => k (u i)
  --> k : ∑ i, (↑z * ∑ j, ((ip ↑z) ((pderiv j) (u i))) ((pderiv j) (u i)) + ((ip ↑z) (u i)) (u i)) ≤ ∑ i, 2.5 * (nm (1.4 * z)) (u i) ^ 2
  simp only [↓PSD.q_sub, PSD.q, fock_ip, sum_add_distrib, sum_sub_distrib, ← Finset.mul_sum] at e k
  --> e : 0 ≤ ∑ x, ∑ x_1, ((ip ↑z) ((pderiv x_1) (u x))) ((pderiv x_1) (u x)) - 2 * ∑ i, ∑ i_1, ((ip ↑z) ((pderiv i_1) (u i))) ((pderiv i) (u i_1)) + ∑ x, ∑ x_1, ((ip ↑z) ((pderiv x) (u x_1))) ((pderiv x) (u x_1))
  --> k : ↑z * ∑ i, … + ∑ x, ((ip ↑z) (u x)) (u x) ≤ 2.5 * ∑ i, (nm (1.4 * z)) (u i) ^ 2
  nth_rw 3 [sum_comm] at e
  --> e : 0 ≤ … + ∑ y, ∑ x, ((ip ↑z) ((pderiv x) (u y))) ((pderiv x) (u y))
  rw [nm_sq, LinearMap.map_sum₂]
  --> ⊢ ∑ i, ((ip ↑z) (u i * X i)) (∑ i, u i * X i) ≤ 2.5 * ↑z * ∑ i, (nm (1.4 * z)) (u i) ^ 2
  simp [ip_XX, ← Finset.mul_sum, sum_add_distrib]
  --> ⊢ ↑z * (↑z * ∑ i, ∑ i_1, ((ip ↑z) ((pderiv i_1) (u i))) ((pderiv i) (u i_1)) + ∑ x, ((ip ↑z) (u x)) (u x)) ≤ …
  linarith [mul_le_mul_of_nonneg_left k z.coe_nonneg, mul_nonneg (sq_nonneg (z : ℝ)) e]

lemma taylor1 (f : P Bool) : ∃ q r, f = C (constantCoeff f) + q * X false + r * X true := by
  induction f using MvPolynomial.induction_on with
  --> a : ℝ  ⊢ ∃ q r, C a = C (constantCoeff (C a)) + q * X false + r * X true
  | C a => exact ⟨0, 0, by simp⟩
  --> f g : MvPolynomial Bool ℝ;  h : ∃ q r, f = C (constantCoeff f) + q * X false + r * X true
  --> k : ∃ q r, g = C (constantCoeff g) + q * X false + r * X true
  --> ⊢ ∃ q r, f + g = C (constantCoeff (f + g)) + q * X false + r * X true
  | add f g h k => obtain ⟨q, r, h⟩ := h; obtain ⟨q', r', k⟩ := k; /-> q r : MvPolynomial Bool ℝ;  h : f = C (constantCoeff f) + q * X false + r * X true;  q' r' : MvPolynomial Bool ℝ;  k : g = C (constantCoeff g) + q' * X false + r' * X true -/ exact ⟨q + q', r + r', by simp only [map_add]; /-> ⊢ f + g = C (constantCoeff f) + C (constantCoeff g) + (q + q') * X false + (r + r') * X true -/ linear_combination h + k⟩
  --> f : MvPolynomial Bool ℝ;  b : Bool;  a✝ : ∃ q r, f = C (constantCoeff f) + q * X false + r * X true
  --> ⊢ ∃ q r, f * X b = C (constantCoeff (f * X b)) + q * X false + r * X true
  | mul_X f b => cases b; /-> ⊢ ∃ q r, f * X false = C (constantCoeff (f * X false)) + q * X false + r * X true -/ exacts [⟨f, 0, by simp⟩, ⟨0, f, by simp⟩]

namespace Lat
variable (L : Lat) (x : L.S) (m : ℕ) (F G : Word → ℝ)
def h : ℝ := √L.a
lemma h_pos : 0 < L.h := sqrt_pos.2 pos
open Lean Meta Mathlib.Meta.Positivity in
@[positivity h _] meta def evalH : PositivityExt := evalLat
lemma h_sq : L.h ^ 2 = L.a := sq_sqrt pos
lemma h_le : L.h ≤ 1 := sqrt_le_one.2 L.a_le
lemma M_succ : L.M - 1 + 1 = L.M := Nat.sub_one_add_one (NeZero.ne _)
lemma M_lt : L.M - 1 < L.M := L.M_succ.le
@[simp] lemma M_wrap : x + 1 + (L.M - 1 : ℕ) = x := by rw [Nat.cast_pred (NeZero.pos _), ZMod.natCast_self]; /-> ⊢ x + 1 + (0 - 1) = x -/ ring
lemma off {m} (h : m < L.M) (j) (k : j < m) : x + j ≠ x + m := by
  rw [Ne, add_right_inj, ZMod.natCast_eq_natCast_iff', Nat.mod_eq_of_lt h, Nat.mod_eq_of_lt] <;> omega

def ze : P L.S := L.h • X x
def ev : P Bool →ₐ[ℝ] P L.S := aeval fun b => bif b then L.ze x else L.a • 1
@[simp] lemma ev_X (b) : L.ev x (X b) = bif b then L.ze x else L.a • 1 := aeval_X ..
@[simp] lemma pderiv_ze (y) : pderiv y (L.ze x) = if x = y then L.h • 1 else 0 := by simp [ze, Pi.single_apply]
lemma pderiv_ev (y f) : pderiv y (L.ev x f) = if x = y then L.h • L.ev x (pderiv true f) else 0 := by
  by_cases h : x = y <;> induction f using MvPolynomial.induction_on with
  | mul_X f b => cases b <;> simp_all [smul_comm L.a]
  | _ => simp_all

/-- The state with amplitudes `F` on the sites `x, …, x + m - 1`. -/
def poly : ℕ → (Word → ℝ) →ₗ[ℝ] P L.S
  | 0 => (LinearMap.proj []).smulRight 1
  | m + 1 => poly m ∘ₗ .funLeft ℝ ℝ (· ++ [false]) + .mulRight ℝ (L.ze (x + m)) ∘ₗ poly m ∘ₗ .funLeft ℝ ℝ (· ++ [true])
@[simp] lemma poly_zero : L.poly x 0 F = F [] • 1 := rfl
lemma poly_succ : L.poly x (m + 1) F = L.poly x m (fun w => F (w ++ [false])) + L.poly x m (fun w => F (w ++ [true])) * L.ze (x + m) := rfl
lemma poly_succ' : L.poly x (m + 1) F = L.poly (x + 1) m (fun w => F (false :: w)) + L.poly (x + 1) m (fun w => F (true :: w)) * L.ze x := by
  induction m generalizing F with
  --> ⊢ (L.poly x (0 + 1)) F = ((L.poly (x + 1) 0) fun w => F (false :: w)) + ((L.poly (x + 1) 0) fun w => F (true :: w)) * L.ze x
  | zero => simp [poly_succ]
  --> ih : ∀ (F : Word → ℝ), (L.poly x (m + 1)) F = ((L.poly (x + 1) m) fun w => F (false :: w)) + ((L.poly (x + 1) m) fun w => F (true :: w)) * L.ze x
  --> ⊢ (L.poly x (m + 1 + 1)) F = ((L.poly (x + 1) (m + 1)) fun w => F (false :: w)) + ((L.poly (x + 1) (m + 1)) fun w => F (true :: w)) * L.ze x
  | succ m ih => rw [poly_succ, ih, ih]; simp [poly_succ]; ring_nf
lemma pderiv_poly {m y} (h : ∀ j < m, x + (j : ℕ) ≠ y) (F) : pderiv y (L.poly x m F) = 0 := by
  induction m generalizing F with
  --> h : ∀ j < 0, x + ↑j ≠ y  ⊢ (pderiv y) ((L.poly x 0) F) = 0
  | zero => simp
  --> ih : (∀ j < m, x + ↑j ≠ y) → ∀ (F : Word → ℝ), (pderiv y) ((L.poly x m) F) = 0
  --> h : ∀ j < m + 1, x + ↑j ≠ y  ⊢ (pderiv y) ((L.poly x (m + 1)) F) = 0
  | succ m ih => simp [poly_succ, ih fun j k => h j (by omega), h]
lemma ip_poly (z) {m} (h : m ≤ L.M) (F G) : ip z (L.poly x m F) (L.poly x m G) = Ew (z * L.a) m fun w => F w * G w := by
  induction m generalizing F G with
  --> h : 0 ≤ L.M  ⊢ ((ip z) ((L.poly x 0) F)) ((L.poly x 0) G) = Ew (z * L.a) 0 fun w => F w * G w
  | zero => simp [Ew, mul_comm]
  --> ih : m ≤ L.M → ∀ (F G : Word → ℝ), ((ip z) ((L.poly x m) F)) ((L.poly x m) G) = Ew (z * L.a) m fun w => F w * G w
  --> h : m + 1 ≤ L.M
  --> ⊢ ((ip z) ((L.poly x (m + 1)) F)) ((L.poly x (m + 1)) G) = Ew (z * L.a) (m + 1) fun w => F w * G w
  | succ m ih => simp [poly_succ, ze, ip_X, ip_X', L.pderiv_poly x (L.off x h), ih (by omega), Ew_snoc, Ew_add, Ew_mul, ← h_sq]; /-> ⊢ L.h * (z * (L.h * Ew (z * L.h ^ 2) m fun w => F (w ++ [true]) * G (w ++ [true]))) = z * L.h ^ 2 * Ew (z * L.h ^ 2) m fun w => F (w ++ [true]) * G (w ++ [true]) -/ ring

def loc := L.poly (x + 1) (L.M - 1)
lemma nm_loc : nm z (L.loc x F) = (L.wn z (L.M - 1)).nm F := congr(√$(L.ip_poly _ z L.M_lt.le F F))
lemma full_left : L.poly x L.M F = L.loc x (fun w => F (false :: w)) + L.loc x (fun w => F (true :: w)) * L.ze x := by
  rw [loc, ← poly_succ', M_succ]
lemma full_right : L.poly (x + 1) L.M F = L.loc x (fun w => F (w ++ [false])) + L.loc x (fun w => F (w ++ [true])) * L.ze x := by
  simpa only [M_succ, M_wrap, loc] using L.poly_succ (x + 1) (L.M - 1) F

variable (T : Matrix I I (P Bool))
def ch : ℕ → Matrix I I (P L.S)
  | 0 => 1
  | m + 1 => ch m * T.map (L.ev (x + m))
lemma ch_succ' : L.ch x T (m + 1) = T.map (L.ev x) * L.ch (x + 1) T m := by
  induction m with
  --> ⊢ L.ch x T (0 + 1) = T.map ⇑(L.ev x) * L.ch (x + 1) T 0
  | zero => simp [ch]
  --> ih : L.ch x T (m + 1) = T.map ⇑(L.ev x) * L.ch (x + 1) T m
  --> ⊢ L.ch x T (m + 1 + 1) = T.map ⇑(L.ev x) * L.ch (x + 1) T (m + 1)
  | succ m ih => rw [ch, ih, ch, mul_assoc, add_assoc, add_comm 1, Nat.cast_succ]
lemma pderiv_ch {m y} (h : ∀ j < m, x + (j : ℕ) ≠ y) (i j) : pderiv y (L.ch x T m i j) = 0 := by
  induction m generalizing j with
  --> h : ∀ j < 0, x + ↑j ≠ y  ⊢ (pderiv y) (L.ch x T 0 i j) = 0
  | zero => simp [ch, one_apply, apply_ite (pderiv y)]
  --> ih : (∀ j < m, x + ↑j ≠ y) → ∀ (j : I), (pderiv y) (L.ch x T m i j) = 0;  h : ∀ j < m + 1, x + ↑j ≠ y
  --> ⊢ (pderiv y) (L.ch x T (m + 1) i j) = 0
  | succ m ih => simp [ch, Matrix.mul_apply, pderiv_ev, ih fun j k => h j (by omega), h]
end Lat

structure Pt where
  (L : Lat) (x : L.S) (m : ℕ) (hm : m < L.M) (hl : L.l ≤ 10000)

def Oz (z : ℝ≥0) (g : Pt → ℝ) (f : ∀ p : Pt, P p.L.S) : Prop := (fun p => nm z (f p)) =O[⊤] g

lemma h_bigO {j k} (h : j ≤ k) : (fun p : Pt => p.L.h ^ k) =O[⊤] (·.L.h ^ j) :=
  .of_norm_le fun p => (norm_of_nonneg pos).trans_le (pow_le_pow_of_le_one pos p.L.h_le h)

namespace Oz
variable {g g' c : Pt → ℝ} {f f' : ∀ p : Pt, P p.L.S}
lemma of (h : c =O[⊤] g) (k : ∀ p, nm z (f p) ≤ c p) : Oz z g f := .trans (.of_norm_le fun p => (norm_of_nonneg pos).trans_le (k p)) h
lemma add (h : Oz z g f) (k : Oz z g f') : Oz z g fun p => f p + f' p := of (IsBigO.add h k) fun _ => map_add_le_add ..
lemma sum {α : Type} {s} {f : α → ∀ p : Pt, P p.L.S} (h : ∀ i, Oz z g (f i)) : Oz z g fun p => ∑ i ∈ s, f i p :=
  of (IsBigO.sum (s := s) fun i _ => h i) fun _ => by simpa using sn_sum ..
lemma smul (h : Oz z g f) (k : c =O[⊤] g') : Oz z (fun p => g' p * g p) fun p => c p • f p := of (k.abs_left.mul h) fun _ => (sn_smul ..).le

lemma ev (h : Oz z g f) (k : ∀ p : Pt, pderiv (p.x + p.m) (f p) = 0) (q) : (Oz z g fun p => f p * p.L.ev (p.x + p.m) q) ∧
    Oz z g fun p => f p * p.L.ev (p.x + p.m) q * X (p.x + p.m) := by
  have s {f} (h : Oz z g f) : Oz z g fun p => p.L.h • f p := by simpa using h.smul (h_bigO zero_le_one)
  have t {q} (h : Oz z g fun p => f p * p.L.ev (p.x + p.m) q) (h' : Oz z g fun p => f p * p.L.ev (p.x + p.m) (pderiv true q)) :
      Oz z g fun p => f p * p.L.ev (p.x + p.m) q * X (p.x + p.m) :=
    of ((h.const_mul_left √z).add ((s h').const_mul_left z)) fun p => le_of_sq pos (by
      --> h : Oz z g fun p => f p * (p.L.ev (p.x + ↑p.m)) q
      --> h' : Oz z g fun p => f p * (p.L.ev (p.x + ↑p.m)) ((pderiv true) q);  p : Pt
      --> ⊢ (nm z) (f p * (p.L.ev (p.x + ↑p.m)) q * X (p.x + ↑p.m)) ^ 2 ≤ (√↑z * (nm z) ((fun p => f p * (p.L.ev (p.x + ↑p.m)) q) p) + ↑z * (nm z) ((fun p => p.L.h • (f p * (p.L.ev (p.x + ↑p.m)) ((pderiv true) q))) p)) ^ 2
      grw [← pow_add_pow_le pos pos two_ne_zero]; simp [mul_pow, nm_sq, ip_XX, k, Lat.pderiv_ev]; /-> ⊢ ↑z * (↑z * (p.L.h * (p.L.h * ((ip ↑z) …) (f p * (p.L.ev (p.x + ↑p.m)) ((pderiv true) q)))) + ((ip ↑z) (f p * (p.L.ev (p.x + ↑p.m)) q)) (f p * (p.L.ev (p.x + ↑p.m)) q)) ≤ ↑z * ((ip ↑z) (f p * (p.L.ev (p.x + ↑p.m)) q)) (f p * (p.L.ev (p.x + ↑p.m)) q) + ↑z ^ 2 * (p.L.h * (p.L.h * ((ip ↑z) (f p * (p.L.ev (p.x + ↑p.m)) ((pderiv true) q))) (f p * (p.L.ev (p.x + ↑p.m)) ((pderiv true) q)))) -/ linarith)
  suffices ∀ q, Oz z g fun p => f p * p.L.ev (p.x + p.m) q from ⟨this q, t (this _) (this _)⟩
  --> ⊢ ∀ (q : P Bool), Oz z g fun p => f p * (p.L.ev (p.x + ↑p.m)) q
  intro q
  induction q using wick_ind with
  --> a : ℝ  ⊢ Oz z g fun p => f p * (p.L.ev (p.x + ↑p.m)) (C a)
  | C a => simpa [smul_eq_C_mul, mul_comm] using h.smul (isBigO_const_one ℝ a ⊤)
  --> r : P Bool;  h : Oz z g fun p => f p * (p.L.ev (p.x + ↑p.m)) q
  --> k : Oz z g fun p => f p * (p.L.ev (p.x + ↑p.m)) r
  --> ⊢ Oz z g fun p => f p * (p.L.ev (p.x + ↑p.m)) (q + r)
  | add q r h k => simpa [mul_add] using h.add k
  --> b : Bool;  h : Oz z g fun p => f p * (p.L.ev (p.x + ↑p.m)) q
  --> k : Oz z g fun p => f p * (p.L.ev (p.x + ↑p.m)) ((pderiv b) q)
  --> ⊢ Oz z g fun p => f p * (p.L.ev (p.x + ↑p.m)) (q * X b)
  | mul_X q b h k => cases b; (simpa [smul_smul, ← sq, Lat.h_sq] using s (s h)); /-> k : Oz z g fun p => f p * (p.L.ev (p.x + ↑p.m)) ((pderiv true) q)  ⊢ Oz z g fun p => f p * (p.L.ev (p.x + ↑p.m)) (q * X true) -/ simpa [Lat.ze, mul_assoc] using s (t h k)
end Oz

abbrev Fam := ∀ L : Lat, L.S → ℕ → P L.S
/-- Of order `h ^ k` in all the norms. -/
def Oh (k : ℕ) (f : Fam) : Prop := ∀ z, Oz z (·.L.h ^ k) fun p => f p.L p.x p.m

namespace Oh
variable {j k : ℕ} {f g : Fam}
lemma add (h : Oh k f) (h' : Oh k g) : Oh k fun L x m => f L x m + g L x m := fun z => (h z).add (h' z)
lemma sum {f : I → Fam} (h : ∀ i, Oh k (f i)) : Oh k fun L x m => ∑ i, f i L x m := fun z => .sum (h · z)
lemma congr (h : Oh k f) (e : ∀ L x m, g L x m = f L x m) : Oh k g := by simpa only [Oh, e]
lemma mono (h : Oh k f) (j) (e : j ≤ k := by omega) : Oh j f := fun z => (h z).trans (h_bigO e)
lemma smul' (h : Oh k f) (c : Lat → ℕ → ℝ) {K} (hc : ∀ L m, |c L m| ≤ K) : Oh k fun L x m => c L m • f L x m := fun z => by
  --> ⊢ Oz z (fun x => x.L.h ^ k) fun p => (fun L x m => c L m • f L x m) p.L p.x p.m
  simpa using (h z).smul (g' := 1) (isBigO_of_le' ⊤ fun p => by simpa using hc p.L p.m)
lemma smul (h : Oh k f) (c : ℝ) : Oh k fun L x m => c • f L x m := h.smul' _ fun _ _ => le_rfl
lemma sub (h : Oh k f) (h' : Oh k g) : Oh k fun L x m => f L x m - g L x m := (h.add (h'.smul (-1))).congr fun _ _ _ => by module
lemma hsmul (h : Oh k f) : Oh (k + 1) fun L x m => L.h • f L x m := fun z => by simpa only [pow_succ'] using (h z).smul (isBigO_refl ..)
lemma asmul (h : Oh k f) : Oh (k + 2) fun L x m => L.a • f L x m := h.hsmul.hsmul.congr (by simp [smul_smul, ← sq, Lat.h_sq])
lemma div (h : Oh (k + 2) f) : Oh k fun L x m => L.a⁻¹ • f L x m := fun z =>
  ((h z).smul (isBigO_refl ..)).congr_right fun p => by rw [← p.L.h_sq]; /-> ⊢ (p.L.h ^ 2)⁻¹ * p.L.h ^ (k + 2) = p.L.h ^ k -/ field
lemma mul (h : Oh j f) (h' : Oh k g) : Oh (j + k) fun L x m => f L x m * g L x m := fun z =>
  .of (((h (2 * z)).mul (h' (2 * z))).congr_right (by simp [pow_add])) fun _ =>
    nm_mul _ _ (z / 2) (z / 2) (by ring) (le_of_eq (by ring)) (le_of_eq (by ring))
lemma zero : Oh k fun _ _ _ => 0 := fun _ => by simp [Oz, isBigO_zero]
lemma one : Oh 0 fun _ _ _ => 1 := fun _ => .of (isBigO_refl ..) (by simp)
lemma X (y : ∀ L : Lat, L.S → ℕ → L.S) : Oh 0 fun L x m => X (y L x m) := fun z =>
  .of ((one z).const_mul_left √z) fun p => by dsimp only; rw [← one_mul (MvPolynomial.X _), PSD.nm_eq, fock_ip, ip_XX]; /-> ⊢ √(↑z * (↑z * ((ip ↑z) ((pderiv (y p.L p.x p.m)) 1)) ((pderiv (y p.L p.x p.m)) 1) + if y p.L p.x p.m = y p.L p.x p.m then ((ip ↑z) 1) 1 else 0)) ≤ √↑z * (nm z) 1 -/ simp
lemma ze (y : ∀ L : Lat, L.S → ℕ → L.S) : Oh 1 fun L x m => L.ze (y L x m) := (X y).hsmul
lemma comp (h : Oh k f) (y : ∀ L : Lat, L.S → ℕ → L.S) : Oh k fun L x m => f L (y L x m) (L.M - 1) := fun z =>
  (h z).comp_tendsto (k := fun p : Pt => ⟨p.L, y _ p.x p.m, _, p.L.M_lt, p.hl⟩) tendsto_top
lemma ev (q) : Oh 0 fun L x m => L.ev (x + m) q := fun z => by simpa using ((one z).ev (by simp) q).1
lemma ev1 (q) : Oh 1 fun L x m => L.ev (x + m) q - C (constantCoeff q) := by
  obtain ⟨r, s, h⟩ := taylor1 q
  --> r s : MvPolynomial Bool ℝ
  --> h : q = C (constantCoeff q) + r * MvPolynomial.X false + s * MvPolynomial.X true
  exact (((ev r).asmul.mono 1).add ((ev s).mul (ze fun _ x m => x + m))).congr fun _ _ _ => by rw [h]; /-> x✝² : Lat;  x✝¹ : x✝².S;  x✝ : ℕ  ⊢ (x✝².ev (x✝¹ + ↑x✝)) (C (constantCoeff q) + r * MvPolynomial.X false + s * MvPolynomial.X true) - C (constantCoeff (C (constantCoeff q) + r * MvPolynomial.X false + s * MvPolynomial.X true)) = x✝².a • (x✝².ev (x✝¹ + ↑x✝)) r + (x✝².ev (x✝¹ + ↑x✝)) s * x✝².ze (x✝¹ + ↑x✝) -/ simp [add_assoc]

lemma bound (h : Oh k f) (z) : ∃ K > 0, ∀ L : Lat, L.l ≤ 10000 → ∀ x, ∀ m < L.M, nm z (f L x m) ≤ K * L.h ^ k := by
  obtain ⟨K, K0, h⟩ := (h z).exists_pos
  --> K : ℝ;  K0 : K > 0
  --> h : IsBigOWith K ⊤ (fun p => (nm z) ((fun p => f p.L p.x p.m) p)) fun x => x.L.h ^ k
  exact ⟨K, K0, fun L hl x m hm => by simpa [abs_of_nonneg, L.h_pos.le] using isBigOWith_top.1 h ⟨L, x, m, hm, hl⟩⟩
lemma small (h : Oh 1 f) (z) {l} (hl : l ≤ 10000) {ε : ℝ} (hε : 0 < ε) : ∀ᶠ L in cont l, ∀ x, nm z (f L x 0) ≤ ε := by
  obtain ⟨K, -, h⟩ := h.bound z
  --> K : ℝ;  h : ∀ (L : Lat), L.l ≤ 10000 → ∀ (x : L.S), ∀ m < L.M, (nm z) (f L x m) ≤ K * L.h ^ 1
  filter_upwards [cont_l l, cont_lt l (f := (K * √· ^ 1)) (b := ε) fp (by simpa)] with L e k x using (h L (e ▸ hl) x 0 (NeZero.pos _)).trans k.le

/-- Gronwall's inequality. -/
lemma gron {T : Matrix I I (P Bool)} (hT : ∀ i j, constantCoeff (T i j) = (1 : Mat I) i j) {u F G : I → Fam} (h0 : ∀ i, Oh k fun L x _ => u i L x 0)
    (hu : ∀ i (L : Lat) (x : L.S), ∀ m < L.M, pderiv (x + m) (u i L x m) = 0) (hF : ∀ i, Oh (k + 2) (F i)) (hG : ∀ i, Oh k (G i))
    (h : ∀ j L x m, u j L x (m + 1) = ∑ i, u i L x m * L.ev (x + m) (T i j) + (F j L x m + G j L x m * L.ze (x + m))) (i) : Oh k (u i) := fun z => by
  --> ⊢ Oz z (fun x => x.L.h ^ k) fun p => u i p.L p.x p.m
  choose q r e using fun i j => taylor1 (T i j)
  --> q r : I → I → MvPolynomial Bool ℝ
  --> e : ∀ (i j : I), T i j = C (constantCoeff (T i j)) + q i j * MvPolynomial.X false + r i j * MvPolynomial.X true
  simp only [hT] at e
  --> e : ∀ (i j : I), T i j = C (1 i j) + q i j * MvPolynomial.X false + r i j * MvPolynomial.X true
  let n (L x m) := ∑ i, nm z (u i L x m) ^ 2 + (L.h ^ k) ^ 2
  let g (p : Pt) := √(n p.L p.x p.m)
  have a1 (i) : Oz z g fun p => u i p.L p.x p.m := .of (isBigO_refl ..) fun p =>
    le_sqrt_of_sq_le (le_add_of_le_of_nonneg (single_le_sum (f := fun i => nm z (u i _ _ _) ^ 2) (fun _ _ => pos) (mem_univ i)) pos)
  have a2 {j f} (h : Oh (k + j) f) : Oz z (fun p => p.L.h ^ j * g p) _ := (h z).trans (.of_norm_le fun p => by
    --> j : ℕ;  f : Fam;  h : Oh (k + j) f;  p : Pt  ⊢ ‖p.L.h ^ (k + j)‖ ≤ p.L.h ^ j * g p
    rw [norm_of_nonneg pos, pow_add, mul_comm]; gcongr; /-> ⊢ p.L.h ^ k ≤ g p -/ exact le_sqrt_of_sq_le (le_add_of_nonneg_left pos))
  --> a2 : ∀ {j : ℕ} {f : Fam}, Oh (k + j) f → Oz z (fun p => p.L.h ^ j * g p) fun p => f p.L p.x p.m
  have a3 (i) := (a1 i).ev fun p => hu i _ _ _ p.hm
  --> a3 : ∀ (i : I) (q : P Bool), (Oz z g fun p => u i p.L p.x p.m * (p.L.ev (p.x + ↑p.m)) q) ∧ Oz z g fun p => u i p.L p.x p.m * (p.L.ev (p.x + ↑p.m)) q * MvPolynomial.X (p.x + ↑p.m)
  have a4 (j) : (fun p : Pt => nm z (u j _ p.x (p.m + 1)) ^ 2 - nm z (u j _ p.x p.m) ^ 2) =O[⊤] fun p => (p.L.h ^ 1 * g p) ^ 2 := by
    have b1 := (Oz.sum (s := univ) fun i => (a3 i (q i j)).1.smul (isBigO_refl ..)).add (a2 (hF j))
    --> b1 : Oz z (fun p => p.L.h ^ 2 * g p) fun p => ∑ i, p.L.h ^ 2 • (u i p.L p.x p.m * (p.L.ev (p.x + ↑p.m)) (q i j)) + F j p.L p.x p.m
    have b2 := (Oz.sum (s := univ) fun i => (a3 i (r i j)).2.smul (isBigO_refl ..)).add (a2 ((hG j).mul (ze fun _ x m => x + m)))
    --> b2 : Oz z (fun p => p.L.h ^ 1 * g p) fun p => ∑ i, p.L.h ^ 1 • (u i p.L p.x p.m * (p.L.ev (p.x + ↑p.m)) (r i j) * MvPolynomial.X (p.x + ↑p.m)) + G j p.L p.x p.m * p.L.ze (p.x + ↑p.m)
    have b3 := ((IsBigO.of_norm_le fun p => (norm_eq_abs _).trans_le ((fock z).cs _ _)).trans ((a1 j).mul b1)).const_mul_left 2
    --> b3 : (fun x => 2 * ((fock z).ip (u j x.L x.x x.m)) (∑ i, x.L.h ^ 2 • (u i x.L x.x x.m * (x.L.ev (x.x + ↑x.m)) (q i j)) + F j x.L x.x x.m)) =O[⊤] fun x => g x * (x.L.h ^ 2 * g x)
    refine (((b2.add (b1.trans ((h_bigO one_le_two).mul (isBigO_refl ..)))).pow 2).add (b3.congr_right fun _ => by ring)).congr_left fun p => ?_
    --> p : Pt
    --> ⊢ (nm z) ((fun p => ∑ i, p.L.h ^ 1 • (u i p.L p.x p.m * (p.L.ev (p.x + ↑p.m)) (r i j) * MvPolynomial.X (p.x + ↑p.m)) + G j p.L p.x p.m * p.L.ze (p.x + ↑p.m) + (∑ i, p.L.h ^ 2 • (u i p.L p.x p.m * (p.L.ev (p.x + ↑p.m)) (q i j)) + F j p.L p.x p.m)) p) ^ 2 + 2 * ((fock z).ip (u j p.L p.x p.m)) (∑ i, p.L.h ^ 2 • (u i p.L p.x p.m * (p.L.ev (p.x + ↑p.m)) (q i j)) + F j p.L p.x p.m) = …
    have s {v u A B : P p.L.S} (h : v = u + (B + A)) (k : ip z u B = 0) : nm z (B + A) ^ 2 + 2 * ip z u A = nm z v ^ 2 - nm z u ^ 2 := by
      simp [h, ← PSD.q_eq, PSD.q_add _ u, k]; /-> ⊢ (fock z).q (B + A) + 2 * ((ip ↑z) u) A = (fock z).q u + 2 * ((ip ↑z) u) A + (fock z).q (B + A) - (fock z).q u -/ ring
    refine s ?_ (by simp [Lat.ze, ip_X', hu _ _ _ _ p.hm])
    --> ⊢ u j p.L p.x (p.m + 1) = u j p.L p.x p.m + (… + …)
    simp [h, e, Lat.h_sq, Lat.ze, mul_add, sum_add_distrib, one_apply, mul_assoc, apply_ite (p.L.ev _)]; ring
  --> a4 : ∀ (j : I), (fun p => (nm z) (u j p.L p.x (p.m + 1)) ^ 2 - (nm z) (u j p.L p.x p.m) ^ 2) =O[⊤] fun p => (p.L.h ^ 1 * g p) ^ 2
  obtain ⟨K, K0, hK⟩ := (IsBigO.sum (s := univ) fun j _ => a4 j).exists_pos
  --> K : ℝ;  K0 : K > 0
  --> hK : IsBigOWith K ⊤ (∑ i, fun p => (nm z) (u i p.L p.x (p.m + 1)) ^ 2 - (nm z) (u i p.L p.x p.m) ^ 2) fun p => (p.L.h ^ 1 * g p) ^ 2
  have a5 (p : Pt) (m) (hm : m < p.L.M) : n _ p.x m ≤ exp (p.L.a * K) ^ m * n _ p.x 0 := by
    induction m with
    --> hm : 0 < p.L.M  ⊢ n p.L p.x 0 ≤ rexp (p.L.a * K) ^ 0 * n p.L p.x 0
    | zero => simp
    | succ m ih =>
      --> ih : m < p.L.M → n p.L p.x m ≤ rexp (p.L.a * K) ^ m * n p.L p.x 0;  hm : m + 1 < p.L.M
      --> ⊢ n p.L p.x (m + 1) ≤ rexp (p.L.a * K) ^ (m + 1) * n p.L p.x 0
      have := le_of_abs_le (isBigOWith_top.1 hK ⟨_, p.x, m, by omega, p.hl⟩)
      --> this : (∑ i, fun p => (nm z) (u i p.L p.x (p.m + 1)) ^ 2 - (nm z) (u i p.L p.x p.m) ^ 2) { L := p.L, x := p.x, m := m, hm := ⋯, hl := ⋯ } ≤ K * ‖({ L := p.L, x := p.x, m := m, hm := ⋯, hl := ⋯ }.L.h ^ 1 * g { L := p.L, x := p.x, m := m, hm := ⋯, hl := ⋯ }) ^ 2‖
      rw [norm_of_nonneg pos, mul_pow, sq_sqrt pos] at this
      --> this : … ≤ K * ((… ^ 1) ^ 2 * n ….L { L := p.L, x := p.x, m := m, hm := ⋯, hl := ⋯ }.x { L := p.L, x := p.x, m := m, hm := ⋯, hl := ⋯ }.m)
      grw [pow_succ', mul_assoc, ← ih (by omega), ← add_one_le_exp]
      --> ⊢ n p.L p.x (m + 1) ≤ (p.L.a * K + 1) * n p.L p.x m
      simp [Lat.h_sq] at this; /-> this : ∑ x, (nm z) (u x p.L p.x (m + 1)) ^ 2 ≤ K * (p.L.a * n p.L p.x m) + ∑ x, (nm z) (u x p.L p.x m) ^ 2 -/ linarith only [this]
  --> a5 : ∀ (p : Pt), ∀ m < p.L.M, n p.L p.x m ≤ rexp (p.L.a * K) ^ m * n p.L p.x 0
  refine (a1 i).trans (.of_pow two_ne_zero (.trans (.of_norm_le fun p => ?_)
    (((IsBigO.sum (s := univ) fun i _ => (h0 i z).pow 2).add (isBigO_refl ..)).const_mul_left (exp (K * (10000 : ℕ))))))
  --> p : Pt
  --> ⊢ ‖(g ^ 2) p‖ ≤ rexp (K * ↑10000) * ((∑ i, fun x => (nm z) ((fun p => (fun L x x_1 => u i L x 0) p.L p.x p.m) x) ^ 2) p + (p.L.h ^ k) ^ 2)
  grw [Pi.pow_apply, norm_of_nonneg pos, sq_sqrt pos, a5 p _ p.hm, p.L.pow_le pos p.hm.le, p.hl]; /-> ⊢ rexp (K * ↑10000) * n p.L p.x 0 ≤ … -/ simp [n]
end Oh

def Aut.Jet (A : Aut I) (T : Matrix I I (P Bool)) : Prop := ∀ i j, constantCoeff (T i j) = (1 : Mat I) i j ∧
  constantCoeff (pderiv false (T i j)) = A.Q i j ∧ constantCoeff (pderiv true (T i j)) = A.R i j

lemma Aut.Jet.ch {A : Aut I} {T} (h : A.Jet T) (i j) : (Oh 0 fun L x m => L.ch x T m i j) ∧
    Oh 1 fun L x m => L.ch x T m i j - L.poly x m (A.W L.a · i j) := by
  have b := Oh.gron (u := fun j L x m => L.ch x T m i j) (fun i j => (h i j).1) (fun j => (Oh.one.smul ((1 : Mat I) i j)).congr (by simp [Lat.ch, one_apply]))
    (fun j L x m k => L.pderiv_ch x T (L.off x k) i j) (fun _ => .zero) (fun _ => .zero) (by simp [Lat.ch, Matrix.mul_apply])
  --> b : ∀ (i_1 : I), Oh 0 fun L x m => L.ch x T m i i_1
  choose q r e using fun i j => taylor1 (T i j)
  --> q r : I → I → MvPolynomial Bool ℝ
  --> e : ∀ (i j : I), T i j = C (constantCoeff (T i j)) + q i j * X false + r i j * X true
  have e' (i j) : constantCoeff (q i j) = A.Q i j ∧ constantCoeff (r i j) = A.R i j := by have := (h i j).2; rw [e i j] at this; /-> this : constantCoeff ((pderiv false) (C (constantCoeff (T i j)) + q i j * X false + r i j * X true)) = A.Q i j ∧ constantCoeff ((pderiv true) (C (constantCoeff (T i j)) + q i j * X false + r i j * X true)) = A.R i j -/ simpa using this
  simp only [h _ _] at e
  --> e : ∀ (i j : I), T i j = C (1 i j) + q i j * X false + r i j * X true
  refine ⟨b j, Oh.gron (u := fun j L x m => L.ch x T m i j - L.poly x m (A.W L.a · i j))
    (T := fun i j => C ((1 : Mat I) i j) + C (A.Q i j) * X false + C (A.R i j) * X true) (by simp) (fun j => Oh.zero.congr (by simp [Lat.ch, one_apply]))
    (fun j L x m k => by simp [L.pderiv_ch x T (L.off x k), L.pderiv_poly x (L.off x k)])
    (fun j => .sum fun i => ((b i).mul (.ev1 (q i j))).asmul) (fun j => .sum fun i => (b i).mul (.ev1 (r i j))) (fun j L x m => ?_) j⟩
  --> L : Lat;  x : L.S;  m : ℕ
  --> ⊢ (L.ch x T (m + 1) i j - (L.poly x (m + 1)) fun x => A.W L.a x i j) = ∑ i_1, (L.ch x T m i i_1 - (L.poly x m) fun x => A.W L.a x i i_1) * (L.ev (x + ↑m)) (C (1 i_1 j) + C (A.Q i_1 j) * X false + C (A.R i_1 j) * X true) + (∑ i_1, L.a • (L.ch x T m i i_1 * ((L.ev (x + ↑m)) (q i_1 j) - C (constantCoeff (q i_1 j)))) + (∑ i_1, L.ch x T m i i_1 * ((L.ev (x + ↑m)) (r i_1 j) - C (constantCoeff (r i_1 j)))) * L.ze (x + ↑m))
  have s (b) : (fun w => A.W L.a (w ++ [b]) i j) = ∑ k, A.step L.a b k j • (A.W L.a · i k) := by ext; /-> x✝ : Word  ⊢ A.W L.a (x✝ ++ [b]) i j = (∑ k, A.step L.a b k j • fun x => A.W L.a x i k) x✝ -/ simp [Matrix.mul_apply, mul_comm]
  simp only [Lat.ch, Lat.poly_succ, s, Matrix.mul_apply, map_sum, map_smul, Finset.sum_mul, ← sum_add_distrib, ← sum_sub_distrib]
  under k; simp [e, e', smul_eq_C_mul]; /-> k : I;  x✝ : k ∈ univ  ⊢ (long) -/ ring

end Phi
end
end

section -- P.Soft

/-! The trial state, and the action of a matrix product operator on it. -/
set_option maxHeartbeats 400000
set_option autoImplicit false
noncomputable section
namespace Phi
open Finset Real Filter Topology Matrix MvPolynomial

variable {D ι : Type} [Fintype D] [DecidableEq D] [Fintype ι] [DecidableEq ι] [Zero ι] (A : Aut D) (H : MPO ι) (L : Lat) (x : L.S) (B : Mat D)

def Lat.tr (T : Matrix D D (P Bool)) (B : Mat D) : P L.S := (L.ch (x + 1) T (L.M - 1) * B.map MvPolynomial.C).trace
def Lat.d (f : P L.S) (x : L.S) : P L.S := L.h⁻¹ • pderiv x f
lemma Lat.pderiv_eq (f) : pderiv x f = L.h • L.d f x := by simp [d, L.h_pos.ne']

namespace Aut
def Tr : Mat D →ₗ[ℝ] P L.S := L.loc x ∘ₗ A.amp L.a
lemma nm_Tr (z) : nm z (A.Tr L x B) = A.N L z B := L.nm_loc ..

lemma full_l : L.poly x L.M (A.amp L.a B) = A.Tr L x B + L.a • A.Tr L x (B * A.Q) + A.Tr L x (B * A.R) * L.ze x := by
  have e (b) : (fun w => A.amp L.a B (b :: w)) = A.amp L.a (B * A.step L.a b) := by
    ext; /-> x✝ : List Bool  ⊢ (A.amp L.a) B (b :: x✝) = (A.amp L.a) (B * A.step L.a b) x✝ -/ simp only [amp_apply, W_cons, ← mul_assoc, trace_mul_cycle _ B]
  simp [L.full_left, e, Tr, mul_add]
lemma full_r : L.poly (x + 1) L.M (A.amp L.a B) = A.Tr L x B + L.a • A.Tr L x (A.Q * B) + A.Tr L x (A.R * B) * L.ze x := by
  have e (b) : (fun w => A.amp L.a B (w ++ [b])) = A.amp L.a (A.step L.a b * B) := by ext; /-> x✝ : Word  ⊢ (A.amp L.a) B (x✝ ++ [b]) = (A.amp L.a) (A.step L.a b * B) x✝ -/ simp [amp_apply, mul_assoc]
  simp [L.full_right, e, Tr, add_mul]

lemma Jet.tr {A : Aut D} {T} (h : A.Jet T) (B) : (Oh 0 fun L x _ => L.tr x T B) ∧ Oh 1 fun L x _ => L.tr x T B - A.Tr L x B := by
  refine ⟨(Oh.sum fun i => .sum fun j => ((h.ch i j).1.comp fun _ x _ => x + 1).smul (B j i)).congr fun L x _ => ?_,
    (Oh.sum fun i => .sum fun j => ((h.ch i j).2.comp fun _ x _ => x + 1).smul (B j i)).congr fun L x _ => ?_⟩
  --> L : Lat;  x : L.S;  x✝ : ℕ  ⊢ L.tr x T B = ∑ i, ∑ i_1, B i_1 i • L.ch (x + 1) T (L.M - 1) i i_1
  all_goals
    have e : A.amp L.a B = ∑ i, ∑ j, B j i • (A.W L.a · i j) := by ext; simp [amp_apply, trace, Matrix.mul_apply, mul_comm]
    simp [Lat.tr, Tr, Lat.loc, e, trace, Matrix.mul_apply, mul_comm _ (C _), C_mul', smul_sub]

def soft : Matrix D D (P Bool) := of fun i j => C ((1 : Mat D) i j) + X false * C (A.Q i j) +
  X true * (C (A.R i j) + (1 / 2 : ℝ) • (X true * (C ((A.R * A.R) i j) + (1 / 3 : ℝ) • (X true * C ((A.R * A.R * A.R) i j)))))
lemma jet : A.Jet A.soft := by simp [Jet, soft]
lemma soft_ev : A.soft.map (L.ev x) = 1 + L.a • A.Q.map C +
    L.ze x • (A.R.map C + (1 / 2 : ℝ) • L.ze x • ((A.R * A.R).map C + (1 / 3 : ℝ) • L.ze x • (A.R * A.R * A.R).map C)) := by
  ext i j : 1; /-> i j : D  ⊢ A.soft.map (⇑(L.ev x)) i j = (1 + L.a • A.Q.map ⇑C + …) i j -/ simp [soft, one_apply, apply_ite (L.ev x), mul_add, -Matrix.map_mul]

lemma Tr_bdd : Oh 0 fun L x _ => A.Tr L x B := ((A.jet.tr B).1.sub ((A.jet.tr B).2.mono 0)).congr (by simp)

def Fl (f : Mat D → Mat D) : P L.S := let τ (B) := L.tr x A.soft (f B)
  τ 1 + L.a • τ A.Q + L.ze x * (τ A.R + (1 / 2 : ℝ) • (L.ze x * (τ (A.R * A.R) + (1 / 3 : ℝ) • (L.ze x * τ (A.R * A.R * A.R)))))

lemma Fl_eq : (L.ch (x + 1) A.soft L.M * B.map C).trace = A.Fl L x (· * B) ∧ (L.ch x A.soft L.M * B.map C).trace = A.Fl L x (B * ·) := by
  have e (x) := congr(L.ch x A.soft $L.M_succ).symm
  --> e : ∀ (x : L.S), L.ch x A.soft L.M = L.ch x A.soft (L.M - 1 + 1)
  rw [e x, L.ch_succ', e, Lat.ch, L.M_wrap, ← trace_mul_cycle _ _ (A.soft.map _), soft_ev]
  simp [Fl, Lat.tr, mul_add, add_mul, mul_assoc]

def psi : P L.S := (L.ch 0 A.soft L.M).trace

lemma psi_eq : A.psi L = A.Fl L x fun B => B := by
  have e (x) := A.Fl_eq L x 1
  --> e : ∀ (x : L.S), ((L.ch (x + 1) A.soft L.M * Matrix.map 1 ⇑C).trace = A.Fl L x fun x => x * 1) ∧ (L.ch x A.soft L.M * Matrix.map 1 ⇑C).trace = A.Fl L x fun x => 1 * x
  simp only [Matrix.map_one _ C_0 C_1, mul_one, one_mul] at e
  --> e : ∀ (x : L.S), ((L.ch (x + 1) A.soft L.M).trace = A.Fl L x fun x => x) ∧ (L.ch x A.soft L.M).trace = A.Fl L x fun x => x
  obtain ⟨n, rfl⟩ := ZMod.natCast_zmod_surjective x
  --> n : ℕ  ⊢ A.psi L = A.Fl L ↑n fun B => B
  induction n with
  --> ⊢ A.psi L = A.Fl L ↑0 fun B => B
  | zero => simp [psi, e]
  --> ih : A.psi L = A.Fl L ↑n fun B => B  ⊢ A.psi L = A.Fl L ↑(n + 1) fun B => B
  | succ n ih => rw [ih, ← (e n).1, (e _).2, Nat.cast_succ]

lemma d_psi : L.d (A.psi L) x = L.tr x A.soft A.R + L.ze x * (L.tr x A.soft (A.R * A.R) + (1 / 2 : ℝ) • (L.ze x * L.tr x A.soft (A.R * A.R * A.R))) := by
  have e (B) : pderiv x (L.tr x A.soft B) = 0 := by
    have := L.pderiv_ch _ A.soft (L.off (x + 1) L.M_lt)
    --> this : ∀ (i j : D), (pderiv (x + 1 + ↑(L.M - 1))) (L.ch (x + 1) A.soft (L.M - 1) i j) = 0
    simp_all [Lat.tr, trace, Matrix.mul_apply]
  rw [Lat.d, inv_smul_eq_iff₀ pos, psi_eq A L x]
  --> ⊢ (pderiv x) (A.Fl L x fun B => B) = L.h • (L.tr x A.soft A.R + …)
  simp [Fl, e, mul_add]; /-> ⊢ 2⁻¹ • L.h • (L.ze x * L.tr x A.soft (A.R * A.R)) + 2⁻¹ • L.h • (L.ze x * L.tr x A.soft (A.R * A.R)) + (2⁻¹ • 3⁻¹ • L.h • (L.ze x * …) + 2⁻¹ • 3⁻¹ • L.h • (L.ze x * (L.ze x * L.tr x A.soft (A.R * A.R * A.R))) + 2⁻¹ • 3⁻¹ • L.h • (L.ze x * (L.ze x * L.tr x A.soft (A.R * A.R * A.R)))) = L.h • (L.ze x * L.tr x A.soft (A.R * A.R)) + L.h • 2⁻¹ • (L.ze x * (L.ze x * L.tr x A.soft (A.R * A.R * A.R))) -/ module

lemma psi_even (h : ∀ (a : ℝ) (m : ℕ), ((1 + a • A.Q) ^ m * A.R).trace = 0) : coeff 0 (pderiv x (A.psi L)) = 0 := by
  have e (y m i j) : constantCoeff (L.ch y A.soft m i j) = ((1 + L.a • A.Q) ^ m) i j := by
    induction m generalizing j <;> simp [Lat.ch, soft_ev, Lat.ze, pow_succ, Matrix.mul_apply, one_apply, *]
  simpa [L.pderiv_eq, d_psi, ← constantCoeff_eq, Lat.ze, Lat.tr, trace, Matrix.mul_apply, e, L.h_pos.ne'] using h L.a (L.M - 1)

lemma near (Ω : ∀ L : Lat, L.S → P L.S →ₗ[ℝ] P L.S) (h : ∀ (L : Lat) x f, Ω L x (L.ze x * f) = L.ze x * Ω L x f)
    (k : ∀ B, Oh 0 fun L x _ => Ω L x (L.tr x A.soft B)) : (∀ f, Oh 1 fun L x _ => Ω L x (A.Fl L x f - L.tr x A.soft (f 1))) ∧
    Oh 1 fun L x _ => Ω L x (L.d (A.psi L) x - L.tr x A.soft A.R) := by
  have s (B) (c : ℝ) {f} (h : Oh 1 f) := (Oh.ze fun _ x _ => x).mul ((k B).add ((h.mono 0).smul c))
  --> s : ∀ (B : Mat D) (c : ℝ) {f : Fam}, Oh 1 f → Oh (1 + 0) fun L x m => L.ze x * ((Ω L x) (L.tr x A.soft B) + c • f L x m)
  have t (c) := s (A.R * A.R) c (s (A.R * A.R * A.R) 0 .zero)
  --> t : ∀ (c : ℝ), Oh (1 + 0) fun L x m => L.ze x * ((Ω L x) (L.tr x A.soft (A.R * A.R)) + c • (L.ze x * ((Ω L x) (L.tr x A.soft (A.R * A.R * A.R)) + 0 • 0)))
  exact ⟨fun f => (((k (f A.Q)).asmul.mono 1).add (s (f A.R) (1 / 2) (s (f (A.R * A.R)) (1 / 3) (s (f (A.R * A.R * A.R)) 0 .zero)))).congr
    (by simp [Fl, h, add_assoc]), (t (1 / 2)).congr (by simp [d_psi, h])⟩

lemma psi_near : (Oh 1 fun L x _ => A.psi L - A.Tr L x 1) ∧ (Oh 1 fun L x _ => L.d (A.psi L) x - A.Tr L x A.R) ∧
    Oh 1 fun L x _ => L.a⁻¹ • (L.d (A.psi L) (x + 1) - L.d (A.psi L) x) - A.Tr L x (A.Q * A.R - A.R * A.Q) := by
  obtain ⟨b, t⟩ := forall_and.1 A.jet.tr
  --> b : ∀ (x : Mat D), Oh 0 fun L x_1 x_2 => L.tr x_1 A.soft x
  --> t : ∀ (x : Mat D), Oh 1 fun L x_1 x_2 => L.tr x_1 A.soft x - (A.Tr L x_1) x
  obtain ⟨h, k⟩ := A.near (fun _ _ => .id) (by simp) b
  --> h : ∀ (f : Mat D → Mat D), Oh 1 fun L x x_1 => LinearMap.id (A.Fl L x f - L.tr x A.soft (f 1))
  --> k : Oh 1 fun L x x_1 => LinearMap.id (L.d (A.psi L) x - L.tr x A.soft A.R)
  have e (L : Lat) (x B) := (A.Fl_eq L x B).1.symm.trans (A.Fl_eq L _ B).2
  --> e : ∀ (L : Lat) (x : L.S) (B : Mat D), (A.Fl L x fun x => x * B) = A.Fl L (x + 1) fun x => B * x
  have z := Oh.ze fun _ x _ => x
  --> z : Oh 1 fun L x m => L.ze x
  have c := (z.mul (z.mul (z.mul (b (A.R * A.R * A.R * A.R))))).smul (1 / 6)
  --> c : Oh (1 + (1 + (1 + 0))) fun L x m => (1 / 6) • (L.ze x * (L.ze x * (L.ze x * L.tr x A.soft (A.R * A.R * A.R * A.R))))
  refine ⟨((h fun B => B).add (t 1)).congr fun L x _ => by simp [A.psi_eq L x], (k.add (t A.R)).congr (by simp),
    ((((h (A.R * A.Q * ·)).comp fun _ x _ => x + 1).sub (h (· * (A.R * A.Q)))).add
    (((t (A.Q * A.R)).sub (t (A.R * A.Q))).add (Oh.div (c.sub (c.comp fun _ x _ => x + 1))))).congr fun L x _ => ?_⟩
  --> L : Lat;  x : L.S;  x✝ : ℕ  ⊢ (long)
  have := e L x A.R
  --> this : (A.Fl L x fun x => x * A.R) = A.Fl L (x + 1) fun x => A.R * x  ⊢ (long)
  simp only [Fl, mul_add, mul_smul_comm, ← mul_assoc, one_mul, mul_one] at this
  simp only [e, d_psi, map_sub, LinearMap.id_apply, mul_add, mul_smul_comm, ← mul_assoc (L.ze _), mul_one, one_mul]
  linear_combination (norm := match_scalars <;> field) -L.a⁻¹ • this
end Aut

namespace MPO
def op : ℕ → ι → P L.S →ₗ[ℝ] P L.S
  | 0, J => if J = 0 then .id else 0
  | m + 1, J => (1 - L.a * H.lam J) • op m J + ∑ I, (outc H.be I J • L.ze (x + m) • op m I + (outc H.al I J * L.h) • op m I ∘ₗ (pderiv (x + m)).toLinearMap)

lemma op_mul {m g} (h : ∀ j < m, pderiv (x + (j : ℕ)) g = 0) (J f) : H.op L x m J (g * f) = g * H.op L x m J f := by
  induction m generalizing J f with
  --> h : ∀ j < 0, (pderiv (x + ↑j)) g = 0  ⊢ (H.op L x 0 J) (g * f) = g * (H.op L x 0 J) f
  | zero => rw [op]; /-> ⊢ (if J = 0 then LinearMap.id else 0) (g * f) = g * (if J = 0 then LinearMap.id else 0) f -/ split_ifs <;> simp
  --> ih : (∀ j < m, (pderiv (x + ↑j)) g = 0) → ∀ (J : ι) (f : P L.S), (H.op L x m J) (g * f) = g * (H.op L x m J) f
  --> h : ∀ j < m + 1, (pderiv (x + ↑j)) g = 0  ⊢ (H.op L x (m + 1) J) (g * f) = g * (H.op L x (m + 1) J) f
  | succ m ih => simp [op, h, ih fun j k => h j (by omega), mul_add, Finset.mul_sum, mul_left_comm]

def U (f : P L.S) (x : L.S) : P L.S := ∑ I, H.al I 0 • H.op L (x + 1) (L.M - 1) I (L.d f x)
def V (f : P L.S) (x : L.S) : P L.S := ∑ I, H.be I 0 • H.op L (x + 1) (L.M - 1) I f + H.c0 • H.op L (x + 1) (L.M - 1) 0 (L.d f x)

lemma act_near : (Oh 1 fun L x _ => H.U L (A.psi L) x - (H.out A).Tr L x (H.cQ A * (emb D (0 : ι))ᵀ)) ∧
    Oh 1 fun L x _ => H.V L (A.psi L) x - (H.out A).Tr L x (H.cR A * (emb D (0 : ι))ᵀ) := by
  let T : Matrix (ι × D) (ι × D) (P Bool) := of fun p q => ((if p.1 = q.1 then 1 - H.lam q.1 • X false else 0) + outc H.be p.1 q.1 • X true) * A.soft p.2 q.2 +
    outc H.al p.1 q.1 • X false * pderiv true (A.soft p.2 q.2)
  have j : (H.out A).Jet T := fun ⟨I, a⟩ ⟨J, b⟩ => by
    --> x✝¹ x✝ : ι × D;  I : ι;  a : D;  J : ι;  b : D
    --> ⊢ constantCoeff (T (I, a) (J, b)) = 1 (I, a) (J, b) ∧ constantCoeff ((pderiv false) (T (I, a) (J, b))) = (H.out A).Q (I, a) (J, b) ∧ constantCoeff ((pderiv true) (T (I, a) (J, b))) = (H.out A).R (I, a) (J, b)
    rw [← bb_apply (H.out A).Q, ← bb_apply (H.out A).R]
    --> ⊢ … ∧ … = bb (H.out A).Q I J a b ∧ … = bb (H.out A).R I J a b
    by_cases h : I = J <;> simp [T, out, Aut.prod, A.jet a b, h, one_apply, sub_eq_add_neg]
  have e (L : Lat) (x m) (hm : m < L.M) (J a b) : H.op L x m J (L.ch x A.soft m a b) = L.ch x T m (0, a) (J, b) := by
    induction m generalizing J b with
    --> hm : 0 < L.M  ⊢ (H.op L x 0 J) (L.ch x A.soft 0 a b) = L.ch x T 0 (0, a) (J, b)
    | zero => rw [op]; /-> ⊢ (if J = 0 then LinearMap.id else 0) (L.ch x A.soft 0 a b) = L.ch x T 0 (0, a) (J, b) -/ split_ifs with h <;> simp [Lat.ch, one_apply, h, eq_comm]
    | succ m ih =>
      --> ih : m < L.M → ∀ (J : ι) (b : D), (H.op L x m J) (L.ch x A.soft m a b) = L.ch x T m (0, a) (J, b)
      --> hm : m + 1 < L.M  ⊢ (H.op L x (m + 1) J) (L.ch x A.soft (m + 1) a b) = L.ch x T (m + 1) (0, a) (J, b)
      simp only [Lat.ch, Matrix.mul_apply, map_sum, Fintype.sum_prod_type_right, mul_comm (L.ch ..)]
      --> ⊢ ∑ x_1, (H.op L x (m + 1) J) (A.soft.map (⇑(L.ev (x + ↑m))) x_1 b * L.ch x A.soft m a x_1) = ∑ y, ∑ x_1, T.map ⇑(L.ev (x + ↑m)) (x_1, y) (J, b) * L.ch x T m (0, a) (x_1, y)
      under c
      --> c : D;  x✝ : c ∈ univ
      --> ⊢ (H.op L x (m + 1) J) (A.soft.map (⇑(L.ev (x + ↑m))) c b * L.ch x A.soft m a c) = ∑ x_1, T.map ⇑(L.ev (x + ↑m)) (x_1, c) (J, b) * L.ch x T m (0, a) (x_1, c)
      have k (q) := H.op_mul L x (m := m) (g := L.ev (x + m) q) fun j h => by rw [L.pderiv_ev, if_neg (L.off x (by omega) j h).symm]
      --> k : ∀ (q : P Bool) (J : ι) (f : P L.S), (H.op L x m J) ((L.ev (x + ↑m)) q * f) = (L.ev (x + ↑m)) q * (H.op L x m J) f
      simp [op, L.pderiv_ch x _ (L.off x (by omega : m < _)), L.pderiv_ev, mul_comm (L.ch ..), k, ih (by omega)]
      --> ⊢ (1 - L.a * H.lam J) • ((L.ev (x + ↑m)) (A.soft c b) * L.ch x T m (0, a) (J, c)) + ∑ x_1, (outc H.be x_1 J • (L.ze (x + ↑m) * ((L.ev (x + ↑m)) (A.soft c b) * L.ch x T m (0, a) (x_1, c))) + (outc H.al x_1 J * L.h) • L.h • ((L.ev (x + ↑m)) ((pderiv true) (A.soft c b)) * L.ch x T m (0, a) (x_1, c))) = ∑ x_1, (L.ev (x + ↑m)) (T (x_1, c) (J, b)) * L.ch x T m (0, a) (x_1, c)
      generalize L.ch x T m = Ψ
      --> Ψ : Matrix (ι × D) (ι × D) (P L.S)
      --> ⊢ (1 - L.a * H.lam J) • ((L.ev (x + ↑m)) (A.soft c b) * Ψ (0, a) (J, c)) + ∑ x_1, (outc H.be x_1 J • (L.ze (x + ↑m) * ((L.ev (x + ↑m)) (A.soft c b) * Ψ (0, a) (x_1, c))) + (outc H.al x_1 J * L.h) • L.h • (… * Ψ (0, a) (x_1, c))) = ∑ x_1, (L.ev (x + ↑m)) (T (x_1, c) (J, b)) * Ψ (0, a) (x_1, c)
      simp [T, add_mul, sum_add_distrib, apply_ite (L.ev _), sub_mul, smul_smul, mul_assoc, ← sq, L.h_sq]; /-> ⊢ … + (∑ x_1, … + ∑ x_1, (outc H.al x_1 J * L.a) • …) = (L.ev (x + ↑m)) (A.soft c b) * Ψ (0, a) (J, c) - (H.lam J * L.a) • ((L.ev (x + ↑m)) (A.soft c b) * Ψ (0, a) (J, c)) + ∑ x_1, outc H.be x_1 J • (L.ze (x + ↑m) * ((L.ev (x + ↑m)) (A.soft c b) * Ψ (0, a) (x_1, c))) + ∑ x_1, (outc H.al x_1 J * L.a) • ((L.ev (x + ↑m)) ((pderiv true) (A.soft c b)) * Ψ (0, a) (x_1, c)) -/ module
  have e (L : Lat) (x I B) : H.op L (x + 1) (L.M - 1) I (L.tr x A.soft B) = L.tr x T (emb D I * B * (emb D (0 : ι))ᵀ) := by
    simp [Lat.tr, trace, Matrix.mul_apply, mul_comm _ (C _), C_mul', e _ _ _ L.M_lt, emb_apply, Fintype.sum_prod_type, ite_and, apply_ite C]
  have n (I) := A.near (fun L x => H.op L (x + 1) (L.M - 1) I) (fun L x => H.op_mul _ _ (fun j h => by
    --> I : ι;  L : Lat;  x : L.S;  j : ℕ;  h : j < L.M - 1  ⊢ (pderiv (x + 1 + ↑j)) (L.ze x) = 0
    rw [L.pderiv_ze, if_neg (by simpa using (L.off (x + 1) L.M_lt j h).symm)]) _) fun B => (j.tr _).1.congr fun _ _ _ => e ..
  --> n : ∀ (I : ι), (∀ (f : Mat D → Mat D), Oh 1 fun L x x_1 => (H.op L (x + 1) (L.M - 1) I) (A.Fl L x f - L.tr x A.soft (f 1))) ∧ Oh 1 fun L x x_1 => (H.op L (x + 1) (L.M - 1) I) (L.d (A.psi L) x - L.tr x A.soft A.R)
  have n1 (I) := (n I).2.add (j.tr (emb D I * A.R * (emb D (0 : ι))ᵀ)).2
  --> n1 : ∀ (I : ι), Oh 1 fun L x m => (H.op L (x + 1) (L.M - 1) I) (L.d (A.psi L) x - L.tr x A.soft A.R) + (L.tr x T (emb D I * A.R * (emb D 0)ᵀ) - ((H.out A).Tr L x) (emb D I * A.R * (emb D 0)ᵀ))
  have n2 (I) := ((n I).1 fun B => B).add (j.tr (emb D I * (emb D (0 : ι))ᵀ)).2
  --> n2 : ∀ (I : ι), Oh 1 fun L x m => (H.op L (x + 1) (L.M - 1) I) ((A.Fl L x fun B => B) - L.tr x A.soft 1) + (L.tr x T (emb D I * (emb D 0)ᵀ) - ((H.out A).Tr L x) (emb D I * (emb D 0)ᵀ))
  have c : H.cQ A = ∑ I, H.al I 0 • (emb D I * A.R) ∧ H.cR A = ∑ I, H.be I 0 • emb D I + H.c0 • (emb D (0 : ι) * A.R) := by
    constructor <;> refine cb.injective (funext fun J => ?_) <;> simp [cQ, cR]
  exact ⟨(Oh.sum fun I => (n1 I).smul (H.al I 0)).congr (by simp [U, c, e, Matrix.sum_mul, smul_sub]),
    ((Oh.sum fun I => (n2 I).smul (H.be I 0)).add ((n1 0).smul H.c0)).congr fun L x _ => by
      --> L : Lat;  x : L.S;  x✝ : ℕ
      --> ⊢ … = ∑ i, H.be i 0 • ((H.op L (x + 1) (L.M - 1) i) ((A.Fl L x fun B => B) - L.tr x A.soft 1) + (L.tr x T (emb D i * (emb D 0)ᵀ) - ((H.out A).Tr L x) (emb D i * (emb D 0)ᵀ))) + H.c0 • ((H.op L (x + 1) (L.M - 1) 0) (L.d (A.psi L) x - L.tr x A.soft A.R) + (L.tr x T (emb D 0 * A.R * (emb D 0)ᵀ) - ((H.out A).Tr L x) (emb D 0 * A.R * (emb D 0)ᵀ)))
      simp [V, c, e, Matrix.sum_mul, Matrix.add_mul, smul_sub, ← Aut.psi_eq]; abel⟩
end MPO

end Phi
end
end

section -- P.Field

/-! Fields of states along the circle, their weighted norms, and resolvents. -/
set_option maxHeartbeats 400000
set_option autoImplicit false
noncomputable section
namespace Phi
open Finset Real Filter Topology MvPolynomial ZMod

open scoped NNReal ComplexConjugate
section
variable {ι : Type} [Fintype ι] [DecidableEq ι]
def PSD.cplx : PSD ℂ := ⟨innerₗ ℂ, fun x y => real_inner_comm y x, fun x => real_inner_self_nonneg (x := x)⟩
@[simp] lemma PSD.cplx_ip (x y) : PSD.cplx.ip x y = inner ℝ x y := rfl
def fockC (z : ℝ≥0) : PSD (MvPolynomial ι ℂ) := .fock .cplx _ (wt_nonneg z)
def cpx : P ι →ₐ[ℝ] MvPolynomial ι ℂ := mapAlgHom (Algebra.ofId ℝ ℂ)
lemma fockC_ip (z) (c d : ℂ) (f g : P ι) : (fockC z).ip (c • cpx f) (d • cpx g) = (d * conj c).re * ip z f g := by
  rw [fockC, PSD.fock, pair_eq _ _ _ (support_smul.trans (show (cpx f).support ⊆ _ from support_map_subset ..)), ip, df_def, mul_sum]
  --> ⊢ ∑ m ∈ support f, wt (↑z) m • (PSD.cplx.ip (coeff m (c • cpx f))) (coeff m (d • cpx g)) = ∑ i ∈ support f, (d * (starRingEnd ℂ) c).re * (wt (↑z) i * (coeff i f * coeff i g))
  under m; simp [cpx, coeff_map]; /-> m : ι →₀ ℕ;  x✝ : m ∈ support f  ⊢ wt (↑z) m * (d.re * coeff m g * (c.re * coeff m f) + d.im * coeff m g * (c.im * coeff m f)) = (d.re * c.re + d.im * c.im) * (wt (↑z) m * (coeff m f * coeff m g)) -/ ring
lemma fockC_q (z) (c : ℂ) (f : MvPolynomial ι ℂ) : (fockC z).ip (c • f) (c • f) = ‖c‖ ^ 2 * (fockC z).ip f f := by
  rw [fockC, PSD.fock, pair_eq _ _ _ support_smul, pair_def, mul_sum]
  --> ⊢ ∑ m ∈ f.support, wt (↑z) m • (PSD.cplx.ip (coeff m (c • f))) (coeff m (c • f)) = ∑ i ∈ f.support, ‖c‖ ^ 2 * wt (↑z) i • (PSD.cplx.ip (coeff i f)) (coeff i f)
  under m; simp; /-> m : ι →₀ ℕ;  x✝ : m ∈ f.support  ⊢ wt (↑z) m * (‖c‖ * ‖coeff m f‖) ^ 2 = ‖c‖ ^ 2 * (wt (↑z) m * ‖coeff m f‖ ^ 2) -/ ring
end

namespace Lat
variable (L : Lat) (z : ℝ≥0) (f g : L.S → ℝ) (u v : L.S → P L.S) (k : L.S) {μ ν K : ℝ}
def sp : ℝ := ∑ k, f k / L.M * ip z (FT u k) (FT v k)
def fn : ℝ := √(L.sp z f u u)
lemma fn_nonneg : 0 ≤ L.fn z f u := sqrt_nonneg _
open Lean Meta Mathlib.Meta.Positivity in
@[positivity fn _ _ _ _] meta def evalFn : PositivityExt := evalQ

lemma sp_self : L.sp z f u u = ∑ k, f k / L.M * nm z (FT u k) ^ 2 := by simp only [sp, nm_sq]
lemma sp_one : L.sp z 1 u v = (∑ x, ip z (u x) (v x)) / L.M := by rw [← parseval, sum_div]; under k; simp; /-> k : L.S;  x✝ : k ∈ univ  ⊢ (↑L.n)⁻¹ * (↑L.l)⁻¹ * ((ip ↑z) (FT u k)) (FT v k) = ((ip ↑z) (FT u k)) (FT v k) / (↑L.l * ↑L.n) -/ ring
lemma sp_ker (h : ∀ k, f (-k) = f k) : L.sp z f u v = ∑ y, ∑ x, ker f (x - y) / L.M * ip z (u x) (v y) := by
  simp [sp, FT, ← hart_ker _ _ h, mul_sum, sum_div, sum_mul]
  --> ⊢ ∑ x, ∑ x_1, ∑ i, f x / (↑L.l * ↑L.n) * (hart x x_1 * (hart x i * ((ip ↑z) (u i)) (v x_1))) = ∑ x, ∑ x_1, ∑ i, f i * (hart x_1 i * hart x i) / (↑L.l * ↑L.n) * ((ip ↑z) (u x_1)) (v x)
  rw [← sum_comm_cycle]; under y; under x; under k; simp only [hart_comm k]; /-> y : ZMod L.M;  x✝² : y ∈ univ;  x : ZMod L.M;  x✝¹ : x ∈ univ;  k : L.S;  x✝ : k ∈ univ  ⊢ f k / (↑L.l * ↑L.n) * (hart y k * (hart x k * ((ip ↑z) (u x)) (v y))) = f k * (hart x k * hart y k) / (↑L.l * ↑L.n) * ((ip ↑z) (u x)) (v y) -/ ring
lemma mean_le (h : ∀ x, f x ≤ K) : (∑ x, f x) / L.M ≤ K := by grw [h]; /-> ⊢ (∑ x, K) / ↑L.M ≤ K -/ simp [NeZero.ne]

variable {L z f g u v}
lemma fn_sq (h : ∀ k, 0 ≤ f k) : L.fn z f u ^ 2 = L.sp z f u u :=
  sq_sqrt (sum_nonneg fun k _ => mul_nonneg (div_nonneg (h k) pos) ((fock z).nonneg _))
lemma fn_le (h : ∀ x, nm z (u x) ≤ K) : L.fn z 1 u ≤ K :=
  sqrt_le_iff.2 ⟨le_trans pos (h 0), (L.sp_one ..).trans_le (L.mean_le _ fun x => by grw [← nm_sq, h])⟩
lemma fn_mono {z'} (h : ∀ k, f k ≤ K ^ 2 * g k) (h0 : 0 ≤ K) (g0 : ∀ k, 0 ≤ g k) (hz : z ≤ z') : L.fn z f u ≤ K * L.fn z' g u := by
  refine sqrt_le_iff.2 ⟨pos, ?_⟩
  --> ⊢ L.sp z f u u ≤ (K * L.fn z' g u) ^ 2
  rw [mul_pow, fn_sq g0, sp_self, sp_self, mul_sum]; under k
  --> k : L.S;  x✝ : k ∈ univ
  --> ⊢ f k / ↑L.M * (nm z) (FT u k) ^ 2 ≤ K ^ 2 * (g k / ↑L.M * (nm z') (FT u k) ^ 2)
  have := g0 k
  --> this : 0 ≤ g k
  grw [h, nm_mono _ hz]; apply le_of_eq; /-> ⊢ K ^ 2 * g k / ↑L.M * (nm z') (FT u k) ^ 2 = K ^ 2 * (g k / ↑L.M * (nm z') (FT u k) ^ 2) -/ ring

lemma fn_cs {z'} {t : L.S → ℝ} (h : ∀ k, t k ≤ √(f k * g k) * (nm z (FT u k) * nm z' (FT v k))) (f0 : ∀ k, 0 ≤ f k) (g0 : ∀ k, 0 ≤ g k) :
    (∑ k, t k) / L.M ≤ L.fn z f u * L.fn z' g v := by
  grw [fn, fn, sp_self, sp_self, ← sum_sqrt_mul_sqrt_le _ (fun k => by have := f0 k; positivity) fun k => by have := g0 k; positivity, sum_div]
  --> ⊢ ∑ i, t i / ↑L.M ≤ ∑ i, √(f i / ↑L.M * (nm z) (FT u i) ^ 2) * √(g i / ↑L.M * (nm z') (FT v i) ^ 2)
  under k
  --> k : L.S;  x✝ : k ∈ univ
  --> ⊢ t k / ↑L.M ≤ √(f k / ↑L.M * (nm z) (FT u k) ^ 2) * √(g k / ↑L.M * (nm z') (FT v k) ^ 2)
  grw [h]; simp [f0, -Nat.cast_mul]; field_simp; /-> ⊢ √(f k) * √(g k) * (nm z) (FT u k) * (nm z') (FT v k) / ↑L.M ≤ √(f k) * √(g k) * (nm z) (FT u k) * (nm z') (FT v k) / √↑L.M ^ 2 -/ simp [-Nat.cast_mul, NeZero.ne]

lemma sp_cs {t : L.S → ℝ} (h : ∀ k, |t k| ≤ K * √(f k * g k)) (K0 : 0 < K) (f0 : ∀ k, 0 ≤ f k) (g0 : ∀ k, 0 ≤ g k) :
    |L.sp z t u v| ≤ K * (L.fn z f u * L.fn z g v) := by
  grw [← fn_cs (fun _ => le_rfl) f0 g0, sum_div, mul_sum]
  --> ⊢ |L.sp z t u v| ≤ ∑ i, K * (√(f i * g i) * ((nm z) (FT u i) * (nm z) (FT v i)) / ↑L.M)
  refine abs_sum_le' fun k _ => ?_
  --> k : L.S;  x✝ : k ∈ univ
  --> ⊢ |t k / ↑L.M * ((ip ↑z) (FT u k)) (FT v k)| ≤ K * (√(f k * g k) * ((nm z) (FT u k) * (nm z) (FT v k)) / ↑L.M)
  grw [abs_mul, abs_div, h, ← fock_ip, PSD.cs, Nat.abs_cast]; apply le_of_eq; /-> ⊢ K * √(f k * g k) / ↑L.M * ((fock z).nm (FT u k) * (fock z).nm (FT v k)) = … -/ ring
lemma sp_dual (f0 : ∀ k, 0 < f k) : |L.sp z 1 u v| ≤ L.fn z f u * L.fn z f⁻¹ v :=
  (sp_cs (by simp [(f0 _).ne']) one_pos (f0 · |>.le) (by simp [(f0 _).le])).trans_eq (one_mul _)

lemma hyper (f g : P L.S) : nm 1 (f ⋆ g) ≤ nm 11 f * nm 1.4 g := by convert nm_wick_one f g (s := 1 / 5) pos <;> norm_num

lemma fn_wick (f0 : ∀ k, 0 ≤ f k) (ψ) : L.fn 1 f (u · ⋆ ψ) ≤ L.fn 11 f u * nm 1.4 ψ := le_of_sq pos (by
  --> ⊢ (L.fn 1 f fun x => (wick (u x)) ψ) ^ 2 ≤ (L.fn 11 f u * (nm 1.4) ψ) ^ 2
  rw [mul_pow, fn_sq f0, fn_sq f0, sp_self, sp_self, sum_mul]; under k
  --> k : L.S;  x✝ : k ∈ univ
  --> ⊢ f k / ↑L.M * (nm 1) (FT (fun x => (wick (u x)) ψ) k) ^ 2 ≤ f k / ↑L.M * (nm 11) (FT u k) ^ 2 * (nm 1.4) ψ ^ 2
  have := f0 k
  --> this : 0 ≤ f k
  grw [show FT (u · ⋆ ψ) k = FT u k ⋆ ψ by simp [FT], hyper]; /-> ⊢ f k / ↑L.M * ((nm 11) (FT u k) * (nm 1.4) ψ) ^ 2 ≤ f k / ↑L.M * (nm 11) (FT u k) ^ 2 * (nm 1.4) ψ ^ 2 -/ linarith)

lemma mean_wick (f0 : ∀ k, 0 < f k) : nm 1 (∑ x, u x ⋆ v x) / L.M ≤ L.fn 11 f⁻¹ u * L.fn 1.4 f v := by
  grw [← parseval, sn_sum]
  --> ⊢ (∑ i, (nm 1) ((wick (FT u i)) (FT v i))) / ↑L.M ≤ L.fn 11 f⁻¹ u * L.fn 1.4 f v
  exact fn_cs (by simp [(f0 _).ne', hyper]) (by simp [(f0 _).le]) (f0 · |>.le)

lemma nm_white (c : L.S → ℝ) (h : ∀ x, nm (1.4 * z) (u x) ≤ K) : nm z (∑ x, c x • (u x * L.ze x)) ^ 2 ≤ 2.5 * z * L.a * K ^ 2 * ∑ x, c x ^ 2 := by
  refine le_trans (by simp [ze]) ((white z fun x => c x • L.h • u x).trans ?_)
  --> ⊢ 2.5 * ↑z * ∑ i, (nm (1.4 * z)) (c i • L.h • u i) ^ 2 ≤ 2.5 * ↑z * L.a * K ^ 2 * ∑ x, c x ^ 2
  simp only [sn_smul, mul_pow, sq_abs, h_sq, mul_sum]; under x; grw [h]; /-> x : L.S;  x✝ : x ∈ univ  ⊢ 2.5 * ↑z * (c x ^ 2 * (L.a * K ^ 2)) ≤ 2.5 * ↑z * L.a * K ^ 2 * c x ^ 2 -/ linarith

variable (L z u)
def p : ℂ := L.a⁻¹ • (stdAddChar k - 1)
def ur (μ : ℝ) (k : L.S) : ℂ := (μ + L.p k)⁻¹
def cx : (L.S → P L.S) →ₗ[ℝ] L.S → MvPolynomial L.S ℂ := ⟨⟨fun u k => (L.M : ℝ)⁻¹ • ∑ x, stdAddChar (-(x * k)) • cpx (u x),
  fun _ _ => by ext1; simp [sum_add_distrib]⟩, fun c _ => by ext1; /-> ⊢ { toFun := fun u k => (↑L.M)⁻¹ • ∑ x, stdAddChar (-(x * k)) • cpx (u x), map_add' := ⋯ }.toFun (c • x✝¹) x✝ = ((RingHom.id ℝ) c • { toFun := fun u k => (↑L.M)⁻¹ • ∑ x, stdAddChar (-(x * k)) • cpx (u x), map_add' := ⋯ }.toFun x✝¹) x✝ -/ simp [smul_sum, smul_comm c]⟩
abbrev cn : Seminorm ℝ (L.S → MvPolynomial L.S ℂ) := ((fockC z).pi univ).nm
def grad (x : L.S) : P L.S := L.a⁻¹ • (u (x + 1) - u x)

@[simp] lemma p_neg : L.p (-k) = conj (L.p k) := by simp [p, AddChar.map_neg_eq_conj]
@[simp] lemma ur_neg : L.ur μ (-k) = conj (L.ur μ k) := by simp [ur]
lemma p_sq : ‖L.p k‖ ^ 2 = lap k / L.a ^ 2 := by
  rw [Complex.sq_norm, Complex.normSq_apply]; simp [p, ← cs.eq_1, ← sn.eq_1, lap]; /-> ⊢ L.a⁻¹ * (cs k - 1) * (L.a⁻¹ * (cs k - 1)) + L.a⁻¹ * sn k * (L.a⁻¹ * sn k) = (2 - 2 * cs k) / L.a ^ 2 -/ linear_combination cs_sq k / L.a ^ 2
lemma p_re : (L.p k).re = -L.a / 2 * ‖L.p k‖ ^ 2 := by rw [p_sq]; simp [p, lap, cs]; /-> ⊢ L.a⁻¹ * ((stdAddChar k).re - 1) = -L.a / 2 * ((2 - 2 * (stdAddChar k).re) / L.a ^ 2) -/ field
lemma add_p_sq : ‖μ + L.p k‖ ^ 2 = μ ^ 2 + (1 - L.a * μ) * ‖L.p k‖ ^ 2 := by rw [norm_add_sq_real]; simp [p_re]; /-> ⊢ μ ^ 2 + 2 * (-L.a / 2 * ‖L.p k‖ ^ 2 * μ) + ‖L.p k‖ ^ 2 = μ ^ 2 + (1 - L.a * μ) * ‖L.p k‖ ^ 2 -/ ring
lemma ur_sq : ‖L.ur μ k‖ ^ 2 = (μ ^ 2 + (1 - L.a * μ) * ‖L.p k‖ ^ 2)⁻¹ := by simp [ur, add_p_sq]

lemma cx_grad : L.cx (L.grad u) = L.p • L.cx u := by
  ext1 k
  --> k : L.S  ⊢ L.cx (L.grad u) k = (L.p • L.cx u) k
  have := sum_shift 1 fun x => stdAddChar k • stdAddChar (-(x * k)) • cpx (u x)
  --> this : ∑ k_1, stdAddChar k • stdAddChar (-((k_1 + 1) * k)) • cpx (u (k_1 + 1)) = ∑ k_1, stdAddChar k • stdAddChar (-(k_1 * k)) • cpx (u k_1)
  rw [← smul_sum (f := fun x => _ • cpx (u x))] at this
  --> this : … = stdAddChar k • ∑ x, stdAddChar (-(x * k)) • cpx (u x)
  simp only [smul_smul, ← AddChar.map_add_eq_mul, show ∀ x, k + -((x + 1) * k) = -(x * k) by intro; ring] at this
  --> this : ∑ x, stdAddChar (-(x * k)) • cpx (u (x + 1)) = stdAddChar k • ∑ x, stdAddChar (-(x * k)) • cpx (u x)
  simp [cx, grad, ← smul_comm L.a⁻¹, ← smul_sum, smul_sub (_ : ℂ), this, p]; /-> ⊢ L.a⁻¹ • ((↑L.n)⁻¹ * (↑L.l)⁻¹) • (stdAddChar k • ∑ x, stdAddChar (-(x * k)) • cpx (u x) - ∑ x, stdAddChar (-(x * k)) • cpx (u x)) = ((↑L.a)⁻¹ * (stdAddChar k - 1)) • ((↑L.n)⁻¹ * (↑L.l)⁻¹) • ∑ x, stdAddChar (-(x * k)) • cpx (u x) -/ module

lemma cn_eq {m : L.S → ℂ} (h : ∀ k, m (-k) = conj (m k)) : L.cn z (m • L.cx u) = L.fn z (‖m ·‖ ^ 2) u := by
  refine congrArg sqrt ?_
  --> ⊢ (((fockC z).pi univ).ip (m • L.cx u)) (m • L.cx u) = L.sp z (fun x => ‖m x‖ ^ 2) u u
  rw [L.sp_ker _ _ _ _ (by simp [h]), PSD.pi_ip]
  --> ⊢ ∑ i, ((fockC z).ip ((m • L.cx u) i)) ((m • L.cx u) i) = ∑ y, ∑ x, ker (fun x => ‖m x‖ ^ 2) (x - y) / ↑L.M * ((ip ↑z) (u x)) (u y)
  simp only [Pi.smul_apply', fockC_q]
  --> ⊢ ∑ x, ‖m x‖ ^ 2 * ((fockC z).ip (L.cx u x)) (L.cx u x) = …
  simp [cx, fockC_ip, ker, mul_sum, sum_div, sum_mul]
  --> ⊢ ∑ x, ∑ x_1, ∑ i, ‖m x‖ ^ 2 * ((↑L.n)⁻¹ * (↑L.l)⁻¹ * ((↑L.n)⁻¹ * (↑L.l)⁻¹ * (((stdAddChar (-(x_1 * x))).re * (stdAddChar (-(i * x))).re + (stdAddChar (-(x_1 * x))).im * (stdAddChar (-(i * x))).im) * ((ip ↑z) (u i)) (u x_1)))) = ∑ x, ∑ x_1, ∑ i, ‖m i‖ ^ 2 * cs ((x_1 - x) * i) / (↑L.l * ↑L.n) / (↑L.l * ↑L.n) * ((ip ↑z) (u x_1)) (u x)
  rw [← sum_comm_cycle]; under y; under x; under k
  --> y : L.S;  x✝² : y ∈ univ;  x : L.S;  x✝¹ : x ∈ univ;  k : L.S;  x✝ : k ∈ univ
  --> ⊢ ‖m k‖ ^ 2 * ((↑L.n)⁻¹ * (↑L.l)⁻¹ * ((↑L.n)⁻¹ * (↑L.l)⁻¹ * (((stdAddChar (-(y * k))).re * (stdAddChar (-(x * k))).re + (stdAddChar (-(y * k))).im * (stdAddChar (-(x * k))).im) * ((ip ↑z) (u x)) (u y)))) = ‖m k‖ ^ 2 * cs ((x - y) * k) / (↑L.l * ↑L.n) / (↑L.l * ↑L.n) * ((ip ↑z) (u x)) (u y)
  simp [← cs.eq_1, ← sn.eq_1, sub_eq_add_neg, add_mul, cs_add]; /-> ⊢ ‖m k‖ ^ 2 * ((↑L.n)⁻¹ * (↑L.l)⁻¹ * ((↑L.n)⁻¹ * (↑L.l)⁻¹ * (cs (y * k) * cs (x * k) * ((ip ↑z) (u x)) (u y) + sn (y * k) * sn (x * k) * ((ip ↑z) (u x)) (u y)))) = ‖m k‖ ^ 2 * (cs (x * k) * cs (y * k) + sn (x * k) * sn (y * k)) / (↑L.l * ↑L.n) / (↑L.l * ↑L.n) * ((ip ↑z) (u x)) (u y) -/ ring
lemma cn_one : L.cn z (L.cx u) = L.fn z 1 u := by simpa [← Pi.one_def] using L.cn_eq z u (m := 1) (by simp)

variable {L z u}
lemma ghost {Φ E Y : L.S → P L.S} {e₁ e₂ e₃} (hl : 128 ≤ L.l) (m1 : 1 ≤ μ) (m2 : L.a * μ ≤ 1 / 2)
    (h : ∀ x, Φ (x + 1) - Φ x = L.a • (v x - μ • Φ x + E x) + Y x * L.ze x) (h1 : ∀ x, nm z (u x - Φ x) ≤ e₁) (h2 : ∀ x, nm z (E x) ≤ e₂)
    (h3 : ∀ x, nm (1.4 * z) (Y x) ≤ e₃) : L.cn z (L.cx u - L.ur μ • L.cx v) ≤ e₁ + μ⁻¹ * e₂ + √(2.5 * z / μ) * e₃ := by
  have r0 : 0 < 1 - L.a * μ := lin
  have e : L.cx u - L.ur μ • L.cx v = L.cx (u - Φ) + L.ur μ • L.cx E + L.a⁻¹ • L.ur μ • L.cx fun x => Y x * L.ze x := by
    rw [show v = L.grad Φ + μ • Φ - E - L.a⁻¹ • fun x => Y x * L.ze x by ext1 x; simp [grad, h, L.a_pos.ne']; /-> x : L.S  ⊢ v x = v x - μ • Φ x + E x + L.a⁻¹ • (Y x * L.ze x) + μ • Φ x - E x - L.a⁻¹ • (Y x * L.ze x) -/ ring]
    --> ⊢ L.cx u - L.ur μ • L.cx (L.grad Φ + μ • Φ - E - L.a⁻¹ • fun x => Y x * L.ze x) = …
    ext1 k
    --> k : L.S  ⊢ (L.cx u - …) k = (L.cx (u - Φ) + L.ur μ • L.cx E + …) k
    have : μ + L.p k ≠ 0 := by rw [← norm_ne_zero_iff, ← pow_ne_zero_iff two_ne_zero, add_p_sq]; /-> ⊢ μ ^ 2 + (1 - L.a * μ) * ‖L.p k‖ ^ 2 ≠ 0 -/ positivity
    simp [cx_grad, ur]; /-> ⊢ L.cx u k - (↑μ + L.p k)⁻¹ • (L.p k • L.cx Φ k + μ • L.cx Φ k - L.cx E k - L.a⁻¹ • L.cx (fun x => Y x * L.ze x) k) = L.cx u k - L.cx Φ k + (↑μ + L.p k)⁻¹ • L.cx E k + L.a⁻¹ • (↑μ + L.p k)⁻¹ • L.cx (fun x => Y x * L.ze x) k -/ match_scalars <;> (try simp only [Complex.coe_algebraMap]) <;> field
  rw [e]
  --> ⊢ (L.cn z) (L.cx (u - Φ) + L.ur μ • L.cx E + L.a⁻¹ • L.ur μ • L.cx fun x => Y x * L.ze x) ≤ …
  have := le_trans (apply_nonneg ..) (h3 0)
  --> this : 0 ≤ e₃
  refine sn_add (sn_add ((L.cn_one ..).trans_le (fn_le h1)) ?_) (le_of_sq pos ?_)
  --> ⊢ (L.cn z) (L.ur μ • L.cx E) ≤ μ⁻¹ * e₂
  · grw [L.cn_eq _ _ (by simp), ← fn_le h2]
    --> ⊢ L.fn z (fun x => ‖L.ur μ x‖ ^ 2) E ≤ μ⁻¹ * L.fn z 1 E
    exact fn_mono (fun k => by grw [ur_sq, ← r0]; simp) pos (by simp) le_rfl
  --> ⊢ (L.cn z) (L.a⁻¹ • L.ur μ • L.cx fun x => Y x * L.ze x) ^ 2 ≤ (√(2.5 * ↑z / μ) * e₃) ^ 2
  have k (k) : ‖L.ur μ k‖ ^ 2 / L.M * nm z (FT (fun x => Y x * L.ze x) k) ^ 2 ≤ spec (1 - L.a * μ) k * (L.a ^ 2 * 2.5 * z * e₃ ^ 2 / (1.5 * μ * L.M)) := by
    have := lap_nonneg k
    --> this : 0 ≤ lap k
    grw [FT, nm_white _ h3, ur_sq, p_sq, spec, ← (by nlinarith [(pos : 0 < L.a * μ)] : 1.5 * (L.a * μ) ≤ 1 - (1 - L.a * μ) ^ 2), sub_sub_cancel]
    --> ⊢ (μ ^ 2 + (1 - L.a * μ) * (lap k / L.a ^ 2))⁻¹ / ↑L.M * (2.5 * ↑z * L.a * e₃ ^ 2 * ∑ x, hart k x ^ 2) ≤ 1.5 * (L.a * μ) / ((L.a * μ) ^ 2 + (1 - L.a * μ) * lap k) * …
    simp only [sq (hart ..), hart_orth, if_true]
    --> ⊢ … * (2.5 * ↑z * L.a * e₃ ^ 2 * 1) ≤ …
    generalize 1 - L.a * μ = r at r0
    --> r : ℝ;  r0 : 0 < r
    --> ⊢ (μ ^ 2 + r * (lap k / L.a ^ 2))⁻¹ / ↑L.M * (2.5 * ↑z * L.a * e₃ ^ 2 * 1) ≤ 1.5 * (L.a * μ) / ((L.a * μ) ^ 2 + r * lap k) * …
    field_simp; /-> ⊢ ↑z * e₃ ^ 2 / ↑L.M ≤ ↑z * e₃ ^ 2 / ↑L.M -/ rfl
  have t : (1 - L.a * μ) ^ L.M ≤ 1 / 5 := by
    grw [one_sub_le_exp_neg, ← m1, ← exp_nat_mul, M_eq, mul_neg, exp_neg, ← add_one_le_exp, ← hl]; field_simp; /-> ⊢ 5 ≤ ↑128 + 1 -/ norm_num
  have := Mpos L.M
  --> this : 0 < ↑L.M
  grw [sn_smul, L.cn_eq _ _ (by simp), mul_pow, fn_sq fun _ => pos, sp_self, k, ← sum_mul, sum_spec ⟨r0, sub_lt_self _ pos⟩, t, mul_pow, sq_sqrt pos, sq_abs]
  --> ⊢ L.a⁻¹ ^ 2 * (↑L.M * (2 / (1 - 1 / 5) - 1) * (L.a ^ 2 * 2.5 * ↑z * e₃ ^ 2 / (1.5 * μ * ↑L.M))) ≤ 2.5 * ↑z / μ * e₃ ^ 2
  field_simp; /-> ⊢ (2 * 5 - (5 - 1)) * ↑z * e₃ ^ 2 ≤ (5 - 1) * ↑z * e₃ ^ 2 * 1.5 -/ linarith only

lemma _root_.Phi.Aut.ghost {I : Type} [Fintype I] [DecidableEq I] (A : Aut I) {B Y : Mat I} {u v : ∀ L : Lat, L.S → P L.S} {l} (hl : 128 ≤ l ∧ l ≤ 10000)
    (m1 : 1 ≤ μ) (hu : Oh 1 fun L x _ => u L x - A.Tr L x B) (hv : Oh 1 fun L x _ => v L x - A.Tr L x Y) :
    ∀ᶠ L in cont l, L.cn 1 (L.cx (u L) - L.ur μ • L.cx (v L)) ≤
      2e-30 + μ⁻¹ * A.N L 1.4 (A.Q * B - B * A.Q - (Y - μ • B)) + √(2.5 / μ) * A.N L 1.4 (A.R * B - B * A.R) := by
  have e := ((A.Tr_bdd (B * A.Q)).asmul.mono 1).add ((A.Tr_bdd (B * A.R)).mul (.ze fun _ x _ => x))
  --> e : Oh 1 fun L x m => L.a • (A.Tr L x) (B * A.Q) + (A.Tr L x) (B * A.R) * L.ze x
  filter_upwards [(hu.sub e).small 1 hl.2 (ε := 1e-30) pos, ((e.smul μ).sub hv).small 1 hl.2 (ε := μ * 1e-30) pos, cont_l l,
    cont_lt l (f := (· * μ)) (b := 1 / 2) fp (by simp)] with L h1 h2 e h3
  --> L : Lat
  --> h1 : ∀ (x : L.S), (nm 1) (u L x - (A.Tr L x) B - (L.a • (A.Tr L x) (B * A.Q) + (A.Tr L x) (B * A.R) * L.ze x)) ≤ 1e-30
  --> h2 : ∀ (x : L.S), (nm 1) (μ • (L.a • (A.Tr L x) (B * A.Q) + (A.Tr L x) (B * A.R) * L.ze x) - (v L x - (A.Tr L x) Y)) ≤ μ * 1e-30
  --> e : L.l = l;  h3 : L.a * μ < 1 / 2
  refine (L.ghost (Φ := fun x => L.poly x L.M (A.amp L.a B)) (e ▸ hl.1) m1 h3.le (fun x => ?_) (fun x => le_trans (by rw [A.full_l, sub_sub, add_assoc]) (h1 x))
    (fun x => sn_add (h2 x) ((nm_mono _ (le_mul_of_one_le_left pos (by rw [← NNReal.coe_le_coe]; norm_num))).trans (A.nm_Tr L x (A.Q * B - B * A.Q - (Y - μ • B)) (1.4 * 1)).le))
    fun x => (A.nm_Tr L x (A.R * B - B * A.R) _).le).trans_eq (by simp only [mul_one, NNReal.coe_one]; /-> ⊢ 1e-30 + μ⁻¹ * (μ * 1e-30 + …) + … = 2e-30 + μ⁻¹ * (A.N L 1.4) (A.Q * B - B * A.Q - (Y - μ • B)) + √(2.5 / μ) * (A.N L 1.4) (A.R * B - B * A.R) -/ field)
  --> x : L.S
  --> ⊢ (L.poly (x + 1) L.M) ((A.amp L.a) B) - (L.poly x L.M) ((A.amp L.a) B) = L.a • (v L x - μ • (L.poly x L.M) ((A.amp L.a) B) + (μ • (L.a • (A.Tr L x) (B * A.Q) + (A.Tr L x) (B * A.R) * L.ze x) - (v L x - (A.Tr L x) Y) + (A.Tr L x) (A.Q * B - B * A.Q - (Y - μ • B)))) + (A.Tr L x) (A.R * B - B * A.R) * L.ze x
  rw [A.full_r, A.full_l]; simp [sub_mul]; module

variable (L)
lemma ur_near (m1 : 1 ≤ μ) (m2 : L.a * μ ≤ 1 / 2) : |(L.ur μ k).re - μ / (μ ^ 2 - 1 + L.w k ^ 2)| ≤ L.a ∧ ‖L.ur μ k‖ ≤ 1 ∧ ‖L.p k‖ * ‖L.ur μ k‖ ≤ 2 := by
  have r0 : 1 / 2 ≤ 1 - L.a * μ := lin
  refine ⟨?_, le_of_sq pos (by grw [ur_sq, ← (lin : 0 ≤ 1 - L.a * μ), ← m1]; simp), le_of_sq pos (by grw [mul_pow, ur_sq, ← r0]; field_simp; /-> ⊢ ‖L.p k‖ ^ 2 ≤ 2 * (μ ^ 2 * 2 + ‖L.p k‖ ^ 2) -/ nlinarith)⟩
  --> ⊢ |(L.ur μ k).re - μ / (μ ^ 2 - 1 + L.w k ^ 2)| ≤ L.a
  rw [ur, Complex.inv_re, ← Complex.sq_norm, add_p_sq, Complex.add_re, p_re, w_sq, ← p_sq, ← add_assoc, sub_add_cancel, Complex.ofReal_re]
  --> ⊢ |(μ + -L.a / 2 * ‖L.p k‖ ^ 2) / (μ ^ 2 + (1 - L.a * μ) * ‖L.p k‖ ^ 2) - μ / (μ ^ 2 + ‖L.p k‖ ^ 2)| ≤ L.a
  generalize ‖L.p k‖ = s
  --> s : ℝ  ⊢ |(μ + -L.a / 2 * s ^ 2) / (μ ^ 2 + (1 - L.a * μ) * s ^ 2) - μ / (μ ^ 2 + s ^ 2)| ≤ L.a
  calc _ = |L.a * s ^ 2 / 2 / (μ ^ 2 + (1 - L.a * μ) * s ^ 2) / (μ ^ 2 + s ^ 2) * (μ ^ 2 - s ^ 2)| := by congr 1; generalize h : 1 - L.a * μ = r at r0; field_simp; rw [← h]; /-> r : ℝ;  h : 1 - L.a * μ = r;  r0 : 1 / 2 ≤ r  ⊢ (μ * 2 + -(L.a * s ^ 2)) * (μ ^ 2 + s ^ 2) - μ * 2 * (μ ^ 2 + s ^ 2 * (1 - L.a * μ)) = L.a * s ^ 2 * (μ ^ 2 - s ^ 2) -/ ring
    _ ≤ _ := by grw [abs_mul, abs_sub, abs_of_nonneg pos, abs_sq, abs_sq, ← r0]; field_simp; /-> ⊢ s ^ 2 ≤ 2 * μ ^ 2 + s ^ 2 -/ nlinarith

lemma ur_cross (m1 : 1 ≤ μ) (m2 : L.a * μ ≤ 1 / 2) (n1 : 1 ≤ ν) (n2 : L.a * ν ≤ 1 / 2) :
    |inner ℝ (L.ur ν k) (L.ur μ k) - (μ / (μ ^ 2 - 1 + L.w k ^ 2) / (μ + ν) + ν / (ν ^ 2 - 1 + L.w k ^ 2) / (ν + μ))| ≤ 3 * L.a := by
  obtain ⟨a, -, b⟩ := L.ur_near k m1 m2
  --> a : |(L.ur μ k).re - μ / (μ ^ 2 - 1 + L.w k ^ 2)| ≤ L.a;  b : ‖L.p k‖ * ‖L.ur μ k‖ ≤ 2
  obtain ⟨c, -, d⟩ := L.ur_near k n1 n2
  --> c : |(L.ur ν k).re - ν / (ν ^ 2 - 1 + L.w k ^ 2)| ≤ L.a;  d : ‖L.p k‖ * ‖L.ur ν k‖ ≤ 2
  have e {μ} (m1 : 1 ≤ μ) (m2 : 0 < 1 - L.a * μ) : L.ur μ k * (μ + L.p k) = 1 :=
    inv_mul_cancel₀ (by rw [← norm_ne_zero_iff, ← pow_ne_zero_iff two_ne_zero, add_p_sq]; /-> m1✝ : 1 ≤ μ✝;  m2✝ : L.a * μ✝ ≤ 1 / 2;  a : |(L.ur μ✝ k).re - μ✝ / (μ✝ ^ 2 - 1 + L.w k ^ 2)| ≤ L.a;  b : ‖L.p k‖ * ‖L.ur μ✝ k‖ ≤ 2;  m2 : 0 < 1 - L.a * μ  ⊢ μ ^ 2 + (1 - L.a * μ) * ‖L.p k‖ ^ 2 ≠ 0 -/ positivity)
  have e1 := congr(inner ℝ $(e m1 lin) (L.ur ν k) + inner ℝ $(e n1 lin) (L.ur μ k))
  --> e1 : inner ℝ (L.ur μ k * (↑μ + L.p k)) (L.ur ν k) + inner ℝ (L.ur ν k * (↑ν + L.p k)) (L.ur μ k) = inner ℝ 1 (L.ur ν k) + inner ℝ 1 (L.ur μ k)
  have e2 : |L.a * ‖L.p k‖ ^ 2 * inner ℝ (L.ur ν k) (L.ur μ k)| ≤ L.a * (2 * 2) := by
    grw [abs_mul, abs_real_inner_le_norm, abs_of_nonneg pos, ← mul_le_mul b d pos pos]; /-> ⊢ L.a * ‖L.p k‖ ^ 2 * (‖L.ur ν k‖ * ‖L.ur μ k‖) ≤ L.a * (‖L.p k‖ * ‖L.ur μ k‖ * (‖L.p k‖ * ‖L.ur ν k‖)) -/ linarith only
  convert abs_mul_le' (by grw [abs_of_nonneg pos, ← m1, ← n1] : |(μ + ν)⁻¹| ≤ (1 + 1)⁻¹) (abs_add_le' (abs_add_le' a c) e2) using 1
  --> ⊢ … = |(μ + ν)⁻¹ * ((L.ur μ k).re - μ / (μ ^ 2 - 1 + L.w k ^ 2) + ((L.ur ν k).re - ν / (ν ^ 2 - 1 + L.w k ^ 2)) + L.a * ‖L.p k‖ ^ 2 * inner ℝ (L.ur ν k) (L.ur μ k))|
  · congr 1; simp [p_re] at e1 ⊢; linear_combination (norm := (field_simp; ring)) (μ + ν)⁻¹ * e1
  --> ⊢ 3 * L.a = (1 + 1)⁻¹ * (L.a + L.a + L.a * (2 * 2))
  · ring
end Lat

end Phi
end
end

section -- P.Cells

/-! Rational approximations of symbols, checked cell by cell. -/
set_option maxHeartbeats 400000
set_option autoImplicit false
noncomputable section
namespace Phi
open Finset Real Filter Topology ZMod

def mc (q : ℝ) : ℕ → ℝ
  | 0 => 1
  | n + 1 => mc q n * (q + n) / (n + 1)

lemma mc_sumC (q : ℝ) {u : ℂ} (h : ‖u‖ < 1) : HasSum (fun n => mc q n * u ^ n) ((1 - u) ^ (q : ℂ))⁻¹ := by
  have e (n : ℕ) : Ring.choose (q + n - 1 : ℂ) n = mc q n := nsmul_right_injective n.factorial_ne_zero (by
    --> n : ℕ
    --> ⊢ (fun a => n.factorial • a) (Ring.choose (↑q + ↑n - 1) n) = (fun a => n.factorial • a) ↑(mc q n)
    simp only [← Ring.multichoose_eq, Ring.factorial_nsmul_multichoose_eq_ascPochhammer, Polynomial.ascPochhammer_smeval_eq_eval]
    --> ⊢ Polynomial.eval (↑q) (ascPochhammer ℂ n) = n.factorial • ↑(mc q n)
    induction n with
    --> ⊢ Polynomial.eval (↑q) (ascPochhammer ℂ 0) = Nat.factorial 0 • ↑(mc q 0)
    | zero => simp [mc]
    --> ih : Polynomial.eval (↑q) (ascPochhammer ℂ n) = n.factorial • ↑(mc q n)
    --> ⊢ Polynomial.eval (↑q) (ascPochhammer ℂ (n + 1)) = (n + 1).factorial • ↑(mc q (n + 1))
    | succ n ih => simp [ascPochhammer_succ_eval, ih, mc, Nat.factorial_succ, field])
  simpa [e, mul_comm] using (Complex.one_div_one_sub_cpow_hasFPowerSeriesOnBall_zero q).hasSum (y := u) (by simpa [← ofReal_norm])
lemma mc_sum (q : ℝ) {u : ℝ} (h0 : 0 ≤ u) (h : u < 1) : HasSum (fun n => mc q n * u ^ n) ((1 - u) ^ q)⁻¹ := by
  simpa [← Complex.hasSum_ofReal, Complex.ofReal_cpow (sub_nonneg.2 h.le)] using mc_sumC q (u := u) (by simpa [abs_of_nonneg h0])

def gr (j : ℕ) : ℝ := exp (j ^ 2 / 40000)
lemma one_le_gr (j) : 1 ≤ gr j := one_le_exp pos

/-- A sum of resolvents. -/
structure Flt where
  (n : ℕ) (kb : ℝ) (lam kg : ℕ → ℝ)

def Wt (W : ℝ → ℝ) : Prop := ∀ ⦃x y⦄, 1 ≤ x → x ≤ y → 0 < W x ∧ W x ≤ W y
lemma Wt.w {W} (h : Wt W) (L : Lat) (k) : 0 < (W ∘ L.w) k := (h (L.one_le_w k) le_rfl).1

namespace Flt
variable (F : Flt) (α : ℝ) (L : Lat) {W : ℝ → ℝ}
def val (ω : ℝ) : ℝ := α * ω + ∑ i ∈ range F.n, F.kg i / (F.lam i ^ 2 - 1 + ω ^ 2)
def coef (t : ℝ) (m : ℕ) : ℝ := α * t * mc (-1 / 2) m + ∑ i ∈ range F.n, F.kg i / (F.lam i ^ 2 - 1 + t ^ 2) * (t ^ 2 / (F.lam i ^ 2 - 1 + t ^ 2)) ^ m
def size (t : ℝ) : ℝ := |α| * t + ∑ i ∈ range F.n, |F.kg i| / (F.lam i ^ 2 - 1 + t ^ 2)
def osc (j : ℕ) : ℝ := ∑ m ∈ range 20, |F.coef α (gr (j + 1)) (m + 1)| * ((2 * j + 1) / 20000) ^ (m + 1) + F.size α (gr (j + 1)) * ((2 * j + 1) / 20000) ^ 20

lemma cell (hl : ∀ i < F.n, 1 ≤ F.lam i) {ω} (h : 1 ≤ ω) : (∃ j < 2000, gr j ≤ ω ∧ |F.val α ω - F.val α (gr (j + 1))| ≤ F.osc α j) ∨
    1e43 ≤ ω ∧ |F.val α ω - α * ω| ≤ F.size 0 1e43 := by
  have b (i) (hi : i ∈ range F.n) : 0 ≤ F.lam i ^ 2 - 1 := by grw [← hl i (mem_range.1 hi)]; /-> ⊢ 0 ≤ 1 ^ 2 - 1 -/ simp
  obtain k | k := le_or_gt 1e43 ω
  --> k : 1e43 ≤ ω
  · refine .inr ⟨k, ?_⟩
    --> ⊢ |F.val α ω - α * ω| ≤ F.size 0 1e43
    simp only [val, size, add_sub_cancel_left, abs_zero, zero_mul, zero_add]
    --> ⊢ |∑ i ∈ range F.n, F.kg i / (F.lam i ^ 2 - 1 + ω ^ 2)| ≤ ∑ i ∈ range F.n, |F.kg i| / (F.lam i ^ 2 - 1 + 1e43 ^ 2)
    exact abs_sum_le' fun i hi => by have := b i hi; /-> i : ℕ;  hi : i ∈ range F.n;  this : 0 ≤ F.lam i ^ 2 - 1  ⊢ |F.kg i / (F.lam i ^ 2 - 1 + ω ^ 2)| ≤ |F.kg i| / (F.lam i ^ 2 - 1 + 1e43 ^ 2) -/ grw [abs_div, ← le_abs_self (_ + _), ← k]
  --> k : ω < 1e43
  have (n) (k : ω < gr n) : ∃ j < n, gr j ≤ ω ∧ ω < gr (j + 1) := by
    induction n with
    --> k : ω < gr 0  ⊢ ∃ j < 0, gr j ≤ ω ∧ ω < gr (j + 1)
    | zero => simp [gr] at k; /-> k : ω < 1 -/ linarith
    --> ih : ω < gr n → ∃ j < n, gr j ≤ ω ∧ ω < gr (j + 1);  k : ω < gr (n + 1)
    --> ⊢ ∃ j < n + 1, gr j ≤ ω ∧ ω < gr (j + 1)
    | succ n ih => grind
  obtain ⟨j, hj, h1, h2⟩ := this 2000 (k.trans (by grw [show gr 2000 = exp 1 ^ 100 by norm_num [gr], ← exp_one_gt_d9]; /-> ⊢ 1e43 ≤ 2.7182818283 ^ 100 -/ norm_num))
  --> j : ℕ;  hj : j < 2000;  h1 : gr j ≤ ω;  h2 : ω < gr (j + 1)
  refine .inl ⟨j, hj, h1, ?_⟩
  --> ⊢ |F.val α ω - F.val α (gr (j + 1))| ≤ F.osc α j
  have := one_le_gr (j + 1); have := one_le_gr j
  --> this✝ : 1 ≤ gr (j + 1);  this : 1 ≤ gr j
  have u1 : 1 - (ω / gr (j + 1)) ^ 2 ≤ (2 * j + 1) / 20000 := by grw [← h1, gr, gr, ← exp_sub, ← exp_nat_mul, ← add_one_le_exp]; push_cast; /-> ⊢ 1 - (2 * (↑j ^ 2 / 40000 - (↑j + 1) ^ 2 / 40000) + 1) ≤ (2 * ↑j + 1) / 20000 -/ linarith
  have u2 : (2 * j + 1) / 20000 ≤ (1 / 2 : ℝ) := by rify at hj; /-> hj : ↑j < 2000 -/ linarith
  rw [osc]
  --> ⊢ |F.val α ω - F.val α (gr (j + 1))| ≤ ∑ m ∈ range 20, |F.coef α (gr (j + 1)) (m + 1)| * ((2 * ↑j + 1) / 20000) ^ (m + 1) + F.size α (gr (j + 1)) * ((2 * ↑j + 1) / 20000) ^ 20
  generalize gr (j + 1) = t, (2 * j + 1 : ℝ) / 20000 = v at *
  --> t v : ℝ;  h2 : ω < t;  this : 1 ≤ t;  u1 : 1 - (ω / t) ^ 2 ≤ v;  u2 : v ≤ 1 / 2
  --> ⊢ |F.val α ω - F.val α t| ≤ ∑ m ∈ range 20, |F.coef α t (m + 1)| * v ^ (m + 1) + F.size α t * v ^ 20
  have u0 : 0 ≤ 1 - (ω / t) ^ 2 := by grw [h2.le, div_self pos]; /-> ⊢ 0 ≤ 1 - 1 ^ 2 -/ simp
  generalize e : 1 - (ω / t) ^ 2 = u at u0 u1
  --> u : ℝ;  e : 1 - (ω / t) ^ 2 = u;  u0 : 0 ≤ u;  u1 : u ≤ v
  have s : HasSum (fun m => F.coef α t m * u ^ m) (F.val α ω) := by
    simp only [coef, add_mul, sum_mul, mul_assoc, ← mul_pow]
    --> ⊢ HasSum (fun m => α * (t * (mc (-1 / 2) m * u ^ m)) + ∑ x ∈ range F.n, F.kg x / (F.lam x ^ 2 - 1 + t ^ 2) * (t ^ 2 / (F.lam x ^ 2 - 1 + t ^ 2) * u) ^ m) (F.val α ω)
    refine .add (.mul_left _ ?_) (hasSum_sum fun i hi => ?_)
    --> ⊢ HasSum (fun m => t * (mc (-1 / 2) m * u ^ m)) ω
    · convert (mc_sum (-1 / 2) u0 lin).mul_left t
      --> ⊢ ω = t * ((1 - u) ^ (-1 / 2))⁻¹
      rw [← e, sub_sub_cancel, neg_div, rpow_neg pos, ← sqrt_eq_rpow, sqrt_sq pos]; /-> ⊢ ω = t * (ω / t)⁻¹⁻¹ -/ field
    --> i : ℕ;  hi : i ∈ range F.n
    --> ⊢ HasSum (fun m => F.kg i / (F.lam i ^ 2 - 1 + t ^ 2) * (t ^ 2 / (F.lam i ^ 2 - 1 + t ^ 2) * u) ^ m) (F.kg i / (F.lam i ^ 2 - 1 + ω ^ 2))
    have := b i hi
    --> this : 0 ≤ F.lam i ^ 2 - 1
    generalize F.lam i ^ 2 - 1 = b at this
    --> b : ℝ;  this : 0 ≤ b
    --> ⊢ HasSum (fun m => F.kg i / (b + t ^ 2) * (t ^ 2 / (b + t ^ 2) * u) ^ m) (F.kg i / (b + ω ^ 2))
    rw [show b + ω ^ 2 = (b + t ^ 2) * (1 - t ^ 2 / (b + t ^ 2) * u) by rw [← e]; field, ← div_div]
    --> ⊢ HasSum … (F.kg i / (b + t ^ 2) / (1 - t ^ 2 / (b + t ^ 2) * u))
    exact (hasSum_geometric_of_lt_one (r := t ^ 2 / (b + t ^ 2) * u) pos (by grw [← this, zero_add, div_self pos]; linarith)).mul_left _
  have c (m) : |F.coef α t m| ≤ F.size α t := by
    have : |mc (-1 / 2) m| ≤ 1 := by
      induction m with
      --> ⊢ |mc (-1 / 2) 0| ≤ 1
      | zero => simp [mc]
      --> ih : |mc (-1 / 2) m| ≤ 1  ⊢ |mc (-1 / 2) (m + 1)| ≤ 1
      | succ m ih => grw [mc, abs_div, abs_mul, ih, div_le_one pos, abs_add_le, ← le_abs_self (_ + _)]; norm_num; /-> ⊢ 1 / 2 + ↑m ≤ ↑m + 1 -/ linarith
    refine abs_add_le' (by grw [abs_mul, abs_mul, this, abs_of_pos (a := t) pos, mul_one]) (abs_sum_le' fun i hi => ?_)
    --> i : ℕ;  hi : i ∈ range F.n
    --> ⊢ |F.kg i / (F.lam i ^ 2 - 1 + t ^ 2) * (t ^ 2 / (F.lam i ^ 2 - 1 + t ^ 2)) ^ m| ≤ |F.kg i| / (F.lam i ^ 2 - 1 + t ^ 2)
    have := b i hi
    --> this : 0 ≤ F.lam i ^ 2 - 1
    grw [abs_mul, abs_div, ← le_abs_self (_ + _), abs_of_pos (a := _ ^ m) pos, pow_le_one₀ pos (div_le_one_of_le₀ lin pos), mul_one]
  have := le_trans pos (c 0); have := u0.trans u1
  --> this✝ : 0 ≤ F.size α t;  this : 0 ≤ v
  have r := ((hasSum_nat_add_iff' 21).2 s).norm_le_of_bounded (hasSum_geometric_two.mul_left (F.size α t * v ^ 20 / 2)) fun m => by
    --> m : ℕ  ⊢ ‖F.coef α t (m + 21) * u ^ (m + 21)‖ ≤ F.size α t * v ^ 20 / 2 * (1 / 2) ^ m
    grw [norm_eq_abs, abs_mul, c, abs_of_nonneg pos, u1, pow_add, pow_succ, pow_le_pow_left₀ pos u2 m]; nth_grw 2 [u2]; /-> ⊢ F.size α t * ((1 / 2) ^ m * (v ^ 20 * (1 / 2))) ≤ F.size α t * v ^ 20 / 2 * (1 / 2) ^ m -/ linarith
  --> r : ‖F.val α ω - ∑ i ∈ range 21, F.coef α t i * u ^ i‖ ≤ F.size α t * v ^ 20 / 2 * 2
  rw [sum_range_succ'] at r
  --> r : ‖F.val α ω - (∑ k ∈ range 20, F.coef α t (k + 1) * u ^ (k + 1) + F.coef α t 0 * u ^ 0)‖ ≤ F.size α t * v ^ 20 / 2 * 2
  convert abs_add_le' (abs_sum_le' (s := range 20) fun m _ => abs_mul_le' (le_refl |F.coef α t (m + 1)|)
    (by grw [abs_of_nonneg pos, u1] : |u ^ (m + 1)| ≤ v ^ (m + 1))) r using 2
  --> ⊢ F.val α ω - F.val α t = ∑ i ∈ range 20, F.coef α t (i + 1) * u ^ (i + 1) + (F.val α ω - (∑ k ∈ range 20, F.coef α t (k + 1) * u ^ (k + 1) + F.coef α t 0 * u ^ 0))
  · rw [show F.coef α t 0 = F.val α t by simp [coef, val, mc]]; /-> ⊢ F.val α ω - F.val α t = … + (F.val α ω - (… + F.val α t * u ^ 0)) -/ ring
  --> ⊢ F.size α t * v ^ 20 = F.size α t * v ^ 20 / 2 * 2
  · ring

def r (k : L.S) : ℂ := F.kb + ∑ g ∈ range F.n, F.kg g • L.ur (F.lam g) k
def sqr : Flt := {F with kg g := 2 * F.lam g * F.kg g * (F.kb + ∑ j ∈ range F.n, F.kg j / (F.lam g + F.lam j))}
/-- The squared modulus is at least `1 / W`. -/
def Dom (W : ℝ → ℝ) : Prop := (∀ i < F.n, 1 ≤ F.lam i) ∧ (∀ j < 2000, 1 / W (gr j) + F.sqr.osc 0 j ≤ 0.999 * F.kb ^ 2 + F.sqr.val 0 (gr (j + 1))) ∧
  1 / W 1e43 + F.sqr.size 0 1e43 ≤ 0.999 * F.kb ^ 2 ∧ 0 < F.kb

lemma _root_.Phi.cont_all (l n) {p : ℕ → Lat → Prop} (h : ∀ i < n, ∀ᶠ L in cont l, p i L) : ∀ᶠ L in cont l, ∀ i < n, p i L :=
  (Set.finite_Iio n).eventually_all.2 h
lemma _root_.Phi.cont_half (l) (μ : ℝ) : ∀ᶠ L in cont l, L.a * μ ≤ 1 / 2 := (cont_lt l (f := (· * μ)) fp (by simp)).mono fun _ => le_of_lt

variable {F}
theorem Dom.filt (h : F.Dom W) (hW : Wt W) (l) : ∀ᶠ L in cont l, ∀ z u (B : ℕ → L.S → P L.S) e,
    (∀ g < F.n, L.cn z (L.cx (B g) - L.ur (F.lam g) • L.cx u) ≤ e) →
    L.fn z (W ∘ L.w)⁻¹ u ≤ L.fn z 1 (F.kb • u + ∑ g ∈ range F.n, F.kg g • B g) + (∑ g ∈ range F.n, |F.kg g|) * e := by
  obtain ⟨h1, h2, h3, h4⟩ := h
  --> h1 : ∀ i < F.n, 1 ≤ F.lam i
  --> h2 : ∀ j < 2000, 1 / W (gr j) + F.sqr.osc 0 j ≤ 0.999 * F.kb ^ 2 + F.sqr.val 0 (gr (j + 1))
  --> h3 : 1 / W 1e43 + F.sqr.size 0 1e43 ≤ 0.999 * F.kb ^ 2;  h4 : 0 < F.kb
  filter_upwards [cont_all l F.n fun i _ => cont_half l (F.lam i), cont_lt l (b := 1e-3 * F.kb ^ 2)
    (f := fun a => ∑ g ∈ range F.n, |F.kg g| * (|2 * F.kb| * a + ∑ j ∈ range F.n, |F.kg j| * (3 * a))) fp (by simp; positivity)] with L k1 k2 z u B e hB
  --> L : Lat;  k1 : ∀ i < F.n, L.a * F.lam i ≤ 1 / 2
  --> k2 : ∑ g ∈ range F.n, |F.kg g| * (|2 * F.kb| * L.a + ∑ j ∈ range F.n, |F.kg j| * (3 * L.a)) < 1e-3 * F.kb ^ 2
  --> z : NNReal;  u : L.S → P L.S;  B : ℕ → L.S → P L.S;  e : ℝ
  --> hB : ∀ g < F.n, (L.cn z) (L.cx (B g) - L.ur (F.lam g) • L.cx u) ≤ e
  have k (k) : (W (L.w k))⁻¹ ≤ ‖F.r L k‖ ^ 2 := by
    have : 1 / W (L.w k) ≤ 0.999 * F.kb ^ 2 + F.sqr.val 0 (L.w k) := by
      have m {x} (a b) := (@hW x (L.w k) a b).elim one_div_le_one_div_of_le
      --> m : ∀ {x : ℝ}, 1 ≤ x → x ≤ L.w k → 1 / W (L.w k) ≤ 1 / W x
      obtain ⟨j, hj, a, b⟩ | ⟨a, b⟩ := F.sqr.cell 0 h1 (L.one_le_w k)
      --> j : ℕ;  hj : j < 2000;  a : gr j ≤ L.w k
      --> b : |F.sqr.val 0 (L.w k) - F.sqr.val 0 (gr (j + 1))| ≤ F.sqr.osc 0 j
      · linarith [h2 j hj, m (one_le_gr j) a, abs_le.1 b]
      --> a : 1e43 ≤ L.w k;  b : |F.sqr.val 0 (L.w k) - 0 * L.w k| ≤ F.sqr.size 0 1e43
      · linarith [m lin a, abs_le.1 b]
    simp only [← mem_range] at h1 k1
    --> h1 : ∀ i ∈ range F.n, 1 ≤ F.lam i;  k1 : ∀ i ∈ range F.n, L.a * F.lam i ≤ 1 / 2
    have e := neg_le_of_abs_le (abs_sum_le' fun g hg => abs_mul_le' (le_refl |F.kg g|) (abs_add_le' (abs_mul_le' (le_refl |2 * F.kb|) (L.ur_near k (h1 g hg) (k1 g hg)).1)
      (abs_sum_le' fun j hj => abs_mul_le' (le_refl |F.kg j|) (L.ur_cross k (h1 g hg) (k1 g hg) (h1 j hj) (k1 j hj)))))
    --> hB : ∀ g < F.n, (L.cn z) (L.cx (B g) - L.ur (F.lam g) • L.cx u) ≤ e✝
    --> e : -∑ i ∈ range F.n, |F.kg i| * (|2 * F.kb| * L.a + ∑ i ∈ range F.n, |F.kg i| * (3 * L.a)) ≤ ∑ i ∈ range F.n, F.kg i * (2 * F.kb * ((L.ur (F.lam i) k).re - F.lam i / (F.lam i ^ 2 - 1 + L.w k ^ 2)) + ∑ i_1 ∈ range F.n, F.kg i_1 * (inner ℝ (L.ur (F.lam i_1) k) (L.ur (F.lam i) k) - (F.lam i / (F.lam i ^ 2 - 1 + L.w k ^ 2) / (F.lam i + F.lam i_1) + F.lam i_1 / (F.lam i_1 ^ 2 - 1 + L.w k ^ 2) / (F.lam i_1 + F.lam i))))
    have c := sum_comm (s := range F.n) (t := range F.n) (f := fun g j => F.kg g * (F.kg j * (F.lam g / (F.lam g ^ 2 - 1 + L.w k ^ 2) / (F.lam g + F.lam j))))
    --> c : ∑ x ∈ range F.n, ∑ y ∈ range F.n, F.kg x * (F.kg y * (F.lam x / (F.lam x ^ 2 - 1 + L.w k ^ 2) / (F.lam x + F.lam y))) = ∑ y ∈ range F.n, ∑ x ∈ range F.n, F.kg x * (F.kg y * (F.lam x / (F.lam x ^ 2 - 1 + L.w k ^ 2) / (F.lam x + F.lam y)))
    conv_rhs at c => enter [2, g, 2, j]; rw [mul_left_comm]
    --> c : … = ∑ g ∈ range F.n, ∑ j ∈ range F.n, F.kg g * (F.kg j * (F.lam j / (F.lam j ^ 2 - 1 + L.w k ^ 2) / (F.lam j + F.lam g)))
    have v : F.sqr.val 0 (L.w k) = ∑ g ∈ range F.n, F.kg g * (2 * F.kb * (F.lam g / (F.lam g ^ 2 - 1 + L.w k ^ 2))) +
        2 * ∑ g ∈ range F.n, ∑ j ∈ range F.n, F.kg g * (F.kg j * (F.lam g / (F.lam g ^ 2 - 1 + L.w k ^ 2) / (F.lam g + F.lam j))) := by
      simp only [val, sqr, zero_mul, zero_add, mul_add, add_div, sum_add_distrib, mul_sum, sum_div]; congr 1 <;> under g; ring; under j; /-> g : ℕ;  x✝¹ : g ∈ range F.n;  j : ℕ;  x✝ : j ∈ range F.n  ⊢ 2 * F.lam g * F.kg g * (F.kg j / (F.lam g + F.lam j)) / (F.lam g ^ 2 - 1 + L.w k ^ 2) = 2 * (F.kg g * …) -/ ring
    rw [r, norm_add_sq_real, ← real_inner_self_eq_norm_sq (∑ _ ∈ _, _), inner_sum, inner_sum]
    --> ⊢ (W (L.w k))⁻¹ ≤ ‖↑F.kb‖ ^ 2 + 2 * ∑ i ∈ range F.n, inner ℝ (↑F.kb) (F.kg i • L.ur (F.lam i) k) + ∑ i ∈ range F.n, inner ℝ (∑ x ∈ range F.n, F.kg x • L.ur (F.lam x) k) (F.kg i • L.ur (F.lam i) k)
    simp only [mul_add, mul_sub, mul_sum, sum_add_distrib, sum_sub_distrib] at e k2
    --> k2 : ∑ x ∈ range F.n, |F.kg x| * (|2 * F.kb| * L.a) + ∑ x ∈ range F.n, ∑ i ∈ range F.n, |F.kg x| * (|F.kg i| * (3 * L.a)) < 1e-3 * F.kb ^ 2
    simp only [sum_inner, real_inner_smul_right, real_inner_smul_left, mul_sum, Complex.norm_real, norm_eq_abs, sq_abs,
      show ∀ (c : ℝ) (u : ℂ), 2 * (c * inner ℝ (F.kb : ℂ) u) = c * (2 * F.kb * u.re) by intros; simp; /-> u✝ : ℂ  ⊢ 2 * (c✝ * (u✝.re * F.kb)) = c✝ * (2 * F.kb * u✝.re) -/ ring]
    --> ⊢ (W (L.w k))⁻¹ ≤ F.kb ^ 2 + ∑ x ∈ range F.n, F.kg x * (2 * F.kb * (L.ur (F.lam x) k).re) + ∑ x ∈ range F.n, ∑ x_1 ∈ range F.n, F.kg x * (F.kg x_1 * inner ℝ (L.ur (F.lam x_1) k) (L.ur (F.lam x) k))
    rw [one_div] at this
    --> this : (W (L.w k))⁻¹ ≤ 0.999 * F.kb ^ 2 + F.sqr.val 0 (L.w k)
    linarith only [e, c, v, k2, this]
  grw [Lat.fn_mono (K := 1) (by simpa using k) pos (fun k => sq_nonneg ‖F.r L k‖) le_rfl, one_mul, ← L.cn_eq _ _ (by simp [r]), ← L.cn_one, sum_mul]
  --> ⊢ (L.cn z) (F.r L • L.cx u) ≤ (L.cn z) (L.cx …) + ∑ i ∈ range F.n, |F.kg i| * e
  refine le_trans (le_of_eq (congrArg _ ?_)) (sn_sub le_rfl ((sn_sum _ _ _).trans (sum_le_sum fun g hg =>
    (sn_smul ..).trans_le (mul_le_mul_of_nonneg_left (hB g (mem_range.1 hg)) pos))))
  --> ⊢ F.r L • L.cx u = L.cx … - ∑ i ∈ range F.n, F.kg i • (L.cx (B i) - L.ur (F.lam i) • L.cx u)
  ext1 k; simp [r, add_smul, sum_smul, smul_sub, mul_smul]; /-> k : L.S  ⊢ F.kb • L.cx u k + ∑ x ∈ range F.n, F.kg x • L.ur (F.lam x) k • L.cx u k = F.kb • L.cx u k + ∑ x ∈ range F.n, F.kg x • L.cx (B x) k - (∑ x ∈ range F.n, F.kg x • L.cx (B x) k - ∑ x ∈ range F.n, F.kg x • L.ur (F.lam x) k • L.cx u k) -/ abel

variable (F)
def sym (k : L.S) : ℝ := F.kb + ∑ i ∈ range F.n, F.kg i * ∑ j ∈ range (L.M - 1), L.a * (1 - L.a * F.lam i) ^ j * (2 * cs ((j + 1 : L.S) * k))
def twice : Flt := {F with kg g := 2 * F.lam g * F.kg g}
/-- The symbol is within `W` of `ω`. -/
def Fit (W : ℝ → ℝ) : Prop := (∀ i < F.n, 1 ≤ F.lam i) ∧ (∀ j < 2000, |F.kb + F.twice.val (-1) (gr (j + 1))| + F.twice.osc (-1) j ≤ W (gr j)) ∧
  |F.kb| + F.twice.size 0 1e43 ≤ 1e43 ∧ ∑ i ∈ range F.n, |F.kg i| ≤ 1e24

variable {F}
theorem Fit.near (h : F.Fit W) (hW : Wt W) (h0 : ∀ ω ≥ 1, 1e-20 * ω * √ω ≤ W ω) {l} (hl : 128 ≤ l) :
    ∀ᶠ L in cont l, ∀ k, |L.om k - F.sym L k| ≤ 1.01 * W (L.w k) := by
  obtain ⟨h1, h2, h3, h4⟩ := h
  --> h1 : ∀ i < F.n, 1 ≤ F.lam i
  --> h2 : ∀ j < 2000, |F.kb + F.twice.val (-1) (gr (j + 1))| + F.twice.osc (-1) j ≤ W (gr j)
  --> h3 : |F.kb| + F.twice.size 0 1e43 ≤ 1e43;  h4 : ∑ i ∈ range F.n, |F.kg i| ≤ 1e24
  filter_upwards [cont_all l F.n fun i _ => cont_half l (F.lam i), cont_half l 1e50, cont_l l] with L k1 k2 el k
  --> L : Lat;  k1 : ∀ i < F.n, L.a * F.lam i ≤ 1 / 2;  k2 : L.a * 1e50 ≤ 1 / 2;  el : L.l = l;  k : L.S
  have w1 := L.one_le_w k; have w2 := h0 _ w1
  --> w1 : 1 ≤ L.w k;  w2 : 1e-20 * L.w k * √(L.w k) ≤ W (L.w k)
  have a : |F.kb + F.twice.val (-1) (L.w k)| ≤ W (L.w k) := by
    obtain ⟨j, hj, a, b⟩ | ⟨a, b⟩ := F.twice.cell (-1) h1 w1
    --> j : ℕ;  hj : j < 2000;  a : gr j ≤ L.w k
    --> b : |F.twice.val (-1) (L.w k) - F.twice.val (-1) (gr (j + 1))| ≤ F.twice.osc (-1) j
    · grw [← (hW (one_le_gr j) a).2, ← h2 j hj, ← b, ← abs_add_le]; /-> ⊢ |F.kb + F.twice.val (-1) (L.w k)| ≤ |F.kb + F.twice.val (-1) (gr (j + 1)) + (F.twice.val (-1) (L.w k) - F.twice.val (-1) (gr (j + 1)))| -/ simp
    --> a : 1e43 ≤ L.w k;  b : |F.twice.val (-1) (L.w k) - -1 * L.w k| ≤ F.twice.size 0 1e43
    · grw [← le_sqrt_of_sq_le (x := 1e21) lin] at w2
      --> w2 : 1e-20 * L.w k * 1e21 ≤ W (L.w k)
      rw [abs_le] at b ⊢; /-> b : -F.twice.size 0 1e43 ≤ … ∧ F.twice.val (-1) (L.w k) - -1 * L.w k ≤ F.twice.size 0 1e43  ⊢ -W (L.w k) ≤ F.kb + F.twice.val (-1) (L.w k) ∧ F.kb + F.twice.val (-1) (L.w k) ≤ W (L.w k) -/ constructor <;> linarith [abs_le.1 (le_refl |F.kb|)]
  have b : |L.om k - L.w k| ≤ 1e-23 * L.w k * √(L.w k) := by
    grw [abs_of_nonneg (sub_nonneg.2 (L.w_le_om k)), Lat.om, (sqrt_le_left (y := 1 + 1e-23 * √(L.w k)) pos).2]; /-> ⊢ L.w k * (1 + 1e-23 * √(L.w k)) - L.w k ≤ 1e-23 * L.w k * √(L.w k) -/ linarith
    --> ⊢ 1 + (L.a * L.w k) ^ 2 / 4 ≤ (1 + 1e-23 * √(L.w k)) ^ 2
    grw [← pow_add_pow_le pos pos two_ne_zero, mul_pow 1e-23, sq_sqrt pos, sq]; nth_grw 1 [L.aw_le]; /-> ⊢ 1 + 3 * (L.a * L.w k) / 4 ≤ 1 ^ 2 + 1e-23 ^ 2 * L.w k -/ nlinarith only [k2, w1]
  have c (i) (hi : i ∈ range F.n) : |∑ j ∈ range (L.M - 1), L.a * (1 - L.a * F.lam i) ^ j * (2 * cs ((j + 1 : L.S) * k)) -
      2 * (F.lam i / (F.lam i ^ 2 - 1 + L.w k ^ 2))| ≤ 1e-48 := by
    have m1 := h1 i (mem_range.1 hi); have m2 := k1 i (mem_range.1 hi)
    --> m1 : 1 ≤ F.lam i;  m2 : L.a * F.lam i ≤ 1 / 2
    generalize F.lam i = μ at m1 m2
    --> μ : ℝ;  m1 : 1 ≤ μ;  m2 : L.a * μ ≤ 1 / 2
    --> ⊢ |∑ j ∈ range (L.M - 1), L.a * (1 - L.a * μ) ^ j * (2 * cs ((↑j + 1) * k)) - 2 * (μ / (μ ^ 2 - 1 + L.w k ^ 2))| ≤ 1e-48
    obtain ⟨u1, u2, -⟩ := L.ur_near k m1 m2
    --> u1 : |(L.ur μ k).re - μ / (μ ^ 2 - 1 + L.w k ^ 2)| ≤ L.a;  u2 : ‖L.ur μ k‖ ≤ 1
    set q := (1 - L.a * μ) • stdAddChar (-k)
    have n : ‖q‖ = 1 - L.a * μ := by rw [norm_smul, norm_of_nonneg lin]; /-> ⊢ (1 - L.a * μ) * ‖stdAddChar (-k)‖ = 1 - L.a * μ -/ simp
    have q1 : q ≠ 1 := fun h => by rw [h, norm_one] at n; /-> n : 1 = 1 - L.a * μ;  h : q = 1  ⊢ False -/ linarith [(pos : 0 < L.a * μ)]
    have t : |(q ^ (L.M - 1) * L.ur μ k).re| ≤ 1e-50 := by
      have : 0 ≤ 1 - L.a * μ := lin
      grw [Complex.abs_re_le_norm, norm_mul, norm_pow, n, u2, one_sub_le_exp_neg, ← m1, ← mul_neg, L.pow_le' le_rfl, el, mul_comm (-1), exp_nat_mul,
        exp_neg_one_lt_d9, pow_le_pow_of_le_one pos lin hl]; /-> ⊢ 3 * 0.3678794412 ^ 128 * 1 ≤ 1e-50 -/ norm_num
    have e : ∑ j ∈ range (L.M - 1), (L.a * (1 - L.a * μ) ^ j) • stdAddChar (-((j + 1 : L.S) * k)) = L.ur μ k - q ^ (L.M - 1) * L.ur μ k := by
      have := sub_ne_zero.2 q1.symm; have : (L.a : ℂ) ≠ 0 := by simp [L.a_pos.ne']
      have : stdAddChar k ≠ 0 := Circle.coe_ne_zero _
      rw [← one_sub_mul, ← geom_sum_mul_neg, mul_assoc, Lat.ur, show μ + L.p k = (1 - q) * stdAddChar k / L.a by
        simp [q, Lat.p, AddChar.map_neg_eq_inv]; field, sum_mul]
      --> ⊢ … = ∑ i ∈ range (L.M - 1), q ^ i * ((1 - q) * ((1 - q) * stdAddChar k / ↑L.a)⁻¹)
      under j
      --> j : ℕ;  x✝ : j ∈ range (L.M - 1)
      --> ⊢ (L.a * (1 - L.a * μ) ^ j) • stdAddChar (-((↑j + 1) * k)) = q ^ j * ((1 - q) * ((1 - q) * stdAddChar k / ↑L.a)⁻¹)
      field_simp; simp [q, add_mul, AddChar.map_add_eq_mul, ← nsmul_eq_mul, AddChar.map_nsmul_eq_pow, AddChar.map_neg_eq_inv, mul_pow]; /-> ⊢ ↑L.a * (1 - ↑L.a * ↑μ) ^ j * ((stdAddChar k)⁻¹ * (stdAddChar k ^ j)⁻¹) * stdAddChar k = (1 - ↑L.a * ↑μ) ^ j * (stdAddChar k ^ j)⁻¹ * ↑L.a -/ field
    have e := congr(($e).re)
    --> e : (∑ j ∈ range (L.M - 1), …).re = (L.ur μ k - q ^ (L.M - 1) * L.ur μ k).re
    simp only [Complex.re_sum, Complex.smul_re, Complex.sub_re, ← cs.eq_1, cs_neg, smul_eq_mul] at e
    --> e : ∑ x ∈ range (L.M - 1), L.a * (1 - L.a * μ) ^ x * cs ((↑x + 1) * k) = (L.ur μ k).re - (q ^ (L.M - 1) * L.ur μ k).re
    simp only [mul_left_comm _ (2 : ℝ), ← mul_sum, e]
    --> ⊢ |2 * ((L.ur μ k).re - (q ^ (L.M - 1) * L.ur μ k).re) - 2 * (μ / (μ ^ 2 - 1 + L.w k ^ 2))| ≤ 1e-48
    rw [abs_le] at t u1 ⊢; /-> u1 : -L.a ≤ (L.ur μ k).re - μ / (μ ^ 2 - 1 + L.w k ^ 2) ∧ (L.ur μ k).re - μ / (μ ^ 2 - 1 + L.w k ^ 2) ≤ L.a;  t : -1e-50 ≤ (q ^ (L.M - 1) * L.ur μ k).re ∧ (q ^ (L.M - 1) * L.ur μ k).re ≤ 1e-50  ⊢ -1e-48 ≤ … ∧ 2 * ((L.ur μ k).re - (q ^ (L.M - 1) * L.ur μ k).re) - 2 * (μ / (μ ^ 2 - 1 + L.w k ^ 2)) ≤ 1e-48 -/ constructor <;> linarith
  have c := abs_sum_le' fun i hi => abs_mul_le' (le_refl |F.kg i|) (c i hi)
  --> c : |∑ i ∈ range F.n, F.kg i * (… - …)| ≤ ∑ i ∈ range F.n, |F.kg i| * 1e-48
  have w3 : 1 ≤ L.w k * √(L.w k) := one_le_mul_of_one_le_of_one_le w1 (one_le_sqrt.2 w1)
  grw [← sum_mul, h4] at c
  --> c : … ≤ 1e24 * 1e-48
  refine le_trans (le_of_eq (congrArg _ ?_)) ((abs_sub_le' b (abs_add_le' a c)).trans lin)
  --> ⊢ L.om k - F.sym L k = L.om k - L.w k - (F.kb + F.twice.val (-1) (L.w k) + ∑ i ∈ range F.n, F.kg i * (∑ j ∈ range (L.M - 1), L.a * (1 - L.a * F.lam i) ^ j * (2 * cs ((↑j + 1) * k)) - 2 * (F.lam i / (F.lam i ^ 2 - 1 + L.w k ^ 2))))
  simp only [sym, val, twice, mul_sub (F.kg _), sum_sub_distrib, show ∀ a b c : ℝ, 2 * a * b / c = b * (2 * (a / c)) by intros; ring]; /-> ⊢ L.om k - (F.kb + ∑ i ∈ range F.n, F.kg i * …) = L.om k - L.w k - (F.kb + (-1 * L.w k + ∑ i ∈ range F.n, F.kg i * (2 * …)) + (∑ x ∈ range F.n, F.kg x * ∑ j ∈ range (L.M - 1), L.a * (1 - L.a * F.lam x) ^ j * (2 * cs ((↑j + 1) * k)) - ∑ x ∈ range F.n, F.kg x * (2 * (F.lam x / (F.lam x ^ 2 - 1 + L.w k ^ 2))))) -/ ring
end Flt

end Phi
end
end

section -- P.Quartic

/-! The interaction in causal position variables, and its multilinear part. -/
set_option maxHeartbeats 400000
set_option autoImplicit false
noncomputable section
namespace Phi
open Finset Real Filter Topology MvPolynomial
open ZMod hiding map_smul

open scoped ComplexConjugate
def bc (s : ℕ) : ℝ := mc (1 / 2) s
@[simp] lemma bc_zero : bc 0 = 1 := rfl
lemma bc_succ (s) : bc (s + 1) = bc s * (1 / 2 + s) / (s + 1) := rfl
lemma bc_pos (s) : 0 < bc s := by induction s; simp; rw [bc_succ]; /-> a✝ : 0 < bc n✝  ⊢ 0 < bc n✝ * (1 / 2 + ↑n✝) / (↑n✝ + 1) -/ positivity
def Lat.rt (L : Lat) : ℝ := L.a ^ ((16 : ℕ)⁻¹ : ℝ)
lemma Lat.rt_pos (L : Lat) : 0 < L.rt := rpow_pos_of_pos pos _
open Lean Meta Mathlib.Meta.Positivity in
@[positivity bc _, Lat.rt _] meta def evalBc : PositivityExt := Lat.evalLat

lemma bc_le (s : ℕ) : bc s ^ 2 ≤ (s + 1 : ℝ)⁻¹ := by
  induction s with
  --> ⊢ bc 0 ^ 2 ≤ (↑0 + 1)⁻¹
  | zero => simp
  --> ih : bc s ^ 2 ≤ (↑s + 1)⁻¹  ⊢ bc (s + 1) ^ 2 ≤ (↑(s + 1) + 1)⁻¹
  | succ s ih => grw [bc_succ, div_pow, mul_pow, ih]; push_cast; field_simp; /-> ⊢ (1 + ↑s * 2) ^ 2 * (↑s + 1 + 1) ≤ (↑s + 1) ^ 3 * 2 ^ 2 -/ linarith only [(pos : (0 : ℝ) ≤ s)]

lemma bc_tail {u : ℂ} (h : ‖u‖ < 1) (M) : ‖(1 - u) * (((1 - u) ^ ((1 / 2 : ℝ) : ℂ))⁻¹ - ∑ s ∈ range M, bc s * u ^ s)‖ ≤ 2 * bc M * ‖u‖ ^ M := by
  have k (N) (hN : M ≤ N) : ‖(1 - u) * (∑ s ∈ range N, bc s * u ^ s - ∑ s ∈ range M, bc s * u ^ s) + bc N • u ^ N‖ ≤ (2 * bc M - bc N) * ‖u‖ ^ M := by
    induction N, hN using Nat.le_induction with
    --> ⊢ ‖(1 - u) * (∑ s ∈ range M, ↑(bc s) * u ^ s - ∑ s ∈ range M, ↑(bc s) * u ^ s) + bc M • u ^ M‖ ≤ (2 * bc M - bc M) * ‖u‖ ^ M
    | base => simp [abs_of_pos (bc_pos _), two_mul]
    | succ N hN ih =>
      --> ih : ‖(1 - u) * (∑ s ∈ range N, ↑(bc s) * u ^ s - ∑ s ∈ range M, ↑(bc s) * u ^ s) + bc N • u ^ N‖ ≤ (2 * bc M - bc N) * ‖u‖ ^ M
      --> ⊢ ‖(1 - u) * (∑ s ∈ range (N + 1), ↑(bc s) * u ^ s - ∑ s ∈ range M, ↑(bc s) * u ^ s) + bc (N + 1) • u ^ (N + 1)‖ ≤ (2 * bc M - bc (N + 1)) * ‖u‖ ^ M
      have : 0 ≤ bc N - bc (N + 1) := by rw [bc_succ]; field_simp; /-> ⊢ 0 * 2 * (↑N + 1) ≤ bc N * (2 * (↑N + 1) - (1 + 2 * ↑N)) -/ linarith [bc_pos N]
      convert norm_sub_le_of_le ih (by grw [norm_smul, norm_of_nonneg this, norm_pow, pow_le_pow_of_le_one pos h.le hN.step] :
        ‖(bc N - bc (N + 1)) • u ^ (N + 1)‖ ≤ (bc N - bc (N + 1)) * ‖u‖ ^ M) using 1
      --> ⊢ … = ‖(1 - u) * (∑ s ∈ range N, ↑(bc s) * u ^ s - ∑ s ∈ range M, ↑(bc s) * u ^ s) + bc N • u ^ N - (bc N - bc (N + 1)) • u ^ (N + 1)‖
      · congr 1; simp [sum_range_succ]; /-> ⊢ (1 - u) * (∑ s ∈ range N, ↑(bc s) * u ^ s + ↑(bc N) * u ^ N - ∑ s ∈ range M, ↑(bc s) * u ^ s) + ↑(bc (N + 1)) * u ^ (N + 1) = … + ↑(bc N) * u ^ N - (↑(bc N) - ↑(bc (N + 1))) * u ^ (N + 1) -/ ring
      --> ⊢ (2 * bc M - bc (N + 1)) * ‖u‖ ^ M = (2 * bc M - bc N) * ‖u‖ ^ M + (bc N - bc (N + 1)) * ‖u‖ ^ M
      · ring
  refine le_of_tendsto (((mc_sumC _ h).tendsto_sum_nat.sub_const _).const_mul _).norm ((eventually_ge_atTop M).mono fun N hN => (norm_le_add_norm_add _ (bc N • u ^ N)).trans ?_)
  --> N : ℕ;  hN : M ≤ N
  --> ⊢ ‖(1 - u) * (∑ i ∈ range N, ↑(mc (1 / 2) i) * u ^ i - ∑ s ∈ range M, ↑(bc s) * u ^ s) + bc N • u ^ N‖ + ‖bc N • u ^ N‖ ≤ 2 * bc M * ‖u‖ ^ M
  simp only [← bc.eq_1]
  --> ⊢ ‖(1 - u) * (∑ x ∈ range N, ↑(bc x) * u ^ x - ∑ x ∈ range M, ↑(bc x) * u ^ x) + bc N • u ^ N‖ + ‖bc N • u ^ N‖ ≤ 2 * bc M * ‖u‖ ^ M
  grw [k N hN, norm_smul, norm_of_nonneg pos, norm_pow, pow_le_pow_of_le_one pos h.le hN]; /-> ⊢ (2 * bc M - bc N) * ‖u‖ ^ M + bc N * ‖u‖ ^ M ≤ 2 * bc M * ‖u‖ ^ M -/ linarith

/-- Newton's polynomials. -/
def nw {R : Type} [CommRing R] (p : ℕ → R) : ℕ → R
  | 0 => 1 | 1 => p 0 | 2 => p 0 ^ 2 - p 1 | 3 => p 0 ^ 3 - 3 * p 0 * p 1 + 2 * p 2
  | _ => p 0 ^ 4 - (p 1 * (6 * p 0 ^ 2 - 3 * p 1) - p 2 * (8 * p 0) + p 3 * 6)
lemma nw_succ {R : Type} [CommRing R] (p : ℕ → R) (v : R) {k} (h : k ≤ 3) : nw (p + fun r => v ^ (r + 1)) (k + 1) = nw p (k + 1) + (k + 1) * v * nw p k := by
  interval_cases k <;> simp [nw] <;> ring

lemma Oh.conv {f} (h : Oh 0 f) {c : Lat → ℕ → ℝ} (k : ∀ L : Lat, L.l ≤ 10000 → ∑ s ∈ range L.M, c L s ^ 2 ≤ 1) :
    Oh 0 fun L x _ => ∑ s ∈ range L.M, c L s ^ 2 • f L x s := fun z => by
  --> ⊢ Oz z (fun x => x.L.h ^ 0) fun p => (fun L x x_1 => ∑ s ∈ range L.M, c L s ^ 2 • f L x s) p.L p.x p.m
  obtain ⟨K, K0, h⟩ := h.bound z
  --> K : ℝ;  K0 : K > 0
  --> h : ∀ (L : Lat), L.l ≤ 10000 → ∀ (x : L.S), ∀ m < L.M, (nm z) (f L x m) ≤ K * L.h ^ 0
  refine .of (Asymptotics.isBigO_const_mul_self K ..) fun p => ?_
  --> p : Pt  ⊢ (nm z) ((fun L x x_1 => ∑ s ∈ range L.M, c L s ^ 2 • f L x s) p.L p.x p.m) ≤ K * p.L.h ^ 0
  grw [← one_mul (K * _), ← k _ p.hl, sum_mul]
  --> ⊢ … ≤ ∑ i ∈ range p.L.M, c p.L i ^ 2 * (K * p.L.h ^ 0)
  exact (sn_sum ..).trans (sum_le_sum fun s hs => by grw [sn_smul' _ pos, h _ p.hl _ _ (mem_range.1 hs)])
lemma Oh.white {f} (h : Oh 0 f) {c : ∀ L : Lat, L.S → L.S → ℝ} (k : ∀ L : Lat, L.l ≤ 10000 → ∀ x, ∑ y, c L x y ^ 2 ≤ 1) :
    Oh 0 fun L x _ => ∑ y, c L x y • f L y 0 * MvPolynomial.X y := fun z => by
  --> ⊢ Oz z (fun x => x.L.h ^ 0) fun p => (fun L x x_1 => ∑ y, c L x y • f L y 0 * MvPolynomial.X y) p.L p.x p.m
  obtain ⟨K, K0, h⟩ := h.bound (1.4 * z)
  --> K : ℝ;  K0 : K > 0
  --> h : ∀ (L : Lat), L.l ≤ 10000 → ∀ (x : L.S), ∀ m < L.M, (nm (1.4 * z)) (f L x m) ≤ K * L.h ^ 0
  refine .of (Asymptotics.isBigO_const_mul_self (√(2.5 * z) * K) ..) fun p => le_of_sq pos ((Phi.white ..).trans ?_)
  --> p : Pt
  --> ⊢ 2.5 * ↑z * ∑ i, (nm (1.4 * z)) (c p.L p.x i • f p.L i 0) ^ 2 ≤ (√(2.5 * ↑z) * K * p.L.h ^ 0) ^ 2
  simp only [sn_smul, mul_pow, sq_abs]
  --> ⊢ 2.5 * ↑z * ∑ x, c p.L p.x x ^ 2 * (nm (1.4 * z)) (f p.L x 0) ^ 2 ≤ √(2.5 * ↑z) ^ 2 * K ^ 2 * (p.L.h ^ 0) ^ 2
  grw [h _ p.hl _ _ (NeZero.pos _), ← sum_mul, k _ p.hl, sq_sqrt pos]; /-> ⊢ 2.5 * ↑z * (1 * (K * p.L.h ^ 0) ^ 2) ≤ 2.5 * ↑z * K ^ 2 * (p.L.h ^ 0) ^ 2 -/ simp

namespace Lat
variable (L : Lat) (k : L.S)
def jj (s : ℕ) : ℝ := bc s * (1 - L.a) ^ s / (√2 * L.h)
def jt (s : ℕ) : ℝ := if s < L.M then L.jj s else 0
def Pw (t : L.S) (n : ℕ) : ℕ → P L.S := ∑ s ∈ range n, fun r => (L.jt s • L.ze (t - s)) ^ (r + 1)
def Vp : P L.S := L.a • ∑ t, L.Pw t L.M 0 ^ 4
def Jh : ℂ := ∑ s ∈ range L.M, (L.jt s * L.h) • stdAddChar ((s : L.S) * k)

lemma rt_pow : L.rt ^ 16 = L.a := rpow_inv_natCast_pow pos pos
lemma rt_le : L.rt ≤ 1 := rpow_le_one pos L.a_le pos
lemma _root_.Phi.cont_rt (l) {ε : ℝ} (h : 0 < ε) : ∀ᶠ L in cont l, L.rt ≤ ε :=
  (cont_lt l (f := (· ^ ((16 : ℕ)⁻¹ : ℝ))) (by fun_prop (disch := norm_num)) (by simpa)).mono fun _ => le_of_lt
lemma pow_M (h : 128 ≤ L.l) : (1 - L.a) ^ L.M ≤ 1e-55 := by
  have := sub_nonneg.2 L.a_le
  --> this : 0 ≤ 1 - L.a
  grw [one_sub_le_exp_neg, ← exp_nat_mul, show L.M * -L.a = L.l * -1 by rw [M_eq]; field, exp_nat_mul, exp_neg_one_lt_d9, pow_le_pow_of_le_one pos lin h]; /-> ⊢ 0.3678794412 ^ 128 ≤ 1e-55 -/ norm_num
lemma jj_sq (s) : L.jj s ^ 2 = bc s ^ 2 * ((1 - L.a) ^ s) ^ 2 / (2 * L.a) := by simp [jj, div_pow, mul_pow, h_sq]
lemma jt_le (s) : L.jt s ^ 2 ≤ (s + 1 : ℝ)⁻¹ / (2 * L.a) := by
  have := sub_nonneg.2 L.a_le
  --> this : 0 ≤ 1 - L.a
  rw [jt]; split_ifs
  --> h✝ : s < L.M  ⊢ L.jj s ^ 2 ≤ (↑s + 1)⁻¹ / (2 * L.a)
  · grw [jj_sq, bc_le, pow_le_one₀ this (sub_le_self _ pos)]; /-> ⊢ (↑s + 1)⁻¹ * 1 ^ 2 / (2 * L.a) ≤ (↑s + 1)⁻¹ / (2 * L.a) -/ simp
  --> h✝ : ¬s < L.M  ⊢ 0 ^ 2 ≤ (↑s + 1)⁻¹ / (2 * L.a)
  · simp; /-> ⊢ 0 ≤ (↑s + 1)⁻¹ / (2 * L.a) -/ positivity

lemma Jh_near (h : 128 ≤ L.l) (h1 : L.rt ≤ 1e-30) : 0 < ‖L.Jh k‖ ∧ |‖L.Jh k‖ ^ 2 - L.cv k| ≤ 1e-52 / L.a * L.w k ^ ((-(1 / 6) - 1) / 4 * 3 : ℝ) := by
  have a1 : L.a ≤ 1 / 2 := by grw [← rt_pow, h1]; /-> ⊢ 1e-30 ^ 16 ≤ 1 / 2 -/ norm_num
  set u := (1 - L.a) • stdAddChar k
  have n : ‖u‖ = 1 - L.a := by rw [norm_smul, norm_of_nonneg lin]; /-> ⊢ (1 - L.a) * ‖stdAddChar k‖ = 1 - L.a -/ simp
  have r : ‖1 - u‖ ^ 2 = (1 - L.a) * (L.a * L.w k) ^ 2 + L.a ^ 3 := by rw [norm_sub_sq_real, n, aw_sq]; simp [u, lap, cs]; /-> ⊢ 1 - 2 * ((1 - L.a) * (stdAddChar k).re) + (1 - L.a) ^ 2 = (1 - L.a) * (L.a ^ 2 + (2 - 2 * (stdAddChar k).re)) + L.a ^ 3 -/ ring
  have v1 : L.a ≤ L.a * L.w k := le_mul_of_one_le_right pos (L.one_le_w k)
  have v2 : L.a * L.om k ≤ L.a * L.w k * (1 + L.a * L.w k) := by
    rw [om, mul_assoc]; gcongr; /-> ⊢ √(1 + (L.a * L.w k) ^ 2 / 4) ≤ 1 + L.a * L.w k -/ exact sqrt_le_iff.2 ⟨pos, by nlinarith only [v1, L.a_pos]⟩
  have v3 : L.a * L.w k ≤ L.a * L.om k := by grw [w_le_om]
  have v4 : 1e-53 / (L.a * L.w k) + 2 ≤ 1e-52 / L.a * L.w k ^ ((-(1 / 6) - 1) / 4 * 3 : ℝ) := by
    have w1 := one_le_rpow (L.one_le_w k) (z := (8 : ℕ)⁻¹) pos
    --> w1 : 1 ≤ L.w k ^ (↑8)⁻¹
    have w2 := rpow_inv_natCast_pow (L.w_pos k).le (n := 8) pos
    --> w2 : (L.w k ^ (↑8)⁻¹) ^ 8 = L.w k
    have w3 : L.a * L.w k ≤ 3 * L.rt ^ 2 * L.w k ^ ((8 : ℕ)⁻¹ : ℝ) := le_of_pow_le_pow_left₀ (n := 8) pos pos (by
      --> ⊢ (L.a * L.w k) ^ 8 ≤ (3 * L.rt ^ 2 * L.w k ^ (↑8)⁻¹) ^ 8
      grw [mul_pow (3 * _), w2, pow_succ, pow_le_pow_left₀ pos (L.aw_le k), ← rt_pow]; /-> ⊢ 3 ^ 7 * (L.rt ^ 16 * L.w k) ≤ (3 * L.rt ^ 2) ^ 8 * L.w k -/ linarith only [(pos : 0 < L.rt ^ 16 * L.w k)])
    grw [h1] at w3
    --> w3 : L.a * L.w k ≤ 3 * 1e-30 ^ 2 * L.w k ^ (↑8)⁻¹
    rw [show (-(1 / 6) - 1) / 4 * 3 = ((8 : ℕ)⁻¹ : ℝ) - 1 by norm_num, rpow_sub_one pos]
    --> ⊢ 1e-53 / (L.a * L.w k) + 2 ≤ 1e-52 / L.a * (L.w k ^ (↑8)⁻¹ / L.w k)
    generalize L.w k ^ (_ : ℝ) = t at w1 w3
    --> t : ℝ;  w1 : 1 ≤ t;  w3 : L.a * L.w k ≤ 3 * 1e-30 ^ 2 * t
    --> ⊢ 1e-53 / (L.a * L.w k) + 2 ≤ 1e-52 / L.a * (t / L.w k)
    field_simp; /-> ⊢ 1e-53 + L.a * L.w k * 2 ≤ 1e-52 * t -/ linarith only [w1, w3]
  have t := bc_tail (n.trans_lt (sub_lt_self _ pos)) L.M
  --> t : ‖(1 - u) * (((1 - u) ^ ↑(1 / 2))⁻¹ - ∑ s ∈ range L.M, ↑(bc s) * u ^ s)‖ ≤ 2 * bc L.M * ‖u‖ ^ L.M
  have e : ‖∑ s ∈ range L.M, bc s * u ^ s‖ = √2 * ‖L.Jh k‖ := by
    rw [← norm_smul_of_nonneg pos, Jh, smul_sum]; congr! 2 with s hs
    --> s : ℕ;  hs : s ∈ range L.M  ⊢ ↑(bc s) * u ^ s = √2 • (L.jt s * L.h) • stdAddChar (↑s * k)
    rw [jt, if_pos (mem_range.1 hs), smul_smul, smul_pow, ← AddChar.map_nsmul_eq_pow, ← Complex.real_smul, smul_smul, jj, nsmul_eq_mul]; congr 1; /-> ⊢ bc s * (1 - L.a) ^ s = √2 * (bc s * (1 - L.a) ^ s / (√2 * L.h) * L.h) -/ field
  have : 0 < 1 - L.a := lin
  grw [norm_mul, ← abs_norm_sub_norm_le _⁻¹, e, n, L.pow_M h, show bc L.M ≤ L.h from le_of_sq pos (by grw [bc_le, h_sq, M_eq, ← one_le_l]; field_simp; /-> t : ‖1 - u‖ * |‖((1 - u) ^ ↑(1 / 2))⁻¹‖ - √2 * ‖L.Jh k‖| ≤ 2 * bc L.M * 1e-55  ⊢ 1 ≤ 1 + L.a -/ simp [L.a_pos.le]),
    norm_inv, Complex.norm_cpow_real, ← sqrt_eq_rpow] at t
  --> t : ‖1 - u‖ * |(√‖1 - u‖)⁻¹ - √2 * ‖L.Jh k‖| ≤ 2 * L.h * 1e-55
  grw [← v4, cv, mul_assoc]
  --> ⊢ 0 < ‖L.Jh k‖ ∧ |‖L.Jh k‖ ^ 2 - (2 * (L.a * L.om k))⁻¹| ≤ 1e-53 / (L.a * L.w k) + 2
  have a0 := L.a_pos; have R0 := norm_nonneg (1 - u)
  --> a0 : 0 < L.a;  R0 : 0 ≤ ‖1 - u‖
  generalize ‖1 - u‖ = R, L.a * L.w k = v, L.a * L.om k = o, ‖L.Jh k‖ = i at r v1 v2 v3 t R0 ⊢
  --> R v o i : ℝ;  r : R ^ 2 = (1 - L.a) * v ^ 2 + L.a ^ 3;  v1 : L.a ≤ v;  v2 : o ≤ v * (1 + v)
  --> v3 : v ≤ o;  t : R * |(√R)⁻¹ - √2 * i| ≤ 2 * L.h * 1e-55;  R0 : 0 ≤ R
  --> ⊢ 0 < i ∧ |i ^ 2 - (2 * o)⁻¹| ≤ 1e-53 / v + 2
  have v0 := a0.trans_le v1; have o0 := v0.trans_le v3
  --> v0 : 0 < v;  o0 : 0 < o
  have p : L.a ^ 2 ≤ v ^ 2 := by gcongr
  have r1 : L.a ≤ R := le_of_sq R0 (by grw [r, ← p]; /-> ⊢ L.a ^ 2 ≤ (1 - L.a) * L.a ^ 2 + L.a ^ 3 -/ linarith only)
  have r2 : R ≤ v := le_of_sq pos (by linear_combination r + L.a * p)
  have r3 : (1 - L.a) * v ≤ R := le_of_sq R0 (by linarith only [r, (pos : 0 < L.a ^ 3 + L.a * (1 - L.a) * v ^ 2)])
  have R0 := a0.trans_le r1
  --> R0 : 0 < R
  have t : |1 - √2 * i * √R| ≤ 2e-55 := by
    grw [Lat.h, r1, ← le_div_iff₀' R0] at t
    --> t : |(√R)⁻¹ - √2 * i| ≤ 2 * √R * 1e-55 / R
    convert abs_mul_le' t (abs_of_nonneg (sqrt_nonneg R)).le using 1 <;> field_simp; rw [sq_sqrt R0.le]; /-> ⊢ 2e-55 * R = 2 * R * 1e-55 -/ ring
  rw [abs_le] at t
  --> t : -2e-55 ≤ 1 - √2 * i * √R ∧ 1 - √2 * i * √R ≤ 2e-55
  have q : (√2 * i * √R) ^ 2 = 2 * i ^ 2 * R := by simp [mul_pow, R0.le]
  refine ⟨pos_of_mul_pos_right (by linarith only [t] : 0 < √2 * √R * i) pos, abs_le.2 ⟨?_, ?_⟩⟩
  --> ⊢ -(1e-53 / v + 2) ≤ i ^ 2 - (2 * o)⁻¹
  · grw [← (by field_simp; nlinarith only [t, q] : (1 - 1e-54) / (2 * R) ≤ i ^ 2), r2, ← v3]; field_simp; /-> ⊢ -(2 * (1e-53 + v * 2)) ≤ 1 - 1e-54 - 1 -/ linarith only [v0]
  --> ⊢ i ^ 2 - (2 * o)⁻¹ ≤ 1e-53 / v + 2
  · grw [(by field_simp; nlinarith only [t, q] : i ^ 2 ≤ (1 + 1e-54) / (2 * R)), ← r3, v2, ← (by field_simp; nlinarith only [a0, a1] : (1 + 2 * L.a)⁻¹ ≤ 1 - L.a), v1]
    --> ⊢ (1 + 1e-54) / (2 * ((1 + 2 * v)⁻¹ * v)) - (2 * (v * (1 + v)))⁻¹ ≤ 1e-53 / v + 2
    field_simp; /-> ⊢ (1 + 1e-54) * (1 + 2 * v) * (1 + v) - 1 ≤ 2 * (1 + v) * (1e-53 + 2 * v) -/ nlinarith only [v0]

lemma Vp_close (h : 128 ≤ L.l ∧ L.l ≤ 10000) (h1 : L.rt ≤ 1e-30) : ∃ U : L.S → L.S → ℝ,
    (∀ f : L.S → ℝ, (∀ k, f (-k) = f k) → ∀ x y, ∑ k, f k * (U x k * U y k) = ker f (x - y)) ∧ nm 11 (L.Vk L.j 4 - Gam U L.Vp) ≤ 9e-19 := by
  obtain ⟨i0, i1⟩ := forall_and.1 (L.Jh_near · h.1 h1)
  --> i0 : ∀ (x : L.S), 0 < ‖L.Jh x‖
  --> i1 : ∀ (x : L.S), |‖L.Jh x‖ ^ 2 - L.cv x| ≤ 1e-52 / L.a * L.w x ^ ((-(1 / 6) - 1) / 4 * 3)
  have c (k) : L.Jh (-k) = conj (L.Jh k) := by simp [Jh, AddChar.map_neg_eq_conj]
  let i (k) := ‖L.Jh k‖
  have ev (k) : i (-k) = i k := by simp [i, c]
  have e (φ : ℂ →ₗ[ℝ] ℝ) (x k : L.S) : ∑ t ∈ range L.M, ∑ s ∈ range L.M, L.jt t * L.h * (L.jt s * L.h) * φ (stdAddChar ((x - (t : L.S) + (s : L.S)) * k)) = i k ^ 2 * φ (stdAddChar (x * k)) := by
    simp only [← smul_eq_mul _ (φ _), ← map_smul, ← map_sum]; congr 1
    --> ⊢ ∑ x_1 ∈ range L.M, ∑ x_2 ∈ range L.M, (L.jt x_1 * L.h * (L.jt x_2 * L.h)) • stdAddChar ((x - ↑x_1 + ↑x_2) * k) = i k ^ 2 • stdAddChar (x * k)
    rw [Complex.real_smul, Complex.ofReal_pow, ← Complex.mul_conj', ← c, Jh, Jh, mul_sum]; simp only [sum_mul]
    --> ⊢ … = ∑ x_1 ∈ range L.M, ∑ i ∈ range L.M, (L.jt i * L.h) • stdAddChar (↑i * k) * (L.jt x_1 * L.h) • stdAddChar (↑x_1 * -k) * stdAddChar (x * k)
    under t; under s; simp [sub_eq_add_neg, add_mul, AddChar.map_add_eq_mul]; /-> t : ℕ;  x✝¹ : t ∈ range L.M;  s : ℕ;  x✝ : s ∈ range L.M  ⊢ ↑(L.jt t) * ↑L.h * (↑(L.jt s) * ↑L.h) * (stdAddChar (x * k) * stdAddChar (-(↑t * k)) * stdAddChar (↑s * k)) = ↑(L.jt s) * ↑L.h * stdAddChar (↑s * k) * (↑(L.jt t) * ↑L.h * stdAddChar (-(↑t * k))) * stdAddChar (x * k) -/ ring
  change ∀ k, 0 < i k at i0; change ∀ k, |i k ^ 2 - _| ≤ _ at i1
  --> i1 : ∀ (k : L.S), |i k ^ 2 - L.cv k| ≤ 1e-52 / L.a * L.w k ^ ((-(1 / 6) - 1) / 4 * 3)
  clear_value i
  refine ⟨fun y k => ∑ s ∈ range L.M, L.jt s * L.h * hart (y + (s : L.S)) k / i k, fun f hf x y => ?_, ?_⟩
  --> f : L.S → ℝ;  hf : ∀ (k : L.S), f (-k) = f k;  x y : L.S
  --> ⊢ ∑ k, f k * ((fun y k => ∑ s ∈ range L.M, L.jt s * L.h * hart (y + ↑s) k / i k) x k * (fun y k => ∑ s ∈ range L.M, L.jt s * L.h * hart (y + ↑s) k / i k) y k) = ker f (x - y)
  · calc _ = ∑ t ∈ range L.M, ∑ s ∈ range L.M, L.jt t * L.h * (L.jt s * L.h) * ker (f / i ^ 2) (x + (s : L.S) - (y + (t : L.S))) := by
          simp only [← hart_ker (f := f / i ^ 2) _ _ (by simp [hf, ev]), mul_sum]; simp only [sum_mul, mul_sum]
          --> ⊢ ∑ x_1, ∑ x_2 ∈ range L.M, ∑ i_1 ∈ range L.M, f x_1 * (L.jt i_1 * L.h * hart (x + ↑i_1) x_1 / i x_1 * (L.jt x_2 * L.h * hart (y + ↑x_2) x_1 / i x_1)) = ∑ x_1 ∈ range L.M, ∑ x_2 ∈ range L.M, ∑ i_1, L.jt x_1 * L.h * (L.jt x_2 * L.h) * ((f / i ^ 2) i_1 * (hart (x + ↑x_2) i_1 * hart (y + ↑x_1) i_1))
          rw [← sum_comm_cycle]; under t; under s; under k; simp; /-> t : ℕ;  x✝² : t ∈ range L.M;  s : ℕ;  x✝¹ : s ∈ range L.M;  k : L.S;  x✝ : k ∈ univ  ⊢ f k * (L.jt s * L.h * hart (x + ↑s) k / i k * (L.jt t * L.h * hart (y + ↑t) k / i k)) = L.jt t * L.h * (L.jt s * L.h) * (f k / i k ^ 2 * (hart (x + ↑s) k * hart (y + ↑t) k)) -/ ring
      _ = _ := by
          simp only [ker, sum_div, mul_sum]; rw [sum_comm_cycle]; under k
          --> k : ZMod L.M;  x✝ : k ∈ univ
          --> ⊢ ∑ x_1 ∈ range L.M, ∑ y_1 ∈ range L.M, L.jt x_1 * L.h * (L.jt y_1 * L.h) * ((f / i ^ 2) k * cs ((x + ↑y_1 - (y + ↑x_1)) * k) / ↑L.M) = f k * cs ((x - y) * k) / ↑L.M
          have := i0 k
          --> this : 0 < i k
          convert congr(f k / i k ^ 2 / L.M * $(e Complex.reLm (x - y) k)) using 1
          --> ⊢ … = f k / i k ^ 2 / ↑L.M * ∑ t ∈ range L.M, ∑ s ∈ range L.M, L.jt t * L.h * (L.jt s * L.h) * Complex.reLm (stdAddChar ((x - y - ↑t + ↑s) * k))
          · simp only [mul_sum]; under t; under s; simp [cs]; /-> t : ℕ;  x✝¹ : t ∈ range L.M;  s : ℕ;  x✝ : s ∈ range L.M  ⊢ L.jt t * L.h * (L.jt s * L.h) * (f k / i k ^ 2 * (stdAddChar ((x + ↑s - (y + ↑t)) * k)).re / (↑L.l * ↑L.n)) = f k / i k ^ 2 / (↑L.l * ↑L.n) * (L.jt t * L.h * (L.jt s * L.h) * ….re) -/ ring_nf
          --> ⊢ f k * cs ((x - y) * k) / ↑L.M = f k / i k ^ 2 / ↑L.M * (i k ^ 2 * Complex.reLm (stdAddChar ((x - y) * k)))
          · simp [cs]; /-> ⊢ f k * (stdAddChar ((x - y) * k)).re / (↑L.l * ↑L.n) = f k / i k ^ 2 / (↑L.l * ↑L.n) * (i k ^ 2 * (stdAddChar ((x - y) * k)).re) -/ field
  --> ⊢ (nm 11) (L.Vk L.j 4 - (Gam fun y k => ∑ s ∈ range L.M, L.jt s * L.h * hart (y + ↑s) k / i k) L.Vp) ≤ 9e-19
  rw [show Gam _ L.Vp = L.Vk i 4 by
    simp only [Vp, Vk, map_smul, map_sum, map_pow]; congr! 3 with x
    --> x : L.S;  a✝ : x ∈ univ  ⊢ … (L.Pw x L.M 0) = lf fun q => hart x q * i q
    simp [Pw, ze, lf, smul_sum, smul_smul]; rw [sum_comm]; under k
    --> k : L.S;  x✝ : k ∈ univ
    --> ⊢ ∑ x_1 ∈ range L.M, (L.jt x_1 * L.h * ∑ s ∈ range L.M, L.jt s * L.h * hart (x - ↑x_1 + ↑s) k / i k) • X k = (hart x k * i k) • X k
    have := i0 k
    --> this : 0 < i k
    rw [← sum_smul]; congr 1
    --> ⊢ ∑ i_1 ∈ range L.M, L.jt i_1 * L.h * ∑ s ∈ range L.M, L.jt s * L.h * hart (x - ↑i_1 + ↑s) k / i k = hart x k * i k
    convert congr((i k * √L.M)⁻¹ * $(e (Complex.reLm + Complex.imLm) x k)) using 1
    --> ⊢ … = (i k * √↑L.M)⁻¹ * ∑ t ∈ range L.M, ∑ s ∈ range L.M, L.jt t * L.h * (L.jt s * L.h) * (Complex.reLm + Complex.imLm) (stdAddChar ((x - ↑t + ↑s) * k))
    · simp only [mul_sum]; under t; under s; simp [hart, cs, sn]; /-> t : ℕ;  x✝¹ : t ∈ range L.M;  s : ℕ;  x✝ : s ∈ range L.M  ⊢ L.jt t * L.h * (L.jt s * L.h * (((stdAddChar ((x - ↑t + ↑s) * k)).re + (stdAddChar ((x - ↑t + ↑s) * k)).im) / (√↑L.l * √↑L.n)) / i k) = (√↑L.n)⁻¹ * (√↑L.l)⁻¹ * (i k)⁻¹ * (L.jt t * L.h * (L.jt s * L.h) * ((stdAddChar ((x - ↑t + ↑s) * k)).re + (stdAddChar ((x - ↑t + ↑s) * k)).im)) -/ ring
    --> ⊢ hart x k * i k = (i k * √↑L.M)⁻¹ * (i k ^ 2 * (Complex.reLm + Complex.imLm) (stdAddChar (x * k)))
    · simp [hart, cs, sn]; /-> ⊢ ((stdAddChar (x * k)).re + (stdAddChar (x * k)).im) / (√↑L.l * √↑L.n) * i k = (√↑L.n)⁻¹ * (√↑L.l)⁻¹ * (i k)⁻¹ * (i k ^ 2 * ((stdAddChar (x * k)).re + (stdAddChar (x * k)).im)) -/ field]
  --> ⊢ (nm 11) (L.Vk L.j 4 - L.Vk i 4) ≤ 9e-19
  have f1 := L.four (f := i * i - L.cv) (q := 1 / 6) (c := 1e-52) pos lin pos (by simp [ev]) fun k => le_trans (by simp [sq]) (i1 k)
  --> f1 : L.a * ∑ x, ker (i * i - L.cv) x ^ 4 ≤ 1e-52 ^ 4 * (7 / (1 / 6)) ^ 3
  have f2 := L.four (f := L.j * i - L.cv) (q := 1 / 6) (c := 1e-52) pos lin pos (by simp [ev]) fun k => le_trans (by
    --> k : L.S  ⊢ |(L.j * i - L.cv) k| ≤ |i k ^ 2 - L.cv k|
    have := i0 k; have : 0 ≤ L.j k := sqrt_nonneg _
    simp [← j_sq, ← sq_le_sq]; linarith only [(pos : 0 ≤ (i k - L.j k) ^ 2 * (i k * (i k + 2 * L.j k)))]) (i1 k)
  --> f2 : L.a * ∑ x, ker (L.j * i - L.cv) x ^ 4 ≤ 1e-52 ^ 4 * (7 / (1 / 6)) ^ 3
  have p (f : L.S → ℝ) (x) : |ker f x ^ 4 - ker L.cv x ^ 4| ≤ 32e-51 * (ker L.cv x ^ 4 + 1e51 ^ 4 * ker (f - L.cv) x ^ 4) := by
    rw [← mul_pow, show ker f x = ker L.cv x + 1e-51 * (1e51 * ker (f - L.cv) x) by simp [ker, sub_mul]; /-> ⊢ (∑ k, f k * cs (x * k)) / (↑L.l * ↑L.n) = (∑ k, L.cv k * cs (x * k)) / (↑L.l * ↑L.n) + 1e-51 * (1e51 * ((∑ x_1, f x_1 * cs (x * x_1) - ∑ x_1, L.cv x_1 * cs (x * x_1)) / (↑L.l * ↑L.n))) -/ ring]
    --> ⊢ |(ker L.cv x + 1e-51 * (1e51 * ker (f - L.cv) x)) ^ 4 - ker L.cv x ^ 4| ≤ 32e-51 * (ker L.cv x ^ 4 + (1e51 * ker (f - L.cv) x) ^ 4)
    generalize ker L.cv x = a, 1e51 * ker _ x = b
    --> a b : ℝ  ⊢ |(a + 1e-51 * b) ^ 4 - a ^ 4| ≤ 32e-51 * (a ^ 4 + b ^ 4)
    have : max |a| |b| ^ 4 ≤ a ^ 4 + b ^ 4 := by cases max_choice |a| |b| <;> simp [*, Even.pow_abs ⟨2, rfl⟩] <;> positivity
    have k1 := le_max_left |a| |b|; have k2 := le_max_right |a| |b|; have := (abs_nonneg _).trans k1
    --> k1 : |a| ≤ max |a| |b|;  k2 : |b| ≤ max |a| |b|;  this : 0 ≤ max |a| |b|
    generalize max |a| |b| = m at *
    --> m : ℝ;  this✝ : m ^ 4 ≤ a ^ 4 + b ^ 4;  k1 : |a| ≤ m;  k2 : |b| ≤ m;  this : 0 ≤ m
    grw [abs_pow_sub_pow_le, add_sub_cancel_left, abs_add_le, abs_mul, k1, k2, abs_of_pos pos, max_le (c := 2 * m) lin lin]; norm_num; /-> ⊢ 1 / 1000000000000000000000000000000000000000000000000000 * m * 4 * (2 * m) ^ 3 ≤ 1 / 31250000000000000000000000000000000000000000000000 * (a ^ 4 + b ^ 4) -/ linarith
  have p (f) := abs_le.1 (abs_sum_le' (s := univ) fun x _ => p f x)
  --> p : ∀ (f : L.S → ℝ), -∑ i, 32e-51 * (ker L.cv i ^ 4 + 1e51 ^ 4 * ker (f - L.cv) i ^ 4) ≤ ∑ i, (ker f i ^ 4 - ker L.cv i ^ 4) ∧ ∑ i, (ker f i ^ 4 - ker L.cv i ^ 4) ≤ ∑ i, 32e-51 * (ker L.cv i ^ 4 + 1e51 ^ 4 * ker (f - L.cv) i ^ 4)
  simp only [sum_sub_distrib, ← mul_sum, sum_add_distrib] at p
  --> p : ∀ (f : L.S → ℝ), -(32e-51 * (∑ x, ker L.cv x ^ 4 + 1e51 ^ 4 * ∑ i, ker (f - L.cv) i ^ 4)) ≤ ∑ x, ker f x ^ 4 - ∑ x, ker L.cv x ^ 4 ∧ ∑ x, ker f x ^ 4 - ∑ x, ker L.cv x ^ 4 ≤ 32e-51 * (∑ x, ker L.cv x ^ 4 + 1e51 ^ 4 * ∑ i, ker (f - L.cv) i ^ 4)
  refine le_of_sq pos (le_trans (b := (L.l : ℝ) * 24 * 11 ^ 4 * 1e-46) ?_ (by grw [h.2]; /-> ⊢ ↑10000 * 24 * 11 ^ 4 * 1e-46 ≤ 9e-19 ^ 2 -/ norm_num))
  --> ⊢ (nm 11) (L.Vk L.j 4 - L.Vk i 4) ^ 2 ≤ ↑L.l * 24 * 11 ^ 4 * 1e-46
  rw [← PSD.q_eq, PSD.q_sub]
  --> ⊢ (fock 11).q (L.Vk L.j 4) - 2 * ((fock 11).ip (L.Vk L.j 4)) (L.Vk i 4) + (fock 11).q (L.Vk i 4) ≤ ↑L.l * 24 * 11 ^ 4 * 1e-46
  simp only [PSD.q, fock_ip, L.ip_Vk ev ev, L.ip_Vk L.j_neg ev, L.ip_Vk L.j_neg L.j_neg, j_sq]
  --> ⊢ ↑(Nat.factorial 4) * ↑11 ^ 4 * ↑L.l * (L.a * ∑ x, ker L.cv x ^ 4) - 2 * (↑(Nat.factorial 4) * ↑11 ^ 4 * ↑L.l * (L.a * ∑ x, ker (L.j * i) x ^ 4)) + ↑(Nat.factorial 4) * ↑11 ^ 4 * ↑L.l * (L.a * ∑ x, ker (i * i) x ^ 4) ≤ ↑L.l * 24 * 11 ^ 4 * 1e-46
  norm_num [Nat.factorial]
  --> ⊢ 351384 * ↑L.l * (L.a * ∑ x, ker L.cv x ^ 4) - 2 * (351384 * ↑L.l * (L.a * ∑ x, ker (L.j * i) x ^ 4)) + 351384 * ↑L.l * (L.a * ∑ x, ker (i * i) x ^ 4) ≤ ↑L.l * 24 * 14641 * (1 / 10000000000000000000000000000000000000000000000)
  linear_combination (norm := skip) (L.l : ℝ) * 24 * 11 ^ 4 * (L.a * ((p (i * i)).2 + 2 * (p (L.j * i)).1) + 32e-51 * (3 * L.four_cv + 1e51 ^ 4 * (f1 + 2 * f2)))
  linarith only [L.one_le_l]

/-- The amplitude of the interaction, with `k + 1` particles still to come. -/
def EA (k : ℕ) (f : ℕ → ℝ) : Word → ℝ
  | [] => if k = 0 then ∑ s ∈ range L.M, L.a * L.jt s * f s else 0
  | false :: w => EA k (fun s => f (s + 1)) w
  | true :: w => if k = 0 then 0 else EA (k - 1) (fun s => L.jt (s + 1) * f (s + 1)) w

def cre : (Word → ℝ) →ₗ[ℝ] P L.S := ∑ y, .mulRight ℝ (L.ze y) ∘ₗ L.loc y

lemma cre_EA : (24 : ℝ) • L.cre (L.EA 3 1) = L.a • ∑ t, nw (L.Pw t L.M) 4 := by
  have e (m : ℕ) (x : L.S) (k f) (hk : k ≤ 3) : (k.factorial : ℝ) • L.poly x m (L.EA k f) =
      ∑ s ∈ range L.M, (L.a * L.jt s * f (s + m)) • nw (L.Pw (x + m + s) (s + 1 + m) - L.Pw (x + m + s) (s + 1)) k := by
    induction m generalizing x k f with
    --> ⊢ ↑k.factorial • (L.poly x 0) (L.EA k f) = ∑ s ∈ range L.M, (L.a * L.jt s * f (s + 0)) • nw (L.Pw (x + ↑0 + ↑s) (s + 1 + 0) - L.Pw (x + ↑0 + ↑s) (s + 1)) k
    | zero => interval_cases k <;> simp [EA, nw, sum_smul]
    | succ m ih =>
      --> ih : ∀ (x : L.S) (k : ℕ) (f : ℕ → ℝ), k ≤ 3 → ↑k.factorial • (L.poly x m) (L.EA k f) = ∑ s ∈ range L.M, (L.a * L.jt s * f (s + m)) • nw (L.Pw (x + ↑m + ↑s) (s + 1 + m) - L.Pw (x + ↑m + ↑s) (s + 1)) k
      --> ⊢ ↑k.factorial • (L.poly x (m + 1)) (L.EA k f) = ∑ s ∈ range L.M, (L.a * L.jt s * f (s + (m + 1))) • nw (L.Pw (x + ↑(m + 1) + ↑s) (s + 1 + (m + 1)) - L.Pw (x + ↑(m + 1) + ↑s) (s + 1)) k
      simp only [poly_succ', EA, smul_add, ih _ _ _ hk]
      --> ⊢ ∑ s ∈ range L.M, (L.a * L.jt s * f (s + m + 1)) • nw (L.Pw (x + 1 + ↑m + ↑s) (s + 1 + m) - L.Pw (x + 1 + ↑m + ↑s) (s + 1)) k + ↑k.factorial • (((L.poly (x + 1) m) fun w => if k = 0 then 0 else L.EA (k - 1) (fun s => L.jt (s + 1) * f (s + 1)) w) * L.ze x) = …
      obtain _ | k := k
      --> hk : 0 ≤ 3
      --> ⊢ ∑ s ∈ range L.M, (L.a * L.jt s * f (s + m + 1)) • nw … 0 + ↑(Nat.factorial 0) • (((L.poly (x + 1) m) fun w => if 0 = 0 then 0 else L.EA (0 - 1) (fun s => L.jt (s + 1) * f (s + 1)) w) * L.ze x) = ∑ s ∈ range L.M, (L.a * L.jt s * f (s + (m + 1))) • nw … 0
      · simp [nw, ← Pi.zero_def, add_assoc]
      --> hk : k + 1 ≤ 3
      --> ⊢ ∑ s ∈ range L.M, (L.a * L.jt s * f (s + m + 1)) • nw … (k + 1) + ↑(k + 1).factorial • (((L.poly (x + 1) m) fun w => if k + 1 = 0 then 0 else L.EA (k + 1 - 1) (fun s => L.jt (s + 1) * f (s + 1)) w) * L.ze x) = ∑ s ∈ range L.M, (L.a * L.jt s * f (s + (m + 1))) • nw … (k + 1)
      simp only [k.succ_ne_zero, if_false, Nat.add_sub_cancel, Nat.factorial_succ, Nat.cast_mul, mul_smul (↑(k + 1) : ℝ), ← smul_mul_assoc, ih _ k _ (by omega)]
      --> ⊢ … + (↑(k + 1) • ∑ s ∈ range L.M, (L.a * L.jt s * (L.jt (s + m + 1) * f (s + m + 1))) • nw (L.Pw (x + 1 + ↑m + ↑s) (s + 1 + m) - L.Pw (x + 1 + ↑m + ↑s) (s + 1)) k) * L.ze x = …
      rw [smul_sum, sum_mul, ← sum_add_distrib]; under s
      --> s : ℕ;  x✝ : s ∈ range L.M  ⊢ … + ↑(k + 1) • … * L.ze x = …
      rw [← add_assoc (s + 1) m, Pw.eq_1 _ _ (_ + m + 1), sum_range_succ, ← Pw, add_sub_right_comm, nw_succ _ _ (by omega)]
      --> ⊢ … = (L.a * L.jt s * f (s + (m + 1))) • (nw (L.Pw (x + ↑(m + 1) + ↑s) (s + 1 + m) - L.Pw (x + ↑(m + 1) + ↑s) (s + 1)) (k + 1) + (↑k + 1) * L.jt (s + 1 + m) • L.ze (x + ↑(m + 1) + ↑s - ↑(s + 1 + m)) * nw (L.Pw (x + ↑(m + 1) + ↑s) (s + 1 + m) - L.Pw (x + ↑(m + 1) + ↑s) (s + 1)) k)
      simp [smul_eq_C_mul]; ring_nf
  have t (t s) : L.Pw t (s + 1 + (L.M - 1)) = L.Pw t L.M := by
    rw [add_assoc, add_comm 1, M_succ, add_comm, Pw, sum_range_add]; /-> ⊢ ((∑ x ∈ range L.M, fun r => (L.jt x • L.ze (t - ↑x)) ^ (r + 1)) + ∑ x ∈ range s, fun r => (L.jt (L.M + x) • L.ze (t - ↑(L.M + x))) ^ (r + 1)) = L.Pw t L.M -/ simp [Pw, jt, ← Pi.zero_def]
  let g (t s) := nw (L.Pw t L.M - L.Pw t s) 4
  calc _ = L.a • ∑ s ∈ range L.M, ∑ y, (g (y + s) s - g (y + s) (s + 1)) := by
        rw [sum_comm, cre, LinearMap.sum_apply, smul_sum, smul_sum]; under y
        --> y : L.S;  x✝ : y ∈ univ
        --> ⊢ 24 • (LinearMap.mulRight ℝ (L.ze y) ∘ₗ L.loc y) (L.EA 3 1) = L.a • ∑ x ∈ range L.M, (g (y + ↑x) x - g (y + ↑x) (x + 1))
        convert congr((4 : ℝ) • $(e (L.M - 1) (y + 1) 3 1 le_rfl) * L.ze y) using 1
        --> ⊢ … = 4 • ↑(Nat.factorial 3) • (L.poly (y + 1) (L.M - 1)) (L.EA 3 1) * L.ze y
        · norm_num [loc, smul_smul, Nat.factorial]
        --> ⊢ … = (4 • ∑ s ∈ range L.M, (L.a * L.jt s * 1 (s + (L.M - 1))) • nw (L.Pw (y + 1 + ↑(L.M - 1) + ↑s) (s + 1 + (L.M - 1)) - L.Pw (y + 1 + ↑(L.M - 1) + ↑s) (s + 1)) 3) * L.ze y
        simp only [t, M_wrap, smul_sum, sum_mul, g]; under s
        --> s : ℕ;  x✝ : s ∈ range L.M
        --> ⊢ L.a • (nw (L.Pw (y + ↑s) L.M - L.Pw (y + ↑s) s) 4 - nw (L.Pw (y + ↑s) L.M - L.Pw (y + ↑s) (s + 1)) 4) = 4 • (L.a * L.jt s * 1 (s + (L.M - 1))) • nw (L.Pw (y + ↑s) L.M - L.Pw (y + ↑s) (s + 1)) 3 * L.ze y
        have := nw_succ (L.Pw (y + s) L.M - L.Pw (y + s) (s + 1)) (L.jt s • L.ze y) le_rfl
        --> this : nw (L.Pw (y + ↑s) L.M - L.Pw (y + ↑s) (s + 1) + fun r => (L.jt s • L.ze y) ^ (r + 1)) (3 + 1) = nw (L.Pw (y + ↑s) L.M - L.Pw (y + ↑s) (s + 1)) (3 + 1) + (↑3 + 1) * L.jt s • L.ze y * nw (L.Pw (y + ↑s) L.M - L.Pw (y + ↑s) (s + 1)) 3
        rw [show _ - _ + _ = L.Pw (y + s) L.M - L.Pw (y + s) s by simp [Pw, sum_range_succ]; ring] at this
        --> this : nw (L.Pw (y + ↑s) L.M - L.Pw (y + ↑s) s) (3 + 1) = …
        simp [this, smul_eq_C_mul, map_ofNat]; /-> ⊢ MvPolynomial.C L.a * ((3 + 1) * (MvPolynomial.C (L.jt s) * L.ze y) * …) = 4 * (MvPolynomial.C L.a * MvPolynomial.C (L.jt s) * nw (L.Pw (y + ↑s) L.M - L.Pw (y + ↑s) (s + 1)) 3) * L.ze y -/ ring
    _ = _ := by
        rw [sum_congr rfl fun (s : ℕ) _ => sum_shift (s : L.S) fun t => g t s - g t (s + 1), sum_comm]
        --> ⊢ L.a • ∑ y, ∑ x ∈ range L.M, (g y x - g y (x + 1)) = L.a • ∑ t, nw (L.Pw t L.M) 4
        simp only [sum_range_sub']; /-> ⊢ L.a • ∑ x, (g x 0 - g x L.M) = L.a • ∑ t, nw (L.Pw t L.M) 4 -/ simp [g, Pw, nw]

lemma ml_close {l} (hl : l ≤ 10000) : ∀ᶠ L in cont l, nm 11 (L.Vp - (24 : ℝ) • L.cre (L.EA 3 1)) ≤ 1e-20 := by
  let c (L : Lat) (s) := L.rt / 200 * (L.jt s * L.h)
  have c1 (L s) : c L s ^ 2 ≤ (L.rt / 200) ^ 2 * (s + 1 : ℝ)⁻¹ := by simp only [c, mul_pow]; grw [jt_le, h_sq]; field_simp; simp
  have c2 (L : Lat) (h : L.l ≤ 10000) : ∑ s ∈ range L.M, c L s ^ 2 ≤ 1 := by
    have k : ∑ s ∈ range L.M, (s + 1 : ℝ)⁻¹ ≤ _ := le_trans (by simp [harmonic]) (harmonic_le_one_add_log L.M)
    --> k : ∑ s ∈ range L.M, (↑s + 1)⁻¹ ≤ 1 + log ↑L.M
    have := L.hl
    --> this : 0 < L.l
    grw [c1, ← mul_sum, k, show (L.M : ℝ) = L.l * (L.rt ^ 2)⁻¹ ^ 8 by rw [M_eq, ← rt_pow]; ring, log_mul pos pos, log_pow, log_le_self pos, log_le_self pos, h]
    --> ⊢ (L.rt / 200) ^ 2 * (1 + (↑10000 + ↑8 * (L.rt ^ 2)⁻¹)) ≤ 1
    field_simp; grw [rt_le]; /-> ⊢ 1 ^ 2 + (1 ^ 2 * ↑10000 + ↑8) ≤ 200 ^ 2 -/ norm_num
  have r (L : Lat) (x : L.S) {V : Type} [AddCommMonoid V] (f : ℕ → V) : ∑ s ∈ range L.M, f s = ∑ y, f (x - y).val :=
    (sum_nbij' (fun y => (x - y).val) (x - ·) (by simp [val_lt]) (by simp) (by simp) (by simp +contextual [Nat.mod_eq_of_lt]) (by simp)).symm
  have p0 : Oh 0 fun L x _ => (L.rt / 200) • L.Pw x L.M 0 := (Oh.one.white (c := fun L x y => c L (x - y).val) fun L h x => (r ..).ge.trans (c2 L h)).congr
    fun L x _ => by simp [Pw, r L x, ze, smul_sum, smul_smul, c]
  --> p0 : Oh 0 fun L x x_1 => (L.rt / 200) • L.Pw x L.M 0
  have x := Oh.X fun _ x m => x - m
  --> x : Oh 0 fun L x m => X (x - ↑m)
  have p1 : Oh 0 fun L x _ => (L.rt / 200) ^ 2 • L.Pw x L.M 1 := ((x.mul x).conv c2).congr fun L x _ => by
    --> L : Lat;  x : L.S
    --> ⊢ (L.rt / 200) ^ 2 • L.Pw x L.M 1 = ∑ s ∈ range L.M, c L s ^ 2 • (X (x - ↑s) * X (x - ↑s))
    simp [Pw, ze, smul_sum, smul_smul, c, ← sq, smul_pow, mul_pow]
  --> p1 : Oh 0 fun L x x_1 => (L.rt / 200) ^ 2 • L.Pw x L.M 1
  have x := Oh.X fun _ x _ => x
  --> x : Oh 0 fun L x m => X x
  have v := x.smul' c (K := 1) fun L s => abs_le_of_sq_le_sq (by grw [c1, rt_le, ← s.zero_le]; norm_num) pos
  --> v : Oh 0 fun L x m => c L m • X x
  have p0 := p0.comp fun _ x m => x + m
  --> p0 : Oh 0 fun L x m => (L.rt / 200) • L.Pw (x + ↑m) L.M 0
  obtain ⟨K, K0, hK⟩ := (((x.mul (((((p0.mul p0).add (v.mul v)).smul 6).sub ((p1.comp fun _ x m => x + m).smul 3)).sub ((v.mul p0).smul 8))).conv c2).white
    (c := fun L _ _ => L.h / 100) fun L h _ => by simp [div_pow, h_sq, n_eq]; field_simp; grw [h]; norm_num).bound 11
  --> K : ℝ;  K0 : K > 0
  --> hK : ∀ (L : Lat), L.l ≤ 10000 → ∀ (x : L.S), ∀ m < L.M, (nm 11) (∑ y, ((L.h / 100) • ∑ s ∈ range L.M, c L s ^ 2 • (X y * (6 • ((L.rt / 200) • L.Pw (y + ↑s) L.M 0 * (L.rt / 200) • L.Pw (y + ↑s) L.M 0 + c L s • X y * c L s • X y) - 3 • (L.rt / 200) ^ 2 • L.Pw (y + ↑s) L.M 1 - 8 • (c L s • X y * (L.rt / 200) • L.Pw (y + ↑s) L.M 0)))) * X y) ≤ K * L.h ^ 0
  filter_upwards [cont_l l, cont_rt l (ε := 1e-32 / K) pos] with L e k
  --> L : Lat;  e : L.l = l;  k : L.rt ≤ 1e-32 / K
  have h8 : L.h = L.rt ^ 8 := by rw [h, ← rt_pow, pow_mul _ 8 2, sqrt_sq pos]
  refine le_trans (le_of_eq ?_) ((mul_le_mul_of_nonneg_left (hK L (e ▸ hl) 0 _ L.M_lt) (pos : 0 ≤ 100 * L.h / (L.rt / 200) ^ 4)).trans ?_)
  --> ⊢ … = 100 * L.h / (L.rt / 200) ^ 4 * (nm 11) (∑ y, ((L.h / 100) • ∑ s ∈ range L.M, c L s ^ 2 • (X y * (6 • ((L.rt / 200) • L.Pw (y + ↑s) L.M 0 * (L.rt / 200) • L.Pw (y + ↑s) L.M 0 + c L s • X y * c L s • X y) - 3 • (L.rt / 200) ^ 2 • L.Pw (y + ↑s) L.M 1 - 8 • (c L s • X y * (L.rt / 200) • L.Pw (y + ↑s) L.M 0)))) * X y)
  · rw [← sn_smul' _ pos, cre_EA, Vp, ← smul_sub, ← sum_sub_distrib]; congr 1
    --> ⊢ L.a • ∑ x, (L.Pw x L.M 0 ^ 4 - nw (L.Pw x L.M) 4) = (100 * L.h / (L.rt / 200) ^ 4) • ∑ y, …
    have (t r) (f : P L.S) : L.Pw t L.M r * f = ∑ s ∈ range L.M, f * (L.jt s • L.ze (t - s)) ^ (r + 1) := by simp [Pw, mul_comm, mul_sum]
    simp only [nw, sub_sub_cancel, this, ← sum_sub_distrib, ← sum_add_distrib, smul_sum, sum_mul]
    rw [sum_comm, eq_comm, sum_comm]; under s
    --> s : ℕ;  x✝ : s ∈ range L.M  ⊢ (long)
    rw [eq_comm, ← sum_shift (s : L.S)]; under y
    --> y : ZMod L.M;  x✝ : y ∈ univ
    --> ⊢ L.a • ((6 * L.Pw (y + ↑s) L.M 0 ^ 2 - 3 * L.Pw (y + ↑s) L.M 1) * (L.jt s • L.ze (y + ↑s - ↑s)) ^ (1 + 1) - 8 * L.Pw (y + ↑s) L.M 0 * (L.jt s • L.ze (y + ↑s - ↑s)) ^ (2 + 1) + 6 * (L.jt s • L.ze (y + ↑s - ↑s)) ^ (3 + 1)) = (100 * L.h / (L.rt / 200) ^ 4) • ((L.h / 100) • … * X y)
    refine MvPolynomial.funext fun v => ?_
    --> v : L.S → ℝ  ⊢ (eval v) (L.a • …) = (eval v) ((100 * L.h / (L.rt / 200) ^ 4) • …)
    simp [c, ze, ← h_sq]; field
  --> ⊢ 100 * L.h / (L.rt / 200) ^ 4 * (K * L.h ^ 0) ≤ 1e-20
  · rw [h8]; field_simp; grw [pow_le_of_le_one pos L.rt_le pos, k]; field_simp; /-> ⊢ 100 * 1e-32 * 200 ^ 4 ≤ 1e-20 -/ norm_num
end Lat

end Phi
end
end

section -- P.Chain

/-! Sums of exponentials that approximate the interaction. -/
set_option maxHeartbeats 400000
set_option autoImplicit false
noncomputable section
namespace Phi
open Finset Real Filter Topology

open scoped NNReal
/-- A series whose sum converges in the continuum limit. -/
def Ls (l : ℕ) (f : Lat → ℕ → ℝ) (g : ℝ) : Prop := ∃ G, Tendsto G (cont l) (𝓝 g) ∧ ∀ᶠ L in cont l, HasSum (f L) (G L)
def Rate (l : ℕ) (ρ : Lat → ℝ) (x : ℝ) : Prop := ∃ X, Tendsto X (cont l) (𝓝 x) ∧ ∀ L, ρ L = 1 - L.a * X L

variable {l n : ℕ} {f f' : Lat → ℕ → ℝ} {g g' x y μ ν : ℝ} {ρ σ : Lat → ℝ}
namespace Ls
lemma congr (h : Ls l f g) (k : ∀ L m, f' L m = f L m) (e : g' = g := by ring) : Ls l f' g' := by rwa [funext₂ k, e]
lemma zero : Ls l (fun _ _ => 0) 0 := ⟨_, tendsto_const_nhds, by simp⟩
lemma add : Ls l f g → Ls l f' g' → Ls l (fun L m => f L m + f' L m) (g + g')
  | ⟨_, a, b⟩, ⟨_, c, d⟩ => ⟨_, a.add c, (b.and d).mono fun _ h => h.1.add h.2⟩
lemma mul (h : Tendsto ρ (cont l) (𝓝 x)) : Ls l f g → Ls l (fun L m => ρ L * f L m) (x * g)
  | ⟨_, a, b⟩ => ⟨_, h.mul a, b.mono fun _ h => h.mul_left _⟩
lemma smul (h : Ls l f g) (c) : Ls l (fun L m => c * f L m) (c * g) := h.mul tendsto_const_nhds
lemma sum {f : ℕ → Lat → ℕ → ℝ} {g : ℕ → ℝ} (h : ∀ i < n, Ls l (f i) (g i)) : Ls l (fun L m => ∑ i ∈ range n, f i L m) (∑ i ∈ range n, g i) := by
  induction n with
  --> h : ∀ i < 0, Ls l (f i) (g i)  ⊢ Ls l (fun L m => ∑ i ∈ range 0, f i L m) (∑ i ∈ range 0, g i)
  | zero => exact zero
  --> ih : (∀ i < n, Ls l (f i) (g i)) → Ls l (fun L m => ∑ i ∈ range n, f i L m) (∑ i ∈ range n, g i)
  --> h : ∀ i < n + 1, Ls l (f i) (g i)
  --> ⊢ Ls l (fun L m => ∑ i ∈ range (n + 1), f i L m) (∑ i ∈ range (n + 1), g i)
  | succ n ih => simpa only [sum_range_succ] using (ih fun i k => h i (by omega)).add (h n (by omega))
lemma le (h : Ls l f g) (e : g < x) (k : ∀ᶠ L in cont l, ∀ m, |f' L m| ≤ f L m) : ∀ᶠ L in cont l, ∀ n, ∑ m ∈ range n, f' L m ≤ x := by
  obtain ⟨G, a, b⟩ := h
  --> G : Lat → ℝ;  a : Tendsto G (cont l) (𝓝 g);  b : ∀ᶠ (L : Lat) in cont l, HasSum (f L) (G L)
  filter_upwards [a.eventually_le_const e, b, k] with L a b k n
  --> L : Lat;  a : G L ≤ x;  b : HasSum (f L) (G L);  k : ∀ (m : ℕ), |f' L m| ≤ f L m;  n : ℕ
  exact (sum_le_sum fun m _ => le_of_abs_le (k m)).trans ((sum_le_hasSum _ (fun m _ => le_trans pos (k m)) b).trans a)
end Ls

namespace Rate
lemma of (l x) : Rate l (1 - ·.a * x) x := ⟨_, tendsto_const_nhds, fun _ => rfl⟩
lemma mul : Rate l ρ x → Rate l σ y → Rate l (fun L => ρ L * σ L) (x + y)
  | ⟨_, a, b⟩, ⟨_, c, d⟩ => ⟨_, by simpa using (a.add c).sub ((cont_a l).mul (a.mul c)), fun L => by simp only [b, d]; /-> ⊢ (1 - L.a * w✝¹ L) * (1 - L.a * w✝ L) = 1 - L.a * (w✝¹ L + w✝ L - L.a * (w✝¹ L * w✝ L)) -/ ring⟩
lemma lim : Rate l ρ x → Tendsto ρ (cont l) (𝓝 1)
  | ⟨_, a, b⟩ => by simpa [← b] using ((cont_a l).mul a).const_sub 1
lemma ls (h : Rate l ρ x) (x0 : 0 < x) (q : ℝ) : Ls l (fun L s => L.a ^ q * (mc q s * ρ L ^ s)) (x ^ q)⁻¹ := by
  obtain ⟨X, a, b⟩ := id h
  --> X : Lat → ℝ;  a : Tendsto X (cont l) (𝓝 x);  b : ∀ (L : Lat), ρ L = 1 - L.a * X L
  refine ⟨_, (a.rpow_const (.inl pos)).inv₀ pos, ?_⟩
  --> ⊢ ∀ᶠ (L : Lat) in cont l, HasSum ((fun L s => L.a ^ q * (mc q s * ρ L ^ s)) L) (X L ^ q)⁻¹
  filter_upwards [a.eventually_const_lt x0, h.lim.eventually_const_le one_pos] with L h k
  --> L : Lat;  h : 0 < X L;  k : 0 ≤ ρ L  ⊢ HasSum (fun s => L.a ^ q * (mc q s * ρ L ^ s)) (X L ^ q)⁻¹
  convert (mc_sum q k (b L ▸ sub_lt_self _ pos)).mul_left (L.a ^ q) using 0
  --> ⊢ … ↔ HasSum (fun i => L.a ^ q * (mc q i * ρ L ^ i)) (L.a ^ q * ((1 - ρ L) ^ q)⁻¹)
  rw [b, sub_sub_cancel, mul_rpow pos pos, mul_inv, mul_inv_cancel_left₀ pos]

lemma recur (h : Rate l ρ x) (x0 : 0 < x) (k : Ls l f' g) (h0 : ∀ L : Lat, f L 0 = L.a * y) (h1 : ∀ (L : Lat) m, f L (m + 1) = ρ L * f L m + L.a * f' L m) :
    Ls l f ((y + g) / x) := by
  obtain ⟨X, a, b⟩ := id h
  --> X : Lat → ℝ;  a : Tendsto X (cont l) (𝓝 x);  b : ∀ (L : Lat), ρ L = 1 - L.a * X L
  obtain ⟨G, c, d⟩ := k
  --> G : Lat → ℝ;  c : Tendsto G (cont l) (𝓝 g);  d : ∀ᶠ (L : Lat) in cont l, HasSum (f' L) (G L)
  refine ⟨fun L => (y + G L) / X L, (c.const_add y).div a pos, ?_⟩
  --> ⊢ ∀ᶠ (L : Lat) in cont l, HasSum (f L) ((fun L => (y + G L) / X L) L)
  filter_upwards [a.eventually_const_lt x0, h.lim.eventually_const_le one_pos, d] with L h k d
  --> L : Lat;  h : 0 < X L;  k : 0 ≤ ρ L;  d : HasSum (f' L) (G L)  ⊢ HasSum (f L) ((y + G L) / X L)
  have s := hasSum_geometric_of_lt_one k (b L ▸ sub_lt_self _ pos)
  --> s : HasSum (fun n => ρ L ^ n) (1 - ρ L)⁻¹
  have t := HasSum.zero_add (f := fun m => (Nat.casesOn m (L.a * y) (L.a * f' L ·) : ℝ)) (d.mul_left L.a)
  --> t : HasSum (fun m => Nat.casesOn m (L.a * y) fun x => L.a * f' L x) ((Nat.casesOn 0 (L.a * y) fun x => L.a * f' L x) + L.a * G L)
  have := hasSum_sum_range_mul_of_summable_norm s.summable.norm t.summable.norm
  --> this : HasSum (fun n => ∑ k ∈ range (n + 1), ρ L ^ k * Nat.casesOn (n - k) (L.a * y) fun x => L.a * f' L x) ((∑' (n : ℕ), ρ L ^ n) * ∑' (n : ℕ), Nat.casesOn n (L.a * y) fun x => L.a * f' L x)
  rw [s.tsum_eq, t.tsum_eq, show (1 - ρ L)⁻¹ * _ = (y + G L) / X L by simp [b, field]] at this
  --> this : HasSum … ((y + G L) / X L)
  refine this.congr_fun fun m => ?_
  --> m : ℕ  ⊢ f L m = ∑ k ∈ range (m + 1), ρ L ^ k * Nat.casesOn (m - k) (L.a * y) fun x => L.a * f' L x
  induction m with
  --> ⊢ f L 0 = ∑ k ∈ range (0 + 1), ρ L ^ k * Nat.casesOn (0 - k) (L.a * y) fun x => L.a * f' L x
  | zero => simp [h0]
  --> ih : f L m = ∑ k ∈ range (m + 1), ρ L ^ k * Nat.casesOn (m - k) (L.a * y) fun x => L.a * f' L x
  --> ⊢ f L (m + 1) = ∑ k ∈ range (m + 1 + 1), ρ L ^ k * Nat.casesOn (m + 1 - k) (L.a * y) fun x => L.a * f' L x
  | succ m ih => rw [sum_range_succ', h1, ih]; /-> ⊢ (ρ L * ∑ k ∈ range (m + 1), ρ L ^ k * Nat.casesOn (m - k) (L.a * y) fun x => L.a * f' L x) + L.a * f' L m = (∑ k ∈ range (m + 1), ρ L ^ (k + 1) * Nat.casesOn (m + 1 - (k + 1)) (L.a * y) fun x => L.a * f' L x) + ρ L ^ 0 * Nat.casesOn (m + 1 - 0) (L.a * y) fun x => L.a * f' L x -/ simp [mul_sum, pow_succ', mul_assoc]

lemma sums (h : Rate l ρ x) (x0 : 0 < x) : Ls l (fun L s => L.a * ρ L ^ s) (1 / x) ∧ Ls l (fun L s => L.h * (bc s * ρ L ^ s)) (√x)⁻¹ ∧
    Ls l (fun L s => L.a * L.h * ((2 * s + 1) * bc s * ρ L ^ s)) (x * √x)⁻¹ ∧ Ls l (fun L s => L.a ^ 2 * (2 * s + 1) * ρ L ^ s) (2 / x ^ 2) := by
  have a := h.recur (f := fun L s => L.a * ρ L ^ s) (y := 1) x0 .zero (by simp) fun _ _ => by ring
  --> a : Ls l (fun L s => L.a * ρ L ^ s) ((1 + 0) / x)
  have b := h.recur (f := fun L s => L.a ^ 2 * s * ρ L ^ s) (y := 0) x0 (a.mul h.lim) (by simp) fun _ _ => by push_cast; /-> x✝¹ : Lat  ⊢ x✝¹.a ^ 2 * (↑x✝ + 1) * ρ x✝¹ ^ (x✝ + 1) = ρ x✝¹ * (x✝¹.a ^ 2 * ↑x✝ * ρ x✝¹ ^ x✝) + x✝¹.a * (ρ x✝¹ * (x✝¹.a * ρ x✝¹ ^ x✝)) -/ ring
  --> b : Ls l (fun L s => L.a ^ 2 * ↑s * ρ L ^ s) ((0 + 1 * ((1 + 0) / x)) / x)
  have e (s) : mc (1 + 1 / 2) s = (2 * s + 1) * bc s := by induction s; simp [mc]; simp only [mc, bc_succ, *]; push_cast; /-> a✝ : mc (1 + 1 / 2) n✝ = (2 * ↑n✝ + 1) * bc n✝  ⊢ (2 * ↑n✝ + 1) * bc n✝ * (1 + 1 / 2 + ↑n✝) / (↑n✝ + 1) = (2 * (↑n✝ + 1) + 1) * (bc n✝ * (1 / 2 + ↑n✝) / (↑n✝ + 1)) -/ ring
  refine ⟨by simpa using a, by simpa only [Lat.h, sqrt_eq_rpow, bc] using h.ls x0 _, ?_, ((b.smul 2).add (a.mul (cont_a l))).congr fun _ _ => by ring⟩
  --> ⊢ Ls l (fun L s => L.a * L.h * ((2 * ↑s + 1) * bc s * ρ L ^ s)) (x * √x)⁻¹
  simpa only [e, rpow_add x0, rpow_add (Lat.a_pos _), rpow_one, Lat.h, sqrt_eq_rpow] using h.ls x0 (1 + 1 / 2)
end Rate

/-- Schur's test. -/
lemma schur (m n) (f : ℕ → ℝ) {j : ℕ → ℝ} (h : ∀ s, j s ^ 2 ≤ (s + 1 : ℝ)⁻¹ / x) (x0 : 0 < x) :
    ∑ g ∈ range m, (∑ s ∈ range n, j s * f (s + g)) ^ 2 ≤ 32 / x * ∑ t ∈ range (n + m), (2 * t + 1) * f t ^ 2 := by
  have a (n : ℕ) {γ : ℝ} (h : 0 < γ) : ∑ s ∈ range n, (√(s + 1))⁻¹ ≤ 2 * √n ∧ ∑ s ∈ range n, (√(s + 1))⁻¹ / (√(s + 1) ^ 2 + γ ^ 2) ≤ 4 / γ - 4 / (√n + γ) := by
    induction n with
    --> ⊢ ∑ s ∈ range 0, (√(↑s + 1))⁻¹ ≤ 2 * √↑0 ∧ ∑ s ∈ range 0, … ≤ 4 / γ - 4 / (√↑0 + γ)
    | zero => simp
    | succ n ih =>
      --> ih : ∑ s ∈ range n, (√(↑s + 1))⁻¹ ≤ 2 * √↑n ∧ ∑ s ∈ range n, (√(↑s + 1))⁻¹ / (√(↑s + 1) ^ 2 + γ ^ 2) ≤ 4 / γ - 4 / (√↑n + γ)
      --> ⊢ ∑ s ∈ range (n + 1), (√(↑s + 1))⁻¹ ≤ 2 * √↑(n + 1) ∧ ∑ s ∈ range (n + 1), … ≤ 4 / γ - 4 / (√↑(n + 1) + γ)
      grw [sum_range_succ, sum_range_succ, ih.1, ih.2, Nat.cast_succ]
      --> ⊢ 2 * √↑n + (√(↑n + 1))⁻¹ ≤ 2 * √(↑n + 1) ∧ 4 / γ - 4 / (√↑n + γ) + (√(↑n + 1))⁻¹ / (√(↑n + 1) ^ 2 + γ ^ 2) ≤ 4 / γ - 4 / (√(↑n + 1) + γ)
      have e : (√(n + 1))⁻¹ ≤ 2 * (√(n + 1) - √n) := by field_simp; /-> ⊢ 1 ≤ √(↑n + 1) * 2 * (√(↑n + 1) - √↑n) -/ linarith [sq_nonneg (√(n + 1) - √n), sq_sqrt (x := n) pos, sq_sqrt (x := n + 1) pos]
      have := le_trans (pos : (0 : ℝ) ≤ _) e
      --> this : 0 ≤ 2 * (√(↑n + 1) - √↑n)
      refine ⟨lin, ?_⟩
      --> ⊢ 4 / γ - 4 / (√↑n + γ) + (√(↑n + 1))⁻¹ / (√(↑n + 1) ^ 2 + γ ^ 2) ≤ 4 / γ - 4 / (√(↑n + 1) + γ)
      grw [e, ← (by nlinarith [sq_nonneg (√(n + 1) - γ), sqrt_nonneg n] : (√(n + 1) + γ) * (√n + γ) / 2 ≤ √(n + 1) ^ 2 + γ ^ 2)]; apply le_of_eq; /-> ⊢ 4 / γ - 4 / (√↑n + γ) + 2 * (√(↑n + 1) - √↑n) / ((√(↑n + 1) + γ) * (√↑n + γ) / 2) = 4 / γ - 4 / (√(↑n + 1) + γ) -/ field
  let φ (g s : ℕ) := (√(g + 1))⁻¹ * (√(s + 1))⁻¹ * (4 / x * ((s + g : ℕ) + 2) * f (s + g) ^ 2)
  calc _ ≤ ∑ g ∈ range m, ∑ s ∈ range n, φ g s := by
        under g
        --> g : ℕ;  x✝ : g ∈ range m  ⊢ (∑ s ∈ range n, j s * f (s + g)) ^ 2 ≤ ∑ s ∈ range n, φ g s
        grw [sum_sq_le_sum_mul_sum_of_sq_le_mul (f := fun s : ℕ => (√(s + 1))⁻¹ / (√(s + 1) ^ 2 + √(g + 1) ^ 2)) (g := fun s => √(g + 1) / 4 * φ g s) _
          (fun _ _ => pos) (fun _ _ => pos) fun s _ => by grw [mul_pow, h]; simp only [φ]; field_simp; rw [sq_sqrt pos, sq_sqrt pos]; push_cast; /-> s : ℕ;  x✝ : s ∈ range n  ⊢ f (s + g) ^ 2 * (↑s + 1) * (↑s + 1 + (↑g + 1)) ≤ (↑s + 1) * f (s + g) ^ 2 * (↑s + ↑g + 2) -/ linarith only,
          (a n pos).2, sub_le_self _ pos, ← mul_sum]
        --> ⊢ 4 / √(↑g + 1) * (√(↑g + 1) / 4 * ∑ i ∈ range n, φ g i) ≤ ∑ s ∈ range n, φ g s
        apply le_of_eq; /-> ⊢ 4 / √(↑g + 1) * (√(↑g + 1) / 4 * ∑ i ∈ range n, φ g i) = ∑ s ∈ range n, φ g s -/ field
    _ ≤ ∑ g ∈ range (n + m), ∑ s ∈ range (n + m - g), φ g s := (sum_le_sum fun g hg => by gcongr; grind).trans
        (sum_le_sum_of_subset_of_nonneg (by simp) fun _ _ _ => pos)
    _ ≤ _ := by
        rw [← sum_range_diag_flip, mul_sum]; under t
        --> t : ℕ;  x✝ : t ∈ range (n + m)
        --> ⊢ ∑ k ∈ range (t + 1), φ k (t - k) ≤ 32 / x * ((2 * ↑t + 1) * f t ^ 2)
        grw [sum_le_sum (g := fun g : ℕ => ((√(g + 1))⁻¹ + (√((t - g : ℕ) + 1))⁻¹) * (8 / x * (2 * t + 1) * f t ^ 2 / √(t + 1))) fun g hg => ?_,
          ← sum_mul, sum_add_distrib, sum_flip fun g : ℕ => (√(g + 1))⁻¹, (a _ one_pos).1, Nat.cast_succ]
        --> ⊢ (2 * √(↑t + 1) + 2 * √(↑t + 1)) * (8 / x * (2 * ↑t + 1) * f t ^ 2 / √(↑t + 1)) ≤ 32 / x * ((2 * ↑t + 1) * f t ^ 2)
        · apply le_of_eq; /-> ⊢ … = 32 / x * ((2 * ↑t + 1) * f t ^ 2) -/ field
        --> g : ℕ;  hg : g ∈ range (t + 1)
        --> ⊢ φ g (t - g) ≤ ((√(↑g + 1))⁻¹ + (√(↑(t - g) + 1))⁻¹) * (8 / x * (2 * ↑t + 1) * f t ^ 2 / √(↑t + 1))
        obtain ⟨s, rfl⟩ := Nat.exists_eq_add_of_le' (mem_range_succ_iff.1 hg)
        --> s : ℕ;  x✝ : s + g ∈ range (n + m);  hg : g ∈ range (s + g + 1)
        --> ⊢ φ g (s + g - g) ≤ ((√(↑g + 1))⁻¹ + (√(↑(s + g - g) + 1))⁻¹) * (8 / x * (2 * ↑(s + g) + 1) * f (s + g) ^ 2 / √(↑(s + g) + 1))
        grw [(sqrt_le_left (x := (s + g : ℕ) + 1) (y := √(s + 1) + √(g + 1)) pos).2 (by
          --> ⊢ ↑(s + g) + 1 ≤ (√(↑s + 1) + √(↑g + 1)) ^ 2
          grw [← pow_add_pow_le pos pos two_ne_zero, sq_sqrt pos, sq_sqrt pos]; push_cast; /-> ⊢ ↑s + ↑g + 1 ≤ ↑s + 1 + (↑g + 1) -/ linarith)]
        --> ⊢ φ g (s + g - g) ≤ … * (… / (√(↑s + 1) + √(↑g + 1)))
        simp only [φ, Nat.add_sub_cancel]; field_simp; /-> ⊢ 4 * (↑(s + g) + 2) * f (s + g) ^ 2 ≤ f (s + g) ^ 2 * 8 * (↑(s + g) * 2 + 1) -/ linarith only [(pos : 0 ≤ (s + g : ℕ) * f (s + g) ^ 2)]

def err2 (μ : ℝ) (n : ℕ) (lam m : ℕ → ℝ) : ℝ := 1 / (2 * π * (1 + μ)) +
  ∑ i ∈ range n, m i * (∑ j ∈ range n, m j * (2 / (lam i + lam j) ^ 2) - √2 / ((1 + μ + lam i) * √(1 + μ + lam i)))

namespace Lat
variable (L : Lat) (F G : Word → ℝ) (m : ℕ)
def exl (μ : ℝ) : Word → ℝ × (Word → ℝ) →ₗ[ℝ] ℝ
  | [] => .fst ..
  | false :: w => (1 - L.a * μ) • exl μ w
  | true :: w => .proj w ∘ₗ .snd ℝ ℝ (Word → ℝ)
/-- Decay at rate `μ` until the word ends or a particle comes. -/
def ex (μ : ℝ) : ℝ × (Word → ℝ) →ₗ[ℝ] Word → ℝ := .pi (L.exl μ)
@[simp] lemma ex_nil (p) : L.ex μ p [] = p.1 := rfl
@[simp] lemma ex_false (p w) : L.ex μ p (false :: w) = ((1 - L.a * μ) • L.ex μ p) w := rfl
@[simp] lemma ex_true (p w) : L.ex μ p (true :: w) = p.2 w := rfl

lemma wn_zero (z) : (L.wn z 0).ip F G = F [] * G [] := rfl
lemma wn_succ (z) : (L.wn z (m + 1)).ip F G = (L.wn z m).ip (fun w => F (false :: w)) (fun w => G (false :: w)) +
    z * L.a * (L.wn z m).ip (fun w => F (true :: w)) fun w => G (true :: w) := by simp [wn, Ew, Ew_add, Ew_mul]

def fl : PSD (Word → ℝ) := .sum (range m) fun m => (L.wn 11 m).smul L.a_pos.le
@[simp] lemma fl_zero : (L.fl 0).q F = 0 := rfl
lemma fl_succ : (L.fl (m + 1)).q F = L.a * F [] ^ 2 + (L.fl m).q (fun w => F (false :: w)) + 11 * L.a * (L.fl m).q fun w => F (true :: w) := by
  simp [fl, PSD.q, sum_range_succ', wn_succ, wn_zero, ← mul_sum, sum_add_distrib]; /-> ⊢ L.a * (((∑ x ∈ range m, ((L.wn 11 x).ip fun w => F (false :: w)) fun w => F (false :: w)) + 11 * L.a * ∑ i ∈ range m, ((L.wn 11 i).ip fun w => F (true :: w)) fun w => F (true :: w)) + F [] * F []) = (L.a * F [] ^ 2 + L.a * ∑ x ∈ range m, ((L.wn 11 x).ip fun w => F (false :: w)) fun w => F (false :: w)) + 11 * L.a * (L.a * ∑ i ∈ range m, ((L.wn 11 i).ip fun w => F (true :: w)) fun w => F (true :: w)) -/ ring
lemma wn_top : (L.wn 11 m).nm (L.ex 0 (0, F)) = √11 * (L.fl m).nm F := by
  rw [PSD.nm_eq, PSD.nm_eq, ← sqrt_mul pos]; congr 1
  --> ⊢ ((L.wn 11 m).ip ((L.ex 0) (0, F))) ((L.ex 0) (0, F)) = 11 * ((L.fl m).ip F) F
  induction m <;> simp [wn_succ, wn_zero, fl, sum_range_succ, *]; /-> a✝ : ((L.wn 11 n✝).ip ((L.ex 0) (0, F))) ((L.ex 0) (0, F)) = 11 * ((L.fl n✝).ip F) F  ⊢ (11 * ∑ i ∈ range n✝, L.a * ((L.wn 11 i).ip F) F + 11 * L.a * ((L.wn 11 n✝).ip fun w => F w) fun w => F w) = 11 * (∑ i ∈ range n✝, L.a * ((L.wn 11 i).ip F) F + L.a * ((L.wn 11 n✝).ip F) F) -/ ring

lemma fl_ex {F} (c) (m1 : 1 ≤ μ) (m2 : L.a * μ ≤ 1 / 2) (h : ∀ m, (L.fl m).nm F ≤ x) (m) : (L.fl m).nm (L.ex μ (c, F)) ≤ √((c ^ 2 + 11 * x ^ 2) / μ) := by
  refine sqrt_le_sqrt (?_ : PSD.q _ _ ≤ _)
  --> ⊢ (L.fl m).q ((L.ex μ) (c, F)) ≤ (c ^ 2 + 11 * x ^ 2) / μ
  induction m with
  --> ⊢ (L.fl 0).q ((L.ex μ) (c, F)) ≤ (c ^ 2 + 11 * x ^ 2) / μ
  | zero => simp; /-> ⊢ 0 ≤ (c ^ 2 + 11 * x ^ 2) / μ -/ positivity
  | succ m ih =>
    --> ih : (L.fl m).q ((L.ex μ) (c, F)) ≤ (c ^ 2 + 11 * x ^ 2) / μ
    --> ⊢ (L.fl (m + 1)).q ((L.ex μ) (c, F)) ≤ (c ^ 2 + 11 * x ^ 2) / μ
    simp only [fl_succ, ex_nil, ex_false, ex_true, PSD.q_smul]
    --> ⊢ (L.a * c ^ 2 + (1 - L.a * μ) ^ 2 * (L.fl m).q ((L.ex μ) (c, F)) + 11 * L.a * (L.fl m).q fun w => F w) ≤ (c ^ 2 + 11 * x ^ 2) / μ
    grw [ih, PSD.q_eq, h, pow_le_of_le_one (a := 1 - L.a * μ) lin (sub_le_self _ pos) pos]; apply le_of_eq; /-> ⊢ L.a * c ^ 2 + (1 - L.a * μ) * ((c ^ 2 + 11 * x ^ 2) / μ) + 11 * L.a * x ^ 2 = (c ^ 2 + 11 * x ^ 2) / μ -/ field

lemma fl_EA (k f) : (L.fl m).q (L.EA k f) ≤ (4 * 2.5 ^ k) ^ 2 * (L.a ^ 2 * ∑ s ∈ range (L.M + m), (2 * s + 1) * f s ^ 2) := by
  induction k generalizing m f with
  | zero =>
    --> ⊢ (L.fl m).q (L.EA 0 f) ≤ (4 * 2.5 ^ 0) ^ 2 * (L.a ^ 2 * ∑ s ∈ range (L.M + m), (2 * ↑s + 1) * f s ^ 2)
    have : (L.fl m).q (L.EA 0 f) = L.a ^ 3 * ∑ g ∈ range m, (∑ s ∈ range L.M, L.jt s * f (s + g)) ^ 2 := by
      induction m generalizing f <;> simp [fl_succ, EA, sum_range_succ', mul_assoc, ← mul_sum, ← Pi.zero_def, add_assoc, *]; /-> a✝ : ∀ (f : ℕ → ℝ), (L.fl n✝).q (L.EA 0 f) = L.a ^ 3 * ∑ g ∈ range n✝, (∑ s ∈ range L.M, L.jt s * f (s + g)) ^ 2  ⊢ L.a * (L.a * ∑ i ∈ range L.M, L.jt i * f i) ^ 2 + L.a ^ 3 * ∑ x ∈ range n✝, (∑ x_1 ∈ range L.M, L.jt x_1 * f (x_1 + (x + 1))) ^ 2 = L.a ^ 3 * (∑ k ∈ range n✝, (∑ s ∈ range L.M, L.jt s * f (s + (k + 1))) ^ 2 + (∑ x ∈ range L.M, L.jt x * f x) ^ 2) -/ ring
    grw [this, schur _ _ _ L.jt_le pos]; apply le_of_eq; /-> ⊢ L.a ^ 3 * (32 / (2 * L.a) * ∑ t ∈ range (L.M + m), (2 * ↑t + 1) * f t ^ 2) = … -/ field
  | succ k hk =>
    --> hk : ∀ (m : ℕ) (f : ℕ → ℝ), (L.fl m).q (L.EA k f) ≤ (4 * 2.5 ^ k) ^ 2 * (L.a ^ 2 * ∑ s ∈ range (L.M + m), (2 * ↑s + 1) * f s ^ 2)
    --> ⊢ (L.fl m).q (L.EA (k + 1) f) ≤ (4 * 2.5 ^ (k + 1)) ^ 2 * …
    induction m generalizing f with
    --> ⊢ (L.fl 0).q (L.EA (k + 1) f) ≤ (4 * 2.5 ^ (k + 1)) ^ 2 * (L.a ^ 2 * ∑ s ∈ range (L.M + 0), (2 * ↑s + 1) * f s ^ 2)
    | zero => simp; /-> ⊢ 0 ≤ (4 * 2.5 ^ (k + 1)) ^ 2 * (L.a ^ 2 * ∑ x ∈ range L.M, (2 * ↑x + 1) * f x ^ 2) -/ positivity
    | succ m ih =>
      --> ih : ∀ (f : ℕ → ℝ), (L.fl m).q (L.EA (k + 1) f) ≤ (4 * 2.5 ^ (k + 1)) ^ 2 * (L.a ^ 2 * ∑ s ∈ range (L.M + m), (2 * ↑s + 1) * f s ^ 2)
      --> ⊢ (L.fl (m + 1)).q (L.EA (k + 1) f) ≤ (4 * 2.5 ^ (k + 1)) ^ 2 * (L.a ^ 2 * ∑ s ∈ range (L.M + (m + 1)), (2 * ↑s + 1) * f s ^ 2)
      simp only [fl_succ, EA, k.succ_ne_zero, if_false, Nat.add_sub_cancel]
      --> ⊢ ((L.a * 0 ^ 2 + (L.fl m).q fun w => L.EA (k + 1) (fun s => f (s + 1)) w) + 11 * L.a * (L.fl m).q fun w => L.EA k (fun s => L.jt (s + 1) * f (s + 1)) w) ≤ …
      grw [ih, hk, ← add_assoc L.M, sum_range_succ', ← le_add_of_nonneg_right (b := _ * f 0 ^ 2) pos]
      --> ⊢ L.a * 0 ^ 2 + (4 * 2.5 ^ (k + 1)) ^ 2 * (L.a ^ 2 * ∑ s ∈ range (L.M + m), (2 * ↑s + 1) * f (s + 1) ^ 2) + 11 * L.a * ((4 * 2.5 ^ k) ^ 2 * (L.a ^ 2 * ∑ s ∈ range (L.M + m), (2 * ↑s + 1) * (L.jt (s + 1) * f (s + 1)) ^ 2)) ≤ (4 * 2.5 ^ (k + 1)) ^ 2 * (L.a ^ 2 * ∑ k ∈ range (L.M + m), (2 * ↑(k + 1) + 1) * f (k + 1) ^ 2)
      simp [mul_sum, ← sum_add_distrib]; under s
      --> s : ℕ;  x✝ : s ∈ range (L.M + m)
      --> ⊢ (4 * 2.5 ^ (k + 1)) ^ 2 * (L.a ^ 2 * ((2 * ↑s + 1) * f (s + 1) ^ 2)) + 11 * L.a * ((4 * 2.5 ^ k) ^ 2 * (L.a ^ 2 * ((2 * ↑s + 1) * (L.jt (s + 1) * f (s + 1)) ^ 2))) ≤ (4 * 2.5 ^ (k + 1)) ^ 2 * (L.a ^ 2 * ((2 * (↑s + 1) + 1) * f (s + 1) ^ 2))
      grw [mul_pow (L.jt _), jt_le, pow_succ _ k]; push_cast; field_simp; /-> ⊢ (2 * ↑s + 1) * f (s + 1) ^ 2 * (2.5 ^ 2 * 2 * (↑s + 1 + 1) + 11) ≤ 2.5 ^ 2 * 2 * f (s + 1) ^ 2 * (↑s + 1 + 1) * (2 * (↑s + 1) + 1) -/ linarith only [(pos : 0 ≤ s * f (s + 1) ^ 2), sq_nonneg (f (s + 1))]

lemma EA_lin (k) : IsLinearMap ℝ (L.EA k) := by
  have e (c f g w) : L.EA k (fun s => c * f s + g s) w = c * L.EA k f w + L.EA k g w := by
    induction w generalizing k f g with
    --> ⊢ L.EA k (fun s => c * f s + g s) [] = c * L.EA k f [] + L.EA k g []
    | nil => cases k <;> simp [EA, mul_add, sum_add_distrib, mul_sum, mul_left_comm c]
    --> b : Bool;  w : List Bool
    --> ih : ∀ (k : ℕ) (f g : ℕ → ℝ), L.EA k (fun s => c * f s + g s) w = c * L.EA k f w + L.EA k g w
    --> ⊢ L.EA k (fun s => c * f s + g s) (b :: w) = c * L.EA k f (b :: w) + L.EA k g (b :: w)
    | cons b w ih => cases k <;> cases b <;> simp [EA, ← ih, mul_add, mul_left_comm c]
  have z (w) : L.EA k (fun _ => 0) w = 0 := by simpa [Pi.zero_def] using e 1 0 0 w
  --> z : ∀ (w : Word), L.EA k (fun x => 0) w = 0
  exact ⟨fun f g => funext fun w => by simpa [Pi.add_def] using e 1 f g w, fun c f => funext fun w => by simpa [Pi.smul_def, z] using e c f (fun _ => 0) w⟩

def geo (μ : ℝ) (s : ℕ) : ℝ := (1 - L.a * μ) ^ s
lemma EA_geo (k) : L.EA k (L.geo μ) = L.ex μ (L.EA k (L.geo μ) [], fun w => L.EA k (L.geo μ) (true :: w)) := by
  ext w
  --> w : Word
  --> ⊢ L.EA k (L.geo μ) w = (L.ex μ) (L.EA k (L.geo μ) [], fun w => L.EA k (L.geo μ) (true :: w)) w
  induction w with
  --> ⊢ L.EA k (L.geo μ) [] = (L.ex μ) (L.EA k (L.geo μ) [], fun w => L.EA k (L.geo μ) (true :: w)) []
  | nil => rfl
  | cons b w ih =>
    --> b : Bool;  w : List Bool
    --> ih : L.EA k (L.geo μ) w = (L.ex μ) (L.EA k (L.geo μ) [], fun w => L.EA k (L.geo μ) (true :: w)) w
    --> ⊢ L.EA k (L.geo μ) (b :: w) = (L.ex μ) (L.EA k (L.geo μ) [], fun w => L.EA k (L.geo μ) (true :: w)) (b :: w)
    cases b; swap; /-> ⊢ L.EA k (L.geo μ) (true :: w) = (L.ex μ) … (true :: w) -/ rfl
    --> ⊢ L.EA k (L.geo μ) (false :: w) = (L.ex μ) … (false :: w)
    rw [ex_false, Pi.smul_apply, ← ih]
    --> ⊢ L.EA k (L.geo μ) (false :: w) = (1 - L.a * μ) • L.EA k (L.geo μ) w
    simpa [EA, geo, pow_succ', Pi.smul_def] using congrFun ((L.EA_lin k).2 (1 - L.a * μ) (L.geo μ)) w

lemma jt_tail (h : 128 ≤ L.l) (s) (k : L.M ≤ s) : (1 - L.a) ^ s ≤ 1e-55 :=
  (pow_le_pow_of_le_one (sub_nonneg.2 L.a_le) (sub_le_self _ pos) k).trans (L.pow_M h)
end Lat

lemma wallis (s : ℕ) : (2 * s + 1) * bc s ^ 2 ≤ 2 / π * (1 + bc s) := by
  have : bc s ^ 2 = ((2 * s + 1) * Wallis.W s)⁻¹ ∧ (2 * s + 1 : ℝ)⁻¹ ≤ bc s := by
    induction s with
    --> ⊢ bc 0 ^ 2 = ((2 * ↑0 + 1) * Wallis.W 0)⁻¹ ∧ (2 * ↑0 + 1)⁻¹ ≤ bc 0
    | zero => simp [Wallis.W]
    | succ s ih =>
      --> ih : bc s ^ 2 = ((2 * ↑s + 1) * Wallis.W s)⁻¹ ∧ (2 * ↑s + 1)⁻¹ ≤ bc s
      --> ⊢ bc (s + 1) ^ 2 = ((2 * ↑(s + 1) + 1) * Wallis.W (s + 1))⁻¹ ∧ (2 * ↑(s + 1) + 1)⁻¹ ≤ bc (s + 1)
      grw [bc_succ, div_pow, mul_pow, ih.1, ← ih.2, Wallis.W_succ]; push_cast
      --> ⊢ ((2 * ↑s + 1) * Wallis.W s)⁻¹ * (1 / 2 + ↑s) ^ 2 / (↑s + 1) ^ 2 = ((2 * (↑s + 1) + 1) * (Wallis.W s * ((2 * ↑s + 2) / (2 * ↑s + 1) * ((2 * ↑s + 2) / (2 * ↑s + 3)))))⁻¹ ∧ (2 * (↑s + 1) + 1)⁻¹ ≤ (2 * ↑s + 1)⁻¹ * (1 / 2 + ↑s) / (↑s + 1)
      exact ⟨by field, by field_simp; /-> ⊢ 2 * (↑s + 1) * (2 * ↑s + 1) ≤ (2 * (↑s + 1) + 1) * (1 + 2 * ↑s) -/ linarith only [(pos : (0 : ℝ) ≤ s)]⟩
  grw [this.1, ← this.2, ← Wallis.le_W]; apply le_of_eq; /-> ⊢ (2 * ↑s + 1) * ((2 * ↑s + 1) * ((2 * ↑s + 1) / (2 * ↑s + 2) * (π / 2)))⁻¹ = 2 / π * (1 + (2 * ↑s + 1)⁻¹) -/ field

lemma step_err {lam : ℕ → ℝ} (hl : 128 ≤ l) (m0 : 0 ≤ μ) (h : ∀ i < n, 1 ≤ lam i) (c : ℕ → ℝ) (k) : ∀ᶠ L in cont l, ∀ m,
    (L.fl m).nm (L.EA k (fun s => L.jt (s + 1) * L.geo μ (s + 1)) - ∑ i ∈ range n, c i • L.EA k (L.geo (lam i))) ≤ 4 * 2.5 ^ k * √(2 * err2 μ n lam c + 1e-54) := by
  have r := (Rate.of l 1).mul (.of l μ)
  --> r : Rate l (fun L => (1 - L.a * 1) * (1 - L.a * μ)) (1 + μ)
  have t (i) := ((Rate.of l (lam i)).lim.inv₀ pos).const_mul (c i)
  --> t : ∀ (i : ℕ), Tendsto (fun x => c i * (1 - x.a * lam i)⁻¹) (cont l) (𝓝 (c i * 1⁻¹))
  obtain ⟨a, b, -⟩ := (r.mul r).sums pos
  --> a : Ls l (fun L s => L.a * ((1 - L.a * 1) * (1 - L.a * μ) * ((1 - L.a * 1) * (1 - L.a * μ))) ^ s) (1 / (1 + μ + (1 + μ)))
  --> b : Ls l (fun L s => L.h * (bc s * ((1 - L.a * 1) * (1 - L.a * μ) * ((1 - L.a * 1) * (1 - L.a * μ))) ^ s)) (√(1 + μ + (1 + μ)))⁻¹
  have s := ((((a.add (b.mul (cont_a l).sqrt)).smul π⁻¹).add (.sum fun i hi => .mul (t i) <| .add
    (.sum fun j hj => .mul (t j) (((Rate.of l (lam i)).mul (.of l (lam j))).sums (by linarith [h i hi, h j hj])).2.2.2)
    (((r.mul (.of l (lam i))).sums (by linarith [h i hi])).2.2.1.smul (-√2)))).add (((r.mul (.of l μ)).sums pos).1.smul 1e-55)).smul 2
  have s := s.le (x := 2 * err2 μ n lam c + 1e-54)
    (f' := fun L s => L.a ^ 2 * ((2 * s + 1) * (L.jt s * L.geo μ s - ∑ i ∈ range n, c i * (1 - L.a * lam i)⁻¹ * L.geo (lam i) s) ^ 2)) (by
      --> ⊢ 2 * (π⁻¹ * (1 / (1 + μ + (1 + μ)) + √0 * (√(1 + μ + (1 + μ)))⁻¹) + ∑ i ∈ range n, c i * 1⁻¹ * (∑ i_1 ∈ range n, c i_1 * 1⁻¹ * (2 / (lam i + lam i_1) ^ 2) + -√2 * ((1 + μ + lam i) * √(1 + μ + lam i))⁻¹) + 1e-55 * (1 / (1 + μ + μ))) < 2 * err2 μ n lam c + 1e-54
      grw [show 1 / (1 + μ + μ) ≤ 1 by grw [← m0]; simp, err2, ← two_mul]
      --> ⊢ 2 * (π⁻¹ * (1 / (2 * (1 + μ)) + √0 * (√(2 * (1 + μ)))⁻¹) + … + 1e-55 * 1) < 2 * (1 / (2 * π * (1 + μ)) + ∑ i ∈ range n, c i * (∑ j ∈ range n, c j * (2 / (lam i + lam j) ^ 2) - √2 / ((1 + μ + lam i) * √(1 + μ + lam i)))) + 1e-54
      simp only [inv_one, mul_one, sqrt_zero, neg_mul, ← sub_eq_add_neg, ← div_eq_mul_inv √2]
      --> ⊢ 2 * (π⁻¹ * (1 / (2 * (1 + μ)) + 0 * (√(2 * (1 + μ)))⁻¹) + ∑ x ∈ range n, c x * (∑ x_1 ∈ range n, c x_1 * (2 / (lam x + lam x_1) ^ 2) - √2 / ((1 + μ + lam x) * √(1 + μ + lam x))) + 1e-55) < …
      linarith only [(by field : π⁻¹ * (1 / (2 * (1 + μ))) = 1 / (2 * π * (1 + μ)))])
    ((cont_l l).mono fun L e s => by
      --> L : Lat;  e : L.l = l;  s : ℕ  ⊢ (long)
      have := sub_nonneg.2 L.a_le
      --> this : 0 ≤ 1 - L.a  ⊢ (long)
      have t : (2 * s + 1) * (L.jt s - L.jj s) ^ 2 ≤ 1e-55 * (1 - L.a) ^ s / L.a := by
        rw [Lat.jt]; split_ifs with h
        --> h : s < L.M  ⊢ (2 * ↑s + 1) * (L.jj s - L.jj s) ^ 2 ≤ 1e-55 * (1 - L.a) ^ s / L.a
        · simp; /-> ⊢ 0 ≤ 1e-55 * (1 - L.a) ^ s / L.a -/ positivity
        --> h : ¬s < L.M  ⊢ (2 * ↑s + 1) * (0 - L.jj s) ^ 2 ≤ 1e-55 * (1 - L.a) ^ s / L.a
        grw [zero_sub, neg_sq, L.jj_sq, bc_le, ← L.jt_tail (e ▸ hl) s (not_lt.1 h)]; field_simp; /-> ⊢ (2 * ↑s + 1) * ((1 - L.a) ^ s) ^ 2 ≤ 2 * (↑s + 1) * ((1 - L.a) ^ s) ^ 2 -/ linarith only [sq_nonneg ((1 - L.a) ^ s)]
      have w : (2 * s + 1) * L.jj s ^ 2 ≤ 2 / π * (1 + bc s) * ((1 - L.a) ^ s) ^ 2 / (2 * L.a) := by grw [← wallis, L.jj_sq]; apply le_of_eq; /-> ⊢ (2 * ↑s + 1) * (bc s ^ 2 * ((1 - L.a) ^ s) ^ 2 / (2 * L.a)) = (2 * ↑s + 1) * bc s ^ 2 * ((1 - L.a) ^ s) ^ 2 / (2 * L.a) -/ ring
      set u := ∑ i ∈ range n, c i * (1 - L.a * lam i)⁻¹ * L.geo (lam i) s with hu
      rw [abs_of_nonneg pos, sum_congr rfl (g := fun i => c i * (1 - L.a * lam i)⁻¹ * L.geo (lam i) s * (L.a ^ 2 * (2 * s + 1) * (u + -2 * L.jj s * L.geo μ s))) fun i _ => ?_,
        ← sum_mul, ← hu, ← mul_assoc √L.a, Lat.h, mul_self_sqrt pos]
      --> ⊢ L.a ^ 2 * ((2 * ↑s + 1) * (L.jt s * L.geo μ s - u) ^ 2) ≤ 2 * (π⁻¹ * (L.a * ((1 - L.a * 1) * (1 - L.a * μ) * ((1 - L.a * 1) * (1 - L.a * μ))) ^ s + L.a * (bc s * ((1 - L.a * 1) * (1 - L.a * μ) * ((1 - L.a * 1) * (1 - L.a * μ))) ^ s)) + u * (L.a ^ 2 * (2 * ↑s + 1) * (u + -2 * L.jj s * L.geo μ s)) + 1e-55 * (L.a * ((1 - L.a * 1) * (1 - L.a * μ) * (1 - L.a * μ)) ^ s))
      · simp only [mul_pow, mul_one, ← Lat.geo.eq_1]
        --> ⊢ … ≤ 2 * (π⁻¹ * (L.a * ((1 - L.a) ^ s * L.geo μ s * ((1 - L.a) ^ s * L.geo μ s)) + L.a * (bc s * ((1 - L.a) ^ s * L.geo μ s * ((1 - L.a) ^ s * L.geo μ s)))) + … + 1e-55 * (L.a * ((1 - L.a) ^ s * L.geo μ s * L.geo μ s)))
        linear_combination (norm := (apply le_of_eq; field)) L.a ^ 2 * (2 * L.geo μ s ^ 2 * (t + w) + (2 * s + 1 : ℝ) * sq_nonneg ((2 * L.jj s - L.jt s) * L.geo μ s - u))
      --> i : ℕ;  x✝ : i ∈ range n
      --> ⊢ c i * (1 - L.a * lam i)⁻¹ * (∑ i_1 ∈ range n, c i_1 * (1 - L.a * lam i_1)⁻¹ * (L.a ^ 2 * (2 * ↑s + 1) * ((1 - L.a * lam i) * (1 - L.a * lam i_1)) ^ s) + -√2 * (L.a * L.h * ((2 * ↑s + 1) * bc s * ((1 - L.a * 1) * (1 - L.a * μ) * (1 - L.a * lam i)) ^ s))) = c i * (1 - L.a * lam i)⁻¹ * L.geo (lam i) s * (L.a ^ 2 * (2 * ↑s + 1) * (u + -2 * L.jj s * L.geo μ s))
      simp only [mul_add _ (∑ _ ∈ _, _), u, mul_sum, mul_pow, Lat.geo, mul_one]; congr 1
      --> ⊢ ∑ i_1 ∈ range n, c i * (1 - L.a * lam i)⁻¹ * (c i_1 * (1 - L.a * lam i_1)⁻¹ * (L.a ^ 2 * (2 * ↑s + 1) * ((1 - L.a * lam i) ^ s * (1 - L.a * lam i_1) ^ s))) = ∑ i_1 ∈ range n, c i * (1 - L.a * lam i)⁻¹ * (1 - L.a * lam i) ^ s * (L.a ^ 2 * (2 * ↑s + 1) * (c i_1 * (1 - L.a * lam i_1)⁻¹ * (1 - L.a * lam i_1) ^ s))
      · under j; /-> j : ℕ;  x✝ : j ∈ range n  ⊢ c i * (1 - L.a * lam i)⁻¹ * (c j * (1 - L.a * lam j)⁻¹ * (L.a ^ 2 * (2 * ↑s + 1) * ((1 - L.a * lam i) ^ s * (1 - L.a * lam j) ^ s))) = … * (L.a ^ 2 * (2 * ↑s + 1) * (c j * (1 - L.a * lam j)⁻¹ * (1 - L.a * lam j) ^ s)) -/ ring
      --> ⊢ c i * (1 - L.a * lam i)⁻¹ * (-√2 * (L.a * L.h * ((2 * ↑s + 1) * bc s * ((1 - L.a) ^ s * (1 - L.a * μ) ^ s * (1 - L.a * lam i) ^ s)))) = c i * (1 - L.a * lam i)⁻¹ * (1 - L.a * lam i) ^ s * (L.a ^ 2 * (2 * ↑s + 1) * (-2 * L.jj s * (1 - L.a * μ) ^ s))
      · rw [Lat.jj, sq, ← L.h_sq]; field_simp; /-> ⊢ -(c i * √2 ^ 2 * (1 - L.h ^ 2) ^ s * (1 - L.h ^ 2 * μ) ^ s * (1 - L.h ^ 2 * lam i) ^ s / (1 - L.h ^ 2 * lam i)) = -(c i * 2 * (1 - L.h ^ 2) ^ s * (1 - L.h ^ 2 * μ) ^ s * (1 - L.h ^ 2 * lam i) ^ s / (1 - L.h ^ 2 * lam i)) -/ simp)
  --> s : ∀ᶠ (L : Lat) in cont l, ∀ (n_1 : ℕ), ∑ m ∈ range n_1, L.a ^ 2 * ((2 * ↑m + 1) * (L.jt m * L.geo μ m - ∑ i ∈ range n, c i * (1 - L.a * lam i)⁻¹ * L.geo (lam i) m) ^ 2) ≤ 2 * err2 μ n lam c + 1e-54
  filter_upwards [s, cont_all l n fun i _ => cont_half l (lam i)] with L s hh m
  --> L : Lat
  --> s : ∀ (n_1 : ℕ), ∑ m ∈ range n_1, L.a ^ 2 * ((2 * ↑m + 1) * (L.jt m * L.geo μ m - ∑ i ∈ range n, c i * (1 - L.a * lam i)⁻¹ * L.geo (lam i) m) ^ 2) ≤ 2 * err2 μ n lam c + 1e-54
  --> hh : ∀ i < n, L.a * lam i ≤ 1 / 2;  m : ℕ
  have := (L.EA_lin k).mk'_apply
  --> this : ∀ (x : ℕ → ℝ), (IsLinearMap.mk' (L.EA k) ⋯) x = L.EA k x
  simp only [← this, ← map_smul, ← map_sum, ← map_sub]
  --> ⊢ (L.fl m).nm ((IsLinearMap.mk' (L.EA k) ⋯) ((fun s => L.jt (s + 1) * L.geo μ (s + 1)) - ∑ x ∈ range n, c x • L.geo (lam x))) ≤ …
  refine le_of_sq pos ?_
  --> ⊢ … ^ 2 ≤ (4 * 2.5 ^ k * √(2 * err2 μ n lam c + 1e-54)) ^ 2
  grw [← s (L.M + m + 1), this, ← PSD.q_eq, L.fl_EA, mul_pow _ √_, sq_sqrt pos, sum_range_succ', mul_sum]; gcongr
  --> ⊢ ∑ i ∈ range (L.M + m), L.a ^ 2 * ((2 * ↑i + 1) * … i ^ 2) ≤ ∑ k ∈ range (L.M + m), L.a ^ 2 * ((2 * ↑(k + 1) + 1) * (L.jt (k + 1) * L.geo μ (k + 1) - ∑ i ∈ range n, c i * (1 - L.a * lam i)⁻¹ * L.geo (lam i) (k + 1)) ^ 2) + L.a ^ 2 * ((2 * ↑0 + 1) * (L.jt 0 * L.geo μ 0 - ∑ i ∈ range n, c i * (1 - L.a * lam i)⁻¹ * L.geo (lam i) 0) ^ 2)
  refine le_add_of_le_of_nonneg ?_ pos; under s
  --> s : ℕ;  x✝ : s ∈ range (L.M + m)
  --> ⊢ L.a ^ 2 * ((2 * ↑s + 1) * … s ^ 2) ≤ L.a ^ 2 * ((2 * ↑(s + 1) + 1) * (L.jt (s + 1) * L.geo μ (s + 1) - ∑ i ∈ range n, c i * (1 - L.a * lam i)⁻¹ * L.geo (lam i) (s + 1)) ^ 2)
  rw [sum_congr rfl (f := fun i => _ * L.geo _ _) (g := fun i => c i * L.geo (lam i) s) fun i hi => by
    --> i : ℕ;  hi : i ∈ range n  ⊢ c i * (1 - L.a * lam i)⁻¹ * L.geo (lam i) (s + 1) = c i * L.geo (lam i) s
    have : 0 < 1 - L.a * lam i := by linarith [hh i (mem_range.1 hi)]
    rw [Lat.geo, pow_succ', mul_assoc, inv_mul_cancel_left₀ pos]; /-> ⊢ c i * (1 - L.a * lam i) ^ s = c i * L.geo (lam i) s -/ rfl]
  --> ⊢ … ≤ L.a ^ 2 * ((2 * ↑(s + 1) + 1) * (L.jt (s + 1) * L.geo μ (s + 1) - ∑ i ∈ range n, c i * L.geo (lam i) s) ^ 2)
  simp; gcongr; /-> ⊢ ↑s ≤ ↑s + 1 -/ simp

lemma last_err (hl : 128 ≤ l) (m1 : 1 ≤ μ) : ∀ᶠ L in cont l, |L.EA 0 (L.geo μ) [] - 1 / √(2 * (1 + μ))| ≤ 1e-54 := by
  obtain ⟨G, a, b⟩ := (((Rate.of l 1).mul (.of l μ)).sums pos).2.1.smul (√2)⁻¹
  --> G : Lat → ℝ;  a : Tendsto G (cont l) (𝓝 ((√2)⁻¹ * (√(1 + μ))⁻¹))
  --> b : ∀ᶠ (L : Lat) in cont l, HasSum ((fun L m => (√2)⁻¹ * (L.h * (bc m * ((1 - L.a * 1) * (1 - L.a * μ)) ^ m))) L) (G L)
  obtain ⟨H, c, d⟩ := ((Rate.of l μ).sums pos).1.smul 1e-55
  --> H : Lat → ℝ;  c : Tendsto H (cont l) (𝓝 (1e-55 * (1 / μ)))
  --> d : ∀ᶠ (L : Lat) in cont l, HasSum ((fun L m => 1e-55 * (L.a * (1 - L.a * μ) ^ m)) L) (H L)
  filter_upwards [a.eventually (eventually_abs_sub_lt _ (ε := 1e-55) pos), b, c.eventually_le_const (u := 2e-55) (by grw [← m1]; norm_num), d, cont_l l, cont_half l μ] with L a b c d e h
  --> L : Lat;  a : |G L - (√2)⁻¹ * (√(1 + μ))⁻¹| < 1e-55
  --> b : HasSum (fun m => (√2)⁻¹ * (L.h * (bc m * ((1 - L.a * 1) * (1 - L.a * μ)) ^ m))) (G L)
  --> c : H L ≤ 2e-55;  d : HasSum (fun m => 1e-55 * (L.a * (1 - L.a * μ) ^ m)) (H L);  e : L.l = l
  --> h : L.a * μ ≤ 1 / 2
  have : 0 ≤ 1 - L.a * μ := lin; have := sub_nonneg.2 L.a_le
  --> this : 0 ≤ 1 - L.a
  have := ((hasSum_nat_add_iff' L.M).2 b).norm_le_of_bounded d fun s => by
    --> s : ℕ
    --> ⊢ ‖(√2)⁻¹ * (L.h * (bc (s + L.M) * ((1 - L.a * 1) * (1 - L.a * μ)) ^ (s + L.M)))‖ ≤ 1e-55 * (L.a * (1 - L.a * μ) ^ s)
    grw [mul_one, norm_of_nonneg pos, mul_pow, L.jt_tail (e ▸ hl) _ (by omega), pow_le_pow_of_le_one pos (sub_le_self _ pos) (s.le_add_right _), ← one_lt_sqrt_two,
      show bc _ ≤ L.h from le_of_sq pos (by grw [bc_le, L.h_sq, ← L.M.le_add_left, L.M_eq, ← L.one_le_l]; field_simp; simp [L.a_pos.le]), ← L.h_sq]; /-> ⊢ 1⁻¹ * (L.h * (L.h * (1e-55 * (1 - L.h ^ 2 * μ) ^ s))) ≤ 1e-55 * (L.h ^ 2 * (1 - L.h ^ 2 * μ) ^ s) -/ linarith only
  --> this : ‖G L - ∑ i ∈ range L.M, (√2)⁻¹ * (L.h * (bc i * ((1 - L.a * 1) * (1 - L.a * μ)) ^ i))‖ ≤ H L
  rw [sum_congr rfl (g := fun s => L.a * L.jt s * L.geo μ s) fun s hs => by
    --> s : ℕ;  hs : s ∈ range L.M
    --> ⊢ (√2)⁻¹ * (L.h * (bc s * ((1 - L.a * 1) * (1 - L.a * μ)) ^ s)) = L.a * L.jt s * L.geo μ s
    rw [Lat.jt, if_pos (mem_range.1 hs), Lat.jj, Lat.geo, mul_pow, ← L.h_sq]; field, norm_eq_abs] at this
  --> this : |G L - ∑ s ∈ range L.M, L.a * L.jt s * L.geo μ s| ≤ H L
  rw [Lat.EA, if_pos rfl, sqrt_mul pos, one_div, mul_inv]
  --> ⊢ |∑ s ∈ range L.M, L.a * L.jt s * L.geo μ s - (√2)⁻¹ * (√(1 + μ))⁻¹| ≤ 1e-54
  rw [abs_le] at this ⊢; /-> this : -H L ≤ G L - ∑ s ∈ range L.M, L.a * L.jt s * L.geo μ s ∧ G L - ∑ s ∈ range L.M, L.a * L.jt s * L.geo μ s ≤ H L  ⊢ -1e-54 ≤ … ∧ ∑ s ∈ range L.M, L.a * L.jt s * L.geo μ s - (√2)⁻¹ * (√(1 + μ))⁻¹ ≤ 1e-54 -/ constructor <;> linarith [abs_lt.1 a]

/-- Three levels of exponentials. Level `k` has `k + 1` particles still to come. -/
structure Ch where
  (n : ℕ → ℕ) (lam : ℕ → ℕ → ℝ) (m : ℕ → ℕ → ℕ → ℝ) (c : ℕ → ℝ)

def Flt.ap (F : Flt) {V : Type} [AddCommGroup V] [Module ℝ V] (μ : ℝ) (f : ℝ → V) : V :=
  F.kb • f μ + ∑ g ∈ range F.n, (F.kg g / (F.lam g - μ)) • (f μ - f (F.lam g))

namespace Ch
variable (K K' : Ch) (F : Flt) (L : Lat)
def Pos : Prop := ∀ k < 3, ∀ i < K.n k, 1 ≤ K.lam k i
def amp : ℕ → ℕ → (ℝ → Word → ℝ) →ₗ[ℝ] Word → ℝ
  | 0, i => K.c i • .proj (K.lam 0 i)
  | k + 1, i => L.ex (K.lam (k + 1) i) ∘ₗ .inr .. ∘ₗ ∑ j ∈ range (K.n k), K.m k i j • amp k j
def mix (k i : ℕ) := ∑ j ∈ range (K.n k), K.m k i j • K.amp L k j
lemma amp_succ (k i t) : K.amp L (k + 1) i t = L.ex (K.lam (k + 1) i) (0, K.mix L k i t) := rfl
def top := L.ex 0 ∘ₗ .inr .. ∘ₗ K.mix L 2 0
def _root_.Phi.Lat.e0 (μ : ℝ) : Word → ℝ := L.ex μ (1, 0)

def del (e : ℕ → ℝ) (k i : ℕ) (μ : ℝ) : ℝ := 4 * 2.5 ^ k * √(2 * err2 μ (K.n k) (K.lam k) (K.m k i) + 1e-54) + ∑ j ∈ range (K.n k), |K.m k i j| * e j
def eps : ℕ → ℕ → ℝ
  | 0, _ => 1e-54
  | k + 1, i => √(11 * K.del (eps k) k i (K.lam (k + 1) i) ^ 2 / K.lam (k + 1) i)

def cg (k : ℕ) (G : ℕ → ℕ → ℝ) (i j : ℕ) : ℝ := ∑ a ∈ range (K.n k), K.m k i a * ∑ b ∈ range (K'.n k), K'.m k j b * G a b
def gram : ℕ → ℕ → ℕ → ℝ
  | 0, i, j => K.c i * K'.c j * F.ap (K'.lam 0 j) fun y => F.ap (K.lam 0 i) fun x => 1 / (x + y)
  | k + 1, i, j => 11 * K.cg K' k (gram k) i j / (K.lam (k + 1) i + K'.lam (k + 1) j)
def tot : ℝ := K.cg K' 2 (K.gram K' F 2) 0 0

def Tame (μ : ℝ) : Prop := (∀ j < K.n 0, 0 < |μ - K.lam 0 j|) ∧ (∀ i < K.n 1, ∑ j ∈ range (K.n 0), |K.m 0 i j * K.c j / (μ - K.lam 0 j)| ≤ 1e6) ∧
  (∀ i < K.n 2, ∑ j ∈ range (K.n 1), |K.m 1 i j| / √(K.lam 1 j) ≤ 1e3) ∧ ∑ j ∈ range (K.n 2), |K.m 2 0 j| / √(K.lam 2 j) ≤ 1e3

variable {K K' F}
lemma fine (hl : 128 ≤ l) (h : K.Pos) (hc : ∀ i, K.c i = 1 / √(2 * (1 + K.lam 0 i))) :
    ∀ᶠ L in cont l, (L.wn 11 (L.M - 1)).nm (L.EA 3 1 - K.top L L.e0) ≤ √11 * K.del (K.eps 2) 2 0 0 := by
  let p (k) := ∀ i < K.n k, ∀ᶠ L in cont l, ∀ m, (L.fl m).nm (L.EA k (L.geo (K.lam k i)) - K.amp L k i L.e0) ≤ K.eps k i
  have s (k) (hk : k < 3) (hp : p k) (i μ) (m0 : 0 ≤ μ) : ∀ᶠ L in cont l, ∃ G, L.EA (k + 1) (L.geo μ) - L.ex μ (0, K.mix L k i L.e0) = L.ex μ (0, G) ∧
      ∀ m, (L.fl m).nm G ≤ K.del (K.eps k) k i μ := by
    filter_upwards [cont_all l _ hp, step_err hl m0 (h k hk) (K.m k i) k] with L a b
    --> L : Lat
    --> a : ∀ i < K.n k, ∀ (m : ℕ), (L.fl m).nm (L.EA k (L.geo (K.lam k i)) - (K.amp L k i) L.e0) ≤ K.eps k i
    --> b : ∀ (m : ℕ), (L.fl m).nm ((L.EA k fun s => L.jt (s + 1) * L.geo μ (s + 1)) - ∑ i_1 ∈ range (K.n k), K.m k i i_1 • L.EA k (L.geo (K.lam k i_1))) ≤ 4 * 2.5 ^ k * √(2 * err2 μ (K.n k) (K.lam k) (K.m k i) + 1e-54)
    refine ⟨_, ?_, fun m => sn_add (b m) ((sn_sum ..).trans (sum_le_sum fun j hj => (sn_smul ..).trans_le (mul_le_mul_of_nonneg_left (a j (mem_range.1 hj) m) pos)))⟩
    --> ⊢ … = (L.ex μ) (0, (L.EA k fun s => L.jt (s + 1) * L.geo μ (s + 1)) - ∑ i_1 ∈ range (K.n k), K.m k i i_1 • L.EA k (L.geo (K.lam k i_1)) + ∑ i_1 ∈ range (K.n k), K.m k i i_1 • (L.EA k (L.geo (K.lam k i_1)) - (K.amp L k i_1) L.e0))
    rw [L.EA_geo, ← map_sub]; /-> ⊢ (L.ex μ) ((L.EA (k + 1) (L.geo μ) [], fun w => L.EA (k + 1) (L.geo μ) (true :: w)) - (0, (K.mix L k i) L.e0)) = … -/ simp [Lat.EA, mix, smul_sub]
  have t (k) (hk : k < 3) : p k := by
    induction k with
    | zero =>
      --> hk : 0 < 3  ⊢ p 0
      intro i hi; have := h _ hk i hi
      --> i : ℕ;  hi : i < K.n 0;  this : 1 ≤ K.lam 0 i
      --> ⊢ ∀ᶠ (L : Lat) in cont l, ∀ (m : ℕ), (L.fl m).nm (L.EA 0 (L.geo (K.lam 0 i)) - (K.amp L 0 i) L.e0) ≤ K.eps 0 i
      filter_upwards [last_err hl this, cont_half l (K.lam 0 i)] with L a b m
      --> L : Lat;  a : |L.EA 0 (L.geo (K.lam 0 i)) [] - 1 / √(2 * (1 + K.lam 0 i))| ≤ 1e-54
      --> b : L.a * K.lam 0 i ≤ 1 / 2;  m : ℕ
      refine le_trans (le_of_eq (congrArg _ ?_)) ((L.fl_ex (F := 0) (x := 0) (L.EA 0 (L.geo (K.lam 0 i)) [] - K.c i) this b (by simp) m).trans ?_)
      --> ⊢ L.EA 0 (L.geo (K.lam 0 i)) - (K.amp L 0 i) L.e0 = (L.ex (K.lam 0 i)) (L.EA 0 (L.geo (K.lam 0 i)) [] - K.c i, 0)
      · nth_rw 1 [L.EA_geo]; simp [amp, Lat.e0, ← map_smul, ← map_sub]; /-> ⊢ (L.ex (K.lam 0 i)) (…, fun w => L.EA 0 (L.geo (K.lam 0 i)) (true :: w)) = (L.ex (K.lam 0 i)) (L.EA 0 (L.geo (K.lam 0 i)) [] - K.c i, 0) -/ rfl
      --> ⊢ √(((L.EA 0 (L.geo (K.lam 0 i)) [] - K.c i) ^ 2 + 11 * 0 ^ 2) / K.lam 0 i) ≤ K.eps 0 i
      · grw [← this, eps, ← a, hc]; /-> ⊢ √(((L.EA 0 (L.geo (K.lam 0 i)) [] - 1 / √(2 * (1 + K.lam 0 i))) ^ 2 + 11 * 0 ^ 2) / 1) ≤ |L.EA 0 (L.geo (K.lam 0 i)) [] - 1 / √(2 * (1 + K.lam 0 i))| -/ simp [sqrt_sq_eq_abs]
    | succ k ih =>
      --> ih : k < 3 → p k;  hk : k + 1 < 3  ⊢ p (k + 1)
      intro i hi; have := h _ hk i hi
      --> i : ℕ;  hi : i < K.n (k + 1);  this : 1 ≤ K.lam (k + 1) i
      --> ⊢ ∀ᶠ (L : Lat) in cont l, ∀ (m : ℕ), (L.fl m).nm (L.EA (k + 1) (L.geo (K.lam (k + 1) i)) - (K.amp L (k + 1) i) L.e0) ≤ K.eps (k + 1) i
      filter_upwards [s k (by omega) (ih (by omega)) i (K.lam (k + 1) i) lin, cont_half l (K.lam (k + 1) i)] with L ⟨G, e, a⟩ b m
      --> L : Lat;  G : Word → ℝ
      --> e : L.EA (k + 1) (L.geo (K.lam (k + 1) i)) - (L.ex (K.lam (k + 1) i)) (0, (K.mix L k i) L.e0) = (L.ex (K.lam (k + 1) i)) (0, G)
      --> a : ∀ (m : ℕ), (L.fl m).nm G ≤ K.del (K.eps k) k i (K.lam (k + 1) i)
      --> b : L.a * K.lam (k + 1) i ≤ 1 / 2;  m : ℕ
      grw [amp_succ, e, L.fl_ex 0 this b a, eps]; /-> ⊢ √((0 ^ 2 + 11 * K.del (K.eps k) k i (K.lam (k + 1) i) ^ 2) / K.lam (k + 1) i) ≤ √(11 * K.del (K.eps k) k i (K.lam (k + 1) i) ^ 2 / K.lam (k + 1) i) -/ simp
  filter_upwards [s 2 lin (t 2 lin) 0 0 le_rfl] with L ⟨G, e, a⟩
  --> L : Lat;  G : Word → ℝ
  --> e : L.EA (2 + 1) (L.geo 0) - (L.ex 0) (0, (K.mix L 2 0) L.e0) = (L.ex 0) (0, G)
  --> a : ∀ (m : ℕ), (L.fl m).nm G ≤ K.del (K.eps 2) 2 0 0
  grw [← a (L.M - 1), ← L.wn_top, ← e, show L.geo 0 = 1 by ext; simp [Lat.geo]]; /-> ⊢ … ≤ (L.wn 11 (L.M - 1)).nm (L.EA (2 + 1) 1 - (L.ex 0) (0, (K.mix L 2 0) L.e0)) -/ rfl

lemma ls_tot (h : K.Pos) (h' : K'.Pos) (hF : ∀ g < F.n, 1 ≤ F.lam g) (l) :
    Ls l (fun L m => L.a * (L.wn 11 m).ip (K.mix L 2 0 (F.ap · L.e0)) (K'.mix L 2 0 (F.ap · L.e0))) (K.tot K' F) := by
  let Gr (A B : Lat → Word → ℝ) := Ls l fun L m => L.a * (L.wn 11 m).ip (A L) (B L)
  have ex {A B g μ ν} (h : Gr A B g) (m1 : 1 ≤ μ) (n1 : 1 ≤ ν) (c) : Gr (fun L => L.ex μ (c, A L)) (fun L => L.ex ν (c, B L)) ((c * c + 11 * g) / (μ + ν)) :=
    ((Rate.of l μ).mul (.of l ν)).recur pos (h.smul 11) (fun _ => rfl) fun L m => by simp [L.wn_succ, -Pi.smul_apply]; /-> A B : Lat → Word → ℝ;  g μ ν : ℝ;  h : Gr A B g;  m1 : 1 ≤ μ;  n1 : 1 ≤ ν;  c : ℝ;  L : Lat;  m : ℕ  ⊢ L.a * ((1 - L.a * ν) * ((1 - L.a * μ) * ((L.wn 11 m).ip ((L.ex μ) (c, A L))) ((L.ex ν) (c, B L))) + 11 * L.a * ((L.wn 11 m).ip fun w => A L w) fun w => B L w) = (1 - L.a * μ) * (1 - L.a * ν) * (L.a * ((L.wn 11 m).ip ((L.ex μ) (c, A L))) ((L.ex ν) (c, B L))) + L.a * (11 * (L.a * ((L.wn 11 m).ip (A L)) (B L))) -/ ring
  have ap {f : ℝ → Lat → ℕ → ℝ} {g : ℝ → ℝ} {μ} (m1 : 1 ≤ μ) (h : ∀ x, 1 ≤ x → Ls l (fun L m => L.a * f x L m) (g x)) :
      Ls l (fun L m => L.a * F.ap μ (f · L m)) (F.ap μ g) :=
    (((h μ m1).smul F.kb).add (.sum fun g hg => ((h μ m1).add ((h _ (hF g hg)).smul (-1))).smul (F.kg g / (F.lam g - μ)))).congr
      (by simp [Flt.ap, mul_add, mul_sum, sub_eq_add_neg, mul_left_comm]) (by simp [Flt.ap, sub_eq_add_neg])
  let p (k) := ∀ i < K.n k, ∀ j < K'.n k, Gr (fun L => K.amp L k i (F.ap · L.e0)) (fun L => K'.amp L k j (F.ap · L.e0)) (K.gram K' F k i j)
  have s (k) (hp : p k) (i j) : Gr (fun L => K.mix L k i (F.ap · L.e0)) (fun L => K'.mix L k j (F.ap · L.e0)) (K.cg K' k (K.gram K' F k) i j) :=
    (Ls.sum fun a ha => (Ls.sum fun b hb => (hp a ha b hb).smul _).smul _).congr (fun L m => by
      --> k : ℕ;  hp : p k;  i j : ℕ;  L : Lat;  m : ℕ
      --> ⊢ L.a * ((L.wn 11 m).ip ((fun L => (K.mix L k i) fun x => F.ap x L.e0) L)) ((fun L => (K'.mix L k j) fun x => F.ap x L.e0) L) = ∑ i_1 ∈ range (K.n k), K.m k i i_1 * ∑ i ∈ range (K'.n k), K'.m k j i * (L.a * ((L.wn 11 m).ip ((fun L => (K.amp L k i_1) fun x => F.ap x L.e0) L)) ((fun L => (K'.amp L k i) fun x => F.ap x L.e0) L))
      simp [mix, mul_sum]; rw [sum_comm]; under a; under b; ring) rfl
  have t (k) (hk : k < 2) (hp : p k) : p (k + 1) := fun i hi j hj =>
    (ex (s k hp i j) (h _ lin i hi) (h' _ lin j hj) 0).congr (fun _ _ => rfl) (by simp [gram])
  refine s 2 (t 1 lin (t 0 lin fun i hi j hj => ?_)) 0 0
  --> i : ℕ;  hi : i < K.n 0;  j : ℕ;  hj : j < K'.n 0
  --> ⊢ Gr (fun L => (K.amp L 0 i) fun x => F.ap x L.e0) (fun L => (K'.amp L 0 j) fun x => F.ap x L.e0) (K.gram K' F 0 i j)
  refine ((ap (h' _ lin j hj) fun y hy => ap (h _ lin i hi) fun x hx => ex (A := 0) (B := 0) (Ls.zero.congr (by simp) rfl) hx hy 1).smul (K.c i * K'.c j)).congr
    (fun L m => ?_) (by simp [gram])
  --> L : Lat;  m : ℕ
  --> ⊢ L.a * ((L.wn 11 m).ip (… L)) (… L) = K.c i * K'.c j * (L.a * F.ap (K'.lam 0 j) fun x => F.ap (K.lam 0 i) fun x_1 => ((L.wn 11 m).ip ((fun L => (L.ex x_1) (1, 0 L)) L)) ((fun L => (L.ex x) (1, 0 L)) L))
  have e {V : Type} [AddCommGroup V] [Module ℝ V] (φ : _ →ₗ[ℝ] V) (μ) : φ (F.ap μ L.e0) = F.ap μ fun x => φ (L.e0 x) := by simp [Flt.ap]
  have e' (B) := e ((L.wn 11 m).ip.flip B)
  --> e' : ∀ (B : Word → ℝ) (μ : ℝ), ((L.wn 11 m).ip.flip B) (F.ap μ L.e0) = F.ap μ fun x => ((L.wn 11 m).ip.flip B) (L.e0 x)
  simp at e'; simp [amp, e (V := ℝ), e', Lat.e0, show ∀ (c μ) (f : ℝ → ℝ), F.ap μ (c * f ·) = c * F.ap μ f by
    --> e' : ∀ (B : Word → ℝ) (μ : ℝ), ((L.wn 11 m).ip (F.ap μ L.e0)) B = F.ap μ fun x => ((L.wn 11 m).ip (L.e0 x)) B
    simp [Flt.ap, mul_add, mul_sum, ← mul_sub, mul_left_comm]]; /-> e' : ∀ (B : Word → ℝ) (μ : ℝ), ((L.wn 11 m).ip (F.ap μ L.e0)) B = F.ap μ fun x => ((L.wn 11 m).ip (L.e0 x)) B  ⊢ L.a * (K'.c j * (K.c i * F.ap (K'.lam 0 j) fun x => F.ap (K.lam 0 i) fun x_1 => ((L.wn 11 m).ip ((L.ex x_1) (1, 0))) ((L.ex x) (1, 0)))) = K.c i * K'.c j * (L.a * F.ap (K'.lam 0 j) fun x => F.ap (K.lam 0 i) fun x_1 => ((L.wn 11 m).ip ((L.ex x_1) (1, 0))) ((L.ex x) (1, 0))) -/ ring

lemma wrap (hl : 128 ≤ l) (h : K.Pos) (m1 : 1 ≤ μ) (t : K.Tame μ) :
    ∀ᶠ L in cont l, (L.wn (1.4 * 11) (L.M - 1)).nm (K.mix L 2 0 fun ν => (μ - ν)⁻¹ • (L.e0 ν - L.e0 μ)) ≤ 2e-30 := by
  filter_upwards [cont_all l 3 fun k _ => cont_all l (K.n k) fun i _ => cont_half l (5 * K.lam k i), cont_half l (5 * μ), cont_l l] with L a b e
  --> L : Lat;  a : ∀ i < 3, ∀ i_1 < K.n i, L.a * (5 * K.lam i i_1) ≤ 1 / 2;  b : L.a * (5 * μ) ≤ 1 / 2
  --> e : L.l = l
  let D (G s) := ∀ m, (L.wn (1.4 * 11) m).nm G ≤ s * exp (L.a * -0.8) ^ m
  have ex {G s μ} (h : D G s) (s0 : 0 ≤ s) (m1 : 1 ≤ μ) (m2 : L.a * (5 * μ) ≤ 1 / 2) (c r) (h1 : |c| ≤ r) (h2 : 8 * s / √μ ≤ r) : D (L.ex μ (c, G)) r := fun m => by
    --> m1✝ : 1 ≤ μ✝;  t : K.Tame μ✝;  b : L.a * (5 * μ✝) ≤ 1 / 2;  G : Word → ℝ;  s : ℝ;  h : D G s
    --> s0 : 0 ≤ s;  m2 : L.a * (5 * μ) ≤ 1 / 2;  c r : ℝ;  h1 : |c| ≤ r;  h2 : 8 * s / √μ ≤ r;  m : ℕ
    --> ⊢ (L.wn (1.4 * 11) m).nm ((L.ex μ) (c, G)) ≤ r * rexp (L.a * -0.8) ^ m
    induction m with
    --> ⊢ (L.wn (1.4 * 11) 0).nm ((L.ex μ) (c, G)) ≤ r * rexp (L.a * -0.8) ^ 0
    | zero => simpa [PSD.nm_eq, L.wn_zero, sqrt_mul_self_eq_abs]
    | succ m ih =>
      --> ih : (L.wn (1.4 * 11) m).nm ((L.ex μ) (c, G)) ≤ r * rexp (L.a * -0.8) ^ m
      --> ⊢ (L.wn (1.4 * 11) (m + 1)).nm ((L.ex μ) (c, G)) ≤ r * rexp (L.a * -0.8) ^ (m + 1)
      have := le_trans (abs_nonneg _) h1
      --> this : 0 ≤ r
      refine le_of_sq pos ?_
      --> ⊢ (L.wn (1.4 * 11) (m + 1)).nm ((L.ex μ) (c, G)) ^ 2 ≤ (r * rexp (L.a * -0.8) ^ (m + 1)) ^ 2
      rw [PSD.nm_sq, L.wn_succ]; simp only [L.ex_false, L.ex_true, ← PSD.nm_sq, sn_smul]
      --> ⊢ (|1 - L.a * μ| * (L.wn (1.4 * 11) m).nm ((L.ex μ) (c, G))) ^ 2 + ↑(1.4 * 11) * L.a * ((L.wn (1.4 * 11) m).nm fun w => G w) ^ 2 ≤ …
      grw [ih, h m, (by field_simp at h2; linarith : s ≤ √μ * r * 8⁻¹), pow_succ _ m]; simp only [mul_pow, sq_abs]
      --> ⊢ (1 - L.a * μ) ^ 2 * (r ^ 2 * (rexp (L.a * -0.8) ^ m) ^ 2) + ↑(1.4 * 11) * L.a * (√μ ^ 2 * r ^ 2 * 8⁻¹ ^ 2 * (rexp (L.a * -0.8) ^ m) ^ 2) ≤ r ^ 2 * ((rexp (L.a * -0.8) ^ m) ^ 2 * rexp (L.a * -0.8) ^ 2)
      grw [sq_sqrt pos, ← exp_nat_mul _ 2, ← add_one_le_exp (↑(2 : ℕ) * _)]; push_cast
      --> ⊢ … + 1.4 * 11 * L.a * (μ * r ^ 2 * 8⁻¹ ^ 2 * (rexp (L.a * -0.8) ^ m) ^ 2) ≤ r ^ 2 * ((rexp (L.a * -0.8) ^ m) ^ 2 * (2 * (L.a * -0.8) + 1))
      linear_combination L.a * r ^ 2 * (exp (L.a * -0.8) ^ m) ^ 2 * (μ / 5 * m2 + 1.6 * m1 + (pos : 0 ≤ 0.059375 * μ))
  have mx {k i t r} {s : ℕ → ℝ} (h : ∀ j < K.n k, D (K.amp L k j t) (s j)) (k' : ∑ j ∈ range (K.n k), |K.m k i j| * s j ≤ r) : D (K.mix L k i t) r := fun m => by
    --> k i : ℕ;  t : ℝ → Word → ℝ;  r : ℝ;  s : ℕ → ℝ;  h : ∀ j < K.n k, D ((K.amp L k j) t) (s j)
    --> k' : ∑ j ∈ range (K.n k), |K.m k i j| * s j ≤ r;  m : ℕ
    --> ⊢ (L.wn (1.4 * 11) m).nm ((K.mix L k i) t) ≤ r * rexp (L.a * -0.8) ^ m
    grw [mix, LinearMap.sum_apply, sn_sum, ← k', sum_mul]
    --> ⊢ ∑ i_1 ∈ range (K.n k), (L.wn (1.4 * 11) m).nm ((K.m k i i_1 • K.amp L k i_1) t) ≤ ∑ i_1 ∈ range (K.n k), |K.m k i i_1| * s i_1 * rexp (L.a * -0.8) ^ m
    exact sum_le_sum fun j hj => by grw [LinearMap.smul_apply, sn_smul, h j (mem_range.1 hj) m, mul_assoc]
  have st {k i t s} (hk : k < 2) (s0 : 0 ≤ s) (k' : ∑ j ∈ range (K.n (k + 1)), |K.m (k + 1) i j| / √(K.lam (k + 1) j) ≤ 1e3)
      (H : ∀ j < K.n (k + 1), D (K.mix L k j t) s) : D (K.mix L (k + 1) i t) (8 * s * 1e3) :=
    mx (fun j hj => ex (H j hj) s0 (h _ lin j hj) (a _ lin j hj) 0 _ (by simp; positivity) le_rfl) (by grw [← k', mul_sum]; under j; apply le_of_eq; /-> k i : ℕ;  t : ℝ → Word → ℝ;  s : ℝ;  hk : k < 2;  s0 : 0 ≤ s;  k' : ∑ j ∈ range (K.n (k + 1)), |K.m (k + 1) i j| / √(K.lam (k + 1) j) ≤ 1e3;  H : ∀ j < K.n (k + 1), D ((K.mix L k j) t) s;  j : ℕ;  x✝ : j ∈ range (K.n (k + 1))  ⊢ |K.m (k + 1) i j| * (8 * s / √(K.lam (k + 1) j)) = 8 * s * (|K.m (k + 1) i j| / √(K.lam (k + 1) j)) -/ ring)
  have z {μ} (m1 m2) : D (L.e0 μ) 1 := ex (s := 0) (by simp [D]) le_rfl m1 m2 1 1 (by simp) (by simp)
  refine (st lin pos t.2.2.2 (fun i hi => st (s := 2 * 1e6) lin pos (t.2.2.1 i hi) fun i hi =>
    mx (s := fun j => |K.c j| * |(μ - K.lam 0 j)⁻¹| * 2) (fun j hj m => ?_) ?_) _).trans ?_
  --> hi✝ : i✝ < K.n (1 + 1);  i : ℕ;  hi : i < K.n (0 + 1);  j : ℕ;  hj : j < K.n 0;  m : ℕ
  --> ⊢ (L.wn (1.4 * 11) m).nm ((K.amp L 0 j) …) ≤ |K.c j| * |(μ - K.lam 0 j)⁻¹| * 2 * rexp (L.a * -0.8) ^ m
  · grw [amp, LinearMap.smul_apply, LinearMap.proj_apply, sn_smul, sn_smul, sn_sub (z (h 0 lin j hj) (a 0 lin j hj) m) (z m1 b m)]; /-> ⊢ |K.c j| * (|(μ - K.lam 0 j)⁻¹| * (1 * rexp (L.a * -0.8) ^ m + 1 * rexp (L.a * -0.8) ^ m)) ≤ … -/ linarith only
  --> hi✝ : i✝ < K.n (1 + 1);  i : ℕ;  hi : i < K.n (0 + 1)
  --> ⊢ ∑ j ∈ range (K.n 0), |K.m 0 i j| * (|K.c j| * |(μ - K.lam 0 j)⁻¹| * 2) ≤ 2 * 1e6
  · grw [← t.2.1 i hi, mul_sum]; under j; simp [abs_div]; apply le_of_eq; /-> j : ℕ;  x✝ : j ∈ range (K.n 0)  ⊢ |K.m 0 i j| * (|K.c j| * |μ - K.lam 0 j|⁻¹ * 2) = 2 * (|K.m 0 i j| * |K.c j| / |μ - K.lam 0 j|) -/ ring
  --> ⊢ 8 * (8 * (2 * 1e6) * 1e3) * 1e3 * rexp (L.a * -0.8) ^ (L.M - 1) ≤ 2e-30
  · grw [L.pow_le' lin, e, show exp (-0.8 * l) ≤ exp (-1) ^ 102 by rw [← exp_nat_mul]; gcongr 1; rify at hl ⊢; linarith, exp_neg_one_lt_d9]; /-> ⊢ 8 * (8 * (2 * 1e6) * 1e3) * 1e3 * (3 * 0.3678794412 ^ 102) ≤ 2e-30 -/ norm_num

lemma ghost (hl : 128 ≤ l ∧ l ≤ 10000) (h : K.Pos) (m1 : 1 ≤ μ) (t : K.Tame μ) : ∀ᶠ L in cont l,
    L.cn 11 (L.cx (L.loc · (K.top L fun ν => (μ - ν)⁻¹ • (L.e0 ν - L.e0 μ))) - L.ur μ • L.cx (L.loc · (K.top L L.e0))) ≤ 2e-29 := by
  filter_upwards [wrap hl.1 h m1 t, cont_half l μ, cont_l l, (Oh.ze fun _ x _ => x).small 41 hl.2 one_pos] with L a b e c
  --> L : Lat
  --> a : (L.wn (1.4 * 11) (L.M - 1)).nm ((K.mix L 2 0) fun ν => (μ - ν)⁻¹ • (L.e0 ν - L.e0 μ)) ≤ 2e-30
  --> b : L.a * μ ≤ 1 / 2;  e : L.l = l;  c : ∀ (x : L.S), (nm 41) (L.ze x) ≤ 1
  set g := fun ν => (μ - ν)⁻¹ • (L.e0 ν - L.e0 μ)
  --> ⊢ (L.cn 11) ((L.cx fun x => (L.loc x) ((K.top L) g)) - …) ≤ 2e-29
  let R (A : _ →ₗ[ℝ] Word → ℝ) := A g [] = 0 ∧ ∀ w, A g (w ++ [false]) = ((1 - L.a * μ) • A g + L.a • A L.e0) w ∧ A g (w ++ [true]) = 0
  have s (k i ν) (h : ∀ j ∈ range (K.n k), R (K.amp L k j)) : R (L.ex ν ∘ₗ .inr .. ∘ₗ K.mix L k i) := ⟨rfl, fun w => by
    --> k i : ℕ;  ν : ℝ;  h : ∀ j ∈ range (K.n k), R (K.amp L k j);  w : Word
    --> ⊢ (L.ex ν ∘ₗ LinearMap.inr ℝ ℝ (Word → ℝ) ∘ₗ K.mix L k i) g (w ++ [false]) = ((1 - L.a * μ) • (L.ex ν ∘ₗ LinearMap.inr ℝ ℝ (Word → ℝ) ∘ₗ K.mix L k i) g + L.a • (L.ex ν ∘ₗ LinearMap.inr ℝ ℝ (Word → ℝ) ∘ₗ K.mix L k i) L.e0) w ∧ (L.ex ν ∘ₗ LinearMap.inr ℝ ℝ (Word → ℝ) ∘ₗ K.mix L k i) g (w ++ [true]) = 0
    unfold R at h
    --> h : ∀ j ∈ range (K.n k), (K.amp L k j) g [] = 0 ∧ ∀ (w : Word), (K.amp L k j) g (w ++ [false]) = ((1 - L.a * μ) • (K.amp L k j) g + L.a • (K.amp L k j) L.e0) w ∧ (K.amp L k j) g (w ++ [true]) = 0
    induction w with
    --> ⊢ … g ([] ++ [false]) = … [] ∧ … g ([] ++ [true]) = 0
    | nil => simp +contextual [mix, h, -mem_range]
    | cons b w ih =>
      --> b : Bool;  w : List Bool
      --> ih : (L.ex ν ∘ₗ LinearMap.inr ℝ ℝ (Word → ℝ) ∘ₗ K.mix L k i) g (w ++ [false]) = ((1 - L.a * μ) • (L.ex ν ∘ₗ LinearMap.inr ℝ ℝ (Word → ℝ) ∘ₗ K.mix L k i) g + L.a • (L.ex ν ∘ₗ LinearMap.inr ℝ ℝ (Word → ℝ) ∘ₗ K.mix L k i) L.e0) w ∧ (L.ex ν ∘ₗ LinearMap.inr ℝ ℝ (Word → ℝ) ∘ₗ K.mix L k i) g (w ++ [true]) = 0
      --> ⊢ … g (b :: w ++ [false]) = … (b :: w) ∧ … g (b :: w ++ [true]) = 0
      cases b
      --> b : L.a * μ ≤ 1 / 2  ⊢ … g (false :: w ++ [false]) = … (false :: w) ∧ … g (false :: w ++ [true]) = 0
      · simp at ih; simp [ih]; ring
      --> b : L.a * μ ≤ 1 / 2  ⊢ … g (true :: w ++ [false]) = … (true :: w) ∧ … g (true :: w ++ [true]) = 0
      · simp +contextual [mix, h, -mem_range, mul_add, sum_add_distrib, mul_sum, mul_left_comm]⟩
  have z (ν w) : L.e0 ν (w ++ [false]) = (1 - L.a * ν) * L.e0 ν w ∧ L.e0 ν (w ++ [true]) = 0 := by
    induction w with
    --> ⊢ L.e0 ν ([] ++ [false]) = (1 - L.a * ν) * L.e0 ν [] ∧ L.e0 ν ([] ++ [true]) = 0
    | nil => simp [Lat.e0]
    --> b : Bool;  w : List Bool
    --> ih : L.e0 ν (w ++ [false]) = (1 - L.a * ν) * L.e0 ν w ∧ L.e0 ν (w ++ [true]) = 0
    --> ⊢ L.e0 ν (b :: w ++ [false]) = (1 - L.a * ν) * L.e0 ν (b :: w) ∧ L.e0 ν (b :: w ++ [true]) = 0
    | cons b w ih => unfold Lat.e0 at ih ⊢; /-> ih : (L.ex ν) (1, 0) (w ++ [false]) = (1 - L.a * ν) * (L.ex ν) (1, 0) w ∧ (L.ex ν) (1, 0) (w ++ [true]) = 0  ⊢ (L.ex ν) (1, 0) (b :: w ++ [false]) = (1 - L.a * ν) * (L.ex ν) (1, 0) (b :: w) ∧ (L.ex ν) (1, 0) (b :: w ++ [true]) = 0 -/ cases b <;> simp [ih]
  have r : R (K.top L) := s _ _ _ fun _ _ => s _ _ _ fun _ _ => s _ _ _ fun j hj => ⟨by simp [amp, g, Lat.e0], fun w => by
    --> x✝² : x✝³ ∈ range (K.n 2);  x✝ : x✝¹ ∈ range (K.n 1);  j : ℕ;  hj : j ∈ range (K.n 0);  w : Word
    --> ⊢ (K.amp L 0 j) g (w ++ [false]) = ((1 - L.a * μ) • (K.amp L 0 j) g + L.a • (K.amp L 0 j) L.e0) w ∧ (K.amp L 0 j) g (w ++ [true]) = 0
    have := abs_pos.1 (t.1 j (mem_range.1 hj))
    --> this : μ - K.lam 0 j ≠ 0
    simp [amp, g, z]; /-> ⊢ K.c j * ((μ - K.lam 0 j)⁻¹ * ((1 - L.a * K.lam 0 j) * L.e0 (K.lam 0 j) w - (1 - L.a * μ) * L.e0 μ w)) = (1 - L.a * μ) * (K.c j * ((μ - K.lam 0 j)⁻¹ * (L.e0 (K.lam 0 j) w - L.e0 μ w))) + L.a * (K.c j * L.e0 (K.lam 0 j) w) -/ field⟩
  have f (x) : L.poly x L.M (K.top L g) = L.loc x (K.top L g) + L.loc x (K.mix L 2 0 g) * L.ze x := by simp [L.full_left, top]
  refine (L.ghost (Φ := (L.poly · L.M (K.top L g))) (E := 0) (Y := (-((1 - L.a * μ) • L.loc · (K.mix L 2 0 g)))) (e₁ := 2e-30) (e₂ := 0) (e₃ := 2e-30)
    (e ▸ hl.1) m1 b (fun x => ?_) (fun x => ?_) (by simp) fun x => ?_).trans ?_
  --> x : L.S
  --> ⊢ (L.poly (x + 1) L.M) ((K.top L) g) - (L.poly x L.M) ((K.top L) g) = L.a • ((L.loc x) ((K.top L) L.e0) - μ • (L.poly x L.M) ((K.top L) g) + 0 x) + (-fun x => (1 - L.a * μ) • (L.loc x) ((K.mix L 2 0) g)) x * L.ze x
  · rw [L.full_right, f]; simp [r.2, -Pi.add_apply, ← Pi.zero_def]; /-> ⊢ (1 - L.a * μ) • (L.loc x) ((K.top L) g) + L.a • (L.loc x) ((K.top L) L.e0) - ((L.loc x) ((K.top L) g) + (L.loc x) ((K.mix L 2 0) g) * L.ze x) = L.a • ((L.loc x) ((K.top L) L.e0) - (μ • (L.loc x) ((K.top L) g) + μ • ((L.loc x) ((K.mix L 2 0) g) * L.ze x))) + -((1 - L.a * μ) • ((L.loc x) ((K.mix L 2 0) g) * L.ze x)) -/ module
  --> x : L.S  ⊢ (nm 11) ((L.loc x) ((K.top L) g) - (L.poly x L.M) ((K.top L) g)) ≤ 2e-30
  · grw [f, sub_add_cancel_left, map_neg_eq_map, nm_mul (u := 1.4 * 11) (v := 41) _ _ 8 3, c, L.nm_loc, a] <;> norm_num [← NNReal.coe_le_coe]
  --> x : L.S  ⊢ (nm (1.4 * 11)) ((-fun x => (1 - L.a * μ) • (L.loc x) ((K.mix L 2 0) g)) x) ≤ 2e-30
  · grw [Pi.neg_apply, map_neg_eq_map, sn_smul' _ lin, sub_le_self _ pos, L.nm_loc, a, one_mul]
  --> ⊢ 2e-30 + μ⁻¹ * 0 + √(2.5 * ↑11 / μ) * 2e-30 ≤ 2e-29
  · grw [← m1, (sqrt_le_left (y := 6) pos).2] <;> norm_num

variable (K K' F) in
def Near (W : ℝ → ℝ) (θ : ℝ) : Prop := F.Dom W ∧ (∀ g < F.n, K.Tame (F.lam g) ∧ K'.Tame (F.lam g)) ∧
  √11 * (10.8 / √(W 1) * K.del (K.eps 2) 2 0 0 + √(116.64 * K.tot K F - 21.6 * K.tot K' F + K'.tot K' F + 1e-40)) + (∑ g ∈ range F.n, |F.kg g|) * 3e-28 ≤ θ

theorem Near.le {W θ} (N : Near K K' F W θ) (hW : Wt W) (hl : 128 ≤ l ∧ l ≤ 10000) (h : K.Pos) (h' : K'.Pos) (hc : ∀ i, K.c i = 1 / √(2 * (1 + K.lam 0 i))) :
    ∀ᶠ L in cont l, L.fn 11 (W ∘ L.w)⁻¹ (L.loc · ((10.8 : ℝ) • L.EA 3 1 - K'.top L L.e0)) ≤ θ := by
  obtain ⟨d, t, e⟩ := N
  --> d : F.Dom W;  t : ∀ g < F.n, K.Tame (F.lam g) ∧ K'.Tame (F.lam g)
  --> e : √11 * (10.8 / √(W 1) * K.del (K.eps 2) 2 0 0 + √(116.64 * K.tot K F - 21.6 * K.tot K' F + K'.tot K' F + 1e-40)) + (∑ g ∈ range F.n, |F.kg g|) * 3e-28 ≤ θ
  filter_upwards [d.filt hW l, fine hl.1 h hc, cont_all l _ fun g hg => (ghost hl h (d.1 g hg) (t g hg).1).and (ghost hl h' (d.1 g hg) (t g hg).2),
    ((((ls_tot h h d.1 l).smul 116.64).add ((ls_tot h h' d.1 l).smul (-21.6))).add (ls_tot h' h' d.1 l)).le
    (x := 116.64 * K.tot K F - 21.6 * K.tot K' F + K'.tot K' F + 1e-40) (f' := fun L m => L.a * (L.wn 11 m).q (((10.8 : ℝ) • K.mix L 2 0 - K'.mix L 2 0) (F.ap · L.e0)))
    lin (.of_forall fun L m => by rw [abs_of_nonneg pos]; simp [↓PSD.q_sub, PSD.q, PSD.symm _ (K'.mix L 2 0 _) (K.mix L 2 0 _)]; linarith only)] with L a b c s
  --> L : Lat
  --> a : ∀ (z : ℝ≥0) (u : L.S → P L.S) (B : ℕ → L.S → P L.S) (e : ℝ), (∀ g < F.n, (L.cn z) (L.cx (B g) - L.ur (F.lam g) • L.cx u) ≤ e) → L.fn z (W ∘ L.w)⁻¹ u ≤ L.fn z 1 (F.kb • u + ∑ g ∈ range F.n, F.kg g • B g) + (∑ g ∈ range F.n, |F.kg g|) * e
  --> b : (L.wn 11 (L.M - 1)).nm (L.EA 3 1 - (K.top L) L.e0) ≤ √11 * K.del (K.eps 2) 2 0 0
  --> c : ∀ i < F.n, (L.cn 11) ((L.cx fun x => (L.loc x) ((K.top L) fun ν => (F.lam i - ν)⁻¹ • (L.e0 ν - L.e0 (F.lam i)))) - L.ur (F.lam i) • L.cx fun x => (L.loc x) ((K.top L) L.e0)) ≤ 2e-29 ∧ (L.cn 11) ((L.cx fun x => (L.loc x) ((K'.top L) fun ν => (F.lam i - ν)⁻¹ • (L.e0 ν - L.e0 (F.lam i)))) - L.ur (F.lam i) • L.cx fun x => (L.loc x) ((K'.top L) L.e0)) ≤ 2e-29
  --> s : ∀ (n : ℕ), ∑ m ∈ range n, L.a * (L.wn 11 m).q ((10.8 • K.mix L 2 0 - K'.mix L 2 0) fun x => F.ap x L.e0) ≤ 116.64 * K.tot K F - 21.6 * K.tot K' F + K'.tot K' F + 1e-40
  have w0 := (hW le_rfl le_rfl).1
  --> w0 : 0 < W 1
  have add {f} (h : ∀ k, 0 ≤ f k) (u v) : L.fn 11 f u ≤ L.fn 11 f (u - v) + L.fn 11 f v := by
    have e (u) : L.fn 11 f u = ((fock 11).pi univ).nm fun k => √(f k / L.M) • FT u k := by
      rw [PSD.pi_nm, Lat.fn, L.sp_self]; congr! 2 with k; /-> k : L.S;  a✝ : k ∈ univ  ⊢ f k / ↑L.M * (nm 11) (FT u k) ^ 2 = (fock 11).nm (√(f k / ↑L.M) • FT u k) ^ 2 -/ rw [sn_smul' _ pos, mul_pow, sq_sqrt (div_nonneg (h k) pos)]
    grw [e, e, e, ← map_add_le_add]; /-> ⊢ (((fock 11).pi univ).nm fun k => √(f k / ↑L.M) • FT u k) ≤ ((fock 11).pi univ).nm ((fun k => √(f k / ↑L.M) • FT (u - v) k) + fun k => √(f k / ↑L.M) • FT v k) -/ simp [FT, smul_sub, Pi.add_def]
  let T (t) (x) := L.loc x (((10.8 : ℝ) • K.top L - K'.top L) t)
  grw [@add (W ∘ L.w)⁻¹ (fun k => (inv_pos.2 (hW.w L k)).le) _ (T L.e0), ← e, mul_add √11, add_assoc]
  --> ⊢ L.fn 11 (W ∘ L.w)⁻¹ ((fun x => …) - T L.e0) + L.fn 11 (W ∘ L.w)⁻¹ (T L.e0) ≤ √11 * (10.8 / √(W 1) * K.del (K.eps 2) 2 0 0) + (√11 * √(116.64 * K.tot K F - 21.6 * K.tot K' F + K'.tot K' F + 1e-40) + (∑ g ∈ range F.n, |F.kg g|) * 3e-28)
  refine add_le_add ?_ ((a _ _ (fun g => T fun ν => (F.lam g - ν)⁻¹ • (L.e0 ν - L.e0 (F.lam g))) _ fun g hg => ?_).trans (add_le_add (Lat.fn_le fun x => ?_) le_rfl))
  --> ⊢ L.fn 11 (W ∘ L.w)⁻¹ ((fun x => (L.loc x) (10.8 • L.EA 3 1 - (K'.top L) L.e0)) - T L.e0) ≤ √11 * (10.8 / √(W 1) * K.del (K.eps 2) 2 0 0)
  · grw [Lat.fn_mono (K := (√(W 1))⁻¹) (g := 1) (fun k => by simpa [w0.le] using inv_anti₀ w0 (hW le_rfl (L.one_le_w k)).2) pos (by simp) le_rfl,
      Lat.fn_le fun x => le_of_eq (b := 10.8 * (L.wn 11 (L.M - 1)).nm (L.EA 3 1 - K.top L L.e0)) (by rw [← sn_smul' _ pos, ← L.nm_loc x]; simp [T, smul_sub]), b]
    --> ⊢ (√(W 1))⁻¹ * (10.8 * (√11 * K.del (K.eps 2) 2 0 0)) ≤ √11 * (10.8 / √(W 1) * K.del (K.eps 2) 2 0 0)
    apply le_of_eq; /-> ⊢ (√(W 1))⁻¹ * (10.8 * (√11 * K.del (K.eps 2) 2 0 0)) = √11 * (10.8 / √(W 1) * K.del (K.eps 2) 2 0 0) -/ ring
  --> g : ℕ;  hg : g < F.n
  --> ⊢ (L.cn 11) (L.cx (T fun ν => (F.lam g - ν)⁻¹ • (L.e0 ν - L.e0 (F.lam g))) - L.ur (F.lam g) • L.cx (T L.e0)) ≤ 3e-28
  · refine le_trans (le_of_eq (congrArg _ ?_)) ((sn_sub ((sn_smul _ 10.8 _).trans_le (mul_le_mul_of_nonneg_left (c g hg).1 pos)) (c g hg).2).trans (by norm_num))
    --> ⊢ … - L.ur (F.lam g) • L.cx (T L.e0) = 10.8 • ((L.cx fun x => (L.loc x) ((K.top L) fun ν => (F.lam g - ν)⁻¹ • (L.e0 ν - L.e0 (F.lam g)))) - L.ur (F.lam g) • L.cx fun x => (L.loc x) ((K.top L) L.e0)) - ((L.cx fun x => (L.loc x) ((K'.top L) fun ν => (F.lam g - ν)⁻¹ • (L.e0 ν - L.e0 (F.lam g)))) - L.ur (F.lam g) • L.cx fun x => (L.loc x) ((K'.top L) L.e0))
    have this (t) : T t = (10.8 : ℝ) • (L.loc · (K.top L t)) - (L.loc · (K'.top L t)) := by ext1; /-> x✝ : L.S  ⊢ T t x✝ = ((10.8 • fun x => (L.loc x) ((K.top L) t)) - fun x => (L.loc x) ((K'.top L) t)) x✝ -/ simp [T]
    ext1; simp [this]; /-> x✝ : L.S  ⊢ (long) -/ module
  --> x : L.S
  --> ⊢ (nm 11) ((F.kb • T L.e0 + ∑ g ∈ range F.n, F.kg g • T fun ν => (F.lam g - ν)⁻¹ • (L.e0 ν - L.e0 (F.lam g))) x) ≤ …
  · grw [← s (L.M - 1)]
    --> ⊢ … ≤ √11 * √(∑ m ∈ range (L.M - 1), L.a * (L.wn 11 m).q ((10.8 • K.mix L 2 0 - K'.mix L 2 0) fun x => F.ap x L.e0))
    refine le_trans ?_ ((L.wn_top (((10.8 : ℝ) • K.mix L 2 0 - K'.mix L 2 0) (F.ap · L.e0)) (L.M - 1)).le.trans (by simp [PSD.nm_eq, Lat.fl, PSD.q, -map_sub]))
    --> ⊢ … ≤ (L.wn 11 (L.M - 1)).nm ((L.ex 0) (0, (10.8 • K.mix L 2 0 - K'.mix L 2 0) fun x => F.ap x L.e0))
    rw [← L.nm_loc x, ← LinearMap.inr_apply (R := ℝ), show (F.ap · L.e0) = F.kb • L.e0 + ∑ g ∈ range F.n, F.kg g • fun ν => (F.lam g - ν)⁻¹ • (L.e0 ν - L.e0 (F.lam g)) by
      ext1; /-> ⊢ F.ap x✝ L.e0 = (F.kb • L.e0 + …) x✝ -/ simp [Flt.ap, smul_smul, div_eq_mul_inv]]
    --> ⊢ … ≤ (nm 11) ((L.loc x) ((L.ex 0) ((LinearMap.inr ℝ ℝ (Word → ℝ)) ((10.8 • K.mix L 2 0 - K'.mix L 2 0) (F.kb • L.e0 + ∑ g ∈ range F.n, F.kg g • fun ν => (F.lam g - ν)⁻¹ • (L.e0 ν - L.e0 (F.lam g)))))))
    simp only [map_add, map_sum, map_smul]; /-> ⊢ … ≤ (nm 11) (F.kb • (L.loc x) ((L.ex 0) ((LinearMap.inr ℝ ℝ (Word → ℝ)) ((10.8 • K.mix L 2 0 - K'.mix L 2 0) L.e0))) + ∑ x_1 ∈ range F.n, F.kg x_1 • (L.loc x) ((L.ex 0) ((LinearMap.inr ℝ ℝ (Word → ℝ)) ((10.8 • K.mix L 2 0 - K'.mix L 2 0) fun ν => (F.lam x_1 - ν)⁻¹ • (L.e0 ν - L.e0 (F.lam x_1)))))) -/ simp [T, top, -LinearMap.coe_inr]
end Ch

end Phi
end
end

section -- P.Ham

/-! The Hamiltonian as a matrix product operator, and the change to momentum variables. -/
set_option maxHeartbeats 400000
set_option autoImplicit false
noncomputable section
namespace Phi
open Finset Real Filter Topology MvPolynomial

open scoped NNReal
/-- The modes: start and end, three levels for the interaction, two families for the free part, and idle ones. -/
inductive Md (n : ℕ → ℕ) (nh ng : ℕ)
  | z | v2 (i : Fin (n 2 - nh)) | v1 (i : Fin (n 1)) | v0 (i : Fin (n 0)) | ha (i : Fin nh) | hb (i : Fin nh) | g (i : Fin ng)
  deriving DecidableEq, Fintype

namespace Md
variable {n : ℕ → ℕ} {nh ng : ℕ}
instance zero : Zero (Md n nh ng) := ⟨z⟩
lemma zero_eq : (0 : Md n nh ng) = z := rfl
lemma sum {V : Type} [AddCommMonoid V] (f : Md n nh ng → V) :
    ∑ I, f I = f z + (∑ i, f (v2 i) + (∑ i, f (v1 i) + (∑ i, f (v0 i) + (∑ i, f (ha i) + (∑ i, f (hb i) + ∑ i, f (g i)))))) := by
  simp only [← (proxy_equiv% (Md n nh ng)).sum_comp, Fintype.sum_sum_type, Fintype.sum_unique]; rfl
end Md

namespace Lat
variable (L : Lat) (f g : P L.S) (u v : L.S → P L.S)
def gen : P L.S := (L.l : ℝ)⁻¹ • ∑ x, (L.a • u x + v x * L.ze x)
lemma ip_gen : ip 1 g (L.gen u v) = ip 1 g (∑ x, u x) / L.M + L.sp 1 1 (L.d g) v := by
  simp [gen, sp_one, ze, ip_X', pderiv_eq, sum_add_distrib, ← mul_sum, n_eq, ← h_sq]; /-> ⊢ (↑L.l)⁻¹ * (L.h ^ 2 * ∑ i, ((ip 1) g) (u i)) + (↑L.l)⁻¹ * (L.h * (L.h * ∑ i, ((ip 1) (L.d g i)) (v i))) = (∑ i, ((ip 1) g) (u i)) / (↑L.l * (L.h ^ 2)⁻¹) + (∑ i, ((ip 1) (L.d g i)) (v i)) / (↑L.l * (L.h ^ 2)⁻¹) -/ field
lemma ip_mean {u : L.S → P L.S} {a} (h : ∀ x, nm 1 (u x) ≤ a) : |ip 1 g (∑ x, u x) / L.M| ≤ nm 1 g * a := by
  grw [abs_div, ip_cs, sn_sum, Nat.abs_cast, mul_div_assoc, L.mean_le _ h]
lemma gen_le {u v a b} (h : ∀ x, nm 1 (u x) ≤ a) (k : ∀ x, nm 1 (v x) ≤ b) : |ip 1 g (L.gen u v)| ≤ nm 1 g * a + L.fn 1 1 (L.d g) * b := by
  grw [ip_gen, abs_add_le, L.ip_mean g h, sp_dual (f := 1) (by simp), inv_one, fn_le k]
lemma cre_wick (F) : L.cre F ⋆ f = (L.l : ℝ) • L.gen (fun x => L.loc x F ⋆ L.d f x) (L.loc · F ⋆ f) := by
  simp [cre, gen, NeZero.ne, ze, X_wick, pderiv_eq, smul_smul, ← h_sq, sq, add_comm]
lemma sp_grad (z) {m : L.S → ℂ} (h : ∀ k, m (-k) = starRingEnd ℂ (m k)) :
    L.sp z (fun k => ‖m k‖ ^ 2 * (L.w k ^ 2 - 1)) u u = L.cn z (m • L.cx (L.grad u)) ^ 2 := by
  rw [cx_grad, smul_smul, L.cn_eq _ _ (by simp [h]), fn_sq fun _ => pos]; /-> ⊢ L.sp z (fun k => ‖m k‖ ^ 2 * (L.w k ^ 2 - 1)) u u = L.sp z (fun x => ‖(m * L.p) x‖ ^ 2) u u -/ simp [mul_pow, p_sq, w_sq]
lemma sp_grad' (z) : L.sp z (L.w · ^ 2 - 1) u u = L.fn z 1 (L.grad u) ^ 2 := by simpa [cn_one] using L.sp_grad u z (m := 1) (by simp)

/-- The residual of `f` per unit length, tested on `g`. -/
def Rs (e : ℝ) : ℝ := L.sp 1 L.om (L.d g) (L.d f) + ip 1 g (L.cre ((10.8 : ℝ) • L.EA 3 1) ⋆ f) / L.l + e * ip 1 g f
end Lat

theorem trial_of {D : Type} [Fintype D] [DecidableEq D] (A : Aut D) {W l e ε₁ ε₂} (hW : Wt W ∧ ∀ w ≥ 1, w ≤ W w) (hl : 128 ≤ l ∧ l ≤ 10000)
    (ev : ∀ (a : ℝ) (m : ℕ), ((1 + a • A.Q) ^ m * A.R).trace = 0) (H0 : ∀ᶠ L in cont l, 0.9999 ≤ ip 1 (A.psi L) (A.psi L) ∧ nm 1.4 (A.psi L) ≤ 1e3)
    (H1 : ∀ᶠ L in cont l, |L.Rs (A.psi L) (A.psi L) e| + 1e-16 ≤ ε₁) (H2 : 0 < ε₂ → ∀ᶠ L in cont l, ∀ g, nm 1 g ≤ √l * L.fn 1 (W ∘ L.w) (L.d g) →
      |L.Rs (A.psi L) g e| ≤ (√ε₂ - 1e-16) * L.fn 1 (W ∘ L.w) (L.d g)) (H3 : ∀ᶠ L in cont l, nm 1 (A.psi L) ≤ 2) : Trial l W e ε₁ ε₂ := by
  have b {f B} (h : Oh 1 fun L x m => (f : Fam) L x m - A.Tr L x B) := (((h.mono 0).add (A.Tr_bdd B)).congr (g := f) (by simp)).bound 2000
  --> b : ∀ {f : Fam} {B : Mat D}, (Oh 1 fun L x m => f L x m - (A.Tr L x) B) → ∃ K > 0, ∀ (L : Lat), L.l ≤ 10000 → ∀ (x : L.S), ∀ m < L.M, (nm 2000) (f L x m) ≤ K * L.h ^ 0
  obtain ⟨⟨K0, -, b0⟩, ⟨K1, -, b1⟩, K2, -, b2⟩ := A.psi_near.imp b (And.imp b b)
  --> K0 : ℝ;  b0 : ∀ (L : Lat), L.l ≤ 10000 → ∀ (x : L.S), ∀ m < L.M, (nm 2000) (A.psi L) ≤ K0 * L.h ^ 0
  --> K1 : ℝ
  --> b1 : ∀ (L : Lat), L.l ≤ 10000 → ∀ (x : L.S), ∀ m < L.M, (nm 2000) (L.d (A.psi L) x) ≤ K1 * L.h ^ 0
  --> K2 : ℝ
  --> b2 : ∀ (L : Lat), L.l ≤ 10000 → ∀ (x : L.S), ∀ m < L.M, (nm 2000) (L.a⁻¹ • (L.d (A.psi L) (x + 1) - L.d (A.psi L) x)) ≤ K2 * L.h ^ 0
  refine ⟨K0 ^ 2 + 2000 * l * (K1 ^ 2 + K2 ^ 2), ?_⟩
  --> ⊢ ∀ᶠ (L : Lat) in cont l, ∃ ψ, L.Good W e ε₁ ε₂ (K0 ^ 2 + 2000 * ↑l * (K1 ^ 2 + K2 ^ 2)) ψ
  filter_upwards [H0, H1, eventually_imp_distrib_left.2 H2, H3, cont_l l, cont_c hl.1, cont_rt l (ε := 1e-30) pos, Lat.ml_close hl.2] with L h0 h1 h2 h3 el hc hr hm
  --> L : Lat;  h0 : 0.9999 ≤ ((ip 1) (A.psi L)) (A.psi L) ∧ (nm 1.4) (A.psi L) ≤ 1e3
  --> h1 : |L.Rs (A.psi L) (A.psi L) e| + 1e-16 ≤ ε₁
  --> h2 : 0 < ε₂ → ∀ (g : P L.S), (nm 1) g ≤ √↑l * L.fn 1 (W ∘ L.w) (L.d g) → |L.Rs (A.psi L) g e| ≤ (√ε₂ - 1e-16) * L.fn 1 (W ∘ L.w) (L.d g)
  --> h3 : (nm 1) (A.psi L) ≤ 2;  el : L.l = l;  hc : |L.c - L.C| ≤ 1e-36;  hr : L.rt ≤ 1e-30
  --> hm : (nm 11) (L.Vp - 24 • L.cre (L.EA 3 1)) ≤ 1e-20
  subst el; have := L.hl
  --> hl : 128 ≤ L.l ∧ L.l ≤ 10000
  --> H0 : ∀ᶠ (L : Lat) in cont L.l, 0.9999 ≤ ((ip 1) (A.psi L)) (A.psi L) ∧ (nm 1.4) (A.psi L) ≤ 1e3
  --> H1 : ∀ᶠ (L : Lat) in cont L.l, |L.Rs (A.psi L) (A.psi L) e| + 1e-16 ≤ ε₁
  --> H2 : 0 < ε₂ → ∀ᶠ (L_1 : Lat) in cont L.l, ∀ (g : P L_1.S), (nm 1) g ≤ √↑L.l * L_1.fn 1 (W ∘ L_1.w) (L_1.d g) → |L_1.Rs (A.psi L_1) g e| ≤ (√ε₂ - 1e-16) * L_1.fn 1 (W ∘ L_1.w) (L_1.d g)
  --> H3 : ∀ᶠ (L : Lat) in cont L.l, (nm 1) (A.psi L) ≤ 2
  --> h2 : 0 < ε₂ → ∀ (g : P L.S), (nm 1) g ≤ √↑L.l * L.fn 1 (W ∘ L.w) (L.d g) → …;  this : 0 < L.l
  --> ⊢ ∃ ψ, L.Good W e ε₁ ε₂ (K0 ^ 2 + 2000 * ↑L.l * (K1 ^ 2 + K2 ^ 2)) ψ
  obtain ⟨U, hU, hV⟩ := L.Vp_close hl hr
  --> U : L.S → L.S → ℝ
  --> hU : ∀ (f : L.S → ℝ), (∀ (k : L.S), f (-k) = f k) → ∀ (x y : L.S), ∑ k, f k * (U x k * U y k) = ker f (x - y)
  --> hV : (nm 11) (L.Vk L.j 4 - (Gam U) L.Vp) ≤ 9e-19
  have o (x y) : ∑ k, U x k * U y k = if x = y then 1 else 0 := by simpa [hart_orth] using (hU 1 (by simp) x y).trans (hart_ker x y (by simp)).symm
  have o' (x y) : ∑ k, U k x * U k y = if x = y then 1 else 0 := congr($((mul_eq_one_comm (a := Matrix.of U) (b := .of fun x k => U k x)).1 (Matrix.ext o)) x y)
  have d (z : ℝ≥0) {w : L.S → ℝ} (h : ∀ k, w (-k) = w k) (f g) : ip z (Gam U f) (dG w (Gam U g)) = z * L.l * L.sp z w (L.d f) (L.d g) := by
    have this (k f) : pderiv k (Gam U f) = ∑ x, U x k • Gam U (pderiv x f) := by
      simp only [Gam_pderiv _ _ o, smul_sum, smul_smul]; rw [sum_comm]; /-> ⊢ (pderiv k) ((Gam U) f) = ∑ y, ∑ x, (U x k * U x y) • (pderiv y) ((Gam U) f) -/ simp [← sum_smul, o']
    simp only [ip_dG', this, L.sp_ker _ _ _ _ h, ← hU _ h]
    --> ⊢ ↑z * ∑ x, w x * ((ip ↑z) (∑ x_1, U x_1 x • (Gam U) ((pderiv x_1) f))) (∑ x_1, U x_1 x • (Gam U) ((pderiv x_1) g)) = ↑z * ↑L.l * ∑ x, ∑ x_1, (∑ k, w k * (U x_1 k * U x k)) / ↑L.M * ((ip ↑z) (L.d f x_1)) (L.d g x)
    simp [Gam_ip _ _ o, mul_sum, sum_div, sum_mul, L.pderiv_eq, L.n_eq, ← L.h_sq]
    --> ⊢ ∑ x, ∑ x_1, ∑ i, ↑z * (w x * (U x_1 x * (L.h * (U i x * (L.h * ((ip ↑z) (L.d f i)) (L.d g x_1)))))) = ∑ x, ∑ x_1, ∑ i, ↑z * ↑L.l * (w i * (U x_1 i * U x i) / (↑L.l * (L.h ^ 2)⁻¹) * ((ip ↑z) (L.d f x_1)) (L.d g x))
    rw [← sum_comm_cycle]; under y; under x; under k; /-> y : L.S;  x✝² : y ∈ univ;  x : L.S;  x✝¹ : x ∈ univ;  k : L.S;  x✝ : k ∈ univ  ⊢ ↑z * (w k * (U y k * (L.h * (U x k * (L.h * ((ip ↑z) (L.d f x)) (L.d g y)))))) = ↑z * ↑L.l * (w k * (U x k * U y k) / (↑L.l * (L.h ^ 2)⁻¹) * ((ip ↑z) (L.d f x)) (L.d g y)) -/ field
  have r (g) : |ip 1 (Gam U g) (L.res (L.l * e) (Gam U (A.psi L)))| ≤ L.l * |L.Rs (A.psi L) g e| + nm 1 g * 1e-15 := by
    have := sn_add (sn_add (le_trans (nm_mono (z := 11) _ (by norm_num)) (L.V_close hc hl.2)) hV) ((Gam_nm _ o _).trans_le hm)
    --> this : (nm 11) (L.V - L.Vk L.j 4 + (L.Vk L.j 4 - (Gam U) L.Vp) + (Gam U) (L.Vp - 24 • L.cre (L.EA 3 1))) ≤ 1e-28 + 9e-19 + 1e-20
    have := (ip_cs (Gam U g) _).trans (mul_le_mul_of_nonneg_left ((Lat.hyper ..).trans (mul_le_mul this ((Gam_nm _ o _).trans_le h0.2) pos pos)) pos)
    --> this : |((ip 1) ((Gam U) g)) ((wick …) ((Gam U) (A.psi L)))| ≤ (nm 1) ((Gam U) g) * ((1e-28 + 9e-19 + 1e-20) * 1e3)
    refine le_trans (le_of_eq (congrArg _ ?_)) (abs_add_le' (abs_mul_le' (Nat.abs_cast _).le le_rfl)
      ((abs_mul_le' (by norm_num : |(9 / 20 : ℝ)| ≤ 1) this).trans (by rw [Gam_nm _ o]; /-> ⊢ 1 * ((nm 1) g * ((1e-28 + 9e-19 + 1e-20) * 1e3)) ≤ (nm 1) g * 1e-15 -/ linarith only [(pos : 0 ≤ nm 1 g)])))
    --> ⊢ … = ↑L.l * L.Rs (A.psi L) g e + 9 / 20 * ((ip 1) ((Gam U) g)) ((wick (L.V - L.Vk L.j 4 + (L.Vk L.j 4 - (Gam U) L.Vp) + (Gam U) (L.Vp - 24 • L.cre (L.EA 3 1)))) ((Gam U) (A.psi L)))
    have := d 1 L.om_neg
    --> this : ∀ (f g : P L.S), ((ip ↑1) ((Gam U) f)) (dG L.om ((Gam U) g)) = ↑1 * ↑L.l * L.sp 1 L.om (L.d f) (L.d g)
    simp_all only [NNReal.coe_one]
    --> this : ∀ (f g : P L.S), ((ip 1) ((Gam U) f)) (dG L.om ((Gam U) g)) = 1 * ↑L.l * L.sp 1 L.om (L.d f) (L.d g)
    simp [Lat.res, Lat.Rs, this, ← Gam_wick _ _ o, Gam_ip _ _ o]; have := L.hl; have := L.hn; field
  refine ⟨Gam U (A.psi L), fun k => ?_, by grw [Gam_ip _ _ o, h0.1], ?_, ?_, fun e0 f hf => ?_⟩
  --> k : L.S  ⊢ coeff 0 ((pderiv k) ((Gam U) (A.psi L))) = 0
  · have := sum_eq_zero (s := univ) fun x _ => mul_eq_zero_of_right (U x k) ((Gam_zero _ U).trans (A.psi_even L x ev))
    --> this : ∑ x, U x k * coeff 0 ((Gam U) ((pderiv x) (A.psi L))) = 0
    simp only [Gam_pderiv _ _ o, coeff_sum, coeff_smul, smul_eq_mul, mul_sum, ← mul_assoc] at this
    --> this : ∑ x, ∑ x_1, U x k * U x x_1 * coeff 0 ((pderiv x_1) ((Gam U) (A.psi L))) = 0
    rw [sum_comm] at this; /-> this : ∑ y, ∑ x, U x k * U x y * coeff 0 ((pderiv y) ((Gam U) (A.psi L))) = 0 -/ simpa [← sum_mul, o'] using this
  --> ⊢ L.size ((Gam U) (A.psi L)) ≤ K0 ^ 2 + 2000 * ↑L.l * (K1 ^ 2 + K2 ^ 2)
  · have k := d 2000 (w := L.w ^ 2) (by simp)
    --> k : ∀ (f g : P L.S), ((ip ↑2000) ((Gam U) f)) (dG (L.w ^ 2) ((Gam U) g)) = ↑2000 * ↑L.l * L.sp 2000 (L.w ^ 2) (L.d f) (L.d g)
    have s (u) : L.sp 2000 (L.w ^ 2) u u = L.fn 2000 1 u ^ 2 + L.fn 2000 1 (L.grad u) ^ 2 := by
      rw [← L.sp_grad', L.fn_sq (by simp)]; /-> ⊢ L.sp 2000 (L.w ^ 2) u u = L.sp 2000 1 u u + L.sp 2000 (fun x => L.w x ^ 2 - 1) u u -/ simp [Lat.sp, sub_div, sub_mul]
    have t := nm_sq (A.psi L) 2000
    --> t : (nm 2000) (A.psi L) ^ 2 = ((ip ↑2000) (A.psi L)) (A.psi L)
    push_cast at k t
    --> k : ∀ (f g : P L.S), ((ip 2000) ((Gam U) f)) (dG (L.w ^ 2) ((Gam U) g)) = 2000 * ↑L.l * L.sp 2000 (L.w ^ 2) (L.d f) (L.d g)
    --> t : (nm 2000) (A.psi L) ^ 2 = ((ip 2000) (A.psi L)) (A.psi L)
    grw [Lat.size, k, s, Gam_ip _ _ o, ← t, b0 L hl.2 0 _ L.M_lt, L.fn_le (b1 L hl.2 · _ L.M_lt), L.fn_le (u := L.grad _) (b2 L hl.2 · _ L.M_lt)]; /-> ⊢ (K0 * L.h ^ 0) ^ 2 + 2000 * ↑L.l * ((K1 * L.h ^ 0) ^ 2 + (K2 * L.h ^ 0) ^ 2) ≤ … -/ simp
  --> ⊢ |((ip 1) ((Gam U) (A.psi L))) (L.res (↑L.l * e) ((Gam U) (A.psi L)))| ≤ ↑L.l * ε₁
  · grw [r, ← h1, h3]; rify at hl; /-> hl : 128 ≤ ↑L.l ∧ ↑L.l ≤ 10000  ⊢ ↑L.l * |L.Rs (A.psi L) (A.psi L) e| + 2 * 1e-15 ≤ ↑L.l * (|L.Rs (A.psi L) (A.psi L) e| + 1e-16) -/ linarith only [hl]
  --> e0 : 0 < ε₂;  f : MvPolynomial L.S ℝ;  hf : coeff 0 f = 0
  --> ⊢ ((ip 1) f) (L.res (↑L.l * e) ((Gam U) (A.psi L))) ^ 2 ≤ ↑L.l * ε₂ * L.HW W f
  obtain ⟨g, rfl⟩ : ∃ g, Gam U g = f := ⟨Gam (fun k x => U x k) f, by
    --> ⊢ (Gam U) ((Gam fun k x => U x k) f) = f
    suffices (Gam U).comp (Gam fun k x => U x k) = .id .. from AlgHom.congr_fun this f
    refine algHom_ext fun k => ?_
    --> k : L.S  ⊢ ((Gam U).comp (Gam fun k x => U x k)) (X k) = (AlgHom.id ℝ (P L.S)) (X k)
    simp [lf, smul_sum, smul_smul]; rw [sum_comm]; /-> ⊢ ∑ y, ∑ x, (U x k * U x y) • X y = X k -/ simp [← sum_smul, o']⟩
  --> ⊢ ((ip 1) ((Gam U) g)) (L.res (↑L.l * e) ((Gam U) (A.psi L))) ^ 2 ≤ ↑L.l * ε₂ * L.HW W ((Gam U) g)
  have k : L.HW W (Gam U g) = L.l * L.fn 1 (W ∘ L.w) (L.d g) ^ 2 := (d 1 (by simp) g g).trans (by rw [L.fn_sq fun _ => (hW.1.w L _).le]; /-> ⊢ ↑1 * ↑L.l * L.sp 1 (W ∘ L.w) (L.d g) (L.d g) = ↑L.l * L.sp 1 (fun x => (W ∘ L.w) x) (L.d g) (L.d g) -/ simp [Function.comp_def])
  have n : nm 1 g ≤ √L.l * L.fn 1 (W ∘ L.w) (L.d g) := le_of_sq pos (by grw [mul_pow, sq_sqrt pos, ← k, ← L.le_HW hW.2, ← L.le_H1 hf, Gam_ip _ _ o, nm_sq]; /-> ⊢ ((ip ↑1) g) g ≤ ((ip 1) g) g -/ rfl)
  grw [← sq_abs, r, h2 e0 g n, n, k, (sqrt_le_left (x := L.l) (y := L.l / 10) pos).2 (by rify at hl; /-> hl : 128 ≤ ↑L.l ∧ ↑L.l ≤ 10000  ⊢ ↑L.l ≤ (↑L.l / 10) ^ 2 -/ nlinarith only [hl.1])]
  --> ⊢ (↑L.l * ((√ε₂ - 1e-16) * L.fn 1 (W ∘ L.w) (L.d g)) + ↑L.l / 10 * L.fn 1 (W ∘ L.w) (L.d g) * 1e-15) ^ 2 ≤ ↑L.l * ε₂ * (↑L.l * L.fn 1 (W ∘ L.w) (L.d g) ^ 2)
  · linear_combination (L.l * L.fn 1 (W ∘ L.w) (L.d g)) ^ 2 * sq_sqrt e0.le
  --> ⊢ 0 ≤ ↑L.l * ((√ε₂ - 1e-16) * L.fn 1 (W ∘ L.w) (L.d g)) + √↑L.l * L.fn 1 (W ∘ L.w) (L.d g) * 1e-15
  all_goals exact add_nonneg (mul_nonneg pos (le_trans pos (h2 e0 g n))) pos

open Md
variable (K : Ch) (F : Flt) (ng : ℕ) (lg : ℕ → ℝ) (L : Lat)
/-- The first modes of the top level are those of the free part. -/
def Ch.Shares : Prop := F.n ≤ K.n 2 ∧ K.lam 2 = F.lam
def cpl (t : Bool) : Md K.n F.n ng → Md K.n F.n ng → ℝ
  | z, v2 j => K.m 2 0 (F.n + j) | v2 i, v1 j => K.m 1 (F.n + i) j | ha i, v1 j | hb i, v1 j => K.m 2 0 i * K.m 1 i j | v1 i, v0 j => K.m 0 i j | v0 i, z => K.c i
  | z, ha _ => if t then 1 else 0 | z, hb _ => if t then 0 else 1 | ha i, z => if t then 0 else F.kg i | hb i, z => if t then F.kg i else 0
  | _, _ => 0
def rate : Md K.n F.n ng → ℝ
  | z => 0 | v2 i => K.lam 2 (F.n + i) | v1 i => K.lam 1 i | v0 i => K.lam 0 i | ha i => F.lam i | hb i => F.lam i | g i => lg i
def ham : MPO (Md K.n F.n ng) := ⟨rate K F ng lg, cpl K F ng true, cpl K F ng false, F.kb, rfl, rfl, rfl⟩
@[simp] lemma ham_eq : (ham K F ng lg).lam = rate K F ng lg ∧ (ham K F ng lg).al = cpl K F ng true ∧ (ham K F ng lg).be = cpl K F ng false ∧ (ham K F ng lg).c0 = F.kb :=
  ⟨rfl, rfl, rfl, rfl⟩

lemma Rs_eq (sh : K.Shares F) (f g e) : L.Rs f g e = ip 1 g (L.gen ((ham K F ng lg).U L f · + e • f) ((ham K F ng lg).V L f)) + L.sp 1 (L.om - F.sym L) (L.d g) (L.d f) +
    (ip 1 g (∑ x, L.loc x ((10.8 : ℝ) • L.EA 3 1 - K.top L L.e0) ⋆ L.d f x) / L.M + L.sp 1 1 (L.d g) (L.loc · ((10.8 : ℝ) • L.EA 3 1 - K.top L L.e0) ⋆ f)) := by
  have a (x m) : (ham K F ng lg).op L x m z = .id := by induction m <;> simp [MPO.op, zero_eq, outc, rate, *]
  have b (x m i f) : (ham K F ng lg).op L x m (ha i) f = ∑ j ∈ range m, (L.a * (1 - L.a * F.lam i) ^ j) • L.d f (x + m - (j + 1 : L.S)) ∧
      (ham K F ng lg).op L x m (hb i) f = ∑ j ∈ range m, (1 - L.a * F.lam i) ^ j • (f * L.ze (x + m - (j + 1 : L.S))) := by
    induction m with
    --> ⊢ ((ham K F ng lg).op L x 0 (ha i)) f = ∑ j ∈ range 0, (L.a * (1 - L.a * F.lam ↑i) ^ j) • L.d f (x + ↑0 - (↑j + 1)) ∧ ((ham K F ng lg).op L x 0 (hb i)) f = ∑ j ∈ range 0, (1 - L.a * F.lam ↑i) ^ j • (f * L.ze (x + ↑0 - (↑j + 1)))
    | zero => simp [MPO.op, zero_eq]
    | succ m ih =>
      --> ih : ((ham K F ng lg).op L x m (ha i)) f = ∑ j ∈ range m, (L.a * (1 - L.a * F.lam ↑i) ^ j) • L.d f (x + ↑m - (↑j + 1)) ∧ ((ham K F ng lg).op L x m (hb i)) f = ∑ j ∈ range m, (1 - L.a * F.lam ↑i) ^ j • (f * L.ze (x + ↑m - (↑j + 1)))
      --> ⊢ ((ham K F ng lg).op L x (m + 1) (ha i)) f = ∑ j ∈ range (m + 1), (L.a * (1 - L.a * F.lam ↑i) ^ j) • L.d f (x + ↑(m + 1) - (↑j + 1)) ∧ ((ham K F ng lg).op L x (m + 1) (hb i)) f = ∑ j ∈ range (m + 1), (1 - L.a * F.lam ↑i) ^ j • (f * L.ze (x + ↑(m + 1) - (↑j + 1)))
      simp [MPO.op, Md.sum, zero_eq, outc, rate, cpl, a, ih, sum_range_succ', ← add_assoc x, smul_sum, smul_smul, pow_succ', mul_left_comm L.a,
        L.pderiv_eq, mul_comm f, (sq _).symm.trans L.h_sq]
  let φ (I : Md K.n F.n ng) := (match I with | z => K.top L | ha i | hb i => K.m 2 0 i • K.amp L 2 i | v2 i => K.amp L 2 (F.n + i) | v1 i => K.amp L 1 i | v0 i => K.amp L 0 i | _ => 0) L.e0
  have p (t I v) : φ I (false :: v) = φ I v * (1 - L.a * rate K F ng lg I) ∧ ∑ J, φ J v * outc (cpl K F ng t) I J = φ I (true :: v) := by
    have this {V : Type} [AddCommMonoid V] (f : ℕ → V) := (congrArg (∑ i ∈ range ·, f i) (Nat.add_sub_of_le sh.1)).symm.trans (sum_range_add ..)
    --> this : ∀ {V : Type} [inst : AddCommMonoid V] (f : ℕ → V), ∑ i ∈ range (K.n 2), f i = ∑ x ∈ range F.n, f x + ∑ x ∈ range (K.n 2 - F.n), f (F.n + x)
    cases I <;> simp [φ, Md.sum, zero_eq, outc, rate, cpl, Ch.top, K.amp_succ, show ∀ i, K.amp L 0 i L.e0 = K.c i • L.ex _ (1, 0) from fun _ => rfl,
      Ch.mix, ↓this, sh.2, sum_range] <;> cases t <;> simp -failIfUnchanged [mul_sum, mul_comm (L.ex _ _ _), mul_assoc] <;> first | exact add_comm .. | under i; ring
  have c (x m v f) : ∑ I, φ I v • (ham K F ng lg).op L x m I f = L.poly x m (fun w => K.top L L.e0 (w ++ v)) ⋆ f := by
    induction m generalizing v f with
    --> ⊢ ∑ I, φ I v • ((ham K F ng lg).op L x 0 I) f = (wick ((L.poly x 0) fun w => (K.top L) L.e0 (w ++ v))) f
    | zero => simp [φ, MPO.op, Md.sum, zero_eq]
    | succ m ih =>
      --> ih : ∀ (v : Word) (f : P L.S), ∑ I, φ I v • ((ham K F ng lg).op L x m I) f = (wick ((L.poly x m) fun w => (K.top L) L.e0 (w ++ v))) f
      --> ⊢ ∑ I, φ I v • ((ham K F ng lg).op L x (m + 1) I) f = (wick ((L.poly x (m + 1)) fun w => (K.top L) L.e0 (w ++ v))) f
      simp [L.poly_succ, Lat.ze, X_wick, ← ih]
      --> ⊢ … = ∑ I, φ I (false :: v) • ((ham K F ng lg).op L x m I) f + (L.h • ((∑ I, φ I (true :: v) • ((ham K F ng lg).op L x m I) f) * X (x + ↑m)) + L.h • ∑ I, φ I (true :: v) • ((ham K F ng lg).op L x m I) ((pderiv (x + ↑m)) f))
      simp [MPO.op, smul_sum, sum_add_distrib, (p true _ _).1, mul_smul (φ _ _)]
      --> ⊢ ∑ x_1, ∑ x_2, φ x_1 v • outc (cpl K F ng false) x_2 x_1 • (L.ze (x + ↑m) * ((ham K F ng lg).op L x m x_2) f) + ∑ x_1, ∑ x_2, φ x_1 v • (outc (cpl K F ng true) x_2 x_1 * L.h) • ((ham K F ng lg).op L x m x_2) ((pderiv (x + ↑m)) f) = … + ∑ x_1, L.h • φ x_1 (true :: v) • ((ham K F ng lg).op L x m x_1) ((pderiv (x + ↑m)) f)
      congr 1 <;> rw [sum_comm] <;> simp [smul_smul, ← mul_assoc, ← sum_smul, ← sum_mul, (p _ _ _).2]
      --> ⊢ ∑ x_1, φ x_1 (true :: v) • (L.ze (x + ↑m) * ((ham K F ng lg).op L x m x_1) f) = …
      · simp [Lat.ze, sum_mul, smul_sum, smul_smul, mul_comm (X _), mul_comm L.h]
      --> ⊢ ∑ x_1, (φ x_1 (true :: v) * L.h) • … = ∑ x_1, (L.h * φ x_1 (true :: v)) • ((ham K F ng lg).op L x m x_1) ((pderiv (x + ↑m)) f)
      · simp [mul_comm]
  have c (x f) := c (x + 1) (L.M - 1) [] f
  --> c : ∀ (x : L.S) (f : P L.S), ∑ I, φ I [] • ((ham K F ng lg).op L (x + 1) (L.M - 1) I) f = (wick ((L.poly (x + 1) (L.M - 1)) fun w => (K.top L) L.e0 (w ++ []))) f
  simp [φ, Md.sum, Ch.amp, Lat.e0, show K.top L L.e0 [] = 0 from rfl, ← Lat.loc.eq_1] at c
  --> c : ∀ (x : L.S) (f : P L.S), ∑ x_1, K.c ↑x_1 • ((ham K F ng lg).op L (x + 1) (L.M - 1) (v0 x_1)) f = (wick ((L.loc x) fun w => (K.top L) L.e0 w)) f
  have s (y : L.S) (u v) : L.sp 1 (fun k => 2 * cs (y * k)) u v = (∑ x, (ip 1 (u (x - y)) (v x) + ip 1 (u x) (v (x - y)))) / L.M := by
    have this (x) : ker (fun k => 2 * cs (y * k)) x = ((∑ k, cs ((x + y) * k)) + ∑ k, cs ((x + -y) * k)) / L.M := by
      rw [ker, ← sum_add_distrib]; congr! 2; simp [add_mul, cs_add]; /-> a✝ : x✝ ∈ univ  ⊢ 2 * cs (y * x✝) * cs (x * x✝) = cs (x * x✝) * cs (y * x✝) + cs (x * x✝) * cs (y * x✝) -/ ring
    rw [L.sp_ker _ _ _ _ (by simp), sum_add_distrib, ← sum_shift y fun x => ip 1 (u x) _, ← sum_add_distrib, sum_div]; under x
    --> x : ZMod L.M;  x✝ : x ∈ univ
    --> ⊢ ∑ x_1, ker (fun k => 2 * cs (y * k)) (x_1 - x) / ↑L.M * ((ip ↑1) (u x_1)) (v x) = (((ip 1) (u (x - y))) (v x) + ((ip 1) (u (x + y))) (v (x + y - y))) / ↑L.M
    simp [this, sum_cs, add_div, add_mul, sum_add_distrib, ite_div, sub_add, sub_eq_zero, -Nat.cast_mul]; have := L.hl; have := L.hn; /-> this✝ : 0 < L.l;  this : 0 < L.n  ⊢ (↑L.M)⁻¹ * ((ip 1) (u (x - y))) (v x) + (↑L.M)⁻¹ * ((ip 1) (u (x + y))) (v x) = ((ip 1) (u (x - y))) (v x) / ↑L.M + ((ip 1) (u (x + y))) (v x) / ↑L.M -/ field
  have t : L.sp 1 (L.om - F.sym L) (L.d g) (L.d f) = L.sp 1 L.om (L.d g) (L.d f) - (F.kb * L.sp 1 1 (L.d g) (L.d f) + ∑ i : Fin F.n, F.kg i *
      ∑ j ∈ range (L.M - 1), L.a * (1 - L.a * F.lam i) ^ j * L.sp 1 (fun k => 2 * cs ((j + 1 : L.S) * k)) (L.d g) (L.d f)) := by
    simp only [Lat.sp, Flt.sym, sum_range (n := F.n), Pi.sub_apply, sub_div, add_div, sub_mul, add_mul (_ / _), sum_sub_distrib, sum_add_distrib, mul_sum, sum_div, sum_mul]
    rw [← sum_comm_cycle]; congr 2 <;> under k; simp; ring; under i; under j; /-> k : Fin F.n;  x✝² : k ∈ univ;  i : ℕ;  x✝¹ : i ∈ range (L.M - 1);  j : L.S;  x✝ : j ∈ univ  ⊢ F.kg ↑k * (L.a * (1 - L.a * F.lam ↑k) ^ i * (2 * cs ((↑i + 1) * j))) / ↑L.M * ((ip ↑1) (FT (L.d g) j)) (FT (L.d f) j) = F.kg ↑k * (L.a * (1 - L.a * F.lam ↑k) ^ i * (2 * cs ((↑i + 1) * j) / ↑L.M * ((ip ↑1) (FT (L.d g) j)) (FT (L.d f) j))) -/ ring
  have u : L.cre ((10.8 : ℝ) • L.EA 3 1) = L.cre (K.top L L.e0) + L.cre ((10.8 : ℝ) • L.EA 3 1 - K.top L L.e0) := by simp
  rw [Lat.Rs, t, u]
  --> ⊢ L.sp 1 L.om (L.d g) (L.d f) + ((ip 1) g) ((wick (L.cre ((K.top L) L.e0) + L.cre (10.8 • L.EA 3 1 - (K.top L) L.e0))) f) / ↑L.l + e * ((ip 1) g) f = … + (L.sp 1 L.om (L.d g) (L.d f) - (F.kb * L.sp 1 1 (L.d g) (L.d f) + ∑ i, F.kg ↑i * ∑ j ∈ range (L.M - 1), L.a * (1 - L.a * F.lam ↑i) ^ j * L.sp 1 (fun k => 2 * cs ((↑j + 1) * k)) (L.d g) (L.d f))) + …
  generalize _ - K.top L L.e0 = θ
  --> θ : Word → ℝ
  --> ⊢ L.sp 1 L.om (L.d g) (L.d f) + ((ip 1) g) ((wick (L.cre ((K.top L) L.e0) + L.cre θ)) f) / ↑L.l + e * ((ip 1) g) f = … + (((ip 1) g) (∑ x, (wick ((L.loc x) θ)) (L.d f x)) / ↑L.M + L.sp 1 1 (L.d g) fun x => (wick ((L.loc x) θ)) f)
  have w (φ : L.S → Fin F.n → ℕ → ℝ) : ∑ i : Fin F.n, F.kg i * ∑ j ∈ range (L.M - 1), L.a * (1 - L.a * F.lam i) ^ j * ((∑ x, φ x i j) / L.M) =
      (∑ x, ∑ i : Fin F.n, F.kg i * ∑ j ∈ range (L.M - 1), L.a * (1 - L.a * F.lam i) ^ j * φ x i j) / L.M := by
    simp only [← mul_div_assoc, ← sum_div, mul_sum]; /-> ⊢ (∑ i, ∑ x ∈ range (L.M - 1), ∑ i_1, F.kg ↑i * (L.a * (1 - L.a * F.lam ↑i) ^ x * φ i_1 i x)) / ↑L.M = (∑ x, ∑ x_1, ∑ i ∈ range (L.M - 1), F.kg ↑x_1 * (L.a * (1 - L.a * F.lam ↑x_1) ^ i * φ x x_1 i)) / ↑L.M -/ rw [sum_comm_cycle]
  have k (f y) (r : ℝ) : r * ip 1 g (f * L.ze y) = L.a * r * ip 1 (L.d g y) f := by simp [Lat.ze, ip_X', L.pderiv_eq, ← L.h_sq]; /-> ⊢ r * (L.h * (L.h * ((ip 1) (L.d g y)) f)) = L.h ^ 2 * r * ((ip 1) (L.d g y)) f -/ ring
  simp only [s, w]
  --> ⊢ … = … + (L.sp 1 L.om (L.d g) (L.d f) - (F.kb * L.sp 1 1 (L.d g) (L.d f) + (∑ x, ∑ i, F.kg ↑i * ∑ j ∈ range (L.M - 1), L.a * (1 - L.a * F.lam ↑i) ^ j * (((ip 1) (L.d g (x - (↑j + 1)))) (L.d f x) + ((ip 1) (L.d g x)) (L.d f (x - (↑j + 1))))) / ↑L.M)) + …
  simp [L.cre_wick, L.ip_gen, L.sp_one, MPO.U, MPO.V, Md.sum, zero_eq, cpl, a, b, c, k, sum_add_distrib, mul_add, ← mul_sum _ _ F.kb, ↓map_sum]; have := L.hl; have := L.hn; /-> this✝ : 0 < L.l;  this : 0 < L.n  ⊢ (long) -/ field

end Phi
end
end

section -- P.Trial

/-! The mean and the dual norm of the residual of the trial state. -/
set_option maxHeartbeats 400000
set_option autoImplicit false
noncomputable section
namespace Phi
open Finset Real Filter Topology Matrix

open scoped NNReal Matrix.Norms.Frobenius
variable {D : Type} [Fintype D] [DecidableEq D]
def Aut.S1 (A : Aut D) : Mat D := A.Q * A.R - A.R * A.Q
def CM.ZB (C : CM D) (l : ℕ) (B : Mat D) (n : ℝ) : Prop := ∀ᶠ L in cont l, 1e-20 + C.S.N L 1.4 B ≤ n

/-- A weight in which the annihilated state is bounded. -/
def regW (nR nS eT Λ : ℝ) (t : ℕ) (ω : ℝ) : ℝ := 1 / nR ^ 2 + (ω ^ 2 - 1) / nS ^ 2 + t * ((1 - Λ ^ 2 / (Λ ^ 2 + (ω ^ 2 - 1))) * (ω ^ 2 - 1) / eT ^ 2)

structure Smooth (C : CM D) (l : ℕ) where
  (n0 nR nS nQ nT eT Λ : ℝ) (Kf : Ch)
  hl : 128 ≤ l ∧ l ≤ 10000
  zb : C.ZB l 1 n0 ∧ C.ZB l C.S.R nR ∧ C.ZB l C.S.S1 nS ∧ C.ZB l (C.S.Q * C.S.S1 - C.S.S1 * C.S.Q) nQ ∧ C.ZB l (C.S.R * C.S.S1 - C.S.S1 * C.S.R) nT
  num : 0 < nR ∧ nR ≤ 100 ∧ 0 < nS ∧ nS ≤ 100 ∧ 1 ≤ Λ ∧ n0 ≤ 1e3 ∧ 2e-30 + Λ⁻¹ * nQ + √(2.5 / Λ) * nT ≤ eT
  hK : Kf.Pos
  hc : ∀ i, Kf.c i = 1 / √(2 * (1 + Kf.lam 0 i))
  even : ∀ (a : ℝ) (m : ℕ), ((1 + a • C.S.Q) ^ m * C.S.R).trace = 0

section
variable (K : Ch) (F G : Flt)
abbrev hamG := ham K F (G.n + 1) fun g => if g < G.n then G.lam g else 0

lemma rate_zero {ng lg} (hK : K.Pos) (hF : ∀ i < F.n, 1 ≤ F.lam i) (I) : rate K F ng lg I = 0 ↔ I = 0 ∨ ∃ i, I = .g i ∧ lg i = 0 := by
  cases I <;> simp [rate, Md.zero_eq] <;> apply ne_of_gt (one_pos.trans_le _) <;> first | exact hF _ (by omega) | exact hK _ (by omega) _ (by omega)

def mark (hK : K.Pos) (hF : ∀ i < F.n, 1 ≤ F.lam i) (hG : ∀ i < G.n, 1 ≤ G.lam i) (A : Matrix (Md K.n F.n (G.n + 1) × D) D ℝ)
    (hA : ∀ i, cb A (.g i) = 0) (e s : ℝ) (W : Mat D) : Mark D (hamG K F G) where
  b := .g (.last _)
  gh := univ.image fun i : Fin G.n => .g i.castSucc
  A := A; e := e; s := s; kb := G.kb; W := W
  kg | .g i => G.kg i | _ => 0
  hb := by
    --> ⊢ Md.g (Fin.last G.n) ≠ 0 ∧ 0 ∉ image (fun i => Md.g i.castSucc) univ ∧ Md.g (Fin.last G.n) ∉ image (fun i => Md.g i.castSucc) univ ∧ ∀ (I : Md K.n F.n (G.n + 1)), (hamG K F G).lam I = 0 ↔ I = 0 ∨ I = Md.g (Fin.last G.n)
    refine ⟨nofun, by simp [Md.zero_eq], by simp, fun I => ?_⟩
    --> I : Md K.n F.n (G.n + 1)
    simp [rate_zero K F hK hF, Fin.exists_fin_succ', fun i : Fin G.n => (one_pos.trans_le (hG i i.2)).ne']
  idle I h := by
    --> ⊢ cb A I = 0 ∧ ∀ (J : Md K.n F.n (G.n + 1)), (hamG K F G).al I J = 0 ∧ (hamG K F G).al J I = 0 ∧ (hamG K F G).be I J = 0 ∧ (hamG K F G).be J I = 0
    obtain ⟨i, rfl⟩ : ∃ i, I = .g i := by simp at h; /-> h : I = Md.g (Fin.last G.n) ∨ ∃ a, Md.g a.castSucc = I -/ aesop
    --> ⊢ cb A (Md.g i) = 0 ∧ ∀ (J : Md K.n F.n (G.n + 1)), (hamG K F G).al (Md.g i) J = 0 ∧ (hamG K F G).al J (Md.g i) = 0 ∧ (hamG K F G).be (Md.g i) J = 0 ∧ (hamG K F G).be J (Md.g i) = 0
    exact ⟨hA i, fun J => by cases J <;> simp [cpl]⟩
end

namespace Smooth
variable {C : CM D} {l : ℕ} (R : Smooth C l) {K : Ch} {F F₁ F₂ G : Flt} {e δ θ₁ θ₂ ε σ : ℝ}
def W := regW R.nR R.nS R.eT R.Λ

lemma W_ge (t) {ω} (h : 1 ≤ ω) : 1e-4 * ω ^ 2 ≤ R.W t ω := by
  obtain ⟨a, b, c, d, e, -⟩ := R.num
  --> a : 0 < R.nR;  b : R.nR ≤ 100;  c : 0 < R.nS;  d : R.nS ≤ 100;  e : 1 ≤ R.Λ
  have : 0 ≤ ω ^ 2 - 1 := by nlinarith only [h]
  grw [W, regW, b, d, div_le_one_of_le₀ (a := R.Λ ^ 2) lin pos]; norm_num; /-> ⊢ 1 / 10000 * ω ^ 2 ≤ 1 / 10000 + (ω ^ 2 - 1) / 10000 -/ linarith
lemma wt (t) : Wt (R.W t) := fun x y h k => by
  --> ⊢ 0 < R.W t x ∧ R.W t x ≤ R.W t y
  obtain ⟨-, -, -, -, e, -⟩ := R.num
  --> e : 1 ≤ R.Λ
  have : 0 ≤ x ^ 2 - 1 := by nlinarith only [h]
  have : 0 ≤ y ^ 2 - 1 := by nlinarith only [h, k]
  refine ⟨lt_of_lt_of_le pos (R.W_ge t h), ?_⟩
  --> ⊢ R.W t x ≤ R.W t y
  unfold W regW; gcongr; /-> ⊢ 0 ≤ 1 - R.Λ ^ 2 / (R.Λ ^ 2 + (y ^ 2 - 1)) -/ exact sub_nonneg.2 (div_le_one_of_le₀ lin pos)

lemma psi : ∀ᶠ L in cont l, let ψ := C.S.psi L
    nm 1.4 ψ ≤ R.n0 ∧ |ip 1 ψ ψ - 1| ≤ 2e-15 ∧ nm 1 ψ ≤ 2 ∧ (∀ x, nm 1.4 (L.d ψ x) ≤ R.nR) ∧ L.fn 1.4 (R.W 0 ∘ L.w) (L.d ψ) ≤ √2 ∧ L.fn 1 (R.W 1 ∘ L.w) (L.d ψ) ≤ √3 := by
  have b {f B n} (h : Oh 1 fun L x m => (f : Fam) L x m - C.S.Tr L x B) (k : C.ZB l B n) : ∀ᶠ L in cont l, ∀ x, nm 1.4 (f L x 0) ≤ n := by
    filter_upwards [h.small 1.4 R.hl.2 (ε := 1e-20) pos, k] with L h k x
    --> L : Lat;  h : ∀ (x : L.S), (nm 1.4) (f L x 0 - (C.S.Tr L x) B) ≤ 1e-20
    --> k : 1e-20 + (C.S.N L 1.4) B ≤ n;  x : L.S
    grw [← k, ← h x, ← C.S.nm_Tr L x, ← map_add_le_add, sub_add_cancel]
  obtain ⟨z0, z1, z2, z3, z4⟩ := R.zb
  --> z0 : C.ZB l 1 R.n0;  z1 : C.ZB l C.S.R R.nR;  z2 : C.ZB l C.S.S1 R.nS
  --> z3 : C.ZB l (C.S.Q * C.S.S1 - C.S.S1 * C.S.Q) R.nQ
  --> z4 : C.ZB l (C.S.R * C.S.S1 - C.S.S1 * C.S.R) R.nT
  obtain ⟨p0, p1, p2⟩ := C.S.psi_near
  --> p0 : Oh 1 fun L x x_1 => C.S.psi L - (C.S.Tr L x) 1
  --> p1 : Oh 1 fun L x x_1 => L.d (C.S.psi L) x - (C.S.Tr L x) C.S.R
  --> p2 : Oh 1 fun L x x_1 => L.a⁻¹ • (L.d (C.S.psi L) (x + 1) - L.d (C.S.psi L) x) - (C.S.Tr L x) (C.S.Q * C.S.R - C.S.R * C.S.Q)
  obtain ⟨a, -, c, -, e, -, t⟩ := R.num
  --> a : 0 < R.nR;  c : 0 < R.nS;  e : 1 ≤ R.Λ;  t : 2e-30 + R.Λ⁻¹ * R.nQ + √(2.5 / R.Λ) * R.nT ≤ R.eT
  filter_upwards [b p0 z0, b p1 z1, b p2 z2, z3, z4, p0.small 1 R.hl.2 (ε := 1e-20) pos, C.norm_one R.hl.1, cont_half l R.Λ,
    C.S.ghost (v := fun L => R.Λ • L.grad (L.d (C.S.psi L))) (Y := R.Λ • C.S.S1) R.hl e p2 ((p2.smul R.Λ).congr fun _ _ _ => by
      --> x✝² : Lat;  x✝¹ : x✝².S
      --> ⊢ (R.Λ • x✝².grad (x✝².d (C.S.psi x✝²))) x✝¹ - (C.S.Tr x✝² x✝¹) (R.Λ • C.S.S1) = R.Λ • (x✝².a⁻¹ • (x✝².d (C.S.psi x✝²) (x✝¹ + 1) - x✝².d (C.S.psi x✝²) x✝¹) - (C.S.Tr x✝² x✝¹) (C.S.Q * C.S.R - C.S.R * C.S.Q))
      rw [map_smul, smul_sub]; rfl)] with L b0 b1 b2 z3 z4 p0 n hh g ψ
  --> L : Lat;  b0 : ∀ (x : L.S), (nm 1.4) (C.S.psi L) ≤ R.n0
  --> b1 : ∀ (x : L.S), (nm 1.4) (L.d (C.S.psi L) x) ≤ R.nR
  --> b2 : ∀ (x : L.S), (nm 1.4) (L.a⁻¹ • (L.d (C.S.psi L) (x + 1) - L.d (C.S.psi L) x)) ≤ R.nS
  --> z3 : 1e-20 + (C.S.N L 1.4) (C.S.Q * C.S.S1 - C.S.S1 * C.S.Q) ≤ R.nQ
  --> z4 : 1e-20 + (C.S.N L 1.4) (C.S.R * C.S.S1 - C.S.S1 * C.S.R) ≤ R.nT
  --> p0 : ∀ (x : L.S), (nm 1) (C.S.psi L - (C.S.Tr L x) 1) ≤ 1e-20;  n : |(C.S.N L 1) 1 ^ 2 - 1| ≤ 1e-15
  --> hh : L.a * R.Λ ≤ 1 / 2
  --> g : (L.cn 1) ((L.cx fun x => L.a⁻¹ • (L.d (C.S.psi L) (x + 1) - L.d (C.S.psi L) x)) - L.ur R.Λ • L.cx (R.Λ • L.grad (L.d (C.S.psi L)))) ≤ 2e-30 + R.Λ⁻¹ * (C.S.N L 1.4) (C.S.Q * (C.S.Q * C.S.R - C.S.R * C.S.Q) - (C.S.Q * C.S.R - C.S.R * C.S.Q) * C.S.Q - (R.Λ • C.S.S1 - R.Λ • (C.S.Q * C.S.R - C.S.R * C.S.Q))) + √(2.5 / R.Λ) * (C.S.N L 1.4) (C.S.R * (C.S.Q * C.S.R - C.S.R * C.S.Q) - (C.S.Q * C.S.R - C.S.R * C.S.Q) * C.S.R)
  --> ψ : P L.S
  --> ⊢ (nm 1.4) ψ ≤ R.n0 ∧ |((ip 1) ψ) ψ - 1| ≤ 2e-15 ∧ (nm 1) ψ ≤ 2 ∧ (∀ (x : L.S), (nm 1.4) (L.d ψ x) ≤ R.nR) ∧ L.fn 1.4 (R.W 0 ∘ L.w) (L.d ψ) ≤ √2 ∧ L.fn 1 (R.W 1 ∘ L.w) (L.d ψ) ≤ √3
  have n : |nm 1 ψ ^ 2 - 1| ≤ 2e-15 := by
    have := (abs_sub_map_le_sub ..).trans (p0 0)
    --> this : |(nm 1) (C.S.psi L) - (nm 1) ((C.S.Tr L 0) 1)| ≤ 1e-20
    rw [C.S.nm_Tr] at this
    --> this : |(nm 1) (C.S.psi L) - (C.S.N L 1) 1| ≤ 1e-20
    have k : |C.S.N L 1 1| ≤ 2 := abs_le_of_sq_le_sq (by linarith only [abs_le.1 n]) pos
    exact le_trans (le_of_eq (by congr 1; ring)) ((abs_add_le' n (abs_mul_le' this (abs_add_le' this (abs_add_le' k k)))).trans (by norm_num))
  have s (z t) : L.fn z (R.W t ∘ L.w) (L.d ψ) = √(L.fn z 1 (L.d ψ) ^ 2 / R.nR ^ 2 + L.fn z 1 (L.grad (L.d ψ)) ^ 2 / R.nS ^ 2 +
      t * (L.sp z (fun k => (1 - R.Λ ^ 2 / (R.Λ ^ 2 + (L.w k ^ 2 - 1))) * (L.w k ^ 2 - 1)) (L.d ψ) (L.d ψ) / R.eT ^ 2)) := by
    rw [← L.sp_grad', L.fn_sq (by simp)]; simp only [Lat.fn, Lat.sp, sum_div, Finset.mul_sum, ← sum_add_distrib]; congr! 2; simp [W, regW]; /-> x✝ : L.S;  a✝ : x✝ ∈ univ  ⊢ (long) -/ ring
  have z : (1 : ℝ≥0) ≤ 1.4 := by rw [← NNReal.coe_le_coe]; /-> ⊢ ↑1 ≤ ↑1.4 -/ norm_num
  refine ⟨b0 0, by rwa [nm_sq] at n, le_of_sq pos (by linarith only [abs_le.1 n]), b1, ?_, ?_⟩
  --> ⊢ L.fn 1.4 (R.W 0 ∘ L.w) (L.d ψ) ≤ √2
  · grw [s, L.fn_le b1, L.fn_le (u := L.grad _) b2, div_self_le_one, div_self_le_one]; /-> ⊢ √(1 + 1 + ↑0 * (L.sp 1.4 (fun k => (1 - R.Λ ^ 2 / (R.Λ ^ 2 + (L.w k ^ 2 - 1))) * (L.w k ^ 2 - 1)) (L.d ψ) (L.d ψ) / R.eT ^ 2)) ≤ √2 -/ norm_num
  --> ⊢ L.fn 1 (R.W 1 ∘ L.w) (L.d ψ) ≤ √3
  have : L.sp 1 (fun k => (1 - R.Λ ^ 2 / (R.Λ ^ 2 + (L.w k ^ 2 - 1))) * (L.w k ^ 2 - 1)) (L.d ψ) (L.d ψ) ≤ R.eT ^ 2 := by
    have : 0 < 1 - L.a * R.Λ := lin
    rw [← Aut.S1, sub_self, sub_zero] at g
    --> g : … ≤ 2e-30 + R.Λ⁻¹ * (C.S.N L 1.4) (C.S.Q * C.S.S1 - C.S.S1 * C.S.Q) + √(2.5 / R.Λ) * (C.S.N L 1.4) (C.S.R * C.S.S1 - C.S.S1 * C.S.R)
    grw [le_of_add_le_of_nonneg_right z3 pos, le_of_add_le_of_nonneg_right z4 pos, t] at g
    --> g : (L.cn 1) ((L.cx fun x => L.a⁻¹ • (L.d (C.S.psi L) (x + 1) - L.d (C.S.psi L) x)) - L.ur R.Λ • L.cx (R.Λ • L.grad (L.d (C.S.psi L)))) ≤ R.eT
    grw [← g]
    --> ⊢ … ≤ (L.cn 1) ((L.cx fun x => L.a⁻¹ • (L.d (C.S.psi L) (x + 1) - L.d (C.S.psi L) x)) - L.ur R.Λ • L.cx (R.Λ • L.grad (L.d (C.S.psi L)))) ^ 2
    refine le_trans ?_ ((L.sp_grad (L.d ψ) 1 (m := L.p * L.ur R.Λ) (by simp)).trans ?_).le
    --> ⊢ … ≤ L.sp 1 (fun k => ‖(L.p * L.ur R.Λ) k‖ ^ 2 * (L.w k ^ 2 - 1)) (L.d ψ) (L.d ψ)
    · under k; dsimp only; gcongr (?_ * _) / _ * _; exacts [ip_nonneg _, by nlinarith only [L.one_le_w k], by
        --> k : L.S;  x✝ : k ∈ univ  ⊢ 1 - R.Λ ^ 2 / (R.Λ ^ 2 + (L.w k ^ 2 - 1)) ≤ ‖(L.p * L.ur R.Λ) k‖ ^ 2
        grw [Pi.mul_apply, norm_mul, mul_pow, L.ur_sq, sub_le_self 1 (b := L.a * _) pos, L.w_sq, ← L.p_sq, add_sub_cancel_left]; apply le_of_eq; /-> ⊢ 1 - R.Λ ^ 2 / (R.Λ ^ 2 + ‖L.p k‖ ^ 2) = ‖L.p k‖ ^ 2 * (R.Λ ^ 2 + 1 * ‖L.p k‖ ^ 2)⁻¹ -/ field]
    --> ⊢ (L.cn 1) ((L.p * L.ur R.Λ) • L.cx (L.grad (L.d ψ))) ^ 2 = …
    congr 2; ext1 k
    --> k : L.S
    --> ⊢ ((L.p * L.ur R.Λ) • L.cx (L.grad (L.d ψ))) k = ((L.cx fun x => L.a⁻¹ • (L.d (C.S.psi L) (x + 1) - L.d (C.S.psi L) x)) - L.ur R.Λ • L.cx (R.Λ • L.grad (L.d (C.S.psi L)))) k
    have : R.Λ + L.p k ≠ 0 := by rw [← norm_ne_zero_iff, ← pow_ne_zero_iff two_ne_zero, L.add_p_sq]; /-> ⊢ R.Λ ^ 2 + (1 - L.a * R.Λ) * ‖L.p k‖ ^ 2 ≠ 0 -/ positivity
    simp [← Lat.grad.eq_1, Lat.ur]; match_scalars; simp; /-> ⊢ L.p k * (↑R.Λ + L.p k)⁻¹ = 1 - (↑R.Λ + L.p k)⁻¹ * ↑R.Λ -/ field
  grw [s, L.fn_le fun x => (nm_mono _ z).trans (b1 x), L.fn_le (u := L.grad _) fun x => (nm_mono _ z).trans (b2 x), this, div_self_le_one, div_self_le_one, div_self_le_one]
  --> ⊢ √(1 + 1 + ↑1 * 1) ≤ √3
  norm_num

theorem mean_le (sh : K.Shares F) (hF : F.Fit (δ * R.W 1 ·)) (hδ : 1e-16 ≤ δ) (hK : K.Pos) (N : R.Kf.Near K F₁ (R.W 1) θ₁) (he : |e| ≤ 0.01)
    (hm : ∀ᶠ L in cont l, |(ham K F 0 0).mean C.S L + e| ≤ ε) : ∀ᶠ L in cont l, |L.Rs (C.S.psi L) (C.S.psi L) e| ≤ ε + 3.03 * δ + 3.5 * θ₁ * R.n0 + 1e-16 := by
  set H := ham K F 0 0
  obtain ⟨K1, k1, b1⟩ := ((H.out C.S).Tr_bdd (H.cQ C.S * (emb D 0)ᵀ)).bound 1
  --> K1 : ℝ;  k1 : K1 > 0
  --> b1 : ∀ (L : Lat), L.l ≤ 10000 → ∀ (x : L.S), ∀ m < L.M, (nm 1) (((H.out C.S).Tr L x) (H.cQ C.S * (emb D 0)ᵀ)) ≤ K1 * L.h ^ 0
  obtain ⟨K2, k2, b2⟩ := ((H.out C.S).Tr_bdd (H.cR C.S * (emb D 0)ᵀ)).bound 1
  --> K2 : ℝ;  k2 : K2 > 0
  --> b2 : ∀ (L : Lat), L.l ≤ 10000 → ∀ (x : L.S), ∀ m < L.M, (nm 1) (((H.out C.S).Tr L x) (H.cR C.S * (emb D 0)ᵀ)) ≤ K2 * L.h ^ 0
  have s {f} (h : Oh 1 f) {K : ℝ} (k : 0 < K) := h.small 1 R.hl.2 (ε := 1e-20 / K) pos
  --> s : ∀ {f : Fam}, Oh 1 f → ∀ {K : ℝ}, 0 < K → ∀ᶠ (L : Lat) in cont l, ∀ (x : L.S), (nm 1) (f L x 0) ≤ 1e-20 / K
  filter_upwards [R.psi, hm, N.le (R.wt 1) R.hl R.hK hK R.hc, s C.S.psi_near.1 k1, s C.S.psi_near.2.1 k2, s (H.act_near C.S).1 one_pos, s (H.act_near C.S).2 one_pos, cont_l l,
    hF.near (fun x y h k => by obtain ⟨a, b⟩ := R.wt 1 h k; /-> x y : ℝ;  h : 1 ≤ x;  k : x ≤ y;  a : 0 < R.W 1 x;  b : R.W 1 x ≤ R.W 1 y  ⊢ 0 < (fun x => δ * R.W 1 x) x ∧ (fun x => δ * R.W 1 x) x ≤ (fun x => δ * R.W 1 x) y -/ exact ⟨pos, by dsimp; /-> ⊢ δ * R.W 1 x ≤ δ * R.W 1 y -/ grw [b]⟩)
      (fun ω h => by grw [← R.W_ge 1 h, ← hδ, (sqrt_le_left (y := ω) pos).2 (by nlinarith only [h])]; linarith) R.hl.1] with L ⟨n0, n1, n2, n3, _, n4⟩ hm hθ s1 s2 s3 s4 el hF
  --> L : Lat;  n0 : (nm 1.4) (C.S.psi L) ≤ R.n0;  n1 : |((ip 1) (C.S.psi L)) (C.S.psi L) - 1| ≤ 2e-15
  --> n2 : (nm 1) (C.S.psi L) ≤ 2;  n3 : ∀ (x : L.S), (nm 1.4) (L.d (C.S.psi L) x) ≤ R.nR
  --> left✝ : L.fn 1.4 (R.W 0 ∘ L.w) (L.d (C.S.psi L)) ≤ √2
  --> n4 : L.fn 1 (R.W 1 ∘ L.w) (L.d (C.S.psi L)) ≤ √3;  hm : |H.mean C.S L + e| ≤ ε
  --> hθ : (L.fn 11 (R.W 1 ∘ L.w)⁻¹ fun x => (L.loc x) (10.8 • L.EA 3 1 - (K.top L) L.e0)) ≤ θ₁
  --> s1 : ∀ (x : L.S), (nm 1) (C.S.psi L - (C.S.Tr L x) 1) ≤ 1e-20 / K1
  --> s2 : ∀ (x : L.S), (nm 1) (L.d (C.S.psi L) x - (C.S.Tr L x) C.S.R) ≤ 1e-20 / K2
  --> s3 : ∀ (x : L.S), (nm 1) (H.U L (C.S.psi L) x - ((H.out C.S).Tr L x) (H.cQ C.S * (emb D 0)ᵀ)) ≤ 1e-20 / 1
  --> s4 : ∀ (x : L.S), (nm 1) (H.V L (C.S.psi L) x - ((H.out C.S).Tr L x) (H.cR C.S * (emb D 0)ᵀ)) ≤ 1e-20 / 1
  --> el : L.l = l;  hF : ∀ (k : L.S), |L.om k - F.sym L k| ≤ 1.01 * (δ * R.W 1 (L.w k))
  have el := el.trans_le R.hl.2
  --> el : L.l ≤ 10000
  have a := L.gen_le (C.S.psi L) s3 s4
  --> a : |((ip 1) (C.S.psi L)) (L.gen (fun x => H.U L (C.S.psi L) x - ((H.out C.S).Tr L x) (H.cQ C.S * (emb D 0)ᵀ)) fun x => H.V L (C.S.psi L) x - ((H.out C.S).Tr L x) (H.cR C.S * (emb D 0)ᵀ))| ≤ (nm 1) (C.S.psi L) * (1e-20 / 1) + L.fn 1 1 (L.d (C.S.psi L)) * (1e-20 / 1)
  have b := abs_sum_le' (s := univ) fun x _ => abs_add_le' ((ip_cs ..).trans (mul_le_mul (s1 x) (b1 L el x _ L.M_lt) pos pos))
    ((ip_cs ..).trans (mul_le_mul (s2 x) (b2 L el x _ L.M_lt) pos pos))
  --> b : |∑ i, (((ip 1) (C.S.psi L - (C.S.Tr L i) 1)) (((H.out C.S).Tr L i) (H.cQ C.S * (emb D 0)ᵀ)) + ((ip 1) (L.d (C.S.psi L) i - (C.S.Tr L i) C.S.R)) (((H.out C.S).Tr L i) (H.cR C.S * (emb D 0)ᵀ)))| ≤ ∑ i, (1e-20 / K1 * (K1 * L.h ^ 0) + 1e-20 / K2 * (K2 * L.h ^ 0))
  have w := (R.wt 1).w L
  --> w : ∀ (k : L.S), 0 < (R.W 1 ∘ L.w) k
  have c := L.sp_cs (z := 1) (u := L.d (C.S.psi L)) (v := L.d (C.S.psi L)) (t := L.om - F.sym L) (K := 1.01 * δ)
    (fun k => by rw [sqrt_mul_self (w k).le, mul_assoc]; exact hF k) pos (w · |>.le) (w · |>.le)
  --> c : |L.sp 1 (L.om - F.sym L) (L.d (C.S.psi L)) (L.d (C.S.psi L))| ≤ 1.01 * δ * (L.fn 1 (R.W 1 ∘ L.w) (L.d (C.S.psi L)) * L.fn 1 (R.W 1 ∘ L.w) (L.d (C.S.psi L)))
  have d := (L.sp_dual w).trans (mul_le_mul n4 ((L.fn_wick (by simp only [Pi.inv_apply, inv_nonneg, (w _).le, implies_true]) _).trans (mul_le_mul hθ n0 pos (le_trans pos hθ))) pos pos)
  --> d : |L.sp 1 1 (L.d (C.S.psi L)) fun x => (wick ((L.loc x) (10.8 • L.EA 3 1 - (K.top L) L.e0))) (C.S.psi L)| ≤ √3 * (θ₁ * R.n0)
  grw [n2, L.fn_le fun x => (nm_mono _ (by rw [← NNReal.coe_le_coe]; norm_num)).trans ((n3 x).trans R.num.2.1)] at a
  --> a : … ≤ 2 * (1e-20 / 1) + 100 * (1e-20 / 1)
  grw [← sq, n4, sq_sqrt pos] at c
  --> c : |L.sp 1 (L.om - F.sym L) (L.d (C.S.psi L)) (L.d (C.S.psi L))| ≤ 1.01 * δ * 3
  grw [(sqrt_le_left (y := 1.75) pos).2 (by norm_num)] at d
  swap; /-> ⊢ 0 ≤ θ₁ * R.n0 -/ exact mul_nonneg (le_trans pos hθ) (le_trans pos n0)
  --> d : … ≤ 1.75 * (θ₁ * R.n0)
  refine le_trans (le_of_eq (congrArg _ ?_)) ((abs_add_le' (abs_add_le' (abs_add_le' a (abs_mul_le' (le_refl |(L.M : ℝ)⁻¹|) b)) (abs_add_le' c (abs_add_le' d d)))
    (abs_add_le' hm (abs_mul_le' he n1))).trans (by simp [-Nat.cast_mul, -smul_add, NeZero.ne, k1.ne', k2.ne']; /-> ⊢ 2 * 1e-20 + 100 * 1e-20 + (1e-20 + 1e-20) + (1.01 * δ * 3 + (1.75 * (θ₁ * R.n0) + 1.75 * (θ₁ * R.n0))) + (ε + 1e-2 * 2e-15) ≤ … -/ linarith only))
  have m (x) : ip 1 (C.S.Tr L x 1) ((H.out C.S).Tr L x (H.cQ C.S * (emb D 0)ᵀ)) = H.mean C.S L - ip 1 (C.S.Tr L x C.S.R) ((H.out C.S).Tr L x (H.cR C.S * (emb D 0)ᵀ)) := by
    have := L.ip_poly (x + 1) 1 L.M_lt.le
    --> this : ∀ (F G : Word → ℝ), ((ip 1) ((L.poly (x + 1) (L.M - 1)) F)) ((L.poly (x + 1) (L.M - 1)) G) = Ew (1 * L.a) (L.M - 1) fun w => F w * G w
    simp [MPO.mean, Aut.ov_add, Aut.ov_sand, Aut.Tr, Lat.loc, this]
  rw [Rs_eq K F 0 0 L sh]
  generalize _ - K.top L L.e0 = θ
  --> θ : Word → ℝ  ⊢ (long)
  simp [L.ip_gen, L.sp_one, m, sum_add_distrib, ← ip_wick _ (C.S.psi L), ip_symm (_ ⋆ _), -sum_const, ↓map_sum]; simp; have := L.hl; have := L.hn; field

theorem dual_le {Ω} (hΩ : Wt Ω ∧ ∀ w ≥ 1, w ≤ Ω w) (sh : K.Shares F) (hF : F.Fit fun ω => δ * √(Ω ω * R.W 1 ω)) (hδ : 1e-16 ≤ δ) (hK : K.Pos) (N₁ : R.Kf.Near K F₁ Ω θ₁) (N₂ : R.Kf.Near K F₂ (R.W 0) θ₂)
    (hG : G.Dom (σ ^ 2 * Ω ·)) {A hA s W Y τ t θ Z} {M : Mark D (hamG K F G)} (hM : M = mark K F G hK hF.1 hG.1 A hA e s W) (Cr : M.Crude C Y l ε) (hY : rb Y 0 = diagonal C.g)
    (hτ : ∀ p, τ p = 0 ↔ p.1 = 0) (h : ∀ q, ¬Bad (M.aut C) τ (M.cc C * fromBlocks Z 0 0 Z) (M.src C Y t) (‖Y * (M.cc C * fromBlocks Z 0 0 Z)‖ ^ 2) q)
    (hZ : (C.S.defl C.γ C.o).Tilt 1 C.γ (e1 C.o) Z) (hθ : 1 ≤ 0.99 * θ * t ^ 2) (s0 : 1e-7 ≤ σ) (s1 : 10 * √l ≤ σ * |s|) (s2 : ε ≤ 1e-13)
    (s3 : |G.kb| + ∑ g ∈ range G.n, |G.kg g| + |s| ≤ 7e9) : ∀ᶠ L in cont l, ∀ g, nm 1 g ≤ √l * L.fn 1 (Ω ∘ L.w) (L.d g) →
    |L.Rs (C.S.psi L) g e| ≤ (1.01 * σ * exp (θ * l / 2) + 1.01 * δ * √3 + θ₁ * R.n0 + √l * θ₂ * √2) * L.fn 1 (Ω ∘ L.w) (L.d g) := by
  have z {f} (h : Oh 1 f) := h.small 1 R.hl.2 (ε := 1e-13) pos
  --> z : ∀ {f : Fam}, Oh 1 f → ∀ᶠ (L : Lat) in cont l, ∀ (x : L.S), (nm 1) (f L x 0) ≤ 1e-13
  have o {f : Fam} : Oh 1 fun L x m => f L x m - f L x m := by simpa using .zero
  let T (L c x) := (M.aut C).Tr L x (c * (emb D 0)ᵀ)
  have gh (g hg) := (M.aut C).ghost (u := (T · (emb D (.g (.ofNat _ g))))) (v := (T · (M.Θ C))) R.hl (hG.1 g hg) o o
  filter_upwards [R.psi, N₁.le hΩ.1 R.hl R.hK hK R.hc, N₂.le (R.wt 0) R.hl R.hK hK R.hc, Cr.flux hY hτ h hZ hθ, cont_all l _ gh,
    hG.filt (fun x y h k => have ⟨_, k⟩ := hΩ.1 h k; ⟨pos, by dsimp; grw [k]⟩) l, z (((hamG K F G).act_near C.S).1.add (C.S.psi_near.1.smul e)), z ((hamG K F G).act_near C.S).2,
    hF.near (fun x y h k => by obtain ⟨a, b⟩ := R.wt 1 h k; obtain ⟨c, d⟩ := hΩ.1 h k; exact ⟨pos, by dsimp only; gcongr; linarith⟩) (fun ω h => by
      --> ω : ℝ;  h : ω ≥ 1  ⊢ 1e-20 * ω * √ω ≤ δ * √(Ω ω * R.W 1 ω)
      have := (R.wt 1 h le_rfl).1
      --> this : 0 < R.W 1 ω
      grw [← hΩ.2 ω h, ← R.W_ge 1 h, ← hδ, sqrt_mul pos, ← le_sqrt_of_sq_le (x := ω / 100) (y := _ * _) (by linarith only)]; linarith [(pos : 0 ≤ ω * √ω)]) R.hl.1]
    with L ⟨n0, _, _, _, n3, n4⟩ t1 t2 ⟨⟨B, c1, c2⟩, c3, u, v, uv, hu, hv⟩ gh hG u1 u2 hF g hg
  --> L : Lat;  n0 : (nm 1.4) (C.S.psi L) ≤ R.n0;  left✝² : |((ip 1) (C.S.psi L)) (C.S.psi L) - 1| ≤ 2e-15
  --> left✝¹ : (nm 1) (C.S.psi L) ≤ 2;  left✝ : ∀ (x : L.S), (nm 1.4) (L.d (C.S.psi L) x) ≤ R.nR
  --> n3 : L.fn 1.4 (R.W 0 ∘ L.w) (L.d (C.S.psi L)) ≤ √2;  n4 : L.fn 1 (R.W 1 ∘ L.w) (L.d (C.S.psi L)) ≤ √3
  --> t1 : (L.fn 11 (Ω ∘ L.w)⁻¹ fun x => (L.loc x) (10.8 • L.EA 3 1 - (K.top L) L.e0)) ≤ θ₁
  --> t2 : (L.fn 11 (R.W 0 ∘ L.w)⁻¹ fun x => (L.loc x) (10.8 • L.EA 3 1 - (K.top L) L.e0)) ≤ θ₂
  --> B : Mat (Md K.n F.n (G.n + 1) × D)
  --> c1 : ((M.aut C).N L 1.4) ((M.aut C).Q * B - B * (M.aut C).Q - ((hamG K F G).cQ C.S + M.e • emb D 0 - C.γ • M.Ξ) * (emb D 0)ᵀ) ≤ ε
  --> c2 : ((M.aut C).N L 1.4) ((M.aut C).R * B - B * (M.aut C).R - ((hamG K F G).cR C.S - M.Θ C) * (emb D 0)ᵀ) ≤ ε
  --> c3 : ∀ g ∈ M.gh, (M.aut C).Comm L 1.4 (emb D g * (emb D 0)ᵀ) (M.Θ C * (emb D 0)ᵀ - (hamG K F G).lam g • (emb D g * (emb D 0)ᵀ)) 0 ε
  --> u v : ℝ;  uv : u ^ 2 + v ^ 2 ≤ 1.001 * rexp (θ * ↑l)
  --> hu : ((M.aut C).N L 1) (M.c0 C * (emb D 0)ᵀ) ≤ u + (|M.kb| + ∑ g ∈ M.gh, |M.kg g|) * ε
  --> hv : |M.s| * ((M.aut C).N L 1) (M.Ξ * (emb D 0)ᵀ) ≤ v + |M.s| * ε
  --> hG : ∀ (z : ℝ≥0) (u : L.S → P L.S) (B : ℕ → L.S → P L.S) (e : ℝ), (∀ g < G.n, (L.cn z) (L.cx (B g) - L.ur (G.lam g) • L.cx u) ≤ e) → L.fn z ((fun x => σ ^ 2 * Ω x) ∘ L.w)⁻¹ u ≤ L.fn z 1 (G.kb • u + ∑ g ∈ range G.n, G.kg g • B g) + (∑ g ∈ range G.n, |G.kg g|) * e
  --> u1 : ∀ (x : L.S), (nm 1) ((hamG K F G).U L (C.S.psi L) x - (((hamG K F G).out C.S).Tr L x) ((hamG K F G).cQ C.S * (emb D 0)ᵀ) + e • (C.S.psi L - (C.S.Tr L x) 1)) ≤ 1e-13
  --> u2 : ∀ (x : L.S), (nm 1) ((hamG K F G).V L (C.S.psi L) x - (((hamG K F G).out C.S).Tr L x) ((hamG K F G).cR C.S * (emb D 0)ᵀ)) ≤ 1e-13
  --> hF : ∀ (k : L.S), |L.om k - F.sym L k| ≤ 1.01 * (δ * √(Ω (L.w k) * R.W 1 (L.w k)));  g : P L.S
  --> hg : (nm 1) g ≤ √↑l * L.fn 1 (Ω ∘ L.w) (L.d g)
  have w0 := hΩ.1.w L
  --> w0 : ∀ (k : L.S), 0 < (Ω ∘ L.w) k
  have z : (1 : ℝ≥0) ≤ 1.4 := by rw [← NNReal.coe_le_coe]; norm_num
  have tr {B} (h : _ ≤ ε) (x) := ((M.aut C).nm_Tr L x B 1).trans_le ((Aut.N_mono _ _ _ z).trans (h.trans s2))
  --> tr : ∀ {B : Mat (Md K.n F.n (G.n + 1) × D)}, ((M.aut C).N L 1.4) B ≤ ε → ∀ (x : L.S), (nm 1) (((M.aut C).Tr L x) B) ≤ 1e-13
  have a := L.gen_le g (fun x => sn_sub (u1 x) (tr c1 x)) fun x => sn_sub (u2 x) (tr c2 x)
  grw [hg, L.fn_mono (f := 1) (g := Ω ∘ L.w) (K := 1) (fun k => by simpa using (L.one_le_w k).trans (hΩ.2 _ (L.one_le_w k))) pos (w0 · |>.le) le_rfl, (sqrt_le_left (y := 100) pos).2 (by grw [R.hl.2]; norm_num)] at a
  have b := L.sp_cs (z := 1) (u := L.d g) (f := Ω ∘ L.w) (v := L.d (C.S.psi L)) (t := L.om - F.sym L) (K := 1.01 * δ) (fun k => (hF k).trans (mul_assoc ..).ge) pos (w0 · |>.le) ((R.wt 1).w L · |>.le)
  --> b : |L.sp 1 (L.om - F.sym L) (L.d g) (L.d (C.S.psi L))| ≤ 1.01 * δ * (L.fn 1 (Ω ∘ L.w) (L.d g) * L.fn 1 (fun k => R.W 1 (L.w k)) (L.d (C.S.psi L)))
  grw [← Function.comp_def (R.W 1), n4] at b
  --> b : |L.sp 1 (L.om - F.sym L) (L.d g) (L.d (C.S.psi L))| ≤ 1.01 * δ * (L.fn 1 (Ω ∘ L.w) (L.d g) * √3)
  have c := (L.sp_dual (u := L.d g) w0).trans (mul_le_mul_of_nonneg_left ((L.fn_wick (by simp only [Pi.inv_apply, inv_nonneg, (w0 _).le, implies_true]) _).trans (mul_le_mul t1 n0 pos (le_trans pos t1))) pos)
  --> c : |L.sp 1 1 (L.d g) fun x => (wick ((L.loc x) (10.8 • L.EA 3 1 - (K.top L) L.e0))) (C.S.psi L)| ≤ L.fn 1 (Ω ∘ L.w) (L.d g) * (θ₁ * R.n0)
  rw [Rs_eq K F (G.n + 1) (fun g => if g < G.n then G.lam g else 0) L sh]
  generalize _ - K.top L L.e0 = V at c t2
  --> V : Word → ℝ
  --> c : |L.sp 1 1 (L.d g) fun x => (wick ((L.loc x) V)) (C.S.psi L)| ≤ L.fn 1 (Ω ∘ L.w) (L.d g) * (θ₁ * R.n0)
  --> t2 : (L.fn 11 (R.W 0 ∘ L.w)⁻¹ fun x => (L.loc x) V) ≤ θ₂
  --> ⊢ |((ip 1) g) (L.gen (fun x => (ham K F (G.n + 1) fun g => if g < G.n then G.lam g else 0).U L (C.S.psi L) x + e • C.S.psi L) ((ham K F (G.n + 1) fun g => if g < G.n then G.lam g else 0).V L (C.S.psi L))) + L.sp 1 (L.om - F.sym L) (L.d g) (L.d (C.S.psi L)) + (((ip 1) g) (∑ x, (wick ((L.loc x) V)) (L.d (C.S.psi L) x)) / ↑L.M + L.sp 1 1 (L.d g) fun x => (wick ((L.loc x) V)) (C.S.psi L))| ≤ …
  have d : |ip 1 g (∑ x, L.loc x V ⋆ L.d (C.S.psi L) x) / L.M| ≤ √l * L.fn 1 (Ω ∘ L.w) (L.d g) * (θ₂ * √2) := by
    grw [abs_div, ip_cs, Nat.abs_cast, mul_div_assoc, hg, L.mean_wick ((R.wt 0).w L), n3, t2]
  have e1 := abs_mul_le' ((abs_of_pos C.γ_pos).trans_le (by linarith [C.num] : C.γ ≤ 1)) (L.ip_mean g (u := T L M.Ξ) fun x => (Aut.nm_Tr ..).le)
  --> e1 : |C.γ * (((ip 1) g) (∑ x, T L M.Ξ x) / ↑L.M)| ≤ 1 * ((nm 1) g * ((M.aut C).N L 1) (M.Ξ * (emb D 0)ᵀ))
  have k0 : 0 ≤ ∑ g ∈ range G.n, |G.kg g| := pos
  grw [hg, (lin : √l ≤ σ / 10 * |s|), mul_right_comm, mul_assoc _ |s|, show s = M.s by rw [hM]; rfl, hv, s2, show |M.s| ≤ 7e9 by simp only [hM, mark]; linarith [abs_nonneg G.kb]] at e1
  --> e1 : |C.γ * (((ip 1) g) (∑ x, T L M.Ξ x) / ↑L.M)| ≤ 1 * (σ / 10 * (v + 7e9 * 1e-13) * L.fn 1 (Ω ∘ L.w) (L.d g))
  have inj : Set.InjOn (fun i : Fin G.n => @Md.g K.n F.n _ i.castSucc) (univ : Finset (Fin G.n)) := by simp [Function.Injective]
  --> inj : Set.InjOn (fun i => Md.g i.castSucc) ↑univ
  have c0 : M.c0 C = G.kb • M.Θ C + ∑ g ∈ range G.n, G.kg g • emb D (.g (.ofNat _ g)) := by simp [Mark.c0, hM, mark, sum_range, sum_image inj]
  --> c0 : M.c0 C = G.kb • M.Θ C + ∑ g ∈ range G.n, G.kg g • emb D (Md.g (Fin.ofNat (G.n + 1) g))
  have f := (hG 1 (T L (M.Θ C)) _ 4e-13 fun i hi => (gh i hi).trans (by
    --> i : ℕ;  hi : i < G.n  ⊢ (long)
    obtain ⟨a, b⟩ := c3 (.g (.ofNat _ i)) (by simpa [hM, mark, Fin.ext_iff, Nat.mod_eq_of_lt hi.step] using ⟨⟨i, hi⟩, rfl⟩)
    --> a : ((M.aut C).N L 1.4) ((M.aut C).Q * (emb D (Md.g (Fin.ofNat (G.n + 1) i)) * (emb D 0)ᵀ) - emb D (Md.g (Fin.ofNat (G.n + 1) i)) * (emb D 0)ᵀ * (M.aut C).Q - (M.Θ C * (emb D 0)ᵀ - (hamG K F G).lam (Md.g (Fin.ofNat (G.n + 1) i)) • (emb D (Md.g (Fin.ofNat (G.n + 1) i)) * (emb D 0)ᵀ))) ≤ ε
    --> b : ((M.aut C).N L 1.4) ((M.aut C).R * (emb D (Md.g (Fin.ofNat (G.n + 1) i)) * (emb D 0)ᵀ) - emb D (Md.g (Fin.ofNat (G.n + 1) i)) * (emb D 0)ᵀ * (M.aut C).R - 0) ≤ ε
    --> ⊢ (long)
    rw [show MPO.lam _ _ = G.lam i by simp [rate, Nat.mod_eq_of_lt hi.step, hi]] at a
    --> a : ((M.aut C).N L 1.4) (… - (M.Θ C * (emb D 0)ᵀ - G.lam i • …)) ≤ ε  ⊢ (long)
    rw [sub_zero] at b
    --> b : ((M.aut C).N L 1.4) (… - …) ≤ ε  ⊢ (long)
    have := (by assumption : G.Dom _).1 i hi
    --> this : 1 ≤ G.lam i  ⊢ (long)
    grw [a, b, s2, ← this, (sqrt_le_left (y := 2) pos).2] <;> norm_num)).trans (add_le_add (L.fn_le fun x => le_trans (by
      --> x : L.S
      --> ⊢ (nm 1) ((G.kb • T L (M.Θ C) + ∑ g ∈ range G.n, G.kg g • T L (emb D (Md.g (Fin.ofNat (G.n + 1) g)))) x) ≤ ((M.aut C).N L 1) (M.c0 C * (emb D 0)ᵀ)
      rw [← Aut.nm_Tr _ L x, c0]; simp [T, Matrix.add_mul, Matrix.sum_mul]) hu) le_rfl)
  --> f : L.fn 1 ((fun x => σ ^ 2 * Ω x) ∘ L.w)⁻¹ (T L (M.Θ C)) ≤ u + (|M.kb| + ∑ g ∈ M.gh, |M.kg g|) * ε + (∑ g ∈ range G.n, |G.kg g|) * 4e-13
  have e2 := L.sp_cs (z := 1) (u := L.d g) (v := T L (M.Θ C)) (t := 1) (K := σ) (g := ((σ ^ 2 * Ω ·) ∘ L.w)⁻¹)
    (fun k => by simp [show Ω (L.w k) ≠ 0 from (w0 k).ne', (pos : 0 ≤ σ), (pos : σ ≠ 0)]) pos (w0 · |>.le) fun k => by have := w0 k; dsimp at this ⊢; /-> k : L.S;  this : 0 < Ω (L.w k)  ⊢ 0 ≤ (σ ^ 2 * Ω (L.w k))⁻¹ -/ positivity
  --> e2 : |L.sp 1 1 (L.d g) (T L (M.Θ C))| ≤ σ * (L.fn 1 (Ω ∘ L.w) (L.d g) * L.fn 1 ((fun x => σ ^ 2 * Ω x) ∘ L.w)⁻¹ (T L (M.Θ C)))
  grw [f, s2, show |M.kb| + ∑ g ∈ M.gh, |M.kg g| ≤ 7e9 by grw [← s3]; simp [hM, mark, sum_range, sum_image inj], (by linarith only [s3, abs_nonneg s, abs_nonneg G.kb] : ∑ g ∈ range G.n, |G.kg g| ≤ 7e9)] at e2
  --> e2 : |L.sp 1 1 (L.d g) (T L (M.Θ C))| ≤ σ * (L.fn 1 (Ω ∘ L.w) (L.d g) * (u + 7e9 * 1e-13 + 7e9 * 4e-13))
  have uv : u + v / 10 ≤ 1.006 * exp (θ * l / 2) := le_of_sq pos (by rw [mul_pow, exp_half, sq_sqrt pos]; /-> ⊢ (u + v / 10) ^ 2 ≤ 1.006 ^ 2 * rexp (θ * ↑l) -/ linarith only [uv, sq_nonneg (u / 10 - v), exp_pos (θ * l)])
  have : 0 < θ := by by_contra!; nlinarith only [hθ, this, sq_nonneg t]
  refine le_trans (le_of_eq (congrArg _ ?_)) ((abs_add_le' (abs_add_le' (abs_add_le' a (abs_add_le' e1 e2)) b) (abs_add_le' d c)).trans (by
    --> ⊢ 100 * L.fn 1 (Ω ∘ L.w) (L.d g) * (1e-13 + 1e-13) + 1 * L.fn 1 (Ω ∘ L.w) (L.d g) * (1e-13 + 1e-13) + (1 * (σ / 10 * (v + 7e9 * 1e-13) * L.fn 1 (Ω ∘ L.w) (L.d g)) + σ * (L.fn 1 (Ω ∘ L.w) (L.d g) * (u + 7e9 * 1e-13 + 7e9 * 4e-13))) + 1.01 * δ * (L.fn 1 (Ω ∘ L.w) (L.d g) * √3) + (√↑l * L.fn 1 (Ω ∘ L.w) (L.d g) * (θ₂ * √2) + L.fn 1 (Ω ∘ L.w) (L.d g) * (θ₁ * R.n0)) ≤ …
    linear_combination L.fn 1 (Ω ∘ L.w) (L.d g) * (σ * (uv + 4e-3 * one_le_exp (pos : 0 ≤ θ * l / 2)) + 2.02e-4 * s0 + (pos : 0 ≤ 2.28e-4 * σ))))
  have co {c} (h x) : (M.aut C).Tr L x (c * (emb D 0)ᵀ) = ((hamG K F G).out C.S).Tr L x (c * (emb D 0)ᵀ) := congrArg (L.loc x) (M.amp_core C _ h)
  have c1 := @co (MPO.cQ (hamG K F G) C.S) fun I h => by simp [MPO.cQ, M.idle I h, -ham_eq]
  --> c1 : ∀ (x : L.S), ((M.aut C).Tr L x) ((hamG K F G).cQ C.S * (emb D 0)ᵀ) = (((hamG K F G).out C.S).Tr L x) ((hamG K F G).cQ C.S * (emb D 0)ᵀ)
  --> ⊢ (long)
  have c2 := @co (MPO.cR (hamG K F G) C.S) fun I h => by simp [MPO.cR, M.idle I h, -ham_eq, show I ≠ 0 by have := M.hb; rintro rfl; /-> this : M.b ≠ 0 ∧ 0 ∉ M.gh ∧ M.b ∉ M.gh ∧ ∀ (I : Md K.n F.n (G.n + 1)), (hamG K F G).lam I = 0 ↔ I = 0 ∨ I = M.b;  h : 0 = M.b ∨ 0 ∈ M.gh  ⊢ False -/ tauto]
  --> c2 : ∀ (x : L.S), ((M.aut C).Tr L x) ((hamG K F G).cR C.S * (emb D 0)ᵀ) = (((hamG K F G).out C.S).Tr L x) ((hamG K F G).cR C.S * (emb D 0)ᵀ)
  --> ⊢ (long)
  have c3 (x) : (M.aut C).Tr L x (emb D 0 * (emb D 0)ᵀ) = C.S.Tr L x 1 := by simp [Aut.Tr, (M.hom C).amp]
  have st := congr(ip 1 g $(sum_shift 1 fun x => L.poly x L.M ((M.aut C).amp L.a B)) / L.l)
  --> st : ((ip 1) g) (∑ k, (L.poly (k + 1) L.M) (((M.aut C).amp L.a) B)) / ↑L.l = ((ip 1) g) (∑ k, (L.poly k L.M) (((M.aut C).amp L.a) B)) / ↑L.l
  --> ⊢ (long)
  simp only [↓Aut.full_r, Aut.full_l, sum_add_distrib, map_add, ← smul_sum, map_smul, smul_eq_mul] at st
  --> st : (((ip 1) g) (∑ x, ((M.aut C).Tr L x) B) + L.a * ((ip 1) g) (∑ x, ((M.aut C).Tr L x) ((M.aut C).Q * B)) + ((ip 1) g) (∑ x, ((M.aut C).Tr L x) ((M.aut C).R * B) * L.ze x)) / ↑L.l = (((ip 1) g) (∑ x, ((M.aut C).Tr L x) B) + L.a * ((ip 1) g) (∑ x, ((M.aut C).Tr L x) (B * (M.aut C).Q)) + ((ip 1) g) (∑ x, ((M.aut C).Tr L x) (B * (M.aut C).R) * L.ze x)) / ↑L.l
  --> ⊢ (long)
  have me : M.e = e := by rw [hM]; /-> ⊢ (mark K F G hK ⋯ ⋯ A hA e s W).e = e -/ rfl
  have e := L.ip_gen g 0 (T L (M.Θ C))
  --> hM : M = mark K F G hK ⋯ ⋯ A hA e✝ s W
  --> u1 : ∀ (x : L.S), (nm 1) (… + e✝ • (C.S.psi L - (C.S.Tr L x) 1)) ≤ 1e-13;  me : M.e = e✝
  --> e : ((ip 1) g) (L.gen 0 (T L (M.Θ C))) = ((ip 1) g) (∑ x, 0 x) / ↑L.M + L.sp 1 1 (L.d g) (T L (M.Θ C))
  --> ⊢ (long)
  congr 2
  simp only [Lat.gen, T, me, Matrix.add_mul, Matrix.sub_mul, Matrix.smul_mul, map_add, map_sub, map_smul, c1, c2, c3, sum_add_distrib, sum_sub_distrib, ← smul_sum, sub_mul,
    smul_eq_mul, L.M_eq, Pi.zero_apply, sum_const_zero, map_zero, div_div_eq_mul_div] at e ⊢
  --> e : (↑L.l)⁻¹ * (L.a * 0 + ((ip 1) g) (∑ x, ((M.aut C).Tr L x) (M.Θ C * (emb D 0)ᵀ) * L.ze x)) = 0 * L.a / ↑L.l + L.sp 1 1 (L.d g) fun x => ((M.aut C).Tr L x) (M.Θ C * (emb D 0)ᵀ)
  --> ⊢ (long)
  linear_combination e + st
end Smooth

end Phi
end
end

section -- N.State


/-! The numerical state and its certificates. -/
set_option maxHeartbeats 400000
set_option autoImplicit false
noncomputable section
namespace Phi
open Finset Finset Real Matrix Numerics

open scoped Matrix.Norms.Frobenius
abbrev Dd := Fin 2 × Fin d
def vc (v : ℕ → ℕ → ℝ) (x : Dd) : ℝ := v x.1 x.2
/-- A matrix of parity `s`. -/
def mx (s : ℕ) (M : ℕ → ℕ → ℕ → ℝ) : Mat Dd := of fun x y => if y.1 = (x.1 + s) % 2 then M x.1 x.2 y.2 else 0
def m0 := mx 0
def m1 := mx 1
macro "blocks" : tactic => `(tactic| simp [← Matrix.ext_iff, funext_iff, m0, m1, mx, vc, Matrix.mul_apply, mulVec, dotProduct, Fintype.sum_prod_type, sum_range, dg,
  diagonal_apply, one_apply, Fin.val_inj, e0, Pr, vecMulVec_apply, Pi.single_apply, eu_q, fro_eq, -Fin.val_eq_zero_iff])
lemma mx_congr {s} {A B : ℕ → ℕ → ℕ → ℝ} (a : A 0 = B 0) (b : A 1 = B 1) : mx s A = mx s B := by ext ⟨p, _⟩ _; /-> p : Fin 2;  snd✝ : Fin d;  j✝ : Dd  ⊢ mx s A (p, snd✝) j✝ = mx s B (p, snd✝) j✝ -/ fin_cases p <;> simp [mx, a, b]
macro "same" : tactic => `(tactic| (refine mx_congr ?_ ?_ <;> rfl))
lemma sci : (1000 : ℝ) = 1e3 ∧ (1000000 : ℝ) = 1e6 ∧ (7000000000 : ℝ) = 7e9 ∧ (1000000000000000000000000 : ℝ) = 1e24 ∧
    (10000000000000000000000000000000000000000000 : ℝ) = 1e43 := by norm_num
section
variable (A B : ℕ → ℕ → ℕ → ℝ) (u v : ℕ → ℕ → ℝ) (s : ℕ) (x : ℝ)
lemma mx_mul : m0 A * m0 B = m0 (fun p a b => ∑ c ∈ range d, A p a c * B p c b) ∧ m0 A * m1 B = m1 (fun p a b => ∑ c ∈ range d, A p a c * B p c b) ∧
    m1 A * m0 B = m1 (fun p a b => ∑ c ∈ range d, A p a c * B (1 - p) c b) ∧ m1 A * m1 B = m0 (fun p a b => ∑ c ∈ range d, A p a c * B (1 - p) c b) ∧
    m0 A + m0 B = m0 (A + B) ∧ m0 A - m0 B = m0 (A - B) ∧ m1 A - m1 B = m1 (A - B) := by blocks
lemma mx_t : (m0 A)ᵀ = m0 (fun p a b => A p b a) ∧ (m1 A)ᵀ = m1 fun p a b => A (1 - p) b a := by blocks
lemma mx_smul : x • m0 A = m0 (x • A) := by blocks
lemma mx_diag : diagonal (vc u) * m0 A = m0 (fun p a b => u p a * A p a b) ∧ diagonal (vc u) * m1 A = m1 (fun p a b => u p a * A p a b) ∧
    m0 A * diagonal (vc u) = m0 (fun p a b => A p a b * u p b) ∧ m1 A * diagonal (vc u) = m1 fun p a b => A p a b * u (1 - p) b := by blocks
lemma mx_one : 1 = m0 fun _ a b => dg a b 1 := by blocks
lemma mx_vc : m0 A *ᵥ vc u = vc (fun p a => ∑ b ∈ range d, A p a b * u p b) ∧ m1 A *ᵥ vc u = vc (fun p a => ∑ b ∈ range d, A p a b * u (1 - p) b) ∧
    ∀ s, mx s A *ᵥ vc u = vc fun p a => ∑ b ∈ range d, A p a b * u ((p + s) % 2) b := by
  blocks; intro s; /-> s : ℕ  ⊢ (∀ (b : Fin d), ((if 0 = s % 2 then ∑ x, A 0 ↑b ↑x * u 0 ↑x else 0) + if 1 = s % 2 then ∑ x, A 0 ↑b ↑x * u 1 ↑x else 0) = ∑ x, A 0 ↑b ↑x * u (s % 2) ↑x) ∧ ∀ (b : Fin d), ((if 0 = (1 + s) % 2 then ∑ x, A 1 ↑b ↑x * u 0 ↑x else 0) + if 1 = (1 + s) % 2 then ∑ x, A 1 ↑b ↑x * u 1 ↑x else 0) = ∑ x, A 1 ↑b ↑x * u ((1 + s) % 2) ↑x -/ rcases s.mod_two_eq_zero_or_one with h | h <;> simp [h, Nat.add_mod]
lemma vc_add : vc u + vc v = vc (fun p a => u p a + v p a) ∧ vc u - vc v = vc (fun p a => u p a - v p a) ∧ diagonal (vc u) *ᵥ vc v = vc fun p a => u p a * v p a := by blocks
lemma vc_smul : x • vc u = vc fun p a => x * u p a := rfl
lemma vc_sum : ∑ i ∈ range s, vc (A i) = vc fun p a => ∑ i ∈ range s, A i p a := by blocks
lemma vc_q : eu.q (vc u) = ∑ p ∈ range 2, ∑ a ∈ range d, u p a ^ 2 := by blocks
lemma mx_norm : ‖m0 A‖ = √(∑ p ∈ range 2, ∑ a ∈ range d, ∑ b ∈ range d, A p a b ^ 2) ∧ ‖m1 A‖ = ‖m0 A‖ := by blocks
macro "arrays" "[" l:Lean.Parser.Tactic.simpLemma,* "]" : tactic =>
  `(tactic| simp only [mx_mul, mx_t, mx_smul, mx_diag, mx_one, mx_vc, vc_add, vc_smul, vc_sum, vc_q, mx_norm, $l,*])

lemma mx_psd {A} (h : ∀ p < 2, psd d fun a b => -A p a b) (M) (y) (k : M = m0 A) : y ⬝ᵥ M *ᵥ y ≤ 0 := by
  obtain ⟨u, rfl⟩ : ∃ u, y = vc u := ⟨fun p a => if h : p < 2 ∧ a < d then y (⟨p, h.1⟩, ⟨a, h.2⟩) else 0, by blocks⟩
  --> ⊢ vc u ⬝ᵥ M *ᵥ vc u ≤ 0
  have := add_nonneg (h 0 pos (u 0)) (h 1 one_lt_two (u 1))
  subst k; revert this; blocks; simp only [Finset.mul_sum, mul_assoc]; intro; /-> this✝ : ∑ x, ∑ x_1, u 1 ↑x * (A 1 ↑x ↑x_1 * u 1 ↑x_1) ≤ -∑ x, ∑ x_1, u 0 ↑x * (A 0 ↑x ↑x_1 * u 0 ↑x_1)  ⊢ ∑ x, ∑ i, u 0 ↑x * (A 0 ↑x ↑i * u 0 ↑i) + ∑ x, ∑ i, u 1 ↑x * (A 1 ↑x ↑i * u 1 ↑i) ≤ 0 -/ linarith

lemma mx_le (C) : ‖m0 A * mx s B * m0 C‖ ≤ ∑ p ∈ range 2, ∑ a ∈ range d, √(∑ c ∈ range d, A p c a ^ 2) *
    ∑ b ∈ range d, |B p a b| * √(∑ c ∈ range d, C ((p + s) % 2) b c ^ 2) := by
  have k (A B C : Mat Dd) : ‖A * B * C‖ ≤ ∑ a, √(eu.q (Aᵀ a)) * ∑ b, |B a b| * √(eu.q (C b)) := by
    conv_lhs => rw [matrix_eq_sum_single B]
    --> ⊢ ‖(A * ∑ i, ∑ j, single i j (B i j)) * C‖ ≤ ∑ a, √(eu.q (Aᵀ a)) * ∑ b, |B a b| * √(eu.q (C b))
    simp only [Finset.mul_sum, Finset.sum_mul]
    --> ⊢ ‖∑ x, ∑ i, A * single x i (B x i) * C‖ ≤ ∑ x, ∑ i, √(eu.q (Aᵀ x)) * (|B x i| * √(eu.q (C i)))
    refine norm_sum_le_of_le _ fun a _ => norm_sum_le_of_le _ fun b _ => le_of_sq pos ?_
    --> a : Dd;  x✝¹ : a ∈ univ;  b : Dd;  x✝ : b ∈ univ
    --> ⊢ ‖A * single a b (B a b) * C‖ ^ 2 ≤ (√(eu.q (Aᵀ a)) * (|B a b| * √(eu.q (C b)))) ^ 2
    simp only [fro_sq, mul_pow, sq_sqrt (eu.q_nonneg _)]; /-> ⊢ ∑ j, eu.q ((A * single a b (B a b) * C) j) ≤ eu.q (Aᵀ a) * (|B a b| ^ 2 * eu.q (C b)) -/ simp [eu_q, Matrix.mul_apply, single, ite_and, mul_pow, ← Finset.mul_sum, ← Finset.sum_mul, mul_assoc]
  refine (k ..).trans ?_
  --> ⊢ ∑ a, √(eu.q ((m0 A)ᵀ a)) * ∑ b, |mx s B a b| * √(eu.q (m0 C b)) ≤ …
  blocks; rcases s.mod_two_eq_zero_or_one with h | h <;> simp [h, Nat.add_mod]
end

def St : Aut Dd := ⟨m0 Q, m1 R⟩
namespace Fx
variable (h : Fx)
def o : Dd := (0, ⟨0, h.state.1⟩)
lemma e1_o : e1 h.o = vc e0 := by unfold o; blocks; /-> ⊢ ∀ (b : Fin d), (if b = ⟨0, ⋯⟩ then 1 else 0) = if ↑b = 0 then 1 else 0 -/ simp [Fin.ext_iff]
lemma Pr_o : vecMulVec (e1 h.o) (e1 h.o) = m0 fun p a b => e0 p a * e0 p b := by rw [e1_o]; /-> ⊢ vecMulVec (vc e0) (vc e0) = m0 fun p a b => e0 p a * e0 p b -/ blocks
def cm : CM Dd where
  S := St; o := h.o; g := vc g; γ := gam; μ := mu; zP := zP; η := eta; KR := KR
  card := by simp; /-> ⊢ 2 * d ≤ 1024 -/ linarith [h.state.2.1]
  g_pos x := h.state.2.2.1 _ x.1.2 _ x.2.2
  g_o := h.state.2.2.2.1
  canon := by
    --> ⊢ (St.lind St) (diagonal fun x => vc g x ^ 2) = 0
    change St.lind St (diagonal (vc G)) = 0
    arrays [Aut.lind_apply, St]; ext ⟨p, a⟩ ⟨q, b⟩
    --> p : Fin 2;  a : Fin d;  q : Fin 2;  b : Fin d
    --> ⊢ m0 (((fun p a b => Q p b a * G p b) + fun p a b => G p a * Q p a b) + fun p a b => ∑ c ∈ range d, R (1 - p) c a * G (1 - p) c * R (1 - p) c b) (p, a) (q, b) = 0 (p, a) (q, b)
    have k (a : Fin d) : 0 < G p a := pow_pos (h.state.2.2.1 _ p.2 _ a.2) _
    have := k a; have := k b
    --> this✝ : 0 < G ↑p ↑a;  this : 0 < G ↑p ↑b
    have s : ∑ c ∈ range d, R (1 - p) c b * G (1 - p) c * R (1 - p) c a = ∑ c ∈ range d, R (1 - p) c a * G (1 - p) c * R (1 - p) c b := by under c; /-> c : ℕ;  x✝ : c ∈ range d  ⊢ R (1 - ↑p) c ↑b * G (1 - ↑p) c * R (1 - ↑p) c ↑a = R (1 - ↑p) c ↑a * G (1 - ↑p) c * R (1 - ↑p) c ↑b -/ ring
    refine ite_eq_right_iff.2 fun _ => ?_
    --> x✝ : ↑(q, b).1 = (↑(p, a).1 + 0) % 2  ⊢ … ↑(p, a).1 ↑(p, a).2 ↑(q, b).2 = 0
    simp only [Pi.add_apply, Q, dg, s]
    rcases lt_trichotomy a.1 b with k | k | k
    --> k : ↑a < ↑b  ⊢ (long)
    all_goals first | simp only [k, k.ne, k.ne', k.not_gt] | simp only [k]
    all_goals simp; field
  lyap y := by
    --> ⊢ 2 * (eu.ip y) (y ᵥ* (St.defl gam h.o).Q) + zP * eu.q (y ᵥ* (St.defl gam h.o).R) + 2 * mu * eu.q y ≤ 0
    let A := St.defl gam h.o
    refine le_of_eq_of_le ?_ (mx_psd h.lyap ((2 : ℝ) • A.Q + zP • (A.R * A.Rᵀ) + (2 * mu) • 1) y (by arrays [A, Aut.cut_Q, Aut.cut_R, St, h.Pr_o]; /-> ⊢ m0 ((2 • (Q - gam • fun p a b => e0 p a * e0 p b) + zP • fun p a b => ∑ c ∈ range d, R p a c * R (1 - (1 - p)) b c) + (2 * mu) • fun x a b => dg a b 1) = m0 fun p a b => 2 * Qd p a b + zP * ∑ c ∈ range d, R p a c * R p b c + 2 * mu * dg a b 1 -/ same))
    --> ⊢ … = y ⬝ᵥ (2 • A.Q + zP • (A.R * A.Rᵀ) + (2 * mu) • 1) *ᵥ y
    simp only [add_mulVec, smul_mulVec, one_mulVec, ← mulVec_mulVec, mulVec_transpose, dotProduct_add, dotProduct_smul, PSD.q, eu_ip, dotProduct_mulVec, dotProduct_comm y (_ ᵥ* _)]; /-> ⊢ 2 * y ᵥ* (St.defl gam h.o).Q ⬝ᵥ y + zP * y ᵥ* (St.defl gam h.o).R ⬝ᵥ y ᵥ* (St.defl gam h.o).R + 2 * mu * y ⬝ᵥ y = 2 • (y ᵥ* A.Q ⬝ᵥ y) + zP • (y ᵥ* A.R ⬝ᵥ y ᵥ* A.R) + (2 * mu) • (y ⬝ᵥ y) -/ rfl
  eta := (congrArg (· - 1) ((eu_q _).symm.trans (vc_q g))).le
  hR := by arrays [St]; /-> ⊢ √(∑ p ∈ range 2, ∑ a ∈ range d, ∑ b ∈ range d, R p a b ^ 2) ≤ KR -/ rfl
  num := h.num
lemma cm_eq : h.cm.S = St ∧ h.cm.o = h.o ∧ h.cm.γ = gam ∧ h.cm.g = vc g ∧ h.cm.G = diagonal (vc G) ∧ h.cm.μ = mu := ⟨rfl, rfl, rfl, rfl, rfl, rfl⟩

lemma hW : (Aut.defl ⟨St.Q - gam • m0 W + gam • Pr h.o, 0⟩ gam h.o).Lyap eu zP mu := fun y => by
  --> ⊢ 2 * (eu.ip y) (y ᵥ* ({ Q := St.Q - gam • m0 W + gam • Pr h.o, R := 0 }.defl gam h.o).Q) + zP * eu.q (y ᵥ* ({ Q := St.Q - gam • m0 W + gam • Pr h.o, R := 0 }.defl gam h.o).R) + 2 * mu * eu.q y ≤ 0
  have := mx_psd h.lyapW (St.Q - gam • m0 W + mu • 1) y (by arrays [St]; /-> ⊢ m0 (Q - gam • W + mu • fun x a b => dg a b 1) = m0 fun p a b => Q p a b - gam * W p a b + mu * dg a b 1 -/ rfl)
  --> this : y ⬝ᵥ (St.Q - gam • m0 W + mu • 1) *ᵥ y ≤ 0
  generalize St.Q - _ = A at this
  --> A : Matrix Dd Dd ℝ;  this : y ⬝ᵥ (A + mu • 1) *ᵥ y ≤ 0
  --> ⊢ 2 * (eu.ip y) (y ᵥ* ({ Q := A + gam • Pr h.o, R := 0 }.defl gam h.o).Q) + zP * eu.q (y ᵥ* ({ Q := A + gam • Pr h.o, R := 0 }.defl gam h.o).R) + 2 * mu * eu.q y ≤ 0
  simp [Pr, eu_ip, PSD.q, vecMul_add, vecMul_smul, dotProduct_mulVec, dotProduct_comm y (_ ᵥ* _)] at this ⊢; /-> this : y ᵥ* A ⬝ᵥ y + mu * y ⬝ᵥ y ≤ 0  ⊢ 2 * y ᵥ* A ⬝ᵥ y + 2 * mu * y ⬝ᵥ y ≤ 0 -/ linarith
lemma hZ : (St.defl gam h.o).Tilt 1 gam (e1 h.o) (m0 Zt) := ⟨nu, h.state.2.2.2.2.2.1, 1e-12, pos, fun y => by
  --> ⊢ 2 * (eu.ip (y ᵥ* m0 Zt)) (y ᵥ* (St.defl gam h.o).Q ᵥ* m0 Zt) + 1 * eu.q (y ᵥ* (St.defl gam h.o).R ᵥ* m0 Zt) + nu * eu.q (y ᵥ* m0 Zt) + gam ^ 2 / nu * (y ⬝ᵥ e1 h.o) ^ 2 + 1e-12 * eu.q y ≤ 0
  let A := St.defl gam h.o
  refine le_of_eq_of_le ?_ (mx_psd h.tilt (m0 Zt * ((2 : ℝ) • (A.Q * m0 Zt) + nu • m0 Zt)ᵀ + A.R * m0 Zt * (A.R * m0 Zt)ᵀ + (gam ^ 2 / nu) • Pr h.o + (1e-12 : ℝ) • 1) y
    (by arrays [A, Aut.cut_Q, Aut.cut_R, St, Pr, h.Pr_o]; same))
  --> ⊢ … = y ⬝ᵥ (m0 Zt * (2 • (A.Q * m0 Zt) + nu • m0 Zt)ᵀ + A.R * m0 Zt * (A.R * m0 Zt)ᵀ + (gam ^ 2 / nu) • Pr h.o + 1e-12 • 1) *ᵥ y
  simp only [add_mulVec, smul_mulVec, one_mulVec, ← mulVec_mulVec, mulVec_transpose, dotProduct_add, dotProduct_smul, PSD.q, eu_ip, dotProduct_mulVec, vecMul_add, vecMul_smul,
    ← vecMul_vecMul, Pr, vecMul_vecMulVec, smul_dotProduct, dotProduct_comm (e1 _), smul_eq_mul, A]; ring⟩

lemma zb {u l} (hl : 128 ≤ l ∧ l ≤ ell u) {B} (k) (e : ‖m0 Zn * B‖ = zfro k ∧ ‖B‖ = fro k) : h.cm.ZB l B (zn u k) := by
  obtain ⟨-, -, -, -, z, -, t⟩ := h.state
  --> z : ∀ a < d, Zn 0 0 a = e0 0 a;  t : 0 < thz
  refine (h.cm.znorm (Z := m0 Zn) t (fun c => le_trans ?_ (eu_le _ h.o)) (fun c k => ?_) (fun c => ?_) l).mono fun L k => ?_
  --> c : Dd → ℝ  ⊢ c h.cm.o ^ 2 ≤ (m0 Zn *ᵥ c) h.o ^ 2
  · rw [mulVec, show (m0 Zn h.o ·) = e1 h.o by rw [e1_o, o]; blocks; simp [z, e0]]; /-> ⊢ c h.cm.o ^ 2 ≤ (e1 h.o ⬝ᵥ c) ^ 2 -/ simp [cm_eq]
  --> e : ‖m0 Zn * B‖ = zfro k✝ ∧ ‖B‖ = fro k✝;  c : Dd → ℝ;  k : (eu.comap (mulVecLin (m0 Zn))).q c ≤ 0
  --> ⊢ c = 0
  · have := mx_psd h.zdef ((1e-90 : ℝ) • 1 - (m0 Zn)ᵀ * m0 Zn) c (by arrays []; /-> ⊢ m0 ((1e-90 • fun x a b => dg a b 1) - fun p a b => ∑ c ∈ range d, Zn p c a * Zn p c b) = m0 fun p a b => 1e-90 * dg a b 1 - ∑ c ∈ range d, Zn p c a * Zn p c b -/ same)
    --> this : c ⬝ᵥ (1e-90 • 1 - (m0 Zn)ᵀ * m0 Zn) *ᵥ c ≤ 0
    simp only [sub_mulVec, smul_mulVec, one_mulVec, ← mulVec_mulVec, dotProduct_sub, dotProduct_smul, dotProduct_mulVec c, vecMul_transpose, smul_eq_mul] at this
    --> this : 1e-90 * c ⬝ᵥ c - m0 Zn *ᵥ c ⬝ᵥ m0 Zn *ᵥ c ≤ 0
    apply eu_def; simp only [PSD.q, PSD.comap_ip, eu_ip, mulVecLin_apply] at k ⊢; /-> k : m0 Zn *ᵥ c ⬝ᵥ m0 Zn *ᵥ c ≤ 0  ⊢ c ⬝ᵥ c ≤ 0 -/ linarith
  --> c : Dd → ℝ
  --> ⊢ 2 * (eu.ip (m0 Zn *ᵥ c)) (m0 Zn *ᵥ h.cm.S.Q *ᵥ c) + 1.4 * eu.q (m0 Zn *ᵥ h.cm.S.R *ᵥ c) ≤ 0.99 * thz * eu.q (m0 Zn *ᵥ c)
  · have := mx_psd h.znorm ((m0 Zn)ᵀ * ((2 : ℝ) • (m0 Zn * St.Q) - (0.99 * thz) • m0 Zn) + (1.4 : ℝ) • ((m0 Zn * St.R)ᵀ * (m0 Zn * St.R))) c (by arrays [St]; /-> ⊢ m0 ((fun p a b => ∑ c ∈ range d, Zn p c a * ((2 • fun p a b => ∑ c ∈ range d, Zn p a c * Q p c b) - (0.99 * thz) • Zn) p c b) + 1.4 • fun p a b => ∑ c ∈ range d, (∑ c_1 ∈ range d, Zn (1 - p) c c_1 * R (1 - p) c_1 a) * ∑ c_1 ∈ range d, Zn (1 - p) c c_1 * R (1 - p) c_1 b) = m0 fun p a b => ∑ c ∈ range d, Zn p c a * ZQ p c b + 1.4 * ∑ c ∈ range d, ZR (1 - p) c a * ZR (1 - p) c b -/ same)
    --> this : c ⬝ᵥ ((m0 Zn)ᵀ * (2 • (m0 Zn * St.Q) - (0.99 * thz) • m0 Zn) + 1.4 • ((m0 Zn * St.R)ᵀ * (m0 Zn * St.R))) *ᵥ c ≤ 0
    simp only [add_mulVec, sub_mulVec, smul_mulVec, ← mulVec_mulVec, dotProduct_add, dotProduct_sub, dotProduct_smul, dotProduct_mulVec c _ᵀ, vecMul_transpose, smul_eq_mul] at this
    --> this : 2 * m0 Zn *ᵥ c ⬝ᵥ m0 Zn *ᵥ St.Q *ᵥ c - 0.99 * thz * m0 Zn *ᵥ c ⬝ᵥ m0 Zn *ᵥ c + 1.4 * m0 Zn *ᵥ St.R *ᵥ c ⬝ᵥ m0 Zn *ᵥ St.R *ᵥ c ≤ 0
    simp only [PSD.q, eu_ip, cm_eq]; /-> ⊢ 2 * m0 Zn *ᵥ c ⬝ᵥ m0 Zn *ᵥ St.Q *ᵥ c + 1.4 * m0 Zn *ᵥ St.R *ᵥ c ⬝ᵥ m0 Zn *ᵥ St.R *ᵥ c ≤ 0.99 * thz * m0 Zn *ᵥ c ⬝ᵥ m0 Zn *ᵥ c -/ linarith
  --> e : ‖m0 Zn * B‖ = zfro k✝ ∧ ‖B‖ = fro k✝;  L : Lat
  --> k : ∀ (B : Matrix Dd Dd ℝ), (h.cm.S.N L 1.4) B ≤ 1.3 * rexp (thz * ↑l / 2) * ‖m0 Zn * B‖ + 96 * rexp (-0.799 * ↑l) * ‖B‖
  --> ⊢ 1e-20 + (h.cm.S.N L 1.4) B ≤ zn u k✝
  · grw [k, zn, e.1, e.2, ← hl.2, neg_mul, neg_mul, show (128 : ℝ) ≤ l from mod_cast hl.1] <;> exact sqrt_nonneg _
end Fx

def chn (u : ℕ) : Ch := ⟨cn u, cl u, cm u, cc u⟩
def flt (f : ℕ) : Flt := ⟨fn f, fb f, cl f 2, fg f⟩
lemma mc_eq (m) : Numerics.mc m = mc (-1 / 2) m := by induction m <;> rw [Numerics.mc] <;> simp [mc, *]

namespace Fx
variable (h : Fx)
include h
lemma shares {u} (k : u < 2) : (chn u).Shares (flt u) := ⟨h.rates.2 u k, rfl⟩
def sm {u l} (hu : u < 2) (hl : 128 ≤ l ∧ l ≤ ell u) (k : l ≤ 10000) : Smooth h.cm l where
  eT := eT u; Λ := La u; Kf := chn 2; hl := ⟨hl.1, k⟩
  n0 := zn u 0; nR := zn u 1; nS := zn u 2; nQ := zn u 3; nT := zn u 4
  zb := by and_intros <;> apply h.zb hl <;> arrays [cm_eq, St, Aut.S1] <;> exact ⟨rfl, rfl⟩
  num := by simpa [eT, sci] using h.smooth u hu
  hK := h.rates.1 2 (by simp)
  hc _ := rfl
  even a m := by
    --> ⊢ ((1 + a • h.cm.S.Q) ^ m * h.cm.S.R).trace = 0
    obtain ⟨A, k⟩ : ∃ A, (1 + a • St.Q) ^ m = m0 A := by
      induction m with
      --> ⊢ ∃ A, (1 + a • St.Q) ^ 0 = m0 A
      | zero => exact ⟨_, mx_one⟩
      --> ih : ∃ A, (1 + a • St.Q) ^ m = m0 A  ⊢ ∃ A, (1 + a • St.Q) ^ (m + 1) = m0 A
      | succ m ih => obtain ⟨A, k⟩ := ih; rw [pow_succ, k]; arrays [St]; /-> A : ℕ → ℕ → ℕ → ℝ;  k : (1 + a • St.Q) ^ m = m0 A  ⊢ ∃ A_1, (m0 fun p a_1 b => ∑ c ∈ range d, A p a_1 c * ((fun x a b => dg a b 1) + a • Q) p c b) = m0 A_1 -/ simp
    simp only [cm_eq, k]; arrays [St, trace]; /-> ⊢ ∑ x, Matrix.diag (m1 fun p a b => ∑ c ∈ range d, A p a c * R p c b) x = 0 -/ blocks

lemma fits {f} (k : f < 2) : (flt f).Fit (wgt f) := by
  have := (h.fit f k).2
  --> this : (∀ i < fn f, 1 ≤ cl f 2 i) ∧ (∀ j < 2000, |fb f + Numerics.val f (-1) (Numerics.gr (j + 1))| + osc f (-1) j ≤ wgt f (Numerics.gr j)) ∧ |fb f| + size f 0 10000000000000000000000000000000000000000000 ≤ 10000000000000000000000000000000000000000000 ∧ ∑ i ∈ range (fn f), |fg f i| ≤ 1000000000000000000000000
  simp only [osc, mc_eq, sci] at this; interval_cases f <;> exact this
lemma doms {f} (k : f < 4) : (flt (f + 3)).Dom (wgt (f + 3)) := by
  have := h.dom f k
  --> this : (∀ i < fn (f + 3), 1 ≤ cl (f + 3) 2 i) ∧ (∀ j < 2000, 1 / wgt (f + 3) (Numerics.gr j) + osc (f + 3) 0 j ≤ 0.999 * fb (f + 3) ^ 2 + Numerics.val (f + 3) 0 (Numerics.gr (j + 1))) ∧ 1 / wgt (f + 3) 10000000000000000000000000000000000000000000 + size (f + 3) 0 10000000000000000000000000000000000000000000 ≤ 0.999 * fb (f + 3) ^ 2 ∧ 0 < fb (f + 3)
  simp only [osc, mc_eq, sci] at this; interval_cases f <;> exact this
lemma nears (f) (k : f < 3) : (chn 2).Near (chn (f / 2)) (flt (f + 4)) (wgt (f + 4)) (near f) :=
  ⟨h.doms (by omega), fun a l => by have := h.tame f k a l; simp only [sci] at this; exact ⟨this 2 (by omega), this _ (by omega)⟩, match f with | 0 => h.apart0 | f + 1 => h.apart f (by omega)⟩

omit h in lemma cz_eq {n} (k : 524288 % n = 0) (u j i) : Numerics.cz u j i n = cz lK (lb u j) (π * i / n) := by
  have : n ≠ 0 := by grind
  unfold Numerics.cz; under m
  --> m : ℕ;  x✝ : m ∈ range lK
  --> ⊢ lb u j m * ct (m * (i * (524288 / n)) % 1048576) = lb u j m * cos (↑m * (π * ↑i / ↑n))
  rw [ct, ← cos_add_nat_mul_two_pi _ (m * (i * (524288 / n)) / 1048576)]; congr 2
  --> ⊢ π * ↑(m * (i * (524288 / n)) % 1048576) / 524288 + ↑(m * (i * (524288 / n)) / 1048576) * (2 * π) = ↑m * (π * ↑i / ↑n)
  have e := congrArg (Nat.cast (R := ℝ)) (Nat.div_add_mod (m * (i * (524288 / n))) 1048576)
  --> e : ↑(1048576 * (m * (i * (524288 / n)) / 1048576) + m * (i * (524288 / n)) % 1048576) = ↑(m * (i * (524288 / n)))
  push_cast [Nat.dvd_of_mod_eq_zero k] at e; /-> e : 1048576 * ↑(m * (i * (524288 / n)) / 1048576) + ↑(m * (i * (524288 / n)) % 1048576) = ↑m * (↑i * (524288 / ↑n)) -/ linear_combination π / 524288 * e

lemma om_sub {x y} (a : 1 ≤ x) (b : x ≤ y) : y - x ≤ Om y - Om x ∧ Om y - Om x ≤ (1 + kc) * (y - x) ∧ Om 1 = 1 := by
  obtain ⟨-, -, c, d, -⟩ := h.hk
  --> c : 0 ≤ kc;  d : 0 ≤ kd
  have y1 := a.trans b; have s := sub_nonneg.2 b
  --> y1 : 1 ≤ y;  s : 0 ≤ y - x
  have t : (0 + kd) * (1 + kd) / ((x + kd) * (y + kd)) ∈ Set.Icc 0 1 := ⟨pos, div_le_one_of_le₀ (by gcongr; linarith) pos⟩
  have e : Om y - Om x = (1 + kc * (1 - (0 + kd) * (1 + kd) / ((x + kd) * (y + kd)))) * (y - x) := by unfold Om; /-> ⊢ y * (1 + kc * ((y - 1) / (y + kd))) - x * (1 + kc * ((x - 1) / (x + kd))) = … -/ field
  exact ⟨by linear_combination kc * (y - x) * t.2 - e, by linear_combination kc * (y - x) * t.1 + e, by simp [Om]⟩
lemma om : Wt Om ∧ ∀ w ≥ 1, w ≤ Om w := by
  have k (w) (a : w ≥ 1) : w ≤ Om w := by linarith [h.om_sub le_rfl a]
  exact ⟨fun x y a b => ⟨by linarith [k x a], by linarith [h.om_sub a b]⟩, k⟩
lemma disp_le ⦃x y⦄ (a : 1 ≤ x) (b : x ≤ y) : (x / 4 ≤ disp x ∧ disp x ≤ x) ∧ disp x ≤ disp y := by
  obtain ⟨-, c, -, -, d, e, f⟩ := h.hk
  --> c : 0 ≤ kb;  d : 0 < kk;  e : kb + 1.0001 * kk ≤ 3 / 4;  f : 1.0001 * kk * (1 + kc) ≤ 3 / 4
  obtain ⟨p, q, r⟩ := h.om_sub le_rfl a
  --> p : x - 1 ≤ Om x - Om 1;  q : Om x - Om 1 ≤ (1 + kc) * (x - 1);  r : Om 1 = 1
  have := sub_nonneg.2 a; have := sub_nonneg.2 b
  --> this✝ : 0 ≤ x - 1;  this : 0 ≤ y - x
  unfold disp
  --> ⊢ (x / 4 ≤ x - kb - 1.0001 * kk * Om x ∧ x - kb - 1.0001 * kk * Om x ≤ x) ∧ x - kb - 1.0001 * kk * Om x ≤ y - kb - 1.0001 * kk * Om y
  exact ⟨⟨by linear_combination e + (x - 1) * f + 1.0001 * kk * (q + r), by linear_combination c + 1.0001 * (kk * (a + p - r) + d)⟩,
    by linear_combination (y - x) * f + 1.0001 * kk * (h.om_sub a b).2.1 + b / 4⟩

def lpa : LPA L disp lB where
  J := lJ; K := lK; X := lX; t := lt; s := ls; c := lc; G := lG; m := lm; R := lR; a := la; a' := lb 1
  hk := ⟨h.hk.1, h.disp_le⟩; hc _ := rfl; ha _ _ := rfl; count j k := (h.count j (by omega)).2; last := sci.2.1 ▸ h.last
  far x a := by
    --> ⊢ disp x ≤ 0.28 * x
    obtain ⟨-, b, _, _, _, -⟩ := h.hk
    --> b : 0 ≤ kb;  left✝² : 0 ≤ kc;  left✝¹ : 0 ≤ kd;  left✝ : 0 < kk
    have w : 1 ≤ Numerics.wj 30000 := one_le_sqrt.2 (le_add_of_nonneg_right pos)
    have k := h.far; have x1 := w.trans a; have := x1.trans (h.om.2 x x1)
    --> k : 0.72 ≤ kk * (1 + kc * (1 - (1 + kd) / (Numerics.wj 30000 + kd)));  x1 : 1 ≤ x;  this : 1 ≤ Om x
    grw [show Numerics.wj 30000 ≤ x from a] at k
    --> k : 0.72 ≤ kk * (1 + kc * (1 - (1 + kd) / (x + kd)))
    have e : Om x = x * (1 + kc * (1 - (1 + kd) / (x + kd))) := by unfold Om; /-> ⊢ x * (1 + kc * ((x - 1) / (x + kd))) = x * (1 + kc * (1 - (1 + kd) / (x + kd))) -/ field
    unfold disp; /-> ⊢ x - kb - 1.0001 * kk * Om x ≤ 0.28 * x -/ linear_combination x * k - kk * e + b + (pos : 0 ≤ 1e-4 * kk * Om x)
  top := by simpa [cz_eq] using h.top
  start i k := by have := h.start i (by omega); /-> this : Numerics.cz 0 lJ i (lG lJ) + mg 2 lJ + (lX * (lX / ↑(lG lJ))) ^ 2 + 2e-6 ≤ 9 / 20 * Numerics.H4 (lX * ↑i / ↑(lG lJ))  ⊢ cz lK (la lJ) (π * ↑i / ↑(lG lJ)) + marg lK (lG lJ) (la lJ) + (lX * (lX / ↑(lG lJ))) ^ 2 + 2e-6 ≤ 9 / 20 * H4 (∑ j ∈ range (lJ + 1), lc j) (lX * ↑i / ↑(lG lJ)) -/ rwa [cz_eq (h.count _ (by omega)).1] at this
  step j k := (h.step j k).imp_right fun s i l => by
    --> ⊢ ∀ e ∈ [-marg lK (lG j) (lb 1 (j + 1)), marg lK (lG j) (lb 1 (j + 1))], 1e-9 ≤ 1 - ls (j + 1) * (cz lK (lb 1 (j + 1)) (π * ↑i / ↑(lG j)) + e) ∧ rexp (log (1 - ls (j + 1) * (cz lK (lb 1 (j + 1)) (π * ↑i / ↑(lG j)) + e)) * (ls j / ls (j + 1))) ≤ 1 - ls j * (cz lK (la j) (π * ↑i / ↑(lG j)) + e + marg lK (lG j) (lb 1 (j + 1) - la j))
    simpa [lr, lq, cz_eq (h.count j k.step).1, mg, k, show lb 0 = la from rfl, marg] using s i (by omega)
end Fx

end Phi
end
end

section -- N.Modes

/-! Numbering the modes, and the crude bounds. -/
set_option maxHeartbeats 400000
set_option autoImplicit false
noncomputable section
namespace Phi
open Finset Finset Real Matrix Numerics

open scoped Matrix.Norms.Frobenius
variable {ι : Type} [Fintype ι] [DecidableEq ι] [Zero ι] {P : MPO ι} {u : ℕ}

structure Enum (P : MPO ι) (u : ℕ) (ix : ι → ℕ) : Prop where
  inj : ix.Injective
  zero : ix 0 = 0
  lt : ∀ I, ix I < off u 7
  sum : ∀ f : ℕ → ℝ, ∑ i ∈ range (off u 7), f i = ∑ I, f (ix I)
  lam : ∀ I, P.lam I = lam u (ix I)
  cp : ∀ I J, P.al I J = cp u 0 (ix I) (ix J) ∧ P.be I J = cp u 1 (ix I) (ix J)

def Md.kd {n nh ng} : Md n nh ng → ℕ × ℕ
  | z => (0, 0) | ha i => (1, i) | hb i => (2, i) | v2 i => (3, i) | v1 i => (4, i) | v0 i => (5, i) | g i => (6, i)
def Md.ix {n nh ng} (u : ℕ) (I : Md n nh ng) : ℕ := off u I.kd.1 + I.kd.2

lemma Fx.enum (h : Fx) (hu : u < 2) {ng} (k : sz u 6 = ng) : (∀ I : Md (chn u).n (flt u).n ng, kind u (I.ix u) = I.kd.1 ∧ place u (I.ix u) = I.kd.2) ∧
    Enum (ham (chn u) (flt u) ng (rq u 6)) u (Md.ix u) := by
  subst k
  --> ⊢ (∀ (I : Md (chn u).n (flt u).n (sz u 6)), …) ∧ Enum (ham (chn u) (flt u) (sz u 6) (rq u 6)) u (Md.ix u)
  have l (I : Md (chn u).n (flt u).n (sz u 6)) : I.kd.1 < 7 ∧ I.kd.2 < sz u I.kd.1 := by cases I <;> simp [Md.kd] <;> first | exact Fin.is_lt _ | simp [sz]
  have e (I) := h.modes u hu _ (l I).1 _ (l I).2
  --> e : ∀ (I : Md (chn u).n (flt u).n (sz u 6)), kind u (off u I.kd.1 + I.kd.2) = I.kd.1 ∧ place u (off u I.kd.1 + I.kd.2) = I.kd.2
  refine ⟨e, fun I J k => ?_, rfl, fun I => (Nat.add_lt_add_left (l I).2 _).trans_le ((sum_range_succ ..).ge.trans (sum_le_sum_of_subset (range_mono (l I).1))),
    fun f => ?_, fun I => ?_, fun I J => ?_⟩
  --> I J : Md (chn u).n (flt u).n (sz u 6);  k : Md.ix u I = Md.ix u J  ⊢ I = J
  · have := e I
    --> this : kind u (off u I.kd.1 + I.kd.2) = I.kd.1 ∧ place u (off u I.kd.1 + I.kd.2) = I.kd.2
    rw [← Md.ix, k, Md.ix, (e J).1, (e J).2] at this; /-> this : J.kd.1 = I.kd.1 ∧ J.kd.2 = I.kd.2 -/ cases I <;> cases J <;> simp [Md.kd, Fin.val_inj] at this <;> simp [this]
  --> f : ℕ → ℝ  ⊢ ∑ i ∈ range (off u 7), f i = ∑ I, f (Md.ix u I)
  · simp only [Md.sum, Md.ix, Md.kd, off, sum_range_succ _ 6, sum_range_succ (sz u), sum_range_zero, sum_range_add f]; simp only [sum_range]
    change _ + ∑ _ : Fin 1, _ + ∑ _ : Fin (flt u).n, _ + ∑ _ : Fin (flt u).n, _ + ∑ _ : Fin ((chn u).n 2 - (flt u).n), _ + ∑ _ : Fin ((chn u).n 1), _ + ∑ _ : Fin ((chn u).n 0), _ + _ = _
    simp; ring
  --> I : Md (chn u).n (flt u).n (sz u 6)
  --> ⊢ (ham (chn u) (flt u) (sz u 6) (rq u 6)).lam I = lam u (Md.ix u I)
  · simp only [Numerics.lam, Md.ix, e]; /-> ⊢ (ham (chn u) (flt u) (sz u 6) (rq u 6)).lam I = rq u I.kd.1 I.kd.2 -/ cases I <;> rfl
  --> I J : Md (chn u).n (flt u).n (sz u 6)
  --> ⊢ ….al I J = cp u 0 (Md.ix u I) (Md.ix u J) ∧ (ham (chn u) (flt u) (sz u 6) (rq u 6)).be I J = cp u 1 (Md.ix u I) (Md.ix u J)
  · simp only [Numerics.cp, Md.ix, e]; /-> ⊢ … = cq u 0 I.kd.1 I.kd.2 J.kd.1 J.kd.2 ∧ … = cq u 1 I.kd.1 I.kd.2 J.kd.1 J.kd.2 -/ cases I <;> cases J <;> simp [Md.kd, cpl, cq] <;> rfl

def vb : (ι × Dd → ℝ) ≃ₗ[ℝ] ι → Dd → ℝ := .curry ..
@[simp] lemma vb_mul (A : Mat (ι × Dd)) (v I) : vb (A *ᵥ v) I = ∑ J, bb A I J *ᵥ vb v J := by ext; simp; /-> x✝ : Dd  ⊢ vb (A *ᵥ v) I x✝ = ∑ c, (bb A I c *ᵥ vb v c) x✝ -/ exact Fintype.sum_prod_type _
@[simp] lemma vb_col (A : Matrix (ι × Dd) Dd ℝ) (v I) : vb (A *ᵥ v) I = cb A I *ᵥ v := rfl
lemma vb_row (A : Matrix Dd (ι × Dd) ℝ) (v) : A *ᵥ v = ∑ J, rb A J *ᵥ vb v J := by ext; simp; /-> x✝ : Dd  ⊢ (A *ᵥ v) x✝ = ∑ c, (rb A c *ᵥ vb v c) x✝ -/ exact Fintype.sum_prod_type _
def vs (ix : ι → ℕ) (v : ℕ → ℕ → ℕ → ℝ) (p : ι × Dd) : ℝ := v (ix p.1) p.2.1 p.2.2
@[simp] lemma vb_vs (ix v) (I : ι) : vb (vs ix v) I = vc (v (ix I)) := rfl

namespace Enum
variable {ix : ι → ℕ} (E : Enum P u ix) (h : Fx)
include E
lemma eq0 (I) : ix I = 0 ↔ I = 0 := E.inj.eq_iff' E.zero
lemma cs (I J) : outc P.al I J = co u 0 (ix I) (ix J) ∧ outc P.be I J = co u 1 (ix I) (ix J) ∧ inc P.al I J = ci u 0 (ix I) (ix J) ∧ inc P.be I J = ci u 1 (ix I) (ix J) := by
  simp [outc, inc, co, ci, E.eq0, E.cp]
lemma rows (X : ℕ → _) (v : ℕ → _) : ∑ I, mx (par u (ix I)) (X (ix I)) *ᵥ vc (v (ix I)) =
    vc fun p a => ∑ i ∈ range (off u 7), ∑ q ∈ range 2, if q = (p + par u i) % 2 then ∑ b ∈ range d, X i p a b * v i q b else 0 := by
  ext; /-> x✝ : Dd  ⊢ (∑ I, …) x✝ = vc (fun p a => …) x✝ -/ simp [mx_vc, vc, E.sum, Nat.mod_lt, -Order.lt_two_iff]

include h
lemma sparse (hu : u < 2) (I) {t} (ht : t < 2) (v : ℕ → ℕ → ℕ → ℝ) (c : ℕ → ℝ) (e : ∀ j, (if u = 0 then co u t (ix I) j else ci u t (ix I) j) = c j) :
    vc (fun p a => ∑ j ∈ range (cnt u (ix I)), c (lo u (ix I) + j) * v (lo u (ix I) + j) p a) = ∑ J, c (ix J) • vc (v (ix J)) := by
  obtain ⟨a, b⟩ := h.sparse u hu _ (E.lt I)
  --> a : lo u (ix I) + cnt u (ix I) ≤ off u 7
  --> b : ∀ t < 2, ∀ j < off u 7, lo u (ix I) ≤ j ∧ j < lo u (ix I) + cnt u (ix I) ∨ (if u = 0 then co u t (ix I) j else ci u t (ix I) j) = 0
  ext x; rw [Finset.sum_apply]; refine .trans ?_ (E.sum fun j => c j * v j x.1 x.2)
  --> x : Dd  ⊢ vc (fun p a => …) x = ∑ i ∈ range (off u 7), c i * v i ↑x.1 ↑x.2
  rw [← sum_subset (s₁ := Ico (lo u (ix I)) (lo u (ix I) + cnt u (ix I))) (by grind) fun j k l => by
    --> j : ℕ;  k : j ∈ range (off u 7);  l : j ∉ Ico (lo u (ix I)) (lo u (ix I) + cnt u (ix I))
    --> ⊢ c j * v j ↑x.1 ↑x.2 = 0
    rw [← e, (b t ht j (mem_range.1 k)).resolve_left (mem_Ico.not.1 l), zero_mul]]
  --> ⊢ … = ∑ x_1 ∈ Ico (lo u (ix I)) (lo u (ix I) + cnt u (ix I)), c x_1 * v x_1 ↑x.1 ↑x.2
  simp [sum_Ico_eq_sum_range, vc]

lemma cond (k) (hk : k < 3 ∧ min k 1 = u) {a b ν} (e : ∀ I J, a I J = cw k 0 (ix I) (ix J) ∧ b I J = cw k 1 (ix I) (ix J) ∧ ν I J = cw k 2 (ix I) (ix J)) :
    Cond (zP - zk k) (zk k) (fun I => wm k (ix I)) (P.room h.cm (Numerics.rate k)) a b ν := by
  obtain ⟨a, b⟩ := h.cond k hk.1
  --> e : ∀ (I J : ι), a✝ I J = cw k 0 (ix I) (ix J) ∧ b✝ I J = cw k 1 (ix I) (ix J) ∧ ν I J = cw k 2 (ix I) (ix J)
  --> a : ∀ i < off (min k 1) 7, 0 < wm k i ∧ 0 < room k i
  --> b : (Numerics.cs k 0 + zk k * Numerics.cs k 1) ^ 2 ≤ (zP - zk k) * (2 - 2 * Numerics.cs k 2 - zk k * Numerics.cs k 1 ^ 2)
  --> ⊢ Cond (zP - zk k) (zk k) (fun I => wm k (ix I)) (P.room h.cm (Numerics.rate k)) a✝ b✝ ν
  simp only [Numerics.cs, hk.2, E.sum] at a b
  --> a : ∀ i < off u 7, 0 < wm k i ∧ 0 < room k i
  simp only [Cond, csize, e, show ∀ I, P.room h.cm (Numerics.rate k) I = room k (ix I) by simp [room, MPO.room, hk, E.lam, h.cm_eq]]
  exact ⟨fun I => a _ (E.lt I), b⟩
end Enum

def Am (ix : ι → ℕ) := cb.symm fun I => m0 F * mx (par 0 (ix I)) (At (ix I)) * m0 Hr
def Ym (ix : ι → ℕ) := rb.symm fun I => (m0 fun p a b => 1 / g p a * H p b a) * mx (par 0 (ix I)) (Xt (ix I)) * m0 H + if I = 0 then diagonal (vc g) else 0
lemma mx_zero {s A} (h : ∀ p a b, A p a b = 0) : mx s A = 0 := by ext; /-> i✝ j✝ : Dd  ⊢ mx s A i✝ j✝ = 0 i✝ j✝ -/ simp [mx, h]

structure Marked (M : Mark Dd P) (ix : ι → ℕ) : Prop extends Enum P 0 ix where
  c0 : P.c0 = fb 0
  eq : M.A = Am ix ∧ M.e = e ∧ M.s = sx ∧ M.kb = fb 3 ∧ M.W = m0 W ∧ ib = ix M.b
  gh : ∀ I x, gh (ix I) x = if I ∈ M.gh then x else 0
  kg : ∀ I ∈ M.gh, fg 3 (place 0 (ix I)) = M.kg I

namespace Marked
variable {M : Mark Dd P} {ix : ι → ℕ} (E : Marked M ix) (h : Fx)
include E
lemma Y0 : rb (Ym ix) 0 = diagonal (vc g) := by simp [Ym, E.zero, mx_zero, Xt]
def crude : M.Crude h.cm (Ym ix) L 1e-13 where
  w I := wm 0 (ix I); KA I := KA (ix I); KY I := KY (ix I); KD I := KD (ix I); KT I := KT (ix I); KQ := fro 5; μ := Numerics.rate 0; ν I J := nv (ix I) (ix J)
  hQ := ⟨(mx_norm _).1.le, by simp [E.zero, h.one]⟩
  hW := by simp only [E.eq]; /-> ⊢ ({ Q := h.cm.S.Q - h.cm.γ • m0 W + h.cm.γ • Pr h.cm.o, R := 0 }.defl h.cm.γ h.cm.o).Lyap eu h.cm.zP h.cm.μ ∧ ‖m0 W‖ ≤ 32 -/ exact ⟨h.hW, (mx_norm _).1.trans_le h.one.2⟩
  hA I := by simp only [E.eq.1, Am, LinearEquiv.apply_symm_apply]; /-> ⊢ ‖m0 F * mx (par 0 (ix I)) (At (ix I)) * m0 Hr‖ ≤ KA (ix I) -/ exact (mx_le ..).trans (by simp [KA, rn])
  hY I k := by simp only [Ym, LinearEquiv.apply_symm_apply, if_neg k, add_zero]; /-> ⊢ ‖(m0 fun p a b => 1 / g p a * H p b a) * mx (par 0 (ix I)) (Xt (ix I)) * m0 H‖ ≤ KY (ix I) -/ exact (mx_le ..).trans (by simp [KY, rn])
  hD I := by simp only [KD, N, E.sum, dg, E.eq0, E.cp, E.cs, E.lam, E.eq, E.zero]; /-> ⊢ (|cp 0 0 (ix I) 0| * KR + if I = 0 then 32 * |e| else 0) + (2 * fro 5 + |lam 0 (ix I)|) * KA (ix I) + ∑ I_1, |co 0 0 (ix I) (ix I_1)| * (KR * KA (ix I_1)) = (|cp 0 0 (ix I) 0| * h.cm.KR + if I = 0 then 32 * |e| else 0) + (2 * fro 5 + |lam 0 (ix I)|) * KA (ix I) + ∑ x, |co 0 0 (ix I) (ix x)| * (h.cm.KR * KA (ix x)) -/ rfl
  hT I := by simp only [KT, N, E.sum, dg, E.eq0, E.cp, E.cs, E.c0, E.eq, E.inj.eq_iff, E.zero]; /-> ⊢ ((32 * |cp 0 1 (ix I) 0| + if I = 0 then |fb 0| * KR else 0) + 2 * KR * KA (ix I) + ∑ I_1, |co 0 1 (ix I) (ix I_1)| * KA (ix I_1) + if I = M.b then KR else 0) = (32 * |cp 0 1 (ix I) 0| + if I = 0 then |fb 0| * h.cm.KR else 0) + 2 * h.cm.KR * KA (ix I) + ∑ I_1, |co 0 1 (ix I) (ix I_1)| * KA (ix I_1) + if I = M.b then h.cm.KR else 0 -/ rfl
  hν I J := by simp [nv, dg, E.eq0, E.eq, E.inj.eq_iff, E.gh]
  cond := E.cond h 0 (by simp) (by simp [E.cs, cw])
  h1 := by have := h.crude1; /-> this : 3 * rexp (-(Numerics.rate 0 - 1e-3) * ↑L) * ((∑ i ∈ range N, (KA i + 32) / wm 0 i) * (32 + ∑ j ∈ range N, wm 0 j * (|cp 0 0 0 j| * KR + nv 0 j + 32 * |cp 0 1 0 j|))) ≤ 1e-13  ⊢ 3 * rexp (-(Numerics.rate 0 - 1e-3) * ↑L) * ((∑ I, (KA (ix I) + 32) / wm 0 (ix I)) * (32 + ∑ J, wm 0 (ix J) * (|P.al 0 J| * h.cm.KR + nv (ix 0) (ix J) + 32 * |P.be 0 J|))) ≤ 1e-13 -/ simpa only [N, E.sum, E.cp, E.zero, Fx.cm] using this
  h2 := by simpa only [N, E.sum] using h.crude2
end Marked

namespace Fx
variable (h : Fx)
def mark := Phi.mark (chn 0) (flt 0) (flt 3) (h.rates.1 0 pos) (h.fits two_pos).1 (h.doms four_pos).1 (Am (Md.ix 0))
  (fun i => by simp [Am, mx_zero, At, (h.enum (ng := (flt 3).n + 1) two_pos rfl).1, Md.kd]) e sx (m0 W)
lemma marked : Marked h.mark (Md.ix 0) := by
  obtain ⟨a, b⟩ := h.enum (ng := (flt 3).n + 1) two_pos rfl
  --> a : ∀ (I : Md (chn 0).n (flt 0).n ((flt 3).n + 1)), kind 0 (Md.ix 0 I) = I.kd.1 ∧ place 0 (Md.ix 0 I) = I.kd.2
  --> b : Enum (ham (chn 0) (flt 0) ((flt 3).n + 1) (rq 0 6)) 0 (Md.ix 0)
  refine ⟨b, rfl, by and_intros <;> rfl, fun I x => if_congr ?_ rfl rfl, forall_mem_image.2 fun _ _ => by rw [(a _).2]; /-> x✝¹ : Fin (flt 3).n;  x✝ : x✝¹ ∈ univ  ⊢ fg 3 (Md.g x✝¹.castSucc).kd.2 = h.mark.kg (Md.g x✝¹.castSucc) -/ rfl⟩
  --> I : Md (chn 0).n (flt 0).n ((flt 3).n + 1);  x : ℝ
  --> ⊢ kind 0 (Md.ix 0 I) = 6 ∧ place 0 (Md.ix 0 I) < fn 3 ↔ I ∈ h.mark.gh
  cases I <;> simp [a, Md.kd, mark, Phi.mark, Fin.exists_castSucc_eq, ← Fin.lt_last_iff_ne_last, Fin.lt_def]; /-> i✝ : Fin ((flt 3).n + 1)  ⊢ ↑i✝ < fn 3 ↔ ↑i✝ < (flt 3).n -/ rfl
end Fx

end Phi
end
end

section -- S.Random


/-! Gaussian numbers from a draw, and lower tails of sums of their squares. -/
set_option maxHeartbeats 400000
set_option autoImplicit false
noncomputable section
namespace Phi
open Finset Finset Real MeasureTheory ProbabilityTheory Chance

open scoped ENNReal
variable {ι : Type} [Fintype ι] {e : ι → ℕ} {X Y : Draw → ℝ} {a b ζ : ℝ} {f : ℝ → ℝ} {n : ℕ}

lemma law_parts (h : e.Injective) : MeasurePreserving (fun d i => part d (e i)) law (.pi fun _ => law) :=
  ⟨fp, by simp [(iIndepFun_iff_map_fun_eq_pi_map fp).1 (indep_part.precomp h), (law_part _).map_eq]⟩
lemma law_all (P : Draw → Prop) (n) : law {d | ∀ i < n, P (part d i)} ≤ law {d | P d} ^ n := by
  simpa [Set.preimage, Fin.forall_iff] using (law_parts (@Fin.val_injective n)).measure_preimage_le (.pi .univ fun _ => {d | P d})

/-- Draw part `i` again. -/
def upd (i : ℕ) (d e : Draw) : Draw := fun k => if k.1.head? = i then e k else d k
@[simp] lemma part_upd (i j d e) : part (upd i d e) j = if j = i then part e j else part d j := by
  funext k; /-> k : List ℕ × ℕ  ⊢ part (upd i d e) j k = (if j = i then part e j else part d j) k -/ split_ifs with h <;> simp [part, upd, h]
lemma resample (f : Draw → ℝ≥0∞) (i) : ∫⁻ d, f d ∂law ≤ ∫⁻ d, ∫⁻ e, f (upd i d e) ∂law ∂law := by
  have m : Measurable fun p : Draw × Draw => upd i p.1 p.2 := measurable_pi_iff.2 fun k => by unfold upd; /-> k : List ℕ × ℕ  ⊢ Measurable fun x => if k.1.head? = some i then x.2 k else x.1 k -/ split_ifs <;> fun_prop
  have h := (indepFun_iff_map_prod_eq_prod_map_map fp fp).1 (indep_part.indepFun zero_ne_one)
  --> h : Measure.map (fun ω => (part ω 0, part ω 1)) law = (Measure.map (fun d => part d 0) law).prod (Measure.map (fun d => part d 1) law)
  simp only [(law_part _).map_eq] at h
  --> h : Measure.map (fun ω => (part ω 0, part ω 1)) law = law.prod law
  refine le_trans (le_of_eq ?_) ((lintegral_map_le f _).trans (lintegral_prod_le fun p : Draw × Draw => f (upd i p.1 p.2)))
  --> ⊢ ∫⁻ (d : Draw), f d ∂law = ∫⁻ (a : Draw), f a ∂Measure.map (fun a => upd i a.1 a.2) (law.prod law)
  rw [← h, Measure.map_map m fp]; congr 1
  --> ⊢ law = Measure.map ((fun p => upd i p.1 p.2) ∘ fun ω => (part ω 0, part ω 1)) law
  refine (Measure.map_infinitePi_infinitePi_of_inj (P := … (left out)
  congr; funext d k; simp only [Function.comp, upd]; split_ifs <;> rfl

/-- A centred Gaussian of variance `a`. -/
def Nor (X : Draw → ℝ) (a : ℝ) : Prop := Measurable X ∧ 0 ≤ a ∧ ∀ t : ℝ, ∫ d, Complex.exp (t * X d * .I) ∂law = .exp (-(a * t ^ 2 / 2))

lemma nor_iff : Nor X 1 ↔ MeasurePreserving X law G1 := by
  have k (m : Measurable X) (t) : charFun (law.map X) t = ∫ d, Complex.exp (t * X d * .I) ∂law := by rw [charFun_apply_real, integral_map fp fp]
  exact ⟨fun h => ⟨h.1, Measure.ext_of_charFun (funext fun t => by simp [k h.1, h.2.2, charFun_gaussianReal])⟩,
    fun h => ⟨h.1, pos, fun t => by simp [← k h.1, h.2, charFun_gaussianReal]⟩⟩

def gs (d : Draw) : ℝ := √(-2 * log (uniform d 0)) * cos (2 * π * uniform d 1 - π)
@[fun_prop] lemma gs_meas : Measurable gs := by unfold gs; fun_prop

lemma nor_gs : Nor gs 1 := by
  refine nor_iff.2 ⟨fp, Measure.ext_of_lintegral _ fun g m => ?_⟩
  --> g : ℝ → ℝ≥0∞;  m : Measurable g  ⊢ ∫⁻ (a : ℝ), g a ∂Measure.map gs law = ∫⁻ (a : ℝ), g a ∂G1
  have h := (indepFun_iff_map_prod_eq_prod_map_map fp fp).1 (indep_uniform.indepFun zero_ne_one)
  --> h : Measure.map (fun ω => (uniform ω 0, uniform ω 1)) law = (Measure.map (fun d => uniform d 0) law).prod (Measure.map (fun d => uniform d 1) law)
  simp only [(law_uniform _).map_eq, ← restrict_Ioo_eq_restrict_Icc] at h
  --> h : … = (ℙ.restrict (Set.Ioo 0 1)).prod (ℙ.restrict (Set.Ioo 0 1))
  have a (g) := lintegral_image_eq_lintegral_abs_deriv_mul (measurableSet_Ioi (a := 0))
    (fun r _ => ((hasDerivAt_pow 2 r).fun_neg.div_const 2).exp.hasDerivWithinAt) (fun x hx y hy => by simp [hx.out.le, hy.out.le]) g
  --> a : ∀ (g : ℝ → ℝ≥0∞), ∫⁻ (x : ℝ) in (fun x => rexp (-x ^ 2 / 2)) '' Set.Ioi 0, g x = ∫⁻ (x : ℝ) in Set.Ioi 0, ENNReal.ofReal |rexp (-x ^ 2 / 2) * (-(↑2 * x ^ (2 - 1)) / 2)| * g (rexp (-x ^ 2 / 2))
  have b (g) := lintegral_image_eq_lintegral_abs_deriv_mul (measurableSet_Ioo (a := -π) (b := π))
    (fun r _ => (((hasDerivAt_id' r).const_mul (2 * π)⁻¹).add_const 2⁻¹).hasDerivWithinAt) (by simp [Set.InjOn]) g
  --> b : ∀ (g : ℝ → ℝ≥0∞), ∫⁻ (x : ℝ) in (fun x => (2 * π)⁻¹ * x + 2⁻¹) '' Set.Ioo (-π) π, g x = ∫⁻ (x : ℝ) in Set.Ioo (-π) π, ENNReal.ofReal |(2 * π)⁻¹ * 1| * g ((2 * π)⁻¹ * x + 2⁻¹)
  rw [show (fun r => exp (-r ^ 2 / 2)) '' Set.Ioi 0 = Set.Ioo 0 1 from Set.ext fun u => ⟨fun ⟨r, (h : 0 < r), k⟩ => k ▸ ⟨pos, exp_lt_one_iff.2 (by nlinarith only [h])⟩,
    fun h => have := log_neg h.1 h.2; ⟨√(-2 * log u), sqrt_pos.2 lin, by dsimp only; rw [sq_sqrt lin]; simp [exp_log h.1]⟩⟩] at a
  --> a : ∀ (g : ℝ → ℝ≥0∞), ∫⁻ (x : ℝ) in Set.Ioo 0 1, g x = …
  rw [show _ '' _ = Set.Ioo (0 : ℝ) 1 by rw [Set.image_affine_Ioo pos]; congr 1 <;> field] at b
  --> b : ∀ (g : ℝ → ℝ≥0∞), ∫⁻ (x : ℝ) in Set.Ioo 0 1, g x = …
  have c := congr(∫⁻ p, g (√(-2 * log p.1) * cos (2 * π * p.2 - π)) ∂$h)
  --> c : ∫⁻ (p : ℝ × ℝ), g (√(-2 * log p.1) * cos (2 * π * p.2 - π)) ∂Measure.map (fun ω => (uniform ω 0, uniform ω 1)) law = ∫⁻ (p : ℝ × ℝ), g (√(-2 * log p.1) * cos (2 * π * p.2 - π)) ∂(ℙ.restrict (Set.Ioo 0 1)).prod (ℙ.restrict (Set.Ioo 0 1))
  rw [lintegral_map fp fp] at c ⊢
  --> c : ∫⁻ (a : Draw), g (√(-2 * log (uniform a 0, uniform a 1).1) * cos (2 * π * (uniform a 0, uniform a 1).2 - π)) ∂law = …
  --> ⊢ ∫⁻ (a : Draw), g (gs a) ∂law = ∫⁻ (a : ℝ), g a ∂G1
  refine c.trans ?_
  --> ⊢ ∫⁻ (p : ℝ × ℝ), g (√(-2 * log p.1) * cos (2 * π * p.2 - π)) ∂(ℙ.restrict (Set.Ioo 0 1)).prod (ℙ.restrict (Set.Ioo 0 1)) = ∫⁻ (a : ℝ), g a ∂G1
  rw [← (measurePreserving_fst (μ := G1) (ν := G1)).lintegral_comp m, G1, gaussianReal_of_var_ne_zero _ one_ne_zero, prod_withDensity fp fp,
    lintegral_withDensity_eq_lintegral_mul _ fp fp, ← Measure.volume_eq_prod, ← lintegral_comp_polarCoord_symm, polarCoord_target,
    Measure.volume_eq_prod, setLIntegral_prod _ (by simp; fun_prop), lintegral_prod _ fp, a]
  --> ⊢ ∫⁻ (x : ℝ) in Set.Ioi 0, ENNReal.ofReal |rexp (-x ^ 2 / 2) * (-(↑2 * x ^ (2 - 1)) / 2)| * ∫⁻ (y : ℝ) in Set.Ioo 0 1, g (√(-2 * log (rexp (-x ^ 2 / 2), y).1) * cos (2 * π * (rexp (-x ^ 2 / 2), y).2 - π)) ∂ℙ = ∫⁻ (x : ℝ) in Set.Ioi 0, ∫⁻ (y : ℝ) in Set.Ioo (-π) π, ENNReal.ofReal (x, y).1 • ((fun z => gaussianPDF 0 1 z.1 * gaussianPDF 0 1 z.2) * fun a => g a.1) (↑polarCoord.symm (x, y))
  refine setLIntegral_congr_fun measurableSet_Ioi fun r (h : 0 < r) => ?_
  --> r : ℝ;  h : 0 < r
  --> ⊢ ENNReal.ofReal |rexp (-r ^ 2 / 2) * (-(↑2 * r ^ (2 - 1)) / 2)| * ∫⁻ (y : ℝ) in Set.Ioo 0 1, g (√(-2 * log (rexp (-r ^ 2 / 2), y).1) * cos (2 * π * (rexp (-r ^ 2 / 2), y).2 - π)) ∂ℙ = ∫⁻ (y : ℝ) in Set.Ioo (-π) π, ENNReal.ofReal (r, y).1 • … (↑polarCoord.symm (r, y))
  rw [b, ← lintegral_const_mul' _ _ (by simp)]; congr; funext t
  --> t : ℝ
  --> ⊢ … * (ENNReal.ofReal |(2 * π)⁻¹ * 1| * g (√(-2 * log (rexp (-r ^ 2 / 2), (2 * π)⁻¹ * t + 2⁻¹).1) * cos (2 * π * (rexp (-r ^ 2 / 2), (2 * π)⁻¹ * t + 2⁻¹).2 - π))) = ENNReal.ofReal (r, t).1 • … (↑polarCoord.symm (r, t))
  simp (disch := positivity) only [Pi.mul_apply, smul_eq_mul, ← mul_assoc, gaussianPDF, pdf_eq, ← ENNReal.ofReal_mul, polarCoord_symm_apply]
  --> ⊢ ENNReal.ofReal (… * |(2 * π)⁻¹ * 1|) * g (√(-2 * log (rexp (-r ^ 2 / 2))) * cos (2 * π * ((2 * π)⁻¹ * t + 2⁻¹) - π)) = ENNReal.ofReal (r * (√(2 * π))⁻¹ * rexp (-(r * cos t) ^ 2 / 2) * (√(2 * π))⁻¹ * rexp (-(r * sin t) ^ 2 / 2)) * g (r * cos t)
  congr 2
  --> ⊢ … * |(2 * π)⁻¹ * 1| = … * rexp (-(r * sin t) ^ 2 / 2)
  · simp [abs_of_pos h, abs_of_pos pi_pos, abs_div, -sqrt_mul, -sqrt_mul']; field_simp; rw [sq_sqrt pos, mul_assoc _ (exp _), ← exp_add, sin_sq]; /-> ⊢ rexp (-(r ^ 2 / 2)) * (2 * π) = 2 * π * rexp (-(r ^ 2 * cos t ^ 2 / 2) + -(r ^ 2 * (1 - cos t ^ 2) / 2)) -/ ring_nf
  --> ⊢ √(-2 * log (rexp (-r ^ 2 / 2))) * cos (2 * π * ((2 * π)⁻¹ * t + 2⁻¹) - π) = r * cos t
  · congr 1; rw [log_exp, sqrt_eq_cases]; grind; congr 1; /-> ⊢ 2 * π * ((2 * π)⁻¹ * t + 2⁻¹) - π = t -/ field

namespace Nor
lemma congr (h : Nor X a) (k : ∀ d, Y d = X d) (e : b = a) : Nor Y b := by rwa [funext k, e]
lemma mul (h : Nor X a) (c) : Nor (X · * c) (a * c ^ 2) :=
  ⟨h.1.mul_const _, mul_nonneg h.2.1 pos, fun t => by convert h.2.2 (t * c) using 3 <;> push_cast <;> ring_nf⟩
lemma part (h : Nor X a) (i) : Nor (fun d => X (part d i)) a := have := h.1
  ⟨fp, h.2.1, fun t => by rw [← h.2.2]; /-> ⊢ ∫ (d : Draw), Complex.exp (↑t * ↑((fun d => X (Chance.part d i)) d) * Complex.I) ∂law = ∫ (d : Draw), Complex.exp (↑t * ↑(X d) * Complex.I) ∂law -/ conv_rhs => rw [← (law_part i).2, integral_map fp fp]⟩
lemma sum {X : ι → Draw → ℝ} {a : ι → ℝ} (k : e.Injective) (h : ∀ i, Nor (X i) (a i)) : Nor (fun d => ∑ i, X i (Chance.part d (e i))) (∑ i, a i) := by
  have m (i) := (h i).1
  --> m : ∀ (i : ι), Measurable (X i)
  refine ⟨fp, sum_nonneg fun i _ => (h i).2.1, fun t => ?_⟩
  --> t : ℝ
  --> ⊢ ∫ (d : Draw), Complex.exp (↑t * ↑(… d) * Complex.I) ∂law = Complex.exp (-(↑(∑ i, a i) * ↑t ^ 2 / 2))
  push_cast; simp only [mul_sum, sum_mul, sum_div, ← sum_neg_distrib, Complex.exp_sum, ← (h _).2.2, ← integral_fintype_prod_eq_prod]
  --> ⊢ ∫ (d : Draw), ∏ x, Complex.exp (↑t * ↑(X x (Chance.part d (e x))) * Complex.I) ∂law = ∫ (x : ι → Draw), ∏ i, Complex.exp (↑t * ↑(X i (x i)) * Complex.I) ∂Measure.pi fun i => law
  rw [← (law_parts k).2, integral_map fp (Measurable.aestronglyMeasurable fp)]
lemma range {X : ℕ → Draw → ℝ} {a : ℕ → ℝ} (n) (h : ∀ i, Nor (X i) (a i)) : Nor (fun d => ∑ i ∈ range n, X i (Chance.part d i)) (∑ i ∈ range n, a i) := by
  simpa only [sum_range] using sum Fin.val_injective (h ·)
lemma add (h : Nor X a) (k : Nor Y b) : Nor (fun d => X (Chance.part d 0) + Y (Chance.part d 1)) (a + b) := by
  simpa using sum (X := ![X, Y]) (a := ![a, b]) Fin.val_injective (by simp [*])
lemma one (c) : Nor (gs · * c) (c ^ 2) := by simpa using nor_gs.mul c
end Nor

/-- The mean of `f (X / a)` is at most one. -/
def Av (f : ℝ → ℝ) (X : Draw → ℝ) (a : ℝ) : Prop := ∃ F, Integrable F law ∧ ∫ d, F d ∂law ≤ 1 ∧ ∀ᵐ d ∂law, ∃ w > 0, a * w ≤ X d ∧ f w ≤ F d

lemma Av.add (c : ConvexOn ℝ (.Ioi 0) f) (a0 : 0 ≤ a) (b0 : 0 ≤ b) : Av f X a → Av f Y b → Av f (fun d => X d + Y d) (a + b) := by
  intro ⟨F, f1, f2, f3⟩ ⟨G, g1, g2, g3⟩
  --> F : Draw → ℝ;  f1 : Integrable F law;  f2 : ∫ (d : Draw), F d ∂law ≤ 1
  --> f3 : ∀ᵐ (d : Draw) ∂law, ∃ w > 0, a * w ≤ X d ∧ f w ≤ F d;  G : Draw → ℝ;  g1 : Integrable G law
  --> g2 : ∫ (d : Draw), G d ∂law ≤ 1;  g3 : ∀ᵐ (d : Draw) ∂law, ∃ w > 0, b * w ≤ Y d ∧ f w ≤ G d
  obtain ⟨t, s, t0, s0, e, k⟩ := (Convex.mem_Icc (pos : 0 ≤ a + b)).1 ⟨a0, lin⟩
  --> t s : ℝ;  t0 : 0 ≤ t;  s0 : 0 ≤ s;  e : t + s = 1;  k : t * 0 + s * (a + b) = a
  refine ⟨_, (g1.const_mul t).add (f1.const_mul s), ?_, ?_⟩
  --> ⊢ ∫ (d : Draw), ((fun x => t * G x) + fun x => s * F x) d ∂law ≤ 1
  · grw [integral_add' fp fp, integral_const_mul, integral_const_mul, f2, g2]; /-> ⊢ t * 1 + s * 1 ≤ 1 -/ linarith
  --> ⊢ ∀ᵐ (d : Draw) ∂law, ∃ w > 0, (a + b) * w ≤ (fun d => X d + Y d) d ∧ f w ≤ ((fun x => t * G x) + fun x => s * F x) d
  filter_upwards [f3, g3] with d ⟨u, u0, u1, u2⟩ ⟨v, v0, v1, v2⟩
  --> d : Draw;  u : ℝ;  u0 : u > 0;  u1 : a * u ≤ X d;  u2 : f u ≤ F d;  v : ℝ;  v0 : v > 0
  --> v1 : b * v ≤ Y d;  v2 : f v ≤ G d
  --> ⊢ ∃ w > 0, (a + b) * w ≤ X d + Y d ∧ f w ≤ ((fun x => t * G x) + fun x => s * F x) d
  refine ⟨_, c.1 v0 u0 t0 s0 e, ?_, (c.2 v0 u0 t0 s0 e).trans (by dsimp; /-> ⊢ t * f v + s * f u ≤ t * G d + s * F d -/ gcongr)⟩
  --> ⊢ (a + b) * (t • v + s • u) ≤ X d + Y d
  dsimp at k ⊢; /-> ⊢ (a + b) * (t * v + s * u) ≤ X d + Y d -/ linear_combination u1 + v1 + (u - v) * k + (a + b) * v * e

/-- A sum of squares of Gaussians, with mean `a`. -/
def Sq (X : Draw → ℝ) (a : ℝ) : Prop := 0 ≤ a ∧ ∀ f n ζ, ConvexOn ℝ (.Ioi 0) f ∧ 0 < n ∧ 0 < ζ ∧ ∫ x, f (ζ * ∑ i, x i ^ 2) ∂GM (Fin n) ∈ Set.Ioc 0 1 →
  Av f (fun d => ζ * ∑ r ∈ range n, X (part d r)) a

lemma Sq.mul (h : Sq X a) (k : 0 ≤ b) : Sq (b * X ·) (b * a) := ⟨mul_nonneg k h.1, fun f n ζ c => (h.2 f n ζ c).imp fun _ h =>
  ⟨h.1, h.2.1, h.2.2.mono fun d ⟨w, a, b, c⟩ => ⟨w, a, by grw [mul_assoc, b, mul_left_comm, mul_sum], c⟩⟩⟩
lemma Nor.sq1 (h : Nor X 1) : Sq (X · ^ 2) 1 := by
  refine ⟨pos, fun f n ζ ⟨_, n0, z, i0, i1⟩ => ?_⟩
  --> f : ℝ → ℝ;  n : ℕ;  ζ : ℝ
  --> x✝ : ConvexOn ℝ (Set.Ioi 0) f ∧ 0 < n ∧ 0 < ζ ∧ ∫ (x : Fin n → ℝ), f (ζ * ∑ i, x i ^ 2) ∂GM (Fin n) ∈ Set.Ioc 0 1
  --> left✝ : ConvexOn ℝ (Set.Ioi 0) f;  n0 : 0 < n;  z : 0 < ζ
  --> i0 : 0 < ∫ (x : Fin n → ℝ), f (ζ * ∑ i, x i ^ 2) ∂GM (Fin n)
  --> i1 : ∫ (x : Fin n → ℝ), f (ζ * ∑ i, x i ^ 2) ∂GM (Fin n) ≤ 1
  --> ⊢ Av f (fun d => ζ * ∑ r ∈ Finset.range n, (fun x => X x ^ 2) (Chance.part d r)) 1
  have m := (measurePreserving_pi _ _ fun _ => nor_iff.1 h).comp (law_parts (@Fin.val_injective n))
  --> m : MeasurePreserving ((fun a i => X (a i)) ∘ fun d i => Chance.part d ↑i) law (Measure.pi fun x => G1)
  have i := Integrable.of_integral_ne_zero i0.ne'
  --> i : Integrable (fun a => f (ζ * ∑ i, a i ^ 2)) (GM (Fin n))
  have := nullSingletonClass_gaussianReal (μ := 0) one_ne_zero
  --> this : NullSingletonClass (gaussianReal 0 1)
  refine ⟨_, m.integrable_comp_of_integrable i, ?_, (m.quasiMeasurePreserving.ae (Measure.ae_eval_ne _ ⟨0, n0⟩ 0)).mono fun d h =>
    ⟨ζ * ∑ i : Fin n, X (Chance.part d i) ^ 2, mul_pos z (sum_pos' (fun _ _ => pos) ⟨_, mem_univ _, sq_pos_iff.2 h⟩), by simp [sum_range], le_rfl⟩⟩
  --> ⊢ ∫ (d : Draw), ((fun a => f (ζ * ∑ i, a i ^ 2)) ∘ (fun a i => X (a i)) ∘ fun d i => Chance.part d ↑i) d ∂law ≤ 1
  rw [GM, ← m.2] at i i1; /-> i1 : ∫ (x : Fin n → ℝ), f (ζ * ∑ i, x i ^ 2) ∂Measure.map ((fun a i => X (a i)) ∘ fun d i => Chance.part d ↑i) law ≤ 1;  i : Integrable (fun a => f (ζ * ∑ i, a i ^ 2)) (Measure.map ((fun a i => X (a i)) ∘ fun d i => Chance.part d ↑i) law) -/ rwa [integral_map m.aemeasurable i.1] at i1
lemma Sq.zero : Sq (fun _ => 0) 0 := by simpa using nor_gs.sq1.mul le_rfl
lemma Nor.sq (h : Nor X a) : Sq (X · ^ 2) a := by
  obtain rfl | k := h.2.1.eq_or_lt
  --> h : Nor X 0  ⊢ Sq (fun x => X x ^ 2) 0
  · exact ⟨le_rfl, fun f n ζ c => (Sq.zero.2 f n ζ c).imp fun _ h => ⟨h.1, h.2.1, h.2.2.mono fun d ⟨w, a, b, e⟩ =>
      ⟨w, a, by have := c.2.2.1; rw [zero_mul]; positivity, e⟩⟩⟩
  --> k : 0 < a
  convert ((h.mul (√a)⁻¹).congr (fun _ => rfl) (by simp [k.le, k.ne'])).sq1.mul k.le <;> simp [mul_pow, k.le, field]

namespace Sq
lemma add (h : Sq X a) (k : Sq Y b) : Sq (fun d => X d + Y d) (a + b) :=
  ⟨add_nonneg h.1 k.1, fun f n ζ c => by simpa only [sum_add_distrib, mul_add] using (h.2 f n ζ c).add c.1 h.1 k.1 (k.2 f n ζ c)⟩
lemma sum {ι : Type} {X : ι → Draw → ℝ} {a : ι → ℝ} {s} (h : ∀ i, Sq (X i) (a i)) : Sq (fun d => ∑ i ∈ s, X i d) (∑ i ∈ s, a i) := by
  induction s using cons_induction with
  --> ⊢ Sq (fun d => ∑ i ∈ ∅, X i d) (∑ i ∈ ∅, a i)
  | empty => exact zero
  --> i : ι;  h✝ : i ∉ s;  ih : Sq (fun d => ∑ i ∈ s, X i d) (∑ i ∈ s, a i)
  --> ⊢ Sq (fun d => ∑ i ∈ cons i s h✝, X i d) (∑ i ∈ cons i s h✝, a i)
  | cons i s _ ih => simpa using (h i).add ih

lemma small (h : Sq X a) (n0 : 0 < n) {t} (t0 : 0 < t) : law {d | 2.72 * ∑ r ∈ range n, X (part d r) < n * t ^ 2 * a} ≤ .ofReal (t ^ n) := by
  have e := gauss_exp (f := fun w => (1 - 2.72 / t ^ 2 * w ^ 2) / 2) (b := 1 + 2.72 / t ^ 2) pos 0 (1 / 2) fun _ => by ring
  --> e : ∫ (w : ℝ), rexp ((1 - 2.72 / t ^ 2 * w ^ 2) / 2) ∂G1 = rexp (1 / 2 + 0 ^ 2 / (2 * (1 + 2.72 / t ^ 2))) / √(1 + 2.72 / t ^ 2)
  obtain ⟨F, f1, f2, f3⟩ := h.2 (fun w => exp ((n - w) / 2) / t ^ n) n (2.72 / t ^ 2) ⟨⟨convex_Ioi _, fun x _ y _ a b a0 b0 k => by
    --> h : Sq X a✝;  x : ℝ;  x✝¹ : x ∈ Set.Ioi 0;  y : ℝ;  x✝ : y ∈ Set.Ioi 0;  b : ℝ;  a0 : 0 ≤ a
    --> b0 : 0 ≤ b;  k : a + b = 1
    --> ⊢ (fun w => rexp ((↑n - w) / 2) / t ^ n) (a • x + b • y) ≤ a • (fun w => rexp ((↑n - w) / 2) / t ^ n) x + b • (fun w => rexp ((↑n - w) / 2) / t ^ n) y
    have := convexOn_exp.2 (x := (n - x) / 2) (y := (n - y) / 2) trivial trivial a0 b0 k
    --> this : rexp (a • ((↑n - x) / 2) + b • ((↑n - y) / 2)) ≤ a • rexp ((↑n - x) / 2) + b • rexp ((↑n - y) / 2)
    dsimp at this ⊢; grw [← mul_div_assoc, ← mul_div_assoc, ← add_div, ← this]; gcongr exp ?_ / _; linear_combination -n / 2 * k⟩, n0, pos, by
    --> ⊢ ∫ (x : Fin n → ℝ), rexp ((↑n - 2.72 / t ^ 2 * ∑ i, x i ^ 2) / 2) / t ^ n ∂GM (Fin n) ∈ Set.Ioc 0 1
    have this (x : Fin n → ℝ) : (n - 2.72 / t ^ 2 * ∑ i, x i ^ 2) / 2 = ∑ i, (1 - 2.72 / t ^ 2 * x i ^ 2) / 2 := by simp [← sum_div, mul_sum]
    simp only [this, exp_sum, integral_div]
    --> ⊢ (∫ (a : Fin n → ℝ), ∏ x, rexp ((1 - 2.72 / t ^ 2 * a x ^ 2) / 2) ∂GM (Fin n)) / t ^ n ∈ Set.Ioc 0 1
    rw [integral_fintype_prod_eq_pow fun w => exp ((1 - 2.72 / t ^ 2 * w ^ 2) / 2), e, Fintype.card_fin, ← div_pow]
    --> ⊢ (rexp (1 / 2 + 0 ^ 2 / (2 * (1 + 2.72 / t ^ 2))) / √(1 + 2.72 / t ^ 2) / t) ^ n ∈ Set.Ioc 0 1
    refine ⟨pos, pow_le_one₀ pos (le_of_sq pos ?_)⟩
    --> ⊢ (rexp (1 / 2 + 0 ^ 2 / (2 * (1 + 2.72 / t ^ 2))) / √(1 + 2.72 / t ^ 2) / t) ^ 2 ≤ 1 ^ 2
    grw [zero_pow two_ne_zero, zero_div, add_zero, exp_half, div_pow, div_pow, sq_sqrt pos, sq_sqrt pos, exp_one_lt_d9]; field_simp; /-> ⊢ 2.7182818286 ≤ t ^ 2 + 2.72 -/ linarith [sq_nonneg t]⟩
  --> F : Draw → ℝ;  f1 : Integrable F law;  f2 : ∫ (d : Draw), F d ∂law ≤ 1
  --> f3 : ∀ᵐ (d : Draw) ∂law, ∃ w > 0, a * w ≤ (fun d => 2.72 / t ^ 2 * ∑ r ∈ range n, X (part d r)) d ∧ (fun w => rexp ((↑n - w) / 2) / t ^ n) w ≤ F d
  refine le_trans (measure_mono_ae (t := {d | 1 / t ^ n ≤ F d}) (f3.mono fun d ⟨w, _, w1, w2⟩ (k : _ < _) => le_trans ?_ w2)) ?_
  --> d : Draw
  --> x✝ : ∃ w > 0, a * w ≤ (fun d => 2.72 / t ^ 2 * ∑ r ∈ range n, X (part d r)) d ∧ (fun w => rexp ((↑n - w) / 2) / t ^ n) w ≤ F d
  --> k : 2.72 * ∑ r ∈ range n, X (part d r) < ↑n * t ^ 2 * a;  w : ℝ;  left✝ : w > 0
  --> w1 : a * w ≤ (fun d => 2.72 / t ^ 2 * ∑ r ∈ range n, X (part d r)) d
  --> w2 : (fun w => rexp ((↑n - w) / 2) / t ^ n) w ≤ F d
  --> ⊢ 1 / t ^ n ≤ (fun w => rexp ((↑n - w) / 2) / t ^ n) w
  · dsimp at w1 ⊢; gcongr; field_simp at w1
    --> w1 : a * w * t ^ 2 ≤ 2.72 * ∑ r ∈ range n, X (part d r)  ⊢ 1 ≤ rexp ((↑n - w) / 2)
    exact one_le_exp (by by_contra! l; grw [(lin : n ≤ w)] at k; /-> k : 2.72 * ∑ r ∈ range n, X (part d r) < w * t ^ 2 * a;  l : (↑n - w) / 2 < 0  ⊢ False -/ exacts [lin, h.1])
  --> ⊢ law {d | 1 / t ^ n ≤ F d} ≤ ENNReal.ofReal (t ^ n)
  rw [← ofReal_measureReal]; gcongr
  --> ⊢ law.real {d | 1 / t ^ n ≤ F d} ≤ t ^ n
  have := (mul_meas_ge_le_integral_of_nonneg (f3.mono fun _ ⟨_, _, _, h⟩ => le_trans (pos : (0 : ℝ) ≤ _) h) f1 (1 / t ^ n)).trans f2
  --> this : 1 / t ^ n * law.real {x | 1 / t ^ n ≤ F x} ≤ 1
  rwa [one_div_mul_eq_div, div_le_one pos] at this
end Sq

open scoped Nat
lemma chi_inv (n p : ℕ) : ∫ x, ((∑ i, x i ^ 2) ^ p)⁻¹ ∂GM (Fin (2 * (n + p) + 2)) = n ! / (2 ^ p * (n + p)!) := by
  generalize h : n + p = m
  --> m : ℕ;  h : n + p = m
  --> ⊢ ∫ (x : Fin (2 * m + 2) → ℝ), ((∑ i, x i ^ 2) ^ p)⁻¹ ∂GM (Fin (2 * m + 2)) = ↑n ! / (2 ^ p * ↑m !)
  let E := EuclideanSpace ℝ (Fin (2 * m + 2))
  have v : 0 < volume.real (Metric.ball (0 : E) 1) := ENNReal.toReal_pos (Metric.measure_ball_pos _ _ pos).ne' measure_ball_lt_top.ne
  have k {n p} (h : n + p = m) : ∫ x : Fin (2 * m + 2) → ℝ, ((∑ i, x i ^ 2) ^ p)⁻¹ * exp (∑ i, -x i ^ 2 / 2) = (2 * m + 2) • volume.real (Metric.ball (0 : E) 1) • (2 ^ n * n ! : ℝ) := by
    refine .trans ?_ ((integral_fun_norm_addHaar (E := E) volume fun r => ((r ^ 2) ^ p)⁻¹ * exp (-r ^ 2 / 2)).trans ?_)
    --> ⊢ … = ∫ (x : E), ((‖x‖ ^ 2) ^ p)⁻¹ * rexp (-‖x‖ ^ 2 / 2)
    · simp [← (PiLp.volume_preserving_toLp _).integral_comp (MeasurableEquiv.toLp 2 _).measurableEmbedding, E, EuclideanSpace.norm_sq_eq, ← sum_div]
    --> ⊢ Module.finrank ℝ E • ℙ.real (Metric.ball 0 1) • ∫ (y : ℝ) in Set.Ioi 0, y ^ (Module.finrank ℝ E - 1) • (((y ^ 2) ^ p)⁻¹ * rexp (-y ^ 2 / 2)) = …
    rw [finrank_euclideanSpace_fin]; congr 2
    --> ⊢ ∫ (y : ℝ) in Set.Ioi 0, y ^ (2 * m + 2 - 1) • (((y ^ 2) ^ p)⁻¹ * rexp (-y ^ 2 / 2)) = 2 ^ n * ↑n !
    refine (setIntegral_congr_fun measurableSet_Ioi fun r (r0 : 0 < r) => ?_).trans
      ((integral_rpow_mul_exp_neg_mul_rpow (p := 2) (q := (2 * n + 1 : ℕ)) (b := 2⁻¹) pos (neg_one_lt_zero.trans pos) pos).trans ?_)
    --> r : ℝ;  r0 : 0 < r
    --> ⊢ r ^ (2 * m + 2 - 1) • (((r ^ 2) ^ p)⁻¹ * rexp (-r ^ 2 / 2)) = r ^ ↑(2 * n + 1) * rexp (-2⁻¹ * r ^ 2)
    · rw [rpow_natCast, ← h]; simp; field_simp; /-> ⊢ r ^ (2 * (n + p) + 1) = (r ^ 2) ^ p * r ^ (2 * n + 1) -/ ring
    --> ⊢ 2⁻¹ ^ (-(↑(2 * n + 1) + 1) / 2) * (1 / 2) * Gamma ((↑(2 * n + 1) + 1) / 2) = 2 ^ n * ↑n !
    · rw [neg_div, show ((2 * n + 1 : ℕ) + 1 : ℝ) / 2 = n + 1 by push_cast; ring, Gamma_nat_eq_factorial, rpow_neg_eq_inv_rpow]; /-> ⊢ 2⁻¹⁻¹ ^ (↑n + 1) * (1 / 2) * ↑n ! = 2 ^ n * ↑n ! -/ simp [rpow_add]
  have := k (add_zero m)
  --> this : ∫ (x : Fin (2 * m + 2) → ℝ), ((∑ i, x i ^ 2) ^ 0)⁻¹ * rexp (∑ i, -x i ^ 2 / 2) = (2 * m + 2) • ℙ.real (Metric.ball 0 1) • (2 ^ m * ↑m !)
  simp only [pow_zero, inv_one, one_mul] at this
  --> this : ∫ (x : Fin (2 * m + 2) → ℝ), rexp (∑ i, -x i ^ 2 / 2) = …
  rw [GM_tilted, tilted_eq, k h, this]; subst h; simp [pow_add]; field

def ipow (p : ℕ) (x : ℝ) : ℝ≥0∞ := (.ofReal x ^ p)⁻¹
lemma ipow_le (p) (h : a ≤ b) : ipow p b ≤ ipow p a := by unfold ipow; /-> ⊢ (ENNReal.ofReal b ^ p)⁻¹ ≤ (ENNReal.ofReal a ^ p)⁻¹ -/ gcongr
lemma ipow_eq (p) (h : 0 < a) : ipow p a = .ofReal (a ^ p)⁻¹ := by rw [ENNReal.ofReal_inv_of_pos pos, ENNReal.ofReal_pow pos, ipow]

lemma Sq.inv (h : Sq X a) {p} (z : 0 < ζ) (k : n ! ≤ (2 * ζ) ^ p * (n + p)!) (b0 : 0 ≤ b) :
    ∫⁻ d, ipow p (b + ζ * ∑ r ∈ range (2 * (n + p) + 2), X (part d r)) ∂law ≤ ipow p (b + a) := by
  obtain e | e := le_or_gt (b + a) 0
  --> e : b + a ≤ 0
  · exact lintegral_le_const (.of_forall fun _ => by unfold ipow; gcongr (?_ ^ _)⁻¹; /-> x✝ : Draw  ⊢ ENNReal.ofReal (b + a) ≤ ENNReal.ofReal (b + ζ * ∑ r ∈ range (2 * (n + p) + 2), X (part x✝ r)) -/ simp [ENNReal.ofReal_of_nonpos e])
  --> e : 0 < b + a
  have c := convexOn_zpow (𝕜 := ℝ) (-p)
  --> c : ConvexOn ℝ (Set.Ioi 0) fun x => x ^ (-↑p)
  simp only [zpow_neg, zpow_natCast] at c
  --> c : ConvexOn ℝ (Set.Ioi 0) fun x => (x ^ p)⁻¹
  obtain ⟨F, f1, f2, f3⟩ := Av.add c b0 h.1 (X := fun _ => b) ⟨fun _ => 1, fp, by simp, .of_forall fun _ => ⟨1, by simp⟩⟩ (h.2 _ (2 * (n + p) + 2) ζ ⟨c, pos, z, by
    --> ⊢ ∫ (x : Fin (2 * (n + p) + 2) → ℝ), ((ζ * ∑ i, x i ^ 2) ^ p)⁻¹ ∂GM (Fin (2 * (n + p) + 2)) ∈ Set.Ioc 0 1
    simp only [mul_pow, mul_inv, integral_const_mul, chi_inv]; /-> ⊢ (ζ ^ p)⁻¹ * (↑n ! / (2 ^ p * ↑(n + p)!)) ∈ Set.Ioc 0 1 -/ exact ⟨pos, by grw [k, mul_pow]; field_simp; rfl⟩⟩)
  --> F : Draw → ℝ;  f1 : Integrable F law;  f2 : ∫ (d : Draw), F d ∂law ≤ 1
  --> f3 : ∀ᵐ (d : Draw) ∂law, ∃ w > 0, (b + a) * w ≤ (fun d => b + ζ * ∑ r ∈ range (2 * (n + p) + 2), X (part d r)) d ∧ (fun x => (x ^ p)⁻¹) w ≤ F d
  refine (lintegral_mono_ae (g := fun d => .ofReal (((b + a) ^ p)⁻¹ * F d)) (f3.mono fun d ⟨w, w0, w1, w2⟩ => (ipow_le p w1).trans ?_)).trans ?_
  --> d : Draw
  --> x✝ : ∃ w > 0, (b + a) * w ≤ (fun d => b + ζ * ∑ r ∈ range (2 * (n + p) + 2), X (part d r)) d ∧ (fun x => (x ^ p)⁻¹) w ≤ F d
  --> w : ℝ;  w0 : w > 0
  --> w1 : (b + a) * w ≤ (fun d => b + ζ * ∑ r ∈ range (2 * (n + p) + 2), X (part d r)) d
  --> w2 : (fun x => (x ^ p)⁻¹) w ≤ F d  ⊢ ipow p ((b + a) * w) ≤ ENNReal.ofReal (((b + a) ^ p)⁻¹ * F d)
  · rw [ipow_eq _ pos, mul_pow, mul_inv]; /-> ⊢ ENNReal.ofReal (((b + a) ^ p)⁻¹ * (w ^ p)⁻¹) ≤ ENNReal.ofReal (((b + a) ^ p)⁻¹ * F d) -/ gcongr
  --> ⊢ ∫⁻ (a_1 : Draw), ENNReal.ofReal (((b + a) ^ p)⁻¹ * F a_1) ∂law ≤ ipow p (b + a)
  grw [← ofReal_integral_eq_lintegral_ofReal fp (f3.mono fun _ ⟨_, _, _, h⟩ => mul_nonneg pos (le_trans pos h)), ipow_eq _ e, integral_const_mul, f2, mul_one]

end Phi
end
end

section -- S.Sketch

/-! A random sketch of the future cost of a set of rows. -/
set_option maxHeartbeats 400000
set_option autoImplicit false
noncomputable section
namespace Phi
open Finset Finset Real MeasureTheory Chance Matrix

variable {I J O : Type} [Fintype I] [DecidableEq I] [Fintype J] [Fintype O] [DecidableEq O]

/-- A standard Gaussian vector. -/
def Gv (g : Draw → J → ℝ) : Prop := ∀ v : J → ℝ, Nor (fun d => ∑ j, g d j * v j) (∑ j, v j ^ 2)
lemma Gv.of {e : J → ℕ} (h : e.Injective) : Gv fun d j => gs (part d (e j)) := fun v => .sum h fun j => .one (v j)
lemma Gv.prod {e : J → ℕ} {g : Draw → I → ℝ} (k : Gv g) (h : e.Injective) : Gv fun d (j : J × I) => g (part d (e j.1)) j.2 := fun v => by
  --> ⊢ Nor (fun d => ∑ j, (fun d j => g (part d (e j.1)) j.2) d j * v j) (∑ j, v j ^ 2)
  simpa only [Fintype.sum_prod_type] using Nor.sum h fun j => k fun i => v (j, i)
lemma Gv.sum {f : Draw → J → ℝ} {g : Draw → I → ℝ} (h : Gv f) (k : Gv g) : Gv fun d => Sum.elim (f (part d 0)) (g (part d 1)) := fun v => by
  --> ⊢ Nor (fun d => ∑ j, (fun d => f (part d 0) ⊕ᵥ g (part d 1)) d j * v j) (∑ j, v j ^ 2)
  simp only [Fintype.sum_sum_type]; /-> ⊢ Nor (fun d => ∑ a₁, (f (part d 0) ⊕ᵥ g (part d 1)) (Sum.inl a₁) * v (Sum.inl a₁) + ∑ a₂, (f (part d 0) ⊕ᵥ g (part d 1)) (Sum.inr a₂) * v (Sum.inr a₂)) (∑ a₁, v (Sum.inl a₁) ^ 2 + ∑ a₂, v (Sum.inr a₂) ^ 2) -/ exact (h _).add (k _)

abbrev Row (I O : Type) := (I → ℝ) × (O → ℝ)
def PSD.row (q : PSD (I → ℝ)) (O) [Fintype O] : PSD (Row I O) := (q.comap (.fst ..)).add (eu.comap (.snd ..))
lemma PSD.row_q (q : PSD (I → ℝ)) (v) : (q.row O).q v = q.q v.1 + eu.q v.2 := rfl
@[simp] lemma PSD.q_neg {V : Type} [AddCommGroup V] [Module ℝ V] (q : PSD V) (x) : q.q (-x) = q.q x := by simp [PSD.q]
lemma PSD.young {V : Type} [AddCommGroup V] [Module ℝ V] (q : PSD V) (x y) {t : ℝ} (h : 0 < t) : 0 ≤ q.q x / t + 2 * q.ip x y + t * q.q y := by
  have := q.q_nonneg (x + t • y)
  --> this : 0 ≤ q.q (x + t • y)
  simp [q.q_add] at this; field_simp; /-> this : 0 ≤ q.q x + 2 * (t * (q.ip x) y) + t ^ 2 * q.q y  ⊢ 0 * t ≤ q.q x + t * 2 * (q.ip x) y + t ^ 2 * q.q y -/ linarith
@[fun_prop] lemma PSD.q_meas (q : PSD (I → ℝ)) : Measurable q.q := by unfold PSD.q; rw [funext fun x => q.expand x x]; /-> ⊢ Measurable fun x => ∑ j, ∑ i, x j * (x i * (q.ip (Pi.single i 1)) (Pi.single j 1)) -/ fun_prop
@[fun_prop] lemma vecMul_meas (A : Matrix I J ℝ) : Measurable (· ᵥ* A) := Continuous.measurable fp

variable (I J O) in
structure Sk where
  (A : Aut I) (τ : I → ℝ) (c : Matrix I O ℝ) (src : J → Row I O) (g : Draw → J → ℝ) (par : J → ℕ) (ρ C : ℕ) (K : ℕ → ℕ) (m : ℕ → ℕ → ℝ) (s w : ℕ → ℝ)

namespace Sk
variable (S : Sk I J O) (T : Row I O → ℝ) (Y : ℕ → ℕ → ℕ → Row I O) (d : Draw) (c k r : ℕ)
def y := (Y c 0 r).1 - ∑ j ∈ range k, S.m c j ^ 2 • (Y c (j + 1) r).1
def em : Row I O := S.m c k • ((Y c (k + 1) r).1 ᵥ* S.A.R, (8 : ℝ) • ((Y c (k + 1) r).1 ᵥ* S.c - (Y c (k + 1) r).2))
def er := S.y Y c k r - (S.m c k ^ 2 / 2) • (Y c (k + 1) r).1 + (Y c (k + 1) r).1 ᵥ* S.A.Q
def mix : Row I O := ∑ j, S.g (part d 0) j • (if S.par j = c then S.src j else 0) + ∑ r ∈ range S.ρ,
  (gs (part (part (part d 1) r) 0) • (S.y Y c (S.K c) r, 0) + ∑ k ∈ range (S.K (c + 1)), gs (part (part (part (part d 1) r) 1) k) • S.em Y (c + 1) k r)
def out := eu.q (Y c 0 r).2 + ∑ k ∈ range (S.K c), 1.016 * S.m c k ^ 2 * eu.q (Y c (k + 1) r).2
def err := S.w c * (T (S.s c • S.mix Y (part (part d (c + 2)) r) c - Y (c + 2) 0 r) + ∑ k ∈ range (S.K (c + 2)), T (S.er Y (c + 2) k r, 0))
def cost := ∑ c ∈ range c, ∑ r ∈ range S.ρ, (S.out Y (c + 2) r + S.err T Y d c r)
def total := S.cost T Y d S.C + ∑ r ∈ range S.ρ, ((wtd S.τ).q (Y S.C 0 r).1 + (wtd S.τ).q (Y (S.C + 1) 0 r).1)

variable {q : PSD (I → ℝ)} (le : ∀ y, q.q y ≤ (wtd S.τ).q y) {ζ : ℝ} (z : 0 < ζ)
lemma mix_sq (hg : Gv S.g) : Sq (fun e => (q.row O).q (S.mix Y e c)) (∑ j, (q.row O).q (if S.par j = c then S.src j else 0) +
    ∑ r ∈ range S.ρ, (q.q (S.y Y c (S.K c) r) + ∑ k ∈ range (S.K (c + 1)), (q.row O).q (S.em Y (c + 1) k r))) := by
  obtain ⟨N, hN⟩ := q.factor
  --> N : Matrix I I ℝ;  hN : ∀ (x y : I → ℝ), (q.ip x) y = (eu.ip (N *ᵥ x)) (N *ᵥ y)
  obtain ⟨f, e⟩ : ∃ f : I ⊕ O → Row I O →ₗ[ℝ] ℝ, ∀ v, (q.row O).q v = ∑ i, f i v ^ 2 :=
    ⟨Sum.elim (.proj · ∘ₗ N.mulVecLin ∘ₗ .fst ..) (.proj · ∘ₗ .snd ℝ _ (O → ℝ)), fun v => by rw [q.row_q, PSD.q, hN, ← PSD.q, eu_q, eu_q, Fintype.sum_sum_type]; /-> v : Row I O  ⊢ ∑ i, (N *ᵥ v.1) i ^ 2 + ∑ i, v.2 i ^ 2 = ∑ a₁, (((fun x => LinearMap.proj x ∘ₗ N.mulVecLin ∘ₗ LinearMap.fst ℝ (I → ℝ) (O → ℝ)) ⊕ᵥ fun x => LinearMap.proj x ∘ₗ LinearMap.snd ℝ (I → ℝ) (O → ℝ)) (Sum.inl a₁)) v ^ 2 + ∑ a₂, (((fun x => LinearMap.proj x ∘ₗ N.mulVecLin ∘ₗ LinearMap.fst ℝ (I → ℝ) (O → ℝ)) ⊕ᵥ fun x => LinearMap.proj x ∘ₗ LinearMap.snd ℝ (I → ℝ) (O → ℝ)) (Sum.inr a₂)) v ^ 2 -/ rfl⟩
  simp only [show ∀ y, q.q y = (q.row O).q (y, 0) by simp [q.row_q], e, sum_comm (t := univ (α := I ⊕ O)), ← sum_add_distrib, mix, map_add, map_sum, map_smul]
  exact .sum fun i => ((hg _).add (.range _ fun r => (Nor.one _).add (.range _ fun k => .one _))).sq

@[fun_prop] lemma mix_meas {Y : Draw → ℕ → ℕ → ℕ → Row I O} {f : Draw → Draw} (hg : Gv S.g) (hm : ∀ c k r, Measurable (Y · c k r)) (h : Measurable f) : Measurable fun d => S.mix (Y d) (f d) c := by
  have this (j) : Measurable (S.g · j) := by classical simpa using (hg (if · = j then 1 else 0)).1
  unfold mix em y; /-> ⊢ Measurable fun d => (∑ j, S.g (part (f d) 0) j • if S.par j = c then S.src j else 0) + ∑ r ∈ range S.ρ, (gs (part (part (part (f d) 1) r) 0) • ((Y d c 0 r).1 - ∑ j ∈ range (S.K c), S.m c j ^ 2 • (Y d c (j + 1) r).1, 0) + ∑ k ∈ range (S.K (c + 1)), gs (part (part (part (part (f d) 1) r) 1) k) • S.m (c + 1) k • ((Y d (c + 1) (k + 1) r).1 ᵥ* S.A.R, 8 • ((Y d (c + 1) (k + 1) r).1 ᵥ* S.c - (Y d (c + 1) (k + 1) r).2))) -/ fun_prop
lemma total_meas {T : Draw → Row I O → ℝ} {Y : Draw → ℕ → ℕ → ℕ → Row I O} (hg : Gv S.g) (hm : ∀ c k r, Measurable (Y · c k r)) (h : Measurable fun p : Draw × _ => T p.1 p.2) : Measurable fun d => S.total (T d) (Y d) d := by
  have h {f} (k : Measurable f) : Measurable fun d => T d (f d) := h.comp (measurable_id.prodMk k)
  refine .fun_add (measurable_sum _ fun _ _ => measurable_sum _ fun _ _ => .fun_add ?_
    (.const_mul (.fun_add (h (.fun_sub (.fun_const_smul (S.mix_meas _ hg hm ?_) _) ?_)) (measurable_sum _ fun _ _ => h ?_)) _)) ?_ <;>
    simp -failIfUnchanged only [out, er, y] <;> fun_prop

include le z
lemma stage (fl : ∀ c k r, let x := (Y c k r).1; 0 ≤ 2 * q.ip x (x ᵥ* S.A.Q) + q.q (x ᵥ* S.A.R) + eu.q (x ᵥ* S.c))
    (h : 10 ≤ S.w c ∧ ζ * (1 + 5 / S.w c) ^ (S.K (c + 2) + 1) ≤ S.s c ^ 2) : ζ * (q.row O).q (S.mix Y (part (part d (c + 2)) r) c) ≤
    S.out Y (c + 2) r + S.err ((wtd S.τ).row O).q Y d c r + (q.q (S.y Y (c + 2) (S.K (c + 2)) r) + ∑ k ∈ range (S.K (c + 2)), (q.row O).q (S.em Y (c + 2) k r)) := by
  unfold err out
  --> ⊢ … ≤ eu.q (Y (c + 2) 0 r).2 + ∑ k ∈ range (S.K (c + 2)), 1.016 * S.m (c + 2) k ^ 2 * eu.q (Y (c + 2) (k + 1) r).2 + S.w c * (((wtd S.τ).row O).q (S.s c • S.mix Y (part (part d (c + 2)) r) c - Y (c + 2) 0 r) + ∑ k ∈ range (S.K (c + 2)), ((wtd S.τ).row O).q (S.er Y (c + 2) k r, 0)) + …
  obtain ⟨h1, h2⟩ := h
  --> h1 : 10 ≤ S.w c;  h2 : ζ * (1 + 5 / S.w c) ^ (S.K (c + 2) + 1) ≤ S.s c ^ 2
  generalize S.mix Y _ c = Z
  --> Z : Row I O
  --> ⊢ ζ * (q.row O).q Z ≤ … + S.w c * (((wtd S.τ).row O).q (S.s c • Z - Y (c + 2) 0 r) + …) + …
  generalize S.w c = w, S.s c = s, c + 2 = c at h1 h2
  --> w s : ℝ;  h1 : 10 ≤ w;  h2 : ζ * (1 + 5 / w) ^ (S.K c + 1) ≤ s ^ 2
  --> ⊢ ζ * (q.row O).q Z ≤ eu.q (Y c 0 r).2 + ∑ k ∈ range (S.K c), 1.016 * S.m c k ^ 2 * eu.q (Y c (k + 1) r).2 + w * (((wtd S.τ).row O).q (s • Z - Y c 0 r) + ∑ k ∈ range (S.K c), ((wtd S.τ).row O).q (S.er Y c k r, 0)) + (q.q (S.y Y c (S.K c) r) + ∑ k ∈ range (S.K c), (q.row O).q (S.em Y c k r))
  have u {a b c : ℝ} (h : a ≤ a / (w / 2) + b + b / (w / 2) + c) (b0 : 0 ≤ b) (c0 : 0 ≤ c) : a ≤ (1 + 5 / w) * (b + c) := by
    field_simp at h ⊢
    --> h : a * w ≤ a * 2 + w * b + 2 * b + w * c  ⊢ a * w ≤ (w + 5) * (b + c)
    exact le_of_mul_le_mul_left (by linear_combination w * h + (b + c) * h1 + (pos : 0 ≤ 2 * w * c)) (lin : 0 < w - 2)
  have st (n) : (q.row O).q (s • Z) ≤ (1 + 5 / w) ^ (n + 1) * (q.q (S.y Y c n r) + (eu.q (Y c 0 r).2 + w * (q.row O).q (s • Z - Y c 0 r) +
      ∑ k ∈ range n, (1.016 * S.m c k ^ 2 * eu.q (Y c (k + 1) r).2 + w * q.q (S.er Y c k r) + (q.row O).q (S.em Y c k r)))) := by
    induction n with
    | zero =>
      --> ⊢ (q.row O).q (s • Z) ≤ (1 + 5 / w) ^ (0 + 1) * (q.q (S.y Y c 0 r) + (… + ∑ k ∈ range 0, …))
      refine (u (b := (q.row O).q (Y c 0 r)) (c := w * (q.row O).q (s • Z - Y c 0 r)) ?_ pos pos).trans (by simp [y, q.row_q, add_assoc])
      --> ⊢ (q.row O).q (s • Z) ≤ (q.row O).q (s • Z) / (w / 2) + (q.row O).q (Y c 0 r) + (q.row O).q (Y c 0 r) / (w / 2) + w * (q.row O).q (s • Z - Y c 0 r)
      have a := (q.row O).young (-Y c 0 r) (s • Z - Y c 0 r) (pos : 0 < w / 2)
      --> a : 0 ≤ (q.row O).q (-Y c 0 r) / (w / 2) + 2 * ((q.row O).ip (-Y c 0 r)) (s • Z - Y c 0 r) + w / 2 * (q.row O).q (s • Z - Y c 0 r)
      have b := (q.row O).q_add (Y c 0 r) (s • Z - Y c 0 r)
      --> b : (q.row O).q (Y c 0 r + (s • Z - Y c 0 r)) = (q.row O).q (Y c 0 r) + 2 * ((q.row O).ip (Y c 0 r)) (s • Z - Y c 0 r) + (q.row O).q (s • Z - Y c 0 r)
      rw [add_sub_cancel] at b; generalize s • Z - _ = e at a b
      --> e : Row I O
      --> a : 0 ≤ (q.row O).q (-Y c 0 r) / (w / 2) + 2 * ((q.row O).ip (-Y c 0 r)) e + w / 2 * (q.row O).q e
      --> b : (q.row O).q (s • Z) = (q.row O).q (Y c 0 r) + 2 * ((q.row O).ip (Y c 0 r)) e + (q.row O).q e
      --> ⊢ (q.row O).q (s • Z) ≤ … + w * (q.row O).q e
      simp at a; /-> a : 0 ≤ (q.row O).q (Y c 0 r) / (w / 2) + -(2 * ((q.row O).ip (Y c 0 r)) e) + w / 2 * (q.row O).q e -/ nlinarith only [a, b, h1, (q.row O).q_nonneg e, (pos : 0 ≤ (q.row O).q (s • Z) / (w / 2))]
    | succ n ih =>
      --> ih : (q.row O).q (s • Z) ≤ (1 + 5 / w) ^ (n + 1) * (q.q (S.y Y c n r) + (eu.q (Y c 0 r).2 + w * (q.row O).q (s • Z - Y c 0 r) + ∑ k ∈ range n, (1.016 * S.m c k ^ 2 * eu.q (Y c (k + 1) r).2 + w * q.q (S.er Y c k r) + (q.row O).q (S.em Y c k r))))
      --> ⊢ (q.row O).q (s • Z) ≤ (1 + 5 / w) ^ (n + 1 + 1) * (q.q (S.y Y c (n + 1) r) + (… + ∑ k ∈ range (n + 1), …))
      have a := q.young (-S.y Y c n r) (S.er Y c n r) (pos : 0 < w / 2)
      --> a : 0 ≤ q.q (-S.y Y c n r) / (w / 2) + 2 * (q.ip (-S.y Y c n r)) (S.er Y c n r) + w / 2 * q.q (S.er Y c n r)
      have b := q.young (S.y Y c (n + 1) r) (S.er Y c n r) (pos : 0 < w / 2)
      --> b : 0 ≤ q.q (S.y Y c (n + 1) r) / (w / 2) + 2 * (q.ip (S.y Y c (n + 1) r)) (S.er Y c n r) + w / 2 * q.q (S.er Y c n r)
      grw [ih, u (a := q.q _) (b := q.q (S.y Y c (n + 1) r)) (c := 1.016 * S.m c n ^ 2 * eu.q (Y c (n + 1) r).2 + w * q.q (S.er Y c n r) + (q.row O).q (S.em Y c n r)) ?_ pos pos,
        pow_succ _ (n + 1), mul_assoc (_ ^ _), sum_range_succ, ← add_assoc _ (∑ _ ∈ _, _), add_left_comm (q.q _) (_ + ∑ _ ∈ _, _), mul_add (1 + _) (_ + _), add_comm ((1 + _) * _)]
      · gcongr; /-> ⊢ … + ∑ k ∈ range n, … ≤ (1 + 5 / w) * (eu.q (Y c 0 r).2 + w * (q.row O).q (s • Z - Y c 0 r) + ∑ x ∈ range n, (1.016 * S.m c x ^ 2 * eu.q (Y c (x + 1) r).2 + w * q.q (S.er Y c x r) + (q.row O).q (S.em Y c x r))) -/ exact le_mul_of_one_le_left pos (le_add_of_nonneg_right pos)
      --> ⊢ q.q (S.y Y c n r) ≤ q.q (S.y Y c n r) / (w / 2) + q.q (S.y Y c (n + 1) r) + q.q (S.y Y c (n + 1) r) / (w / 2) + (1.016 * S.m c n ^ 2 * eu.q (Y c (n + 1) r).2 + w * q.q (S.er Y c n r) + (q.row O).q (S.em Y c n r))
      have e : q.ip (S.y Y c (n + 1) r) (S.er Y c n r) = q.ip (S.y Y c n r) (S.er Y c n r) + (q.q (S.y Y c (n + 1) r) - q.q (S.y Y c n r)) / 2 -
          S.m c n ^ 2 * q.ip (Y c (n + 1) r).1 ((Y c (n + 1) r).1 ᵥ* S.A.Q) := by
        rw [y, sum_range_succ, ← sub_sub, ← y]; simp [er, PSD.q, q.symm (S.y Y c n r)]; ring
      have o (u o : O → ℝ) : eu.q u ≤ 1.016 * eu.q o + 64 * eu.q (u - o) := by
        simp only [eu_q, Finset.mul_sum, ← sum_add_distrib]; under i; dsimp; /-> i : O;  x✝ : i ∈ univ  ⊢ u i ^ 2 ≤ 1.016 * o i ^ 2 + 64 * (u i - o i) ^ 2 -/ linarith [sq_nonneg (63 * u i - 64 * o i), sq_nonneg (o i)]
      simp only [em, PSD.q_smul]; simp only [q.row_q, PSD.q_smul]
      --> ⊢ q.q (S.y Y c n r) ≤ … + (… + S.m c n ^ 2 * (q.q ((Y c (n + 1) r).1 ᵥ* S.A.R) + 8 ^ 2 * eu.q ((Y c (n + 1) r).1 ᵥ* S.c - (Y c (n + 1) r).2)))
      simp at a
      --> a : 0 ≤ q.q (S.y Y c n r) / (w / 2) + -(2 * (q.ip (S.y Y c n r)) (S.er Y c n r)) + w / 2 * q.q (S.er Y c n r)
      linear_combination a + b + 2 * e + S.m c n ^ 2 * (fl c (n + 1) r + o ((Y c (n + 1) r).1 ᵥ* S.c) (Y c (n + 1) r).2)
  have t (v) : (q.row O).q v ≤ ((wtd S.τ).row O).q v := add_le_add (le _) le_rfl
  specialize st (S.K c)
  --> st : (q.row O).q (s • Z) ≤ (1 + 5 / w) ^ (S.K c + 1) * (q.q (S.y Y c (S.K c) r) + (… + ∑ k ∈ range (S.K c), …))
  grw [PSD.q_smul, ← h2, mul_comm ζ, mul_assoc, mul_le_mul_iff_right₀ pos] at st
  --> st : ζ * (q.row O).q Z ≤ q.q (S.y Y c (S.K c) r) + …
  grw [st, ← t, ← sum_le_sum fun _ _ => t _]; simp [q.row_q (_, _), sum_add_distrib, ← Finset.mul_sum]; linarith

theorem test {Y : Draw → ℕ → ℕ → ℕ → Row I O} {φ : Draw → Row I O → ℝ} {n p B t} (ge : 1 ≤ ∑ j, (q.row O).q (S.src j))
    (fl : ∀ d c k r, let x := (Y d c k r).1; 0 ≤ 2 * q.ip x (x ᵥ* S.A.Q) + q.q (x ᵥ* S.A.R) + eu.q (x ᵥ* S.c))
    (hg : Gv S.g) (hφ : ∀ v, Nor (φ · v) (((wtd S.τ).row O).q v)) (mφ : Measurable fun p : _ × _ => φ p.1 p.2) (hm : ∀ c k r, Measurable (Y · c k r)) (hY : ∀ i c d e, i = 0 ∨ c < i → Y (upd i d e) c = Y d c)
    (hp : ∀ j, S.par j < S.C) (h : ∀ c < S.C, 10 ≤ S.w c ∧ ζ * (1 + 5 / S.w c) ^ (S.K (c + 2) + 1) ≤ S.s c ^ 2)
    (num : 0 < B ∧ 0 < t ∧ S.K S.C = 0 ∧ S.K (S.C + 1) = 0 ∧ S.ρ = 2 * (n + p) + 2 ∧ n.factorial ≤ (2 * ζ) ^ p * (n + p).factorial) :
    law {d | S.total (2.72 / t ^ 2 * φ (part (part d 0) 0) · ^ 2) (Y d) d ≤ B} ≤ .ofReal (B ^ p + t) := by
  obtain ⟨B0, t0, k0, k1, hρ, hζ⟩ := num
  --> B0 : 0 < B;  t0 : 0 < t;  k0 : S.K S.C = 0;  k1 : S.K (S.C + 1) = 0;  hρ : S.ρ = 2 * (n + p) + 2
  --> hζ : ↑n.factorial ≤ (2 * ζ) ^ p * ↑(n + p).factorial
  set T := ((wtd S.τ).row O).q with eT
  have co {T i c d e} (h : i = 0 ∨ i = c + 2) : S.cost T (Y (upd i d e)) (upd i d e) c = S.cost T (Y d) d c := sum_congr rfl fun j k => by
    --> hφ : ∀ (v : Row I O), Nor (fun x => φ x v) (T✝ v);  eT : T✝ = ((wtd S.τ).row O).q;  i c : ℕ
    --> d e : Draw;  h : i = 0 ∨ i = c + 2;  j : ℕ;  k : j ∈ range c
    --> ⊢ ∑ r ∈ range S.ρ, (S.out (Y (upd i d e)) (j + 2) r + S.err T (Y (upd i d e)) (upd i d e) j r) = ∑ r ∈ range S.ρ, (S.out (Y d) (j + 2) r + S.err T (Y d) d j r)
    rw [mem_range] at k; /-> k : j < c -/ simp (disch := omega) only [out, err, mix, y, em, er, hY, part_upd, if_neg]
  let a (Y c) := ∑ r ∈ range S.ρ, (q.q (S.y Y c (S.K c) r) + ∑ k ∈ range (S.K (c + 1)), (q.row O).q (S.em Y (c + 1) k r))
  let b (d c) := S.cost T (Y d) d c + ∑ r ∈ range S.ρ, q.q (S.y (Y d) (c + 1) (S.K (c + 1)) r)
  let s (c) := ∑ j, if c ≤ S.par j then (q.row O).q (S.src j) else 0
  have ind (c) (hc : c ≤ S.C) : ∫⁻ d, ipow p (b d c + s c + a (Y d) c) ∂law ≤ ipow p 1 := by
    induction c with
    --> hc : 0 ≤ S.C  ⊢ ∫⁻ (d : Draw), ipow p (b d 0 + s 0 + a (Y d) 0) ∂law ≤ ipow p 1
    | zero => exact lintegral_le_const (.of_forall fun _ => ipow_le _ (le_add_of_le_of_nonneg (le_add_of_nonneg_of_le (add_nonneg le_rfl pos) (by simpa [s])) pos))
    | succ c ih =>
      --> ih : c ≤ S.C → ∫⁻ (d : Draw), ipow p (b d c + s c + a (Y d) c) ∂law ≤ ipow p 1;  hc : c + 1 ≤ S.C
      --> ⊢ ∫⁻ (d : Draw), ipow p (b d (c + 1) + s (c + 1) + a (Y d) (c + 1)) ∂law ≤ ipow p 1
      refine (resample _ (c + 2)).trans (le_trans (lintegral_mono fun d => ?_) (ih (by omega)))
      --> d : Draw
      --> ⊢ ∫⁻ (e : Draw), ipow p (b (upd (c + 2) d e) (c + 1) + s (c + 1) + a (Y (upd (c + 2) d e)) (c + 1)) ∂law ≤ ipow p (b d c + s c + a (Y d) c)
      have sq := S.mix_sq (Y d) c (q := q) hg
      --> sq : Sq (fun e => (q.row O).q (S.mix (Y d) e c)) (∑ j, (q.row O).q (if S.par j = c then S.src j else 0) + ∑ r ∈ range S.ρ, (q.q (S.y (Y d) c (S.K c) r) + ∑ k ∈ range (S.K (c + 1)), (q.row O).q (S.em (Y d) (c + 1) k r)))
      refine le_trans (le_trans (lintegral_mono fun e => ipow_le _ ?_) ((law_part (c + 2)).lintegral_comp ?_).le) ((sq.inv (b := b d c + s (c + 1)) z hζ ?_).trans (ipow_le _ ?_))
      --> e : Draw
      --> ⊢ b d c + s (c + 1) + ζ * ∑ r ∈ range (2 * (n + p) + 2), (q.row O).q (S.mix (Y d) (part (part e (c + 2)) r) c) ≤ … + a (Y (upd (c + 2) d e)) (c + 1)
      · have := sum_le_sum (s := range S.ρ) fun r _ => S.stage _ (upd (c + 2) d e) c r le z (fl (upd (c + 2) d e)) (h c hc)
        --> this : ∑ i ∈ range S.ρ, ζ * (q.row O).q (S.mix (Y (upd (c + 2) d e)) (part (part (upd (c + 2) d e) (c + 2)) i) c) ≤ ∑ i ∈ range S.ρ, (S.out (Y (upd (c + 2) d e)) (c + 2) i + S.err ((wtd S.τ).row O).q (Y (upd (c + 2) d e)) (upd (c + 2) d e) c i + (q.q (S.y (Y (upd (c + 2) d e)) (c + 2) (S.K (c + 2)) i) + ∑ k ∈ range (S.K (c + 2)), (q.row O).q (S.em (Y (upd (c + 2) d e)) (c + 2) k i)))
        simp only [a, b, ← hρ, ← @co T (c + 2) c d e (.inr rfl), Finset.mul_sum]
        simp only [cost, sum_range_succ, sum_add_distrib, mix, em, y, hY (c + 2) c d e (by omega), hY (c + 2) (c + 1) d e (by omega), part_upd, if_true] at this ⊢
        linarith only [this]
      --> ⊢ Measurable fun b_1 => ipow p (b d c + s (c + 1) + ζ * ∑ r ∈ range (2 * (n + p) + 2), (q.row O).q (S.mix (Y d) (part b_1 r) c))
      · have := S.mix_meas c (Y := fun _ => Y d) hg (fun _ _ _ => measurable_const) measurable_id'
        --> this : Measurable fun d_1 => S.mix (Y d) d_1 c
        generalize S.mix (Y d) = f, b d c + _ = x at this
        --> f : Draw → ℕ → Row I O;  x : ℝ;  this : Measurable fun d => f d c
        --> ⊢ Measurable fun b => ipow p (x + ζ * ∑ r ∈ range (2 * (n + p) + 2), (q.row O).q (f (part b r) c))
        simp only [ipow, q.row_q]; /-> ⊢ Measurable fun b => (ENNReal.ofReal (x + ζ * ∑ x ∈ range (2 * (n + p) + 2), (q.q (f (part b x) c).1 + eu.q (f (part b x) c).2)) ^ p)⁻¹ -/ fun_prop
      --> ⊢ 0 ≤ b d c + s (c + 1)
      · exact add_nonneg (add_nonneg (sum_nonneg fun i k => by have := (h i (by grind)).1; unfold out err T; positivity) pos) pos
      --> ⊢ b d c + s c + a (Y d) c ≤ b d c + s (c + 1) + (∑ j, (q.row O).q (if S.par j = c then S.src j else 0) + ∑ r ∈ range S.ρ, (q.q (S.y (Y d) c (S.K c) r) + ∑ k ∈ range (S.K (c + 1)), (q.row O).q (S.em (Y d) (c + 1) k r)))
      · simp only [← add_assoc, add_assoc (b d c) _ (∑ _, _), s, ← sum_add_distrib]; gcongr; /-> j : J;  a✝ : j ∈ univ  ⊢ (if c ≤ S.par j then (q.row O).q (S.src j) else 0) ≤ (if c + 1 ≤ S.par j then (q.row O).q (S.src j) else 0) + … -/ split_ifs <;> simp <;> omega
  let U (d v) := 2.72 / t ^ 2 * φ (part (part d 0) 0) v ^ 2
  have m := S.total_meas (T := fun _ => T) hg hm (by simp only [T, PSD.row_q]; /-> ⊢ Measurable fun p => (wtd S.τ).q p.2.1 + eu.q p.2.2 -/ fun_prop)
  --> m : Measurable fun d => S.total T (Y d) d
  have m' := measurableSet_lt (S.total_meas (T := U) hg hm (.const_mul (.pow_const (mφ.comp (f := fun p : _ × _ => (_, p.2)) fp) _) _)) m
  --> m' : MeasurableSet {a | S.total (U a) (Y a) a < S.total T (Y a) a}
  rw [ENNReal.ofReal_add pos pos]
  --> ⊢ … ≤ ENNReal.ofReal (B ^ p) + ENNReal.ofReal t
  refine (measure_mono (t := {d | ipow p B ≤ ipow p (S.total T (Y d) d)} ∪ {d | S.total (U d) (Y d) d < S.total T (Y d) d}) fun d (h : _ ≤ B) => (le_or_gt (S.total T (Y d) d) _).imp_left fun k => ipow_le p (k.trans h)).trans
    ((measure_union_le _ _).trans (add_le_add ?_ ?_))
  --> ⊢ law {d | ipow p B ≤ ipow p (S.total T (Y d) d)} ≤ ENNReal.ofReal (B ^ p)
  · grw [meas_ge_le_lintegral_div (by exact (m.ennreal_ofReal.pow_const p).inv.aemeasurable) (by simp [ipow]) (by simp [ipow_eq p B0]), le_trans (lintegral_mono fun d => ipow_le _ ?_) (ind _ le_rfl)]
    --> ⊢ ipow p 1 / ipow p B ≤ ENNReal.ofReal (B ^ p)
    · rw [ipow_eq p B0, ipow_eq p one_pos, ← ENNReal.ofReal_div_of_pos pos]; /-> ⊢ ENNReal.ofReal ((1 ^ p)⁻¹ / (B ^ p)⁻¹) ≤ ENNReal.ofReal (B ^ p) -/ simp
    --> d : Draw  ⊢ b d S.C + s S.C + a (Y d) S.C ≤ S.total T (Y d) d
    · simp [total, a, b, s, k0, k1, y, sum_add_distrib, (hp _).not_ge]; grw [le, le]; /-> ⊢ S.cost T (Y d) d S.C + ∑ x ∈ range S.ρ, (wtd S.τ).q (Y d (S.C + 1) 0 x).1 + ∑ x ∈ range S.ρ, (wtd S.τ).q (Y d S.C 0 x).1 ≤ S.cost T (Y d) d S.C + (∑ x ∈ range S.ρ, (wtd S.τ).q (Y d S.C 0 x).1 + ∑ x ∈ range S.ρ, (wtd S.τ).q (Y d (S.C + 1) 0 x).1) -/ linarith
  --> ⊢ law {d | S.total (U d) (Y d) d < S.total T (Y d) d} ≤ ENNReal.ofReal t
  rw [← lintegral_indicator_one m']
  --> ⊢ ∫⁻ (a : Draw), {a | S.total (U a) (Y a) a < S.total T (Y a) a}.indicator 1 a ∂law ≤ ENNReal.ofReal t
  refine (resample _ 0).trans (lintegral_le_const (.of_forall fun d => ?_))
  --> d : Draw
  --> ⊢ ∫⁻ (e : Draw), {a | S.total (U a) (Y a) a < S.total T (Y a) a}.indicator 1 (upd 0 d e) ∂law ≤ ENNReal.ofReal t
  have sq : Sq (fun e => ∑ c : Fin S.C, ∑ r ∈ range S.ρ, S.err (φ e · ^ 2) (Y d) d c r) (∑ c : Fin S.C, ∑ r ∈ range S.ρ, S.err T (Y d) d c r) :=
    .sum fun c => .sum fun r => ((hφ _).sq.add (.sum fun _ => (hφ _).sq)).mul (by linarith [h c c.2])
  refine le_trans (lintegral_le_meas (fun _ => Set.indicator_le_self ..) fun e k => Set.indicator_of_notMem ?_ _) (((law_part 0).measure_preimage_le _).trans ((sq.small one_pos t0).trans (by simp)))
  --> e : Draw
  --> k : e ∈ ((fun x => part x 0) ⁻¹' {d_1 | 2.72 * ∑ r ∈ range 1, ∑ c, ∑ r_1 ∈ range S.ρ, S.err (fun x => φ (part d_1 r) x ^ 2) (Y d) d (↑c) r_1 < ↑1 * t ^ 2 * ∑ c, ∑ r ∈ range S.ρ, S.err T (Y d) d (↑c) r})ᶜ
  --> ⊢ upd 0 d e ∉ {a | S.total (U a) (Y a) a < S.total T (Y a) a}
  have u (d' c r) : S.err (U d') (Y d) d c r = 2.72 / t ^ 2 * S.err (φ (part (part d' 0) 0) · ^ 2) (Y d) d c r := by simp only [err, U, ← Finset.mul_sum]; ring
  simp [total, co, hY] at k ⊢
  --> k : t ^ 2 * … ≤ 2.72 * ∑ c, ∑ r ∈ range S.ρ, S.err (fun x => φ (part (part e 0) 0) x ^ 2) (Y d) d (↑c) r
  --> ⊢ S.cost T (Y d) d S.C ≤ S.cost (U (upd 0 d e)) (Y d) d S.C
  simp only [cost, sum_add_distrib, sum_range (n := S.C), u, ← Finset.mul_sum, add_le_add_iff_left]; simp only [part_upd, if_true]; field_simp; /-> ⊢ (∑ x, ∑ x_1 ∈ range S.ρ, S.err T (Y d) d (↑x) x_1) * t ^ 2 ≤ 2.72 * ∑ x, ∑ x_1 ∈ range S.ρ, S.err (fun x => φ (part (part e 0) 0) x ^ 2) (Y d) d (↑x) x_1 -/ linarith only [k]

end Sk
end Phi
end
end

section -- N.Mean


/-! The random test of the energy. -/
set_option maxHeartbeats 400000
set_option autoImplicit false
noncomputable section
namespace Phi
open Finset Finset Real Matrix Numerics Chance

open scoped Matrix.Norms.Frobenius
variable {ι : Type} [Fintype ι] [DecidableEq ι] [Zero ι] {P : MPO ι} {ix : ι → ℕ} (X : ℕ → ℕ → ℕ → ℕ → ℝ)

@[simp] lemma if_mulVec (p) [Decidable p] (A : Mat Dd) (v) : (if p then A else 0) *ᵥ v = if p then A *ᵥ v else 0 := by split_ifs <;> simp
lemma gv_D : Gv fun d (x : Dd) => gs (part (part d x.1) x.2) := (Gv.of Fin.val_injective).prod Fin.val_injective
lemma Fx.unlikely (h : Fx) {s x} (k : law s ≤ .ofReal x) (e : x ≤ 1e-9) (l : ∀ d, Passes d → d ∈ s) : False :=
  h.prob.not_ge (ENNReal.toReal_le_of_le_ofReal pos ((law.mono l).trans (k.trans (by gcongr; /-> ⊢ x ≤ 1 / 10 ^ 9 -/ linarith))))

def GR := diagonal (vc G) * St.R
def Xm (i : ℕ) := (m0 H)ᵀ * mx (par 1 i) (X i) * m0 H + kap 0 i • GR + kap 1 i • GRᵀ

lemma Fx.en_eq (h : Fx) : 2 * gam * Xm X 0 h.o h.o = En.en X := by
  rw [Xm, h.energy.2.2.2.2.2.1, ← m0]; arrays [GR, St]; /-> ⊢ 2 * gam * (((m0 fun p a b => ∑ c ∈ range d, (∑ c_1 ∈ range d, H p c_1 a * X 0 p c_1 c) * H p c b) + kap 0 0 • m1 fun p a b => G p a * R p a b) + kap 1 0 • m1 fun p a b => G (1 - p) b * R (1 - p) b a) h.o h.o = En.en X -/ simp [m0, m1, mx, o, En.en]

lemma Enum.probe_eq (E : Enum P 1 ix) (h : Fx) (c0 : P.c0 = fb 1) (dr) :
    En.probe X dr = eu.q (rb.symm (P.resid h.cm fun I => Xm X (ix I)) *ᵥ vs ix (En.ex X dr)) := by
  let ξ (I) := vc (En.ex X dr (ix I))
  have m (t ht I) : vc (En.em X dr t (ix I)) = ∑ J, ci 1 t (ix I) (ix J) • ξ J := E.sparse h one_lt_two I ht _ _ fun _ => rfl
  have v1 (I) : vc (En.ev X dr 1 (ix I)) = St.Q *ᵥ ξ I + St.R *ᵥ vc (En.em X dr 0 (ix I)) := by
    arrays [St, ξ]; ext; /-> x✝ : Dd  ⊢ vc (En.ev X dr 1 (ix I)) x✝ = vc (fun p a => ∑ b ∈ range d, Q p a b * En.ex X dr (ix I) p b + ∑ b ∈ range d, R p a b * En.em X dr 0 (ix I) (1 - p) b) x✝ -/ simp +contextual [vc, En.ev, En.em]
  have v2 (I) : vc (En.ev X dr 2 (ix I)) = St.R *ᵥ ξ I + vc (En.em X dr 1 (ix I)) := by arrays [St, ξ]; /-> ⊢ vc (En.ev X dr 2 (ix I)) = vc fun p a => ∑ b ∈ range d, R p a b * En.ex X dr (ix I) (1 - p) b + En.em X dr 1 (ix I) p a -/ rfl
  have y (k) : vc (En.ey X dr k) = ∑ I, (Xm X (ix I) *ᵥ vc (En.ev X dr k (ix I)) + dg k 1 1 • (P.al 0 I • GR + P.be 0 I • GRᵀ - P.lam I • Xm X (ix I)) *ᵥ ξ I) := by
    have a (t) : vc (En.ek X dr t k) = ∑ I, (kap t (ix I) • vc (En.ev X dr k (ix I)) + dg k 1 (Numerics.cp 1 t 0 (ix I) - Numerics.lam 1 (ix I) * kap t (ix I)) • ξ I) := by
      ext; rw [Finset.sum_apply]; /-> x✝ : Dd  ⊢ vc (En.ek X dr t k) x✝ = ∑ c, (kap t (ix c) • vc (En.ev X dr k (ix c)) + dg k 1 (Numerics.cp 1 t 0 (ix c) - Numerics.lam 1 (ix c) * kap t (ix c)) • ξ c) x✝ -/ exact E.sum _
    have b (I) : vc (En.eh X dr k (ix I)) = m0 H *ᵥ (vc (En.ev X dr k (ix I)) - dg k 1 (Numerics.lam 1 (ix I)) • ξ I) := by arrays [ξ]; /-> ⊢ vc (En.eh X dr k (ix I)) = vc fun p a => ∑ b ∈ range d, H p a b * (En.ev X dr k (ix I) p b - dg k 1 (Numerics.lam 1 (ix I)) * En.ex X dr (ix I) p b) -/ rfl
    trans (m0 H)ᵀ *ᵥ ∑ I, mx (par 1 (ix I)) (X (ix I)) *ᵥ vc (En.eh X dr k (ix I)) + GR *ᵥ vc (En.ek X dr 0 k) + GRᵀ *ᵥ vc (En.ek X dr 1 k)
    --> ⊢ vc (En.ey X dr k) = (m0 H)ᵀ *ᵥ ∑ I, mx (par 1 (ix I)) (X (ix I)) *ᵥ vc (En.eh X dr k (ix I)) + GR *ᵥ vc (En.ek X dr 0 k) + GRᵀ *ᵥ vc (En.ek X dr 1 k)
    · rw [E.rows]; arrays [GR, St]; /-> ⊢ vc (En.ey X dr k) = vc fun p a => (∑ b ∈ range d, H p b a * ∑ i ∈ range (off 1 7), ∑ q ∈ range 2, if q = (p + par 1 i) % 2 then ∑ b_1 ∈ range d, X i p b b_1 * En.eh X dr k i q b_1 else 0) + ∑ b ∈ range d, G p a * R p a b * En.ek X dr 0 k (1 - p) b + ∑ b ∈ range d, G (1 - p) b * R (1 - p) b a * En.ek X dr 1 k (1 - p) b -/ rfl
    --> ⊢ (m0 H)ᵀ *ᵥ ∑ I, mx (par 1 (ix I)) (X (ix I)) *ᵥ vc (En.eh X dr k (ix I)) + GR *ᵥ vc (En.ek X dr 0 k) + GRᵀ *ᵥ vc (En.ek X dr 1 k) = …
    simp only [a, b, mulVec_sum, ← sum_add_distrib, dg]; under I
    --> I : ι;  x✝ : I ∈ univ  ⊢ (long)
    split_ifs <;> simp only [Xm, E.cp, E.lam, E.zero, add_mulVec, sub_mulVec, smul_mulVec, mulVec_add, mulVec_sub, mulVec_smul, ← mulVec_mulVec] <;> module
  trans eu.q (St.Qᵀ *ᵥ vc (En.ey X dr 0) + vc (En.ey X dr 1) + St.Rᵀ *ᵥ (vc (En.ey X dr 2) + fb 1 • GR *ᵥ ξ 0) - En.en X • diagonal (vc G) *ᵥ ξ 0)
  --> ⊢ En.probe X dr = eu.q (St.Qᵀ *ᵥ vc (En.ey X dr 0) + vc (En.ey X dr 1) + St.Rᵀ *ᵥ (vc (En.ey X dr 2) + fb 1 • GR *ᵥ ξ 0) - En.en X • diagonal (vc G) *ᵥ ξ 0)
  · arrays [GR, St, ξ, E.zero]; /-> ⊢ En.probe X dr = ∑ p ∈ range 2, ∑ a ∈ range d, (∑ b ∈ range d, Q p b a * En.ey X dr 0 p b + En.ey X dr 1 p a + ∑ b ∈ range d, R (1 - p) b a * (En.ey X dr 2 (1 - p) b + fb 1 * ∑ b_1 ∈ range d, G (1 - p) b * R (1 - p) b b_1 * En.ex X dr 0 (1 - (1 - p)) b_1) - En.en X * (G p a * En.ex X dr 0 p a)) ^ 2 -/ rfl
  --> ⊢ eu.q (St.Qᵀ *ᵥ vc (En.ey X dr 0) + vc (En.ey X dr 1) + St.Rᵀ *ᵥ (vc (En.ey X dr 2) + fb 1 • GR *ᵥ ξ 0) - En.en X • diagonal (vc G) *ᵥ ξ 0) = …
  have k (I J) : P.al I J • ((if I = 0 then h.cm.G else Xm X (ix I)) * St.R) + P.be I J • (St.Rᵀ * if I = 0 then h.cm.G else Xm X (ix I)) =
      inc P.al I J • (Xm X (ix I) * St.R) + inc P.be I J • (St.Rᵀ * Xm X (ix I)) + if I = 0 then P.al 0 J • GR + P.be 0 J • GRᵀ else 0 := by
    split_ifs with k <;> simp [inc, k, GR, h.cm_eq]
  simp only [h.cm_eq] at k
  --> k : ∀ (I J : ι), P.al I J • ((if I = 0 then diagonal (vc G) else Xm X (ix I)) * St.R) + P.be I J • (St.Rᵀ * if I = 0 then diagonal (vc G) else Xm X (ix I)) = …
  simp only [y, v1, v2, m 0 pos, m 1 one_lt_two, vb_row, LinearEquiv.apply_symm_apply, MPO.resid, h.cm_eq, k, E.zero, h.en_eq, E.cs, c0, mul_assoc St.Rᵀ, ← GR.eq_1,
    show En.ev X dr 0 = En.ex X dr from rfl]
  simp [dg, Aut.lind_apply, add_mulVec, sub_mulVec, smul_mulVec, sum_mulVec, mulVec_add, mulVec_sum, mulVec_smul, sum_add_distrib, mul_assoc, ξ]
  congr 1; conv_lhs => simp +singlePass only [sum_comm]
  abel

theorem Enum.mean (E : Enum P 1 ix) (h : Fx) (c0 : P.c0 = fb 1) (l0 : ∀ I, P.lam I = 0 → I = 0) (hX : ∀ d, Passes d → En.total X d = 0) {l} (hl : L ≤ l) :
    ∀ᶠ L in cont l, |P.mean St L + e| ≤ eps0 := by
  obtain ⟨r1, r2, n0, t0, k0, -, -, t1, hη⟩ := h.energy
  --> r1 : 0 < rr 1;  r2 : 0 < rr 2;  n0 : 0 < ne;  t0 : 0 < te;  k0 : 0 < Ke;  t1 : te ^ ne ≤ 1e-9
  --> hη : (∑ i ∈ range NE, if i = 0 then 0 else wm 1 i * KX i) ≤ 1e-4
  simp only [En.total, Nat.add_eq_zero_iff, sum_eq_zero_iff, one_ne_zero.symm.ite_eq_left_iff, mem_range] at hX
  --> hX : ∀ (d : Draw), Passes d → (∀ i < NE, En.KE X i ≤ KX i) ∧ |En.en X + e| ≤ 1e-17 ∧ 2.72 * ∑ r ∈ range ne, En.probe X (part d r) < ↑ne * te ^ 2 * (Ke ^ 2 / ↑(2 * Numerics.d))
  obtain ⟨d, hd⟩ : ∃ d, Passes d := by by_contra! k; /-> k : ∀ (d : Draw), ¬Passes d  ⊢ False -/ exact h.unlikely (s := ∅) (by simp) le_rfl k
  obtain ⟨a, b, -⟩ := hX d hd
  --> a : ∀ i < NE, En.KE X i ≤ KX i;  b : |En.en X + e| ≤ 1e-17
  have g : ‖GR‖ = KG := by arrays [GR, St]; /-> ⊢ √(∑ p ∈ range 2, ∑ a ∈ range Numerics.d, ∑ b ∈ range Numerics.d, (G p a * R p a b) ^ 2) = KG -/ rfl
  have kx (I) : ‖Xm X (ix I)‖ ≤ KX (ix I) := by
    grw [Xm, norm_add₃_le, (mx_t _).1, mx_le]; /-> ⊢ ∑ p ∈ range 2, ∑ a ∈ range Numerics.d, √(∑ c ∈ range Numerics.d, H p a c ^ 2) * ∑ b ∈ range Numerics.d, |X (ix I) p a b| * √(∑ c ∈ range Numerics.d, H ((p + par 1 (ix I)) % 2) b c ^ 2) + ‖kap 0 (ix I) • GR‖ + ‖kap 1 (ix I) • GRᵀ‖ ≤ KX (ix I) -/ simpa [En.KE, rn, norm_smul, g] using a _ (E.lt I)
  have c := E.cond h 1 (a := outc P.al) (b := outc P.be) (ν := 0) (by simp) (by simp [E.cs, cw])
  --> c : Cond (zP - zk 1) (zk 1) (fun I => wm 1 (ix I)) (P.room h.cm (Numerics.rate 1)) (outc P.al) (outc P.be) 0
  refine (P.mean_near h.cm (r := rr 1) (K := Ke) _ kx (by simp [E.zero, h.one]) (by simp [E.zero, h.one]) c (E.cond h 2 (by simp) (by simp [E.cs, cw])) l0
    (by simpa only [Numerics.NE, E.sum, E.eq0] using hη) r2 (by simp only [rr, Fx.cm]; linarith only) (by simp only [rr, Fx.cm]; linarith only) ?_ l).mono fun L k => ?_
  --> ⊢ ∑ a, √(∑ J, wm 2 (ix J) ^ 2 * eu.q (P.resid h.cm (fun I => Xm X (ix I)) J a)) ≤ Ke
  · generalize hR : P.resid h.cm _ = Z
    --> Z : ι → Mat Dd;  hR : (P.resid h.cm fun I => Xm X (ix I)) = Z
    --> ⊢ ∑ a, √(∑ J, wm 2 (ix J) ^ 2 * eu.q (Z J a)) ≤ Ke
    have s : Sq (En.probe X) (∑ a, ∑ J, wm 2 (ix J) ^ 2 * eu.q (Z J a)) := by
      convert Sq.sum (s := univ) fun a => (gv_D.prod E.inj fun p => wm 2 (ix p.1) * Z p.1 a p.2).sq using 2
      --> ⊢ En.probe X x✝ = ∑ i, (∑ j, (fun d j => gs (part (part (part d (ix j.1)) ↑j.2.1) ↑j.2.2)) x✝ j * (wm 2 (ix j.1) * Z j.1 i j.2)) ^ 2
      · rw [E.probe_eq X h c0, hR, eu_q]; under a; congr 1; under p; /-> a : Dd;  x✝¹ : a ∈ univ;  p : ι × Dd;  x✝ : p ∈ univ  ⊢ (fun j => rb.symm Z a j) p * vs ix (En.ex X x✝²) p = … x✝² p * (wm 2 (ix p.1) * Z p.1 a p.2) -/ exact (mul_comm ..).trans (mul_assoc ..)
      --> x✝ : Dd;  a✝ : x✝ ∈ univ
      --> ⊢ ∑ J, wm 2 (ix J) ^ 2 * eu.q (Z J x✝) = ∑ j, (wm 2 (ix j.1) * Z j.1 x✝ j.2) ^ 2
      · simp only [Fintype.sum_prod_type (α₁ := ι), eu_q, mul_pow, Finset.mul_sum]
    by_contra! k
    --> k : Ke < ∑ a, √(∑ J, wm 2 (ix J) ^ 2 * eu.q (Z J a))  ⊢ False
    have := h.state.1
    --> this : 0 < Numerics.d
    refine h.unlikely (s.small n0 t0) t1 fun d p => (hX d p).2.2.trans_le ?_
    --> hd : Passes d✝;  p : Passes d
    --> ⊢ ↑ne * te ^ 2 * (Ke ^ 2 / ↑(2 * Numerics.d)) ≤ ↑ne * te ^ 2 * ∑ a, ∑ J, wm 2 (ix J) ^ 2 * eu.q (Z J a)
    grw [k.le, sq_sum_le_card_mul_sum_sq]; /-> ⊢ ↑ne * te ^ 2 * ((↑(#univ) * ∑ i, √(∑ J, wm 2 (ix J) ^ 2 * eu.q (Z J i)) ^ 2) / ↑(2 * Numerics.d)) ≤ … -/ simp (disch := positivity) [sq_sqrt]
  --> L : Lat
  --> k : |P.mean h.cm.S L - 2 * h.cm.γ * Xm X (ix 0) h.cm.o h.cm.o| ≤ 1e-30 + 4e6 * rexp (-rr 1 * ↑l) * (h.cm.KR * (∑ I, (|P.al I 0| + 32 * |P.be I 0|) / wm 1 (ix I) + |P.c0| * h.cm.KR)) + 2 * (Ke / rr 2 + 96 * rexp (-rr 2 * ↑l) * KX (ix 0))
  have := (norm_nonneg _).trans (kx 0); have := (norm_nonneg _).trans h.cm.hR
  --> this✝ : 0 ≤ KX (ix 0);  this : 0 ≤ h.cm.KR
  have : 0 ≤ ∑ I, (|P.al I 0| + 32 * |P.be I 0|) / wm 1 (ix I) := sum_nonneg fun I _ => div_nonneg pos (c.1 I).1.le
  grw [neg_mul, neg_mul, ← hl] at k
  --> k : … ≤ 1e-30 + 4e6 * rexp (-(rr 1 * ↑Numerics.L)) * … + 2 * (Ke / rr 2 + 96 * rexp (-(rr 2 * ↑Numerics.L)) * KX (ix 0))
  simp only [h.cm_eq, E.zero, h.en_eq, E.cp, c0, ← neg_mul] at k
  --> k : |P.mean St L - En.en X| ≤ 1e-30 + 4e6 * rexp (-rr 1 * ↑Numerics.L) * (h.cm.KR * (∑ x, (|Numerics.cp 1 0 (ix x) 0| + 32 * |Numerics.cp 1 1 (ix x) 0|) / wm 1 (ix x) + |fb 1| * h.cm.KR)) + 2 * (Ke / rr 2 + 96 * rexp (-rr 2 * ↑Numerics.L) * KX 0)
  simp only [eps0, Numerics.NE, E.sum, show (4000000 : ℝ) = 4e6 by norm_num]
  --> ⊢ |P.mean St L + e| ≤ 1e-30 + 4e6 * rexp (-rr 1 * ↑Numerics.L) * (KR * (∑ I, (|Numerics.cp 1 0 (ix I) 0| + 32 * |Numerics.cp 1 1 (ix I) 0|) / wm 1 (ix I) + |fb 1| * KR)) + 2 * (Ke / rr 2 + 96 * rexp (-rr 2 * ↑Numerics.L) * KX 0) + 1e-17
  exact le_trans (by rw [← add_assoc, sub_add_cancel]) (abs_add_le' k b)

end Phi
end
end

section -- N.Probe

/-! The program bounds the statistic of the sketch. -/
set_option maxHeartbeats 150000
set_option autoImplicit false
noncomputable section
namespace Phi
open Finset Finset Real Matrix Numerics Chance Sp

open scoped Matrix.Norms.Frobenius
variable {ι : Type} [Fintype ι] [DecidableEq ι] [Zero ι] {P : MPO ι} (ix : ι → ℕ) (M : Mark Dd P) (h : Fx) (T : ℕ → ℕ) (dr : Draw) (c k r : ℕ)

lemma mh_near {w k l : ℕ} (a : w < 2 ^ 60) (b : k < 2 ^ 60) (c : l < 2 ^ 20) :
    |(w - 2 ^ 59 : ℝ) * (k - 2 ^ 59 + l / 2 ^ 20) - (2 ^ 71 * (mh w k / 2 ^ 12 : ℕ) + 2 ^ 40 * ml w k l - (3 * 2 ^ 118 + 2 ^ 59))| ≤ 2 ^ 41 := by
  have : w * l = w / 2 ^ 30 * l * 2 ^ 30 + w % 2 ^ 30 * l := by linear_combination -(w.div_add_mod (2 ^ 30) * l)
  have := Nat.mul_lt_mul'' (w.mod_lt (y := 2 ^ 30) pos) c
  --> this : w % 2 ^ 30 * l < 2 ^ 30 * 2 ^ 20
  have : w * k = w / 2 ^ 30 * (k / 2 ^ 30) * 2 ^ 60 + (w / 2 ^ 30 * (k % 2 ^ 30) + w % 2 ^ 30 * (k / 2 ^ 30)) * 2 ^ 30 + w % 2 ^ 30 * (k % 2 ^ 30) := by
    linear_combination -congr($(w.div_add_mod (2 ^ 30)) * $(k.div_add_mod (2 ^ 30)))
  have : let x := 2 ^ 91 * (mh w k / 2 ^ 12) + 2 ^ 60 * ml w k l + 2 ^ 79 * (w + k) + 2 ^ 59 * l; 2 ^ 20 * (w * k) + w * l + 2 ^ 140 + 2 ^ 79 ∈ Set.Icc x (x + 2 ^ 61) := by norm_num [mh, ml] at *; /-> a : w < 1152921504606846976;  b : k < 1152921504606846976;  c : l < 1048576;  this✝¹ : w * l = w / 1073741824 * l * 1073741824 + w % 1073741824 * l;  this✝ : w % 1073741824 * l < 1125899906842624;  this : w * k = w / 1073741824 * (k / 1073741824) * 1152921504606846976 + (w / 1073741824 * (k % 1073741824) + w % 1073741824 * (k / 1073741824)) * 1073741824 + w % 1073741824 * (k % 1073741824)  ⊢ (long) -/ omega
  obtain ⟨a, b⟩ := this; generalize mh w k / _ = m at a b; rify at a b; exact abs_le.2 ⟨lin, lin⟩

include h in lemma idot_near (p z t j i) : |∑ a ∈ range d, (word T (p + a) z - 2 ^ 59 : ℝ) * pv T dr t j i a - bdot T dr p z t j i| ≤ dq T dr t j i := by
  simp only [bdot, dq, Nat.cast_sum]; rw [← nsmul_eq_mul d]
  nth_rw 4 [← card_range d]
  rw [← sum_const, Finset.mul_sum, Finset.mul_sum, ← sum_add_distrib, ← sum_sub_distrib, Finset.mul_sum, ← sum_sub_distrib]
  refine abs_sum_le' fun a _ => ?_
  --> a : ℕ;  x✝ : a ∈ range d  ⊢ (long)
  have w : word T (p + a) z < 2 ^ 60 := Nat.mod_lt _ pos
  have := abs_mul_le' (mh_near w ((kq T dr t j i a).mod_lt pos) ((kl T dr t j i a).mod_lt pos)) (le_refl |tq T dr t j i|)
  --> this : |((↑(word T (p + a) z) - 2 ^ 59) * (↑(kq T dr t j i a % 2 ^ 60) - 2 ^ 59 + ↑(kl T dr t j i a % 2 ^ 20) / 2 ^ 20) - (2 ^ 71 * ↑(mh (word T (p + a) z) (kq T dr t j i a % 2 ^ 60) / 2 ^ 12) + 2 ^ 40 * ↑(ml (word T (p + a) z) (kq T dr t j i a % 2 ^ 60) (kl T dr t j i a % 2 ^ 20)) - (3 * 2 ^ 118 + 2 ^ 59))) * tq T dr t j i| ≤ 2 ^ 41 * |tq T dr t j i|
  --> ⊢ (long)
  refine le_trans (le_of_eq (congrArg _ ?_)) (abs_add_le' (abs_mul_le' (x := word T (p + a) z - 2 ^ 59) (by rify at w; exact abs_le.2 ⟨lin, lin⟩) le_rfl) (this.trans (by norm_num)))
  ring_nf

def two (v : ℕ → ℕ → ℕ → ℝ) := Sum.elim (vc (v 0)) (vc (v 1))
def xv (i p a : ℕ) : ℝ := if p = pr (cls c k) i then ent T c k r i a else 0
def Yr : Row (ι × Dd) (Dd ⊕ Dd) := (vb.symm fun I => vc (xv T c k r (ix I)) ᵥ* if 1 < cls c k then m0 H else 1, two fun h => xv T c k r (N + h))
lemma xv_sum (i) (f : ℝ → ℕ → ℕ → ℝ) (h : ∀ p a, f 0 p a = 0) : ∑ x : Dd, f (xv T c k r i x.1 x.2) x.1 x.2 = ∑ a ∈ range d, f (ent T c k r i a) (pr (cls c k) i) a := by
  rcases (parity (cls c k) i).mod_two_eq_zero_or_one with e | e <;> simp [xv, pr, e, h, Fintype.sum_prod_type, sum_range, -Fin.val_eq_zero_iff]
lemma xv_dot (i v) : vc (xv T c k r i) ⬝ᵥ vc v = ∑ a ∈ range d, ent T c k r i a * v (pr (cls c k) i) a := xv_sum T c k r i (· * v · ·) (by simp)

def sk : Sk (ι × Dd) ((Dd ⊕ Dd) ⊕ ι × Dd) (Dd ⊕ Dd) := let c := M.cc h.cm * fromBlocks (m0 Zt) 0 0 (m0 Zt)
  ⟨M.aut h.cm, vs ix tau, c, fun j => (fromRows (M.src h.cm (Ym ix) tz) (diagonal (vs ix tau)⁻¹) j, fromRows (fromRows (Ym ix * c) 0) 0 j),
    fun d => Sum.elim (two (gv (part d 0))) (vs ix (gv (part d 1))), Sum.elim (Sum.elim (1 - ·.1) (·.1)) fun p => (p.2.1 + par 0 (ix p.1)) % 2, rho, C, K, sh, ss, sw⟩
def prb (d : Draw) : Row (ι × Dd) (Dd ⊕ Dd) →ₗ[ℝ] ℝ := (eu.ip (vs ix (gv (part d 0) * tau))).coprod (eu.ip (two (gv (part d 1))))

namespace Marked
variable {ix M} (E : Marked M ix)
include E
lemma V_eq : (M.aut h.cm).Q *ᵥ vs ix (V T dr 0) = vs ix (V T dr 1) ∧ (M.aut h.cm).R *ᵥ vs ix (V T dr 0) = vs ix (V T dr 2) ∧
    (sk ix M h).c *ᵥ two (xo T dr) = vs ix (V T dr 3) := by
  let u (k) := vc (u0 T dr k)
  have a (k) : M.A *ᵥ vc (u1 T dr k) = vs ix (uA T dr k) := vb.injective (funext fun I => by
    --> k : ℕ;  I : ι  ⊢ vb (M.A *ᵥ vc (u1 T dr k)) I = vb (vs ix (uA T dr k)) I
    simp only [vb_col, vb_vs, E.eq, Am, LinearEquiv.apply_symm_apply, ← mulVec_mulVec, mx_vc]; /-> ⊢ (vc fun p a => ∑ b ∈ range d, F p a b * ∑ b_1 ∈ range d, At (ix I) p b b_1 * ∑ b ∈ range d, Hr ((p + par 0 (ix I)) % 2) b_1 b * u1 T dr k ((p + par 0 (ix I)) % 2) b) = vc (uA T dr k (ix I)) -/ rfl)
  have m (k I) : vc (vm T dr k (ix I)) = ∑ J, co 0 (min k 1) (ix I) (ix J) • vc (v0 T dr k (ix J)) := E.sparse h two_pos I (t := min k 1) (by omega) _ _ fun _ => rfl
  have r (k) : (P.out St).R *ᵥ vs ix (v0 T dr (k + 1)) = vs ix (vR T dr (k + 1)) := vb.injective (funext fun I => by
    --> k : ℕ;  I : ι  ⊢ vb ((P.out St).R *ᵥ vs ix (v0 T dr (k + 1))) I = vb (vs ix (vR T dr (k + 1))) I
    trans St.R *ᵥ vc (v0 T dr (k + 1) (ix I)) + vc (vm T dr (k + 1) (ix I))
    --> ⊢ … = St.R *ᵥ vc (v0 T dr (k + 1) (ix I)) + vc (vm T dr (k + 1) (ix I))
    · simp [m, MPO.out, Aut.prod, add_mulVec, smul_mulVec, sum_add_distrib, E.cs]
    --> ⊢ St.R *ᵥ vc (v0 T dr (k + 1) (ix I)) + vc (vm T dr (k + 1) (ix I)) = vb (vs ix (vR T dr (k + 1))) I
    · arrays [St]; /-> ⊢ (vc fun p a => ∑ b ∈ range d, R p a b * v0 T dr (k + 1) (ix I) (1 - p) b + vm T dr (k + 1) (ix I) p a) = vb (vs ix (vR T dr (k + 1))) I -/ rfl)
  have q : (P.out St).Q *ᵥ vs ix (v0 T dr 0) = vs ix (vQ T dr) := vb.injective (funext fun I => by
    --> I : ι  ⊢ vb ((P.out St).Q *ᵥ vs ix (v0 T dr 0)) I = vb (vs ix (vQ T dr)) I
    trans St.Q *ᵥ vc (v0 T dr 0 (ix I)) + St.R *ᵥ vc (vm T dr 0 (ix I)) - P.lam I • vc (v0 T dr 0 (ix I))
    --> ⊢ … = St.Q *ᵥ vc (v0 T dr 0 (ix I)) + St.R *ᵥ vc (vm T dr 0 (ix I)) - P.lam I • vc (v0 T dr 0 (ix I))
    · simp [m, MPO.out, Aut.prod, add_mulVec, sub_mulVec, smul_mulVec, sum_add_distrib, E.cs, mulVec_sum, mulVec_smul]; /-> ⊢ St.Q *ᵥ vc (v0 T dr 0 (ix I)) - P.lam I • vc (v0 T dr 0 (ix I)) + ∑ x, co 0 0 (ix I) (ix x) • St.R *ᵥ vc (v0 T dr 0 (ix x)) = St.Q *ᵥ vc (v0 T dr 0 (ix I)) + ∑ x, co 0 0 (ix I) (ix x) • St.R *ᵥ vc (v0 T dr 0 (ix x)) - P.lam I • vc (v0 T dr 0 (ix I)) -/ abel
    --> ⊢ St.Q *ᵥ vc (v0 T dr 0 (ix I)) + St.R *ᵥ vc (vm T dr 0 (ix I)) - P.lam I • vc (v0 T dr 0 (ix I)) = vb (vs ix (vQ T dr)) I
    · arrays [St, vb_vs]; ext; /-> x✝ : Dd  ⊢ vc (fun p a => ∑ b ∈ range d, Q p a b * v0 T dr 0 (ix I) p b + ∑ b ∈ range d, R p a b * vm T dr 0 (ix I) (1 - p) b - P.lam I * v0 T dr 0 (ix I) p a) x✝ = vc (vQ T dr (ix I)) x✝ -/ simp +contextual [vc, vQ, vm, E.lam])
  have b : (emb Dd M.b)ᵀ *ᵥ vs ix (V T dr 0) = u 0 ∧ (∑ g ∈ M.gh, emb Dd g)ᵀ *ᵥ vs ix (V T dr 0) = u 1 := by
    simp [vb_row]; /-> ⊢ vc (V T dr 0 (ix M.b)) = u 0 ∧ ∑ x ∈ M.gh, vc (V T dr 0 (ix x)) = u 1 -/ constructor <;> ext <;> simp [u, vc, u0, V, E.eq, N, E.sum, E.gh]
  have z : fromBlocks (m0 Zt) 0 0 (m0 Zt) *ᵥ two (xo T dr) = Sum.elim (u 2) (u 3) := by simp [fromBlocks_mulVec, two, mx_vc]; /-> ⊢ ((vc fun p a => ∑ b ∈ range d, Zt p a b * xo T dr 0 p b) ⊕ᵥ vc fun p a => ∑ b ∈ range d, Zt p a b * xo T dr 1 p b) = u 2 ⊕ᵥ u 3 -/ rfl
  have a3 := a 3; have a4 := a 4
  --> a3 : M.A *ᵥ vc (u1 T dr 3) = vs ix (uA T dr 3);  a4 : M.A *ᵥ vc (u1 T dr 4) = vs ix (uA T dr 4)
  rw [show vc _ = St.Q *ᵥ u 0 + St.R *ᵥ u 1 by arrays [St, u]; rfl, mulVec_add, ← eq_sub_iff_add_eq] at a3
  --> a3 : M.A *ᵥ St.Q *ᵥ u 0 = vs ix (uA T dr 3) - M.A *ᵥ St.R *ᵥ u 1
  rw [show vc _ = St.R *ᵥ u 2 by arrays [St, u]; rfl] at a4
  --> a4 : M.A *ᵥ St.R *ᵥ u 2 = vs ix (uA T dr 4)
  have r1 : _ *ᵥ _ *ᵥ u 1 = _ := (congrArg _ (a 1)).trans (r 0)
  --> r1 : (P.out St).R *ᵥ M.A *ᵥ u 1 = vs ix (vR T dr (0 + 1))
  have r2 : _ *ᵥ _ *ᵥ u 2 = _ := (congrArg _ (a 2)).trans (r 1)
  --> r2 : (P.out St).R *ᵥ M.A *ᵥ u 2 = vs ix (vR T dr (1 + 1))
  have r3 : _ *ᵥ vs ix (V T dr 0) = _ := r 2
  --> r3 : (P.out St).R *ᵥ vs ix (V T dr 0) = vs ix (vR T dr (2 + 1))
  rw [show vs ix (v0 T dr 0) = vs ix (V T dr 0) - M.A *ᵥ u 0 from congrArg (vs ix (V T dr 0) - ·) (a 0).symm, mulVec_sub, sub_eq_iff_eq_add] at q
  --> q : (P.out St).Q *ᵥ vs ix (V T dr 0) = vs ix (vQ T dr) + (P.out St).Q *ᵥ M.A *ᵥ u 0
  have w (k) : St.R *ᵥ u k = vc (uR T dr k) ∧ m0 W *ᵥ u k = vc (uW T dr k) := by arrays [St, u]; /-> ⊢ (vc fun p a => ∑ b ∈ range d, R p a b * u0 T dr k (1 - p) b) = vc (uR T dr k) ∧ (vc fun p a => ∑ b ∈ range d, W p a b * u0 T dr k p b) = vc (uW T dr k) -/ exact ⟨rfl, rfl⟩
  simp only [sk, Mark.aut, Mark.DQ, Mark.Θ, Mark.Ξ, Mark.cc, Mark.c0, h.cm_eq, add_mulVec, sub_mulVec, smul_mulVec, ← mulVec_mulVec, b, z, fromCols_mulVec_sumElim, a3, a4, r1, r2, r3, q]
  and_intros <;> refine vb.injective (funext fun I => ?_) <;> simp [MPO.cQ, MPO.cR, add_mulVec, smul_mulVec, E.eq, w, -mulVec_mulVec] <;> ext <;>
    simp [vc, u, V, vT, dg, ite_apply, E.eq0, E.eq, E.inj.eq_iff, E.gh, E.cp, E.c0, E.zero] <;> split_ifs <;> (try rw [E.kg I ‹_›]) <;> ring1

lemma src_eq (j) : prb ix (part (part dr 0) 0) ((sk ix M h).src j) = Sum.elim (two (src T dr)) (vs ix fun i p a => if i = 0 then 0 else xi T dr i p a / tau i p a) j := by
  have y (k) : Ym ix *ᵥ vs ix (V T dr k) = vc (YV T dr k) := by
    simp [vb_row, Ym, add_mulVec, sum_add_distrib, ← mulVec_mulVec, ← mulVec_sum, (mx_vc H _).1, E.zero, -one_div]
    --> ⊢ ((m0 fun p a b => 1 / g p a * H p b a) *ᵥ ∑ i, mx (par 0 (ix i)) (Xt (ix i)) *ᵥ vc fun p a => ∑ b ∈ range d, H p a b * V T dr k (ix i) p b) + diagonal (vc g) *ᵥ vc (V T dr k 0) = vc (YV T dr k)
    erw [E.rows Xt (HV T dr k)]; arrays []; /-> ⊢ (vc fun p a => (∑ b ∈ range d, 1 / g p a * H p b a * ∑ i ∈ range (off 0 7), ∑ q ∈ range 2, if q = (p + par 0 i) % 2 then ∑ b_1 ∈ range d, Xt i p b b_1 * HV T dr k i q b_1 else 0) + g p a * V T dr k 0 p a) = vc (YV T dr k) -/ rfl
  rw [prb, LinearMap.coprod_apply]; change eu.ip (vs ix (V T dr 0)) _ + eu.ip (two (xo T dr)) _ = _
  --> ⊢ (eu.ip (vs ix (V T dr 0))) ((sk ix M h).src j).1 + (eu.ip (two (xo T dr))) ((sk ix M h).src j).2 = …
  have f {I J K : Type} (A : Matrix I K ℝ) (B : Matrix J K ℝ) : (∀ i, fromRows A B (.inl i) = A i) ∧ ∀ i, fromRows A B (.inr i) = B i := ⟨fun _ => rfl, fun _ => rfl⟩
  have k {I} [Fintype I] [DecidableEq I] (A : Matrix Dd I ℝ) (v a) : eu.ip v (A a) = (A *ᵥ v) a := (eu_ip ..).trans (dotProduct_comm ..)
  have v := E.V_eq h T dr
  --> v : (M.aut h.cm).Q *ᵥ vs ix (V T dr 0) = vs ix (V T dr 1) ∧ (M.aut h.cm).R *ᵥ vs ix (V T dr 0) = vs ix (V T dr 2) ∧ (sk ix M h).c *ᵥ two (xo T dr) = vs ix (V T dr 3)
  have i : (vc g)⁻¹ = vc (1 / g · ·) := by simp; /-> ⊢ (vc g)⁻¹ = vc fun x1 x2 => (g x1 x2)⁻¹ -/ rfl
  simp only [sk, ← mulVec_mulVec, two] at v
  --> v : … ∧ … ∧ M.cc h.cm *ᵥ fromBlocks (m0 Zt) 0 0 (m0 Zt) *ᵥ (vc (xo T dr 0) ⊕ᵥ vc (xo T dr 1)) = vs ix (V T dr 3)
  rcases j with (j | j) | j <;> simp only [sk, Mark.src, f, Sum.elim_inl, Sum.elim_inr, two]
  --> j : Dd
  --> ⊢ (eu.ip (vs ix (V T dr 0))) ((Ym ix * (M.aut h.cm).R - h.cm.left.R * Ym ix) j) + (eu.ip (vc (xo T dr 0) ⊕ᵥ vc (xo T dr 1))) ((Ym ix * (M.cc h.cm * fromBlocks (m0 Zt) 0 0 (m0 Zt))) j) = vc (src T dr 0) j
  iterate 2
    simp only [k, Aut.lind_apply, sub_mulVec, add_mulVec, smul_mulVec, ← mulVec_mulVec, v, y, zero_mulVec, Pi.zero_apply, add_zero]
    arrays [CM.left, h.cm_eq, St, i]; obtain ⟨p, a⟩ := j; fin_cases p <;> rfl
  --> j : ι × Dd
  --> ⊢ (eu.ip (vs ix (V T dr 0))) (diagonal (vs ix tau)⁻¹ j) + (eu.ip (vc (xo T dr 0) ⊕ᵥ vc (xo T dr 1))) (0 j) = vs ix (fun i p a => …) j
  have := h.shape.1 _ (E.lt j.1) _ j.2.1.2 _ j.2.2.2
  --> this : if ix j.1 = 0 then tau (ix j.1) ↑j.2.1 ↑j.2.2 = 0 else 0 < tau (ix j.1) ↑j.2.1 ↑j.2.2
  simp [eu_ip, dotProduct, diagonal_apply, vs, V]; /-> ⊢ xi T dr (ix j.1) ↑j.2.1 ↑j.2.2 * (tau (ix j.1) ↑j.2.1 ↑j.2.2)⁻¹ = if ix j.1 = 0 then 0 else xi T dr (ix j.1) ↑j.2.1 ↑j.2.2 / tau (ix j.1) ↑j.2.1 ↑j.2.2 -/ grind

include h in lemma up_le (l : k ≤ K c) (x j) : x * ((Yr ix T c k r).1 ⬝ᵥ vs ix (V T dr j) + dg j 2 8 * (Yr ix T c k r).1 ⬝ᵥ vs ix (V T dr 3)) ≤ up T dr x c k r j := by
  have e (j) : (Yr ix T c k r).1 ⬝ᵥ vs ix (V T dr j) = ∑ i ∈ range N, ∑ a ∈ range d, ent T c k r i a * VV T dr (cls c k) j i a := by
    rw [N, E.sum, dotProduct, Fintype.sum_prod_type]; under I
    --> I : ι;  x✝ : I ∈ univ
    --> ⊢ ∑ y, (Yr ix T c k r).1 (I, y) * vs ix (V T dr j) (I, y) = ∑ a ∈ range d, ent T c k r (ix I) a * VV T dr (cls c k) j (ix I) a
    refine .trans (by simp [Yr, vb]; rfl) ((dotProduct_mulVec (vc (xv T c k r (ix I))) (if 1 < cls c k then m0 H else 1) (vc (V T dr j (ix I)))).symm.trans ?_)
    --> ⊢ vc (xv T c k r (ix I)) ⬝ᵥ (if 1 < cls c k then m0 H else 1) *ᵥ vc (V T dr j (ix I)) = …
    unfold VV; split_ifs <;> simp only [mx_vc, one_mulVec, xv_dot]; /-> h✝ : 1 < cls c k  ⊢ ∑ a ∈ range d, ent T c k r (ix I) a * ∑ b ∈ range d, H (pr (cls c k) (ix I)) a b * V T dr j (ix I) (pr (cls c k) (ix I)) b = ∑ x ∈ range d, ent T c k r (ix I) x * HV T dr j (ix I) (pr (cls c k) (ix I)) x -/ rfl
  rw [up, dot, if_neg l.not_gt, ← sub_le_iff_le_add', ← mul_sub, e, e, Finset.mul_sum, ← sum_add_distrib, ← sum_sub_distrib]
  --> ⊢ x * ∑ x ∈ range N, (∑ a ∈ range d, ent T c k r x a * VV T dr (cls c k) j x a + dg j 2 8 * ∑ a ∈ range d, ent T c k r x a * VV T dr (cls c k) 3 x a - if un c k x = 0 then 0 else un c k x * bdot T dr (adr c k x + r * d) («end» c) (cls c k) j x) ≤ |x| * rad T dr c k j
  refine le_of_abs_le (abs_mul_le' le_rfl (abs_sum_le' fun i _ => ?_))
  --> i : ℕ;  x✝ : i ∈ range N
  --> ⊢ |∑ a ∈ range d, ent T c k r i a * VV T dr (cls c k) j i a + dg j 2 8 * ∑ a ∈ range d, ent T c k r i a * VV T dr (cls c k) 3 i a - if un c k i = 0 then 0 else un c k i * bdot T dr (adr c k i + r * d) («end» c) (cls c k) j i| ≤ |un c k i| * dq T dr (cls c k) j i
  rw [ite_eq_right_iff.2 fun e => by rw [e, zero_mul]]; grw [← idot_near h T dr (adr c k i + r * d) (Numerics.end c), ← abs_mul]; apply le_of_eq
  --> ⊢ |… - …| = |un c k i * (∑ a ∈ range d, (↑(word T (adr c k i + r * d + a) («end» c)) - 2 ^ 59) * pv T dr (cls c k) j i a - bdot T dr (adr c k i + r * d) («end» c) (cls c k) j i)|
  simp only [mul_sub (un ..), Finset.mul_sum, ← sum_add_distrib]; congr 2; under a; rw [ent, pv]; /-> a : ℕ;  x✝ : a ∈ range d  ⊢ un c k i * (scale (cls c k) i a * (… - 576460752303423488)) * VV T dr (cls c k) j i a + dg j 2 8 * (un c k i * (scale (cls c k) i a * (↑(word T (adr c k i + r * d + a) («end» c)) - 576460752303423488)) * VV T dr (cls c k) 3 i a) = un c k i * ((↑(word T (adr c k i + r * d + a) («end» c)) - 2 ^ 59) * (scale (cls c k) i a * (VV T dr (cls c k) j i a + dg j 2 8 * VV T dr (cls c k) 3 i a))) -/ ring

lemma total_le : (sk ix M h).total (2.72 / ts ^ 2 * prb ix (part (part dr 0) 0) · ^ 2) (Yr ix T) dr ≤ total T dr := by
  have v := E.V_eq h T dr; have s := E.src_eq h T dr; have u := E.up_le h T dr
  --> v : (M.aut h.cm).Q *ᵥ vs ix (V T dr 0) = vs ix (V T dr 1) ∧ (M.aut h.cm).R *ᵥ vs ix (V T dr 0) = vs ix (V T dr 2) ∧ (sk ix M h).c *ᵥ two (xo T dr) = vs ix (V T dr 3)
  --> s : ∀ (j : (Dd ⊕ Dd) ⊕ ι × Dd), (prb ix (part (part dr 0) 0)) ((sk ix M h).src j) = (two (src T dr) ⊕ᵥ vs ix fun i p a => if i = 0 then 0 else xi T dr i p a / tau i p a) j
  --> u : ∀ (c k r : ℕ), k ≤ K c → ∀ (x : ℝ) (j : ℕ), x * ((Yr ix T c k r).1 ⬝ᵥ vs ix (V T dr j) + dg j 2 8 * (Yr ix T c k r).1 ⬝ᵥ vs ix (V T dr 3)) ≤ up T dr x c k r j
  have p (v) : prb ix (part (part dr 0) 0) v = v.1 ⬝ᵥ vs ix (V T dr 0) + v.2 ⬝ᵥ two (xo T dr) := by rw [← eu_ip, ← eu_ip, eu.symm, eu.symm v.2]; /-> ⊢ (prb ix (part (part dr 0) 0)) v = (eu.ip (vs ix (V T dr 0))) v.1 + (eu.ip (two (xo T dr))) v.2 -/ rfl
  generalize prb ix _ = φ at s p
  --> φ : Row (ι × Dd) (Dd ⊕ Dd) →ₗ[ℝ] ℝ;  s : ∀ (j : (Dd ⊕ Dd) ⊕ ι × Dd), φ ((sk ix M h).src j) = …
  --> p : ∀ (v : Row (ι × Dd) (Dd ⊕ Dd)), φ v = v.1 ⬝ᵥ vs ix (V T dr 0) + v.2 ⬝ᵥ two (xo T dr)
  --> ⊢ (sk ix M h).total (fun x => 2.72 / ts ^ 2 * φ x ^ 2) (Yr ix T) dr ≤ total T dr
  set S := sk ix M h
  --> ⊢ S.total (fun x => 2.72 / ts ^ 2 * φ x ^ 2) (Yr ix T) dr ≤ total T dr
  have e : S.A = M.aut h.cm ∧ S.m = sh ∧ S.K = K ∧ S.s = ss ∧ S.ρ = rho := by and_intros <;> rfl
  have o (c k r) (l : k ≤ K c) : eu.q (Yr ix T c k r).2 = od T dr c k r 0 ∧ (Yr ix T c k r).2 ⬝ᵥ two (xo T dr) = od T dr c k r 1 := by
    simp [od, l.not_gt, Yr, two, xv_dot, sum_range_succ, eu_q, vc, xv_sum T c k r _ fun x _ _ => x ^ 2]
  have y (x c k r) (l : k ≤ K c) : x * S.y (Yr ix T) c k r ⬝ᵥ vs ix (V T dr 0) ≤ yu T dr x c k r :=
    le_trans (by simp [dg, Sk.y, sum_dotProduct, mul_sub, Finset.mul_sum, e, mul_assoc]) (add_le_add (u c 0 r pos ..) (sum_le_sum fun j _ => u c (j + 1) r (by grind) ..))
  have sq {a} {f : ℝ → ℝ} (h : ∀ x, x * a ≤ f x) : 2.72 / ts ^ 2 * a ^ 2 ≤ 2.72 / ts ^ 2 * max (f 1) (f (-1)) ^ 2 := by
    grw [← sq_abs a, show |a| ≤ max (f 1) (f (-1)) from max_le_max (by simpa using h 1) (by simpa using h (-1))]
  have t (c r) (l : cls c 0 ≤ 1) : (wtd S.τ).q (Yr ix T c 0 r).1 ≤ rest T c r := by
    rw [rest, N, E.sum, wtd_q, Fintype.sum_prod_type]; under I
    --> I : ι;  x✝ : I ∈ univ
    --> ⊢ ∑ y, (S.τ (I, y) * (Yr ix T c 0 r).1 (I, y)) ^ 2 ≤ ∑ a ∈ range d, (tau (ix I) (pr (cls c 0) (ix I)) a * ent T c 0 r (ix I) a) ^ 2
    simp only [Yr, if_neg l.not_gt, vecMul_one]; /-> ⊢ ∑ x, (S.τ (I, x) * vb.symm (fun I => vc (xv T c 0 r (ix I))) (I, x)) ^ 2 ≤ … -/ exact (xv_sum T c 0 r (ix I) (fun x p a => (tau (ix I) p a * x) ^ 2) (by simp)).le
  refine add_le_add (sum_le_sum fun c l => sum_le_sum fun r _ => add_le_add (add_le_add (o _ 0 r pos).1.le (sum_le_sum fun k l => by rw [(o _ _ r (mem_range.1 l)).1]; /-> c : ℕ;  l✝ : c ∈ range S.C;  r : ℕ;  x✝ : r ∈ range S.ρ;  k : ℕ;  l : k ∈ range (S.K (c + 2))  ⊢ 1.016 * S.m (c + 2) k ^ 2 * od T dr (c + 2) k.succ r 0 ≤ 1.016 * sh (c + 2) k ^ 2 * od T dr (c + 2) (k + 1) r 0 -/ rfl))
    (mul_le_mul_of_nonneg_left (add_le_add (sq (f := (mxu T dr · c r)) fun x => ?_) (sum_le_sum fun k l => sq (f := (eru T dr · _ k r)) fun x => ?_))
    (le_trans pos (h.stage c (mem_range.1 l)).1))) (sum_le_sum fun r _ => add_le_add (t _ r h.shape.2.2.1) (t _ r h.shape.2.2.2))
  --> c : ℕ;  l : c ∈ range S.C;  r : ℕ;  x✝ : r ∈ range S.ρ;  x : ℝ
  --> ⊢ x * φ (S.s c • S.mix (Yr ix T) (part (part dr (c + 2)) r) c - Yr ix T (c + 2) 0 r) ≤ mxu T dr x c r
  · have m : ms T dr c r = ∑ j, S.g (part (part (part dr (c + 2)) r) 0) j * φ (if S.par j = c then S.src j else 0) := by
      simp only [apply_ite φ, s, ms, N, E.sum]; simp [S, sk, two, vc, vs, sum_range, Fintype.sum_prod_type]; /-> ⊢ (if 0 = c then ∑ x, gv (part (part (part (part dr (c + 2)) r) 0) 0) 1 0 ↑x * src T dr 1 0 ↑x else 0) = ∑ x, if 0 = c then gv (part (part (part (part dr (c + 2)) r) 0) 0) 1 0 ↑x * src T dr 1 0 ↑x else 0 -/ cases c <;> simp
    refine le_trans (le_of_eq ?_) (add_le_add (add_le_add le_rfl (sum_le_sum fun q _ => add_le_add (y _ c _ q le_rfl) (sum_le_sum fun k l =>
      show x * ss c * gm T dr c r q (k + 1) * φ (S.em (Yr ix T) (c + 1) k q) ≤ _ from le_trans ?_ (add_le_add (u _ _ q (mem_range.1 l) ..) le_rfl)))) (add_le_add (u _ 0 r pos ..) le_rfl))
    --> ⊢ … = x * ss c * ms T dr c r + ∑ i ∈ range rho, (x * ss c * gm T dr c r i 0 * S.y (Yr ix T) c (K c) i ⬝ᵥ vs ix (V T dr 0) + ∑ i_1 ∈ range (K (c + 1)), x * ss c * gm T dr c r i (i_1 + 1) * φ (S.em (Yr ix T) (c + 1) i_1 i)) + (-x * ((Yr ix T (c + 2) 0 r).1 ⬝ᵥ vs ix (V T dr 0) + dg 0 2 8 * (Yr ix T (c + 2) 0 r).1 ⬝ᵥ vs ix (V T dr 3)) + -x * od T dr (c + 2) 0 r 1)
    · simp only [map_sub, map_smul, Sk.mix, map_add, map_sum, smul_eq_mul, ← m, p (_, 0), p (Yr ..), o _ 0 r pos, e]
      simp [gm, dg, mul_assoc, ← Finset.mul_sum, ← mul_add, show Numerics.gs = gs from rfl]; ring
    --> q : ℕ;  x✝ : q ∈ range rho;  k : ℕ;  l : k ∈ range (K (c + 1))
    --> ⊢ x * ss c * gm T dr c r q (k + 1) * φ (S.em (Yr ix T) (c + 1) k q) ≤ x * ss c * gm T dr c r q (k + 1) * sh (c + 1) k * ((Yr ix T (c + 1) k.succ q).1 ⬝ᵥ vs ix (V T dr 2) + dg 2 2 8 * (Yr ix T (c + 1) k.succ q).1 ⬝ᵥ vs ix (V T dr 3)) + -(x * ss c * gm T dr c r q (k + 1) * sh (c + 1) k) * (8 * od T dr (c + 1) (k + 1) q 1)
    · simp [p, Sk.em, ← dotProduct_mulVec, e, v, o _ _ q (mem_range.1 l), dg]; /-> ⊢ x * ss c * gm T dr c r q (k + 1) * (sh (c + 1) k * (Yr ix T (c + 1) (k + 1) q).1 ⬝ᵥ vs ix (V T dr 2) + sh (c + 1) k * (8 * ((Yr ix T (c + 1) (k + 1) q).1 ⬝ᵥ vs ix (V T dr 3) - od T dr (c + 1) (k + 1) q 1))) + … * (8 * od T dr (c + 1) (k + 1) q 1) ≤ x * ss c * gm T dr c r q (k + 1) * sh (c + 1) k * ((Yr ix T (c + 1) (k + 1) q).1 ⬝ᵥ vs ix (V T dr 2) + 8 * (Yr ix T (c + 1) (k + 1) q).1 ⬝ᵥ vs ix (V T dr 3)) -/ linarith only
  --> c : ℕ;  l✝ : c ∈ range S.C;  r : ℕ;  x✝ : r ∈ range S.ρ;  k : ℕ;  l : k ∈ range (S.K (c + 2));  x : ℝ
  --> ⊢ x * φ (S.er (Yr ix T) (c + 2) k r, 0) ≤ eru T dr x (c + 2) k r
  refine le_trans ?_ (add_le_add_three (y x _ k r (mem_range_le l)) (u _ _ r (mem_range.1 l) ..) (u _ _ r (mem_range.1 l) ..))
  --> ⊢ … ≤ x * S.y (Yr ix T) (c + 2) k r ⬝ᵥ vs ix (V T dr 0) + -x * (sh (c + 2) k ^ 2 / 2) * ((Yr ix T (c + 2) k.succ r).1 ⬝ᵥ vs ix (V T dr 0) + dg 0 2 8 * (Yr ix T (c + 2) k.succ r).1 ⬝ᵥ vs ix (V T dr 3)) + x * ((Yr ix T (c + 2) k.succ r).1 ⬝ᵥ vs ix (V T dr 1) + dg 1 2 8 * (Yr ix T (c + 2) k.succ r).1 ⬝ᵥ vs ix (V T dr 3))
  simp [p, Sk.er, ← dotProduct_mulVec, e, v, dg]; /-> ⊢ x * (… - sh (c + 2) k ^ 2 / 2 * (Yr ix T (c + 2) (k + 1) r).1 ⬝ᵥ vs ix (V T dr 0) + (Yr ix T (c + 2) (k + 1) r).1 ⬝ᵥ vs ix (V T dr 1)) ≤ x * S.y (Yr ix T) (c + 2) k r ⬝ᵥ vs ix (V T dr 0) + -(x * (sh (c + 2) k ^ 2 / 2) * (Yr ix T (c + 2) (k + 1) r).1 ⬝ᵥ vs ix (V T dr 0)) + x * (Yr ix T (c + 2) (k + 1) r).1 ⬝ᵥ vs ix (V T dr 1) -/ linarith only

theorem not_bad (T : Draw → ℕ → ℕ) (hT : ∀ d e n, (∀ z ≤ n, inp d z = inp e z) → T d n = T e n) (hp : ∀ d, Passes d → ∀ i < chains, total (T (part d i)) (part d i) ≤ B) (q) :
    ¬Bad (M.aut h.cm) (vs ix tau) (sk ix M h).c (M.src h.cm (Ym ix) tz) (‖Ym ix * (sk ix M h).c‖ ^ 2) q := fun b => by
  --> ⊢ False
  have y (d e c) (k : ∀ z ≤ Numerics.end c, inp d z = inp e z) : Yr ix (T d) c = Yr ix (T e) c := by
    unfold Yr xv; simp only [ent, word, fun p => hT d e (min p _) fun z l => k z (le_min_iff.1 l).2]
  have f (n) : ∀ v s, Measurable (Numerics.floor · n v s) := by
    induction n <;> intro v s <;> unfold Numerics.floor <;> simp <;> exact .ite (measurableSet_lt fp fp) fp fp
  have m (z) : Measurable (inp · z) := by unfold inp load gv Numerics.gs; split_ifs <;> fun_prop
  have t := (sk ix M h).test b.le h.zeta (Y := fun d => Yr ix (T d)) (φ := (prb ix ·)) (b.ge.trans ?_) (fun d c k r => b.flow _ ?_) ((gv_D.sum gv_D).sum (gv_D.prod E.inj))
    (fun v => ((gv_D.prod E.inj (vs ix tau * v.1)).add (gv_D.sum gv_D v.2)).congr (fun d => ?_) (by rw [PSD.row_q, wtd_q, eu_q]; rfl)) ?_ (fun c k r => ?_)
    (fun i c d e k => y _ _ _ fun z l => ?_) (fun j => lt_of_lt_of_le ?_ h.shape.2.1) h.stage h.moment
  --> t : law {d | (sk ix M h).total (fun x => 2.72 / ts ^ 2 * (prb ix (part (part d 0) 0)) x ^ 2) (Yr ix (T d)) d ≤ B} ≤ ENNReal.ofReal (B ^ mp + ts)
  · obtain ⟨_, _, -⟩ := h.moment
    --> left✝¹ : 0 < B;  left✝ : 0 < ts
    exact h.unlikely ((law_all _ _).trans ((pow_le_pow_left' t _).trans (ENNReal.ofReal_pow pos _).ge)) h.sketch.1 fun d p i k => (E.total_le h ..).trans (hp d p i k)
  --> ⊢ ‖Ym ix * (sk ix M h).c‖ ^ 2 + ∑ j, q.q ((M.src h.cm (Ym ix) tz).fromRows (diagonal (vs ix tau)⁻¹) j) ≤ ∑ j, (q.row (Dd ⊕ Dd)).q ((sk ix M h).src j)
  · simp only [PSD.row_q, sum_add_distrib, fro_sq, add_comm]; refine add_le_add le_rfl ?_
    --> ⊢ ∑ j, eu.q ((Ym ix * (sk ix M h).c) j) ≤ ∑ x, eu.q ((sk ix M h).src x).2
    rw [Fintype.sum_sum_type, Fintype.sum_sum_type, add_assoc]; /-> ⊢ … ≤ ∑ a₁, eu.q ((sk ix M h).src (Sum.inl (Sum.inl a₁))).2 + (∑ a₂, eu.q ((sk ix M h).src (Sum.inl (Sum.inr a₂))).2 + ∑ a₂, eu.q ((sk ix M h).src (Sum.inr a₂)).2) -/ exact le_add_of_nonneg_right pos
  --> d : Draw;  c k r : ℕ  ⊢ (Yr ix (T d) c k r).1 ᵥ* Pa (vs ix tau) = (Yr ix (T d) c k r).1
  · ext ⟨I, x⟩
    --> I : ι;  x : Dd  ⊢ ((Yr ix (T d) c k r).1 ᵥ* Pa (vs ix tau)) (I, x) = (Yr ix (T d) c k r).1 (I, x)
    have := h.shape.1 _ (E.lt I) _ x.1.2 _ x.2.2
    --> this : if ix I = 0 then tau (ix I) ↑x.1 ↑x.2 = 0 else 0 < tau (ix I) ↑x.1 ↑x.2
    rw [Pa, vecMul_diagonal]; split_ifs at this with k
    --> k : ix I = 0;  this : tau (ix I) ↑x.1 ↑x.2 = 0
    --> ⊢ (Yr ix (T d) c k✝ r).1 (I, x) * (vs ix tau (I, x) * (vs ix tau (I, x))⁻¹) = (Yr ix (T d) c k✝ r).1 (I, x)
    · simp [Yr, vb, vecMul, dotProduct, vc, xv, ent, un, k]
    --> k : ¬ix I = 0;  this : 0 < tau (ix I) ↑x.1 ↑x.2
    --> ⊢ (Yr ix (T d) c k✝ r).1 (I, x) * (vs ix tau (I, x) * (vs ix tau (I, x))⁻¹) = (Yr ix (T d) c k✝ r).1 (I, x)
    · simp [vs, this.ne']
  --> v : Row (ι × Dd) (Dd ⊕ Dd);  d : Draw
  --> ⊢ (prb ix d) v = ∑ j, (fun d j => gs (part (part (part d (ix j.1)) ↑j.2.1) ↑j.2.2)) (part d 0) j * (vs ix tau * v.1) j + ∑ j, (fun d => (fun x => gs (part (part (part d 0) ↑x.1) ↑x.2)) ⊕ᵥ fun x => gs (part (part (part d 1) ↑x.1) ↑x.2)) (part d 1) j * v.2 j
  · simp only [prb, LinearMap.coprod_apply, eu_ip, Pi.mul_apply, ← mul_assoc]; /-> ⊢ vs ix (gv (part d 0) * tau) ⬝ᵥ v.1 + two (gv (part d 1)) ⬝ᵥ v.2 = ∑ x, gs (part (part (part (part d 0) (ix x.1)) ↑x.2.1) ↑x.2.2) * vs ix tau x * v.1 x + ∑ x, ((fun x => gs (part (part (part (part d 1) 0) ↑x.1) ↑x.2)) ⊕ᵥ fun x => gs (part (part (part (part d 1) 1) ↑x.1) ↑x.2)) x * v.2 x -/ rfl
  --> ⊢ Measurable fun p => (prb ix p.1) p.2
  · simp [prb, eu_ip, dotProduct, two, vs, vc, gv, Numerics.gs]; fun_prop
  --> c k r : ℕ  ⊢ Measurable fun x => Yr ix (T x) c k r
  · let g (d) (z : Set.Iic (Numerics.end c)) := inp d z
    have : (fun d => Yr ix (T d) c k r).FactorsThrough g := fun d e l => by dsimp only; /-> d e : Draw;  l : g d = g e  ⊢ Yr ix (T d) c k r = Yr ix (T e) c k r -/ rw [y d e c fun z k => congrFun l ⟨z, k⟩]
    rw [← this.extend_comp fun _ => 0]; /-> ⊢ Measurable ((Function.extend g (fun d => Yr ix (T d) c k r) fun x => 0) ∘ g) -/ exact (measurable_of_countable _).comp (measurable_pi_iff.2 fun _ => m _)
  --> i c : ℕ;  d e : Draw;  k : i = 0 ∨ c < i;  z : ℕ;  l : z ≤ «end» c  ⊢ inp (upd i d e) z = inp d z
  · refine ite_congr rfl (fun _ => rfl) fun n => ?_
    --> n : ¬z ≤ «end» (arg z 0)
    --> ⊢ load (part (part (upd i d e) (arg z 0 + 1)) (arg z 1)) (arg z 2) (arg z 3) (arg z 4) (arg z 5) (arg z 6) = load (part (part d (arg z 0 + 1)) (arg z 1)) (arg z 2) (arg z 3) (arg z 4) (arg z 5) (arg z 6)
    rw [part_upd, if_neg fun _ => n (l.trans (sum_le_sum_of_subset (range_mono (by omega))))]
  --> j : (Dd ⊕ Dd) ⊕ ι × Dd  ⊢ (sk ix M h).par j < 2
  · rcases j with (j | j) | j <;> simp only [sk, Sum.elim] <;> omega
end Marked

end Phi
end
end

section -- N.Main

/-! The bounds. -/
set_option maxHeartbeats 400000
set_option autoImplicit false
noncomputable section
namespace Phi
open Finset Finset Real Matrix Numerics Chance

theorem Fx.both (h : Fx) {X} (hX : ∀ d, Numerics.energy d = En.total X d) {T : Draw → ℕ → ℕ} (hT : ∀ d e n, (∀ z ≤ n, inp d z = inp e z) → T d n = T e n)
    (hc : ∀ d, chain d = Sp.total (T d) d) : -(e + D0) - 1e-30 ≤ value ∧ value ≤ (L * (e + D0) - ell 1 * (e + -D1)) / (ell 1 - L) + 1e-30 := by
  obtain ⟨l1, l2, e0, b, k0, r0, d0, d1, d2, d3⟩ := h.temple
  --> l1 : L < ell 1;  l2 : ell 1 ≤ 10000;  e0 : 0 ≤ e;  b : ↑L * lB ≤ ↑L * e + 2 * kb;  k0 : 0 < kk
  --> r0 : 0 < rt2;  d0 : 0 < D0;  d1 : ↑L * D0 ≤ 5e-7 * kk;  d2 : 0 < D1;  d3 : D1 ≤ e
  obtain ⟨-, s1, s2, s3, s4⟩ := h.sketch
  --> s1 : 1 ≤ 0.99 * th * tz ^ 2;  s2 : 1e-7 ≤ sig;  s3 : 10 * √↑L ≤ sig * |sx|
  --> s4 : |fb 3| + ∑ i ∈ range (fn 3), |fg 3 i| + |sx| ≤ 7000000000
  have l0 := h.hk.1; have l3 := l1.le.trans l2
  --> l0 : 128 ≤ L;  l3 : L ≤ 10000
  have t {l ε} (a : L ≤ l) (b : l ≤ ell 1) (k : 0 < ε → ∀ᶠ L in cont l, ∀ g, nm 1 g ≤ √l * L.fn 1 (Om ∘ L.w) (L.d g) → |L.Rs (St.psi L) g e| ≤ (√ε - 1e-16) * L.fn 1 (Om ∘ L.w) (L.d g)) : Trial l Om e eps1 ε := by
    let R := h.sm one_lt_two ⟨l0.trans a, b⟩ (b.trans l2)
    have p : (chn 1).Pos := h.rates.1 1 (by omega)
    have f := h.fits one_lt_two
    --> f : (flt 1).Fit (wgt 1)
    refine trial_of h.cm.S h.om R.hl R.even (R.psi.mono fun _ k => ⟨by linarith only [abs_le.1 k.2.1], k.1.trans R.num.2.2.2.2.2.1⟩)
      ((R.mean_le (h.shares one_lt_two) f (h.fit 1 one_lt_two).1 p (h.nears 2 (by omega)) h.energy.2.2.2.2.2.2.1
      ((h.enum (ng := 0) one_lt_two rfl).2.mean X h rfl (by simp [rate_zero _ _ p f.1]) (fun d p => hX d ▸ And.left (p.1 0 pos)) a)).mono fun _ k => add_le_add k le_rfl) k (R.psi.mono fun _ k => k.2.2.1)
  refine bounds ((t le_rfl l1.le fun _ => ?_).low h.lpa l3 e0 b k0 h.hk.2.1 h.om.2 (fun _ => rfl) (pow_pos r0 2) d0 le_rfl d1)
    ((t l1.le le_rfl fun k => k.false.elim).up (l0.trans l1.le) l2 d2 le_rfl d3) l0 l1 pos
  --> x✝ : 0 < rt2 ^ 2
  --> ⊢ ∀ᶠ (L : Lat) in cont L, ∀ (g : P L.S), (nm 1) g ≤ √↑Numerics.L * L.fn 1 (Om ∘ L.w) (L.d g) → |L.Rs (St.psi L) g e| ≤ (√(rt2 ^ 2) - 1e-16) * L.fn 1 (Om ∘ L.w) (L.d g)
  rw [sqrt_sq r0.le, rt2, add_sub_cancel_right]
  --> ⊢ ∀ᶠ (L : Lat) in cont L, ∀ (g : P L.S), … → |L.Rs (St.psi L) g e| ≤ (1.01 * sig * rexp (th * ↑Numerics.L / 2) + 1.01 * delta 0 * √3 + near 0 * zn 0 0 + √↑Numerics.L * near 1 * √2) * L.fn 1 (Om ∘ L.w) (L.d g)
  refine (h.sm two_pos ⟨l0, le_rfl⟩ l3).dual_le h.om (h.shares two_pos) (h.fits two_pos) (h.fit 0 pos).1 _ (h.nears 0 pos) (h.nears 1 (by omega)) (h.doms four_pos) rfl
    (h.marked.crude h) h.marked.Y0 (fun ⟨I, x⟩ => ?_) (h.marked.not_bad h T hT fun d p i k => hc _ ▸ Or.resolve_left (by simpa using p.1 (i + 1) (by omega)) k.not_ge) h.hZ s1 s2 s3 le_rfl (s4.trans sci.2.2.1.le)
  --> x✝ : Md (chn 0).n (flt 0).n ((flt (0 + 3)).n + 1) × Dd
  --> I : Md (chn 0).n (flt 0).n ((flt (0 + 3)).n + 1);  x : Dd
  --> ⊢ vs (Md.ix 0) tau (I, x) = 0 ↔ (I, x).1 = 0
  have := h.shape.1 _ (h.marked.lt I) _ x.1.2 _ x.2.2
  --> this : if Md.ix 0 I = 0 then tau (Md.ix 0 I) ↑x.1 ↑x.2 = 0 else 0 < tau (Md.ix 0 I) ↑x.1 ↑x.2
  rw [← h.marked.eq0, vs]; split_ifs at this with k; /-> k : Md.ix 0 I = 0;  this : tau (Md.ix 0 I) ↑x.1 ↑x.2 = 0  ⊢ tau (Md.ix 0 (I, x).1) ↑(I, x).2.1 ↑(I, x).2.2 = 0 ↔ Md.ix 0 (I, x).1 = 0 -/ exacts [iff_of_true this k, iff_of_false this.ne' k]

end Phi
end
end

section -- N.Final

/-! All that is proved about the untrusted part of the program. -/
open Lean Meta Elab Tactic in
/-- `Eq.refl`, checked by the kernel alone. -/
elab "kernel_rfl" : tactic => liftMetaFinishingTactic fun g => do g.assign (← mkEqRefl (← g.getType').appArg!)

open Lean Meta Elab Tactic in
/-- Closes an equation by rewriting the guarded reads of the tape with `a`, `b`, `c` or `d`. Of the local definitions, only constants are unfolded. -/
elab "replace_funext " a:term ", " b:term ", " c:term ", " d:term : tactic => withMainContext do
  let a ← elabTerm (← `(funext $a)) none
  let b ← elabTerm (← `(funext₂ $b)) none
  let g ← getMainGoal
  let rec inline : Nat → Expr → Expr
    | 0, e => e
    | k + 1, e => inline k <| e.replace fun
      | .letE x _ v b _ => if x ∈ [`k0, `k1, `k2, `k3, `k4] then b.instantiate1 v else none
      | _ => none
  let rest := #[b, ← elabTerm c none, ← elabTerm d none]
  let types ← (#[a] ++ rest).mapM fun h => return (`u, ← inferType (← instantiateMVars (← inferType h)).consumeMData.appArg!)
  let f ← withLocalDeclsDND types fun u => do
      mkLambdaFVars u <| (inline 5 (← g.getType').appFn!.appArg!).replace fun e =>
        if e.isAppOfArity ``ite 5 && (e.getArg! 3).isAppOf `Numerics.chain.T then
          if (e.getArg! 1).isAppOf ``Or then mkApp2 u[1]! (e.getArg! 3).appArg! e.appArg! else mkApp u[0]! (e.getArg! 3).appArg!
        else if e.isAppOfArity ``ite 5 && (e.getArg! 3).isAppOfArity `Numerics.blk2 12 then
          let x := (e.getArg! 3).getAppArgs
          let run (i : Nat) := #[x[i + 5]!.appArg!, x[i]!.appArg!.appArg!.appArg!]
          if (e.getArg! 1).isAppOf ``And then mkAppN u[3]! (run 0 ++ run 6) else mkAppN u[2]! (run 0 ++ x.extract 6 12)
        else none
  g.assign (← rest.foldlM (m := MetaM) mkCongr (← mkCongrArg f a))

/-- Applies `f` to six entries of the tape `T`, a stride `s` apart and ending at `p`. -/
macro "six_reads% " f:term:max T:term:max p:term:max s:term:max : term =>
  `($f ($T ($p - 5 * $s)) ($T ($p - 4 * $s)) ($T ($p - 3 * $s)) ($T ($p - 2 * $s)) ($T ($p - 1 * $s)) ($T $p))

set_option maxHeartbeats 100000
open Numerics in
theorem Phi.final (f : Facts) : -(e + D0) - 1e-30 ≤ value ∧ value ≤ (L * (e + D0) - ell 1 * (e + -D1)) / (ell 1 - L) + 1e-30 := by
  obtain ⟨X, hX⟩ : ∃ X, ∀ d, Numerics.energy d = En.total X d := by
    delta Numerics.energy; extract_lets; /-> genE✝ Xe✝ : ℕ → ℕ → ℕ → ℕ → ℝ;  en✝ : ℝ;  probe✝ : Chance.Draw → ℝ;  KE✝ : ℕ → ℝ  ⊢ ∃ X, ∀ (d : Chance.Draw), ((∑ i ∈ Finset.range NE, if KE✝ i ≤ KX i then 0 else 1) + if |en✝ + e| ≤ 1e-17 ∧ 2.72 * ∑ r ∈ Finset.range ne, probe✝ (Chance.part d r) < ↑ne * te ^ 2 * (Ke ^ 2 / ↑(2 * Numerics.d)) then 0 else 1) = En.total X d -/ exact ⟨by assumption, fun _ => by kernel_rfl⟩
  refine (fx f).both hX (T := chain.T) (fun d e n h => ?_) fun _ => by kernel_rfl
  --> d e : Chance.Draw;  n : ℕ;  h : ∀ z ≤ n, inp d z = inp e z  ⊢ chain.T d n = chain.T e n
  induction n using Nat.strong_induction_on with | _ n ih =>
  --> ih : ∀ m < n, (∀ z ≤ m, inp d z = inp e z) → chain.T d m = chain.T e m
  have k (p) : (if p < n then chain.T d p else 0) = if p < n then chain.T e p else 0 :=
    ite_congr rfl (fun k => ih p k fun z l => h z (l.trans k.le)) fun _ => rfl
  have l (p x) (c : Prop) [Decidable c] (l : c → p < n) : ite c (chain.T d p) x = ite c (chain.T e p) x :=
    ite_congr rfl (fun j => by simpa only [if_pos (l j)] using k p) fun _ => rfl
  have m {p} (j : p < n) (s) : chain.T d (p - s) = chain.T e (p - s) := by
    simpa only [if_pos ((p.sub_le s).trans_lt j)] using k (p - s)
  have six {α : Type} (F : ℕ → ℕ → ℕ → ℕ → ℕ → ℕ → α) {p} (j : p < n) (s) :
      (six_reads% F (chain.T d) p s) = (six_reads% F (chain.T e) p s) := by
    have last : chain.T d p = chain.T e p := by simpa only [if_pos j] using k p
    simp only [m j, last]
  have one (F : ℕ → ℕ → ℕ → ℕ → ℕ → ℕ → ℕ → ℕ → ℕ → ℕ → ℕ → ℕ → ℕ) :
      (fun p s a b c x y z => if p < n then (six_reads% F (chain.T d) p s) a b c x y z else 0) =
      fun p s a b c x y z => if p < n then (six_reads% F (chain.T e) p s) a b c x y z else 0 := by
    funext p s a b c x y z; /-> p s a b c x y z : ℕ  ⊢ (if p < n then … else 0) = … -/ exact ite_congr rfl (fun j => by rw [six F j]) fun _ => rfl
  have two (F : ℕ → ℕ → ℕ → ℕ → ℕ → ℕ → ℕ → ℕ → ℕ → ℕ → ℕ → ℕ → ℕ) :
      (fun p s q t => if p < n ∧ q < n then (six_reads% (six_reads% F (chain.T d) p s) (chain.T d) q t) else 0) =
      fun p s q t => if p < n ∧ q < n then (six_reads% (six_reads% F (chain.T e) p s) (chain.T e) q t) else 0 := by
    funext p s q t; /-> p s q t : ℕ  ⊢ (if p < n ∧ q < n then … else 0) = … -/ exact ite_congr rfl (fun j => by rw [six F j.1]; exact six _ j.2 t) fun _ => rfl
  rw [chain.T.eq_def d, chain.T.eq_def e, h n le_rfl]
  replace_funext k, fun p x => l p x ((7 / 2 ≠ 3 ∨ 7 / 2 ≠ 3 ∨ 7 / 2 ≠ 3 ∨ 7 / 2 ≠ 3 ∨ 7 / 2 ≠ 3) ∨ p < n) (by omega), one blk2, two blk2

end

theorem main : Facts → Lower (-0.008538215262395715) := fun f => by
  --> ⊢ Lower (-8538215262395715e-18)
  unfold Lower; /-> ⊢ -8538215262395715e-18 ≤ value -/ linarith [(Phi.final f).1, (Phi.final f).2, (Phi.fx f).final.1, (Phi.fx f).final.2]
```

## Numerical facts for the upper bound

The proof assumes some finite numerical facts, as the proposition `Facts`, with their definitions in the namespace `Numerics`. They were checked in ball arithmetic by a generated program, which isn't shown.

Some assertions are random. `Passes d` says that those hold for a draw `d` of independent uniform numbers, whose law is `Chance.law`. Of them, `Facts` says only that they hold with probability above 10⁻⁹.

## Proof for the upper bound

What is the same as in the lower bound's proof, or nearly so, is left out.

```lean
-- Left out here: 1184 repetitive declarations (pruneInstances, natMulMono, nnrealMulMono, …, final).

theorem main : Facts → Upper (-0.008538215230997597) := fun f => by
  --> ⊢ Upper (-8538215230997597e-18)
  unfold Upper; /-> ⊢ value ≤ -8538215230997597e-18 -/ linarith [(Phi.final f).1, (Phi.final f).2, (Phi.fx f).final.1, (Phi.fx f).final.2]
```
